# LiBHO⁺: spin 3: bounds proved in Lean

## Problem

I want rigorous lower and upper bounds on the lowest energy, in hartree, of the ion LiBHO⁺ (SMILES [Li][O][BH+]), among states with a total spin of at least 3. The Hamiltonian is the nonrelativistic Coulomb one, with fixed point nuclei, and the energy includes their repulsion. The Lean file below gives their positions in bohr.

## Result

The exact value is between -107.79083 and -107.01262. The bounds differ by 0.72% of the size of the lower one.

## The claim in Lean 4

```lean
import Mathlib

open MeasureTheory

abbrev Space := EuclideanSpace ℝ (Fin 3)

/-- `N` quantum particles: their masses, their potential energy, and a condition on their wave function. -/
structure Particles (N : ℕ) where
  mass : Fin N → ℝ
  potential : (Fin N → Space) → ℝ
  Allowed : ((Fin N → Space) → ℝ) → Prop

def Particles.IsState {N : ℕ} (S : Particles N) (ψ : (Fin N → Space) → ℝ) : Prop :=
  ContDiff ℝ (⊤ : ℕ∞) ψ ∧ HasCompactSupport ψ ∧ S.Allowed ψ ∧ ∫ x, ψ x ^ 2 = 1

noncomputable def kinetic {N : ℕ} (mass : Fin N → ℝ) (ψ : (Fin N → Space) → ℝ)
    (x : Fin N → Space) : ℝ :=
  ∑ i, ∑ k, fderiv ℝ ψ x (Pi.single i (EuclideanSpace.single k 1)) ^ 2 / (2 * mass i)

noncomputable def Particles.energy {N : ℕ} (S : Particles N) (ψ : (Fin N → Space) → ℝ) : ℝ :=
  ∫ x, (kinetic S.mass ψ x + S.potential x * ψ x ^ 2)

noncomputable def Particles.groundEnergy {N : ℕ} (S : Particles N) : ℝ :=
  sInf (S.energy '' {ψ | S.IsState ψ})

/-- The Pauli principle for electrons, of which the first `up` have spin up and the rest spin down. -/
def Pauli {N : ℕ} (up : ℕ) (ψ : (Fin N → Space) → ℝ) : Prop :=
  ∀ i j : Fin N, i ≠ j → (i.val < up ↔ j.val < up) → ∀ x, ψ (x ∘ Equiv.swap i j) = -ψ x

/-- The Coulomb energy of electrons at `x`, among nuclei given as (charge, position). -/
noncomputable def coulomb {N : ℕ} (nuclei : List (ℝ × Space)) (x : Fin N → Space) : ℝ :=
  ∑ i, ((∑ j ∈ Finset.Iio i, 1 / ‖x i - x j‖) - (nuclei.map fun n => n.1 / ‖x i - n.2‖).sum)

/-- The Coulomb repulsion of the nuclei, with each pair counted once. -/
noncomputable def nuclearRepulsion : List (ℝ × Space) → ℝ
  | [] => 0
  | n :: rest => (rest.map fun m => n.1 * m.1 / ‖n.2 - m.2‖).sum + nuclearRepulsion rest

/-- `N` electrons, `up` of them with spin up, among fixed nuclei. -/
noncomputable def molecule (N up : ℕ) (nuclei : List (ℝ × Space)) : Particles N where
  mass _ := 1
  potential x := coulomb nuclei x + nuclearRepulsion nuclei
  Allowed := Pauli up

/-- The same particles, with a further condition on their wave function. -/
def Particles.restrict {N : ℕ} (S : Particles N) (P : ((Fin N → Space) → ℝ) → Prop) : Particles N :=
  { S with Allowed := fun ψ => S.Allowed ψ ∧ P ψ }

/-- The same particles, with `V` added to their potential energy. -/
def Particles.perturb {N : ℕ} (S : Particles N) (V : (Fin N → Space) → ℝ) : Particles N :=
  { S with potential := fun x => S.potential x + V x }

/-- The energy levels, by the min-max principle. They are counted from 0, with multiplicity. -/
noncomputable def Particles.level {N : ℕ} (S : Particles N) (k : ℕ) : ℝ :=
  sInf {E | ∃ ψ : Fin (k + 1) → (Fin N → Space) → ℝ, ∀ c : Fin (k + 1) → ℝ, ∑ a, c a ^ 2 = 1 →
    S.IsState (∑ a, c a • ψ a) ∧ S.energy (∑ a, c a • ψ a) ≤ E}

noncomputable def mean {N : ℕ} (f ψ : (Fin N → Space) → ℝ) : ℝ :=
  ∫ x, f x * ψ x ^ 2

/-- The value of `A` in the ground state, or its least value if there are several: the lower limit of
`A ψ` as the energy of `ψ` tends to the lowest. -/
noncomputable def Particles.groundValue {N : ℕ} (S : Particles N) (A : ((Fin N → Space) → ℝ) → ℝ) : ℝ :=
  sSup {a | ∃ ε > 0, ∀ ψ, S.IsState ψ → S.energy ψ ≤ S.groundEnergy + ε → a ≤ A ψ}

noncomputable def nuclei : List (ℝ × Space) :=
  [(3, !₂[0, 0, -3.776]), (8, !₂[0, 0, -0.335]), (5, !₂[0, 0, 1.964]),
   (1, !₂[0, 0, 4.188])]

noncomputable def quantity : ℝ :=
  (molecule 16 11 nuclei).groundEnergy

def Claim (bound : ℝ) : Prop :=
  bound ≤ quantity
```

## Numerical facts

These assertions were checked in ball arithmetic. The proof assumes them, as the proposition `Facts` about exact real numbers, with their definitions in the namespace `Numerics`. A body of `...` stands for an array in the certificate.

```python
# Left out here: 87 repetitive lines, which define qm_gauss_derivative, qm_gauss_coefficient, qm_boys_down, qm_hermite_coulomb, qm_expansion, qm_product, qm_overlap, qm_slopes, qm_triple, qm_cell, qm_below_gaussian, qm_below_shell and more.

# Signed integers as naturals: 2 m stands for m, and 2 m + 1 for -m.
def fxdec(x: Nat) -> Real:
    return real(x // 2) if x % 2 == 0 else -real(x // 2)

def fxsub(a: Nat, b: Nat) -> Nat:
    return 2 * (b - a) + 1 if a < b else 2 * (a - b)

def fxpos(x: Nat) -> Nat:
    return x // 2 * (1 - x % 2)

def fxneg(x: Nat) -> Nat:
    return x // 2 * (x % 2)

def fxplus(x: Nat, y: Nat) -> Nat:
    return fxsub(fxpos(x) + fxpos(y), fxneg(x) + fxneg(y))

def fxminus(x: Nat, y: Nat) -> Nat:
    return fxsub(fxpos(x) + fxneg(y), fxneg(x) + fxpos(y))

def fxtimes(x: Nat, y: Nat) -> Nat:
    return 2 * (x // 2 * (y // 2)) + (x % 2 + y % 2) % 2

def fxsearch(x: Real, lo: Nat, h: Nat, k: Nat) -> Nat:
    return lo if k == 0 else fxsearch(x, lo if x < lo + h // 2 else lo + h // 2, h // 2, k - 1)

def fxfloor(y: Real) -> Nat:
    return 0 if y < 1 else fxsearch(y, 0, 1073741824, 30) if y < 1073741824 else fxsearch(
        y, 0, 2199023255552, 41) if y < 2199023255552 else fxsearch(
        y, 0, 281474976710656, 48) if y < 281474976710656 else fxsearch(
        y, 0, 4611686018427387904, 62) if y < 4611686018427387904 else 4611686018427387904

def fxenc(x: Real) -> Nat:
    return 2 * fxfloor(0.4937153 - x) + 1 if x < -0.1937153 else 2 * fxfloor(x + 0.4937153)

def fxmul(m: Nat, v: Nat) -> Nat:
    return m // 2147483648 * (v // 2147483648) + (
        m // 2147483648 * (v % 2147483648) + m % 2147483648 * (v // 2147483648) + (m % 2147483648 * (v % 2147483648) + 2305843009213693952) // 2147483648) // 2147483648

# |c| + c x / 2^62
def fxterm(c: Nat, x: Nat) -> Nat:
    w = fxmul(c // 2, x // 2)
    return c // 2 + w - w * (2 * ((c % 2 + x % 2) % 2))

# 2^49 + c x
def fxint(c: Nat, x: Nat) -> Nat:
    w = c // 2 * (x // 2)
    return 562949953421312 + w - w * (2 * ((c % 2 + x % 2) % 2))

fxone = real(4611686018427387904)

def fxxor(a: Nat, b: Nat) -> Nat:
    return (a + b) % 2 + 2 * ((a // 2 + b // 2) % 2)

# Homogeneous polynomials in x and y: degree, coefficients, product with x² + y², Laplacian.
def gtd(t: Nat) -> Nat: ...
def gtc(t: Nat, i: Nat) -> Real: ...
def gtrho(t: Nat) -> Nat: ...
def gtlap(t: Nat) -> Nat: ...
def gtlapc(t: Nat) -> Real: ...
# Solid harmonics, as sums of those times powers of z.
def gpn(p: Nat) -> Nat: ...
def gpc(p: Nat, t: Nat) -> Real: ...
def gpt(p: Nat, t: Nat) -> Nat: ...
def gpk(p: Nat, t: Nat) -> Nat: ...
def gpl(p: Nat) -> Nat: ...
def gpclass(p: Nat) -> Nat: ...
def gplab(p: Nat) -> Nat: ...
# Shells, and functions.
def gnshell() -> Nat: ...
def gsa0(s: Nat) -> Real: ...
def gsz(s: Nat) -> Real: ...
def gfs0(m: Nat) -> Nat: ...
def gfp0(m: Nat) -> Nat: ...
def gfn(m: Nat) -> Real: ...
gns = gnshell()

@table(gns)
def gsa(s: Nat) -> Real:
    return gsa0(s) if 0 < gsa0(s) else 1

def gfs(m: Nat) -> Nat:
    return gfs0(m)

def gfp(m: Nat) -> Nat:
    return gfp0(m) % 49

def gshq(k: Nat, j: Nat, a: Real, b: Real, u: Real, h: Real) -> Real:
    return b if k == 0 else gshq(k - 1, j + 1, b, u * b + j * h * a, u, h)

@table(40)
def gdf(v: Nat) -> Real:
    return 1 if v == 0 else gshq(v - 1, 1, 1, 0, 0, 1)

@table(12, 12)
def gch(k: Nat, r: Nat) -> Real:
    return choose(k, r)

def gcd(k: Nat, r: Nat) -> Real:
    return gch(k, r) * gdf(k - r)

@table(7, 7, 50, 50)
def gang(x: Nat, y: Nat, s: Nat, t: Nat) -> Real:
    return sum(gtc(s, i) * gtc(t, j) * (gtc(x, k) * gtc(y, l) * (gdf(i + j + (k + l)) * gdf(gtd(s) - i + (gtd(t) - j) + (gtd(x) - k + (gtd(y) - l)))))
        for i in range(gtd(s) + 1) for j in range(gtd(t) + 1) for k in range(gtd(x) + 1) for l in range(gtd(y) + 1))

def glt(w: Nat, t: Nat) -> Nat:
    return gtrho(t) if w == 1 else gtlap(t) if w == 4 else t

def glk(w: Nat, k: Nat) -> Nat:
    return k + 2 if w == 2 else k - 2 if w == 3 else k

def glc(e: Nat, w: Nat, a: Real, t: Nat, k: Nat) -> Real:
    return 1 if e == 0 else a * (2 * (gtd(t) + k) + 3) if w == 0 else -2 * a * a if w < 3 else -(k * (real(k) - 1)) / 2 if w == 3 else -gtlapc(t) / 2

assert all(gtd(gtrho(t)) == gtd(t) + 2 and all(gtc(gtrho(t), j) == sum(gtc(t, i) if i + 2 == j else 0 for i in range(gtd(t) + 1))
    + sum(gtc(t, i) if i == j else 0 for i in range(gtd(t) + 1)) for j in range(gtd(t) + 2 + 1)) for t in range(28))
assert all(gtd(gtlap(t)) == gtd(t) - 2 and all(gtlapc(t) * gtc(gtlap(t), j) == sum(gtc(t, i) * (i * (real(i) - 1)) if i - 2 == j else 0 for i in range(gtd(t) + 1))
    + sum(gtc(t, i) * ((gtd(t) - i) * (real(gtd(t) - i) - 1)) if i == j else 0 for i in range(gtd(t) + 1)) for j in range(gtd(t) - 2 + 1)) for t in range(28))
assert all(gpt(p, t) < 28 and gtd(gpt(p, t)) + gpk(p, t) == gpl(p) and all(gtc(gpt(p, t), i) == 0 or i % 2 + 2 * ((gtd(gpt(p, t)) - i) % 2) == gpclass(p)
    for i in range(gtd(gpt(p, t)) + 1)) for p in range(49) for t in range(gpn(p)))
assert all(gplab(p) == gplab(q) or all(gang(0, 0, glt(v, gpt(p, s)), glt(w, gpt(q, t))) == 0
    for s in range(gpn(p)) for v in range(5) for t in range(gpn(q)) for w in range(5)) for p in range(49) for q in range(49))
assert all(gpl(p) < 5 and gpclass(p) < 4 and all(gpl(p) <= a + b + c or sum(gpc(p, t) * gtc(gpt(p, t), i) * (gcd(i, a) * gcd(gtd(gpt(p, t)) - i, b) * gcd(gpk(p, t), c))
    for t in range(gpn(p)) for i in range(gtd(gpt(p, t)) + 1)) == 0 for a in range(5) for b in range(5) for c in range(5)) for p in range(25))
assert all(gpn(p) == 1 and gpc(p, 0) == 1 and gpt(p, 0) == p and gpk(p, 0) == 0 and gpl(p) == gtd(p) and gpclass(p) == p % 4 for p in range(7))
assert gtd(0) == 0 and gtc(0, 0) == 1 and gtd(1) == 1 and gtc(1, 0) == 0 and gtc(1, 1) == 1 and gtd(2) == 1 and gtc(2, 0) == 1 and gtc(2, 1) == 0

# The nuclei.
def gnz(a: Nat) -> Real:
    return real(-3.776) if a == 0 else real(-0.335) if a == 1 else real(1.964) if a == 2 else real(4.188)

def gncharge(a: Nat) -> Real:
    return real(3) if a == 0 else real(8) if a == 1 else real(5) if a == 2 else real(1)

genuc = sum(gncharge(a) * gncharge(b) / abs(gnz(a) - gnz(b)) for a in range(4) for b in range(a))

# Sums of Gaussians. List 0 is the constant 1, list 1 has the screened nuclei, and list 2 the features.
def gvn() -> Nat: ...
def gvat(k: Nat) -> Nat: ...
def gva(k: Nat) -> Real: ...
def gvc(k: Nat) -> Real: ...
def gxn() -> Nat: ...
def gxa(k: Nat) -> Real: ...
def gxz(k: Nat) -> Real: ...
def gxc(j: Nat, k: Nat) -> Real: ...
def gxoff(t: Nat) -> Nat: ...

def gln(b: Nat) -> Nat:
    return 1 if b == 0 else gvn() if b == 1 else gxn()

@table(3, 140)
def gla(b: Nat, k: Nat) -> Real:
    return 0 if b == 0 else abs(gva(k)) if b == 1 else abs(gxa(k))

@table(3, 140)
def glz(b: Nat, k: Nat) -> Real:
    return 0 if b == 0 else gnz(gvat(k) % 4) if b == 1 else gxz(k)

def glw(b: Nat, j: Nat, k: Nat) -> Real:
    return 1 if b == 0 else (gvc(k) if j == 4 or gvat(k) % 4 == j else 0) if b == 1 else gxc(j, k)

# Potential q is sum number gqj(q) of the list gqb(q), or the sum of gqc(q) squares from there on.
def gqb(q: Nat) -> Nat:
    return 0 if q == 0 else 1 if q < 11 else 2

def gqj(q: Nat) -> Nat:
    return q - 1 if q < 6 else q - 6 if q < 11 else gxoff(q - 11) if q < 18 else q - 18

def gqc(q: Nat) -> Nat:
    return 0 if q < 6 else 1 if q < 11 else gxoff(q - 10) - gxoff(q - 11)

@table(3, 140, 140)
def g2a(b: Nat, k: Nat, l: Nat) -> Real:
    return gla(b, k) + gla(b, l)

@table(3, 140, 140)
def g2z(b: Nat, k: Nat, l: Nat) -> Real:
    return (gla(b, k) * glz(b, k) + gla(b, l) * glz(b, l)) / (gla(b, k) + gla(b, l))

def gkk(a: Real, x: Real, b: Real, y: Real) -> Real:
    return exp(-(a * b / (a + b)) * (x - y) ** 2)

@table(18, 140, 140)
def g2c(q: Nat, k: Nat, l: Nat) -> Real:
    b = gqb(q)
    return real(1 if k == l else 2) * (sum(glw(b, gqj(q) + j, k) * glw(b, gqj(q) + j, l) for j in range(gqc(q))) * gkk(gla(b, k), glz(b, k), gla(b, l), glz(b, l)))

def gm1(w: Real, p: Real, x: Real, u: Real, c: Real, y: Real, n: Nat, v: Nat) -> Real:
    r = 1 / (p + c)
    d = y - x
    s = c * r * d
    e = w * exp(-(p * s * d)) * (r if n == 0 else r ** (n + 1)) * sqrt(r)
    return e if v == 0 else e * gshq(v - 1, 1, 1, u + s, u + s, r / 2)

def gm0(w: Real, p: Real, x: Real, u: Real, c: Real, y: Real, n: Nat, v: Nat) -> Real:
    return 0 if w == 0 else gm1(w, p, x, u, c, y, n, v)

gpi3 = sqrt(pi) ** 3

def gmom(q: Nat, a: Real, y: Real, c: Real, z: Real, n: Nat, v: Nat) -> Real:
    b = gqb(q)
    p = a + c
    x = (a * y + c * z) / p
    u = x - z
    return gkk(a, y, c, z) * gpi3 / real(2) ** n * (
        sum(gm0(glw(b, gqj(q), k), p, x, u, gla(b, k), glz(b, k), n, v) for k in range(gln(b))) if q < 6 or 18 <= q else
        sum(gm0(g2c(q, k, l), p, x, u, g2a(b, k, l), g2z(b, k, l), n, v) for k in range(gln(b)) for l in range(k + 1)))

# A cache of the moments that are needed. Row i is for the key gmkey(i), and has the degrees below gmdeg(i).
def gmrows() -> Nat: ...
def gmkey(i: Nat) -> Nat: ...
def gmdeg(i: Nat) -> Nat: ...
gnq = 18 + gxoff(7)

@table(gmrows())
def gmsum(i: Nat) -> Nat:
    return gmkey(0) if i == 0 else gmsum(i - 1) + gmkey(i)

def gmfind(x: Nat, lo: Nat, hi: Nat, k: Nat) -> Nat:
    return lo if k == 0 else lo if hi < lo + 2 else gmfind(x, lo, (lo + hi) // 2, k - 1) if x < gmsum(
        (lo + hi) // 2) else gmfind(x, (lo + hi) // 2, hi, k - 1)

@table(gns, gnq, gns)
def gmrow(s: Nat, q: Nat, t: Nat) -> Nat:
    return gmfind((s * gnq + q) * gns + t, 0, gmrows(), 40)

@table(gmrows(), 3)
def gmpart(i: Nat, k: Nat) -> Nat:
    return gmsum(i) // gns % gnq if k == 0 else gmsum(i) // gns // gnq if k == 1 else gmsum(i) % gns

def gmlw(i: Nat) -> Nat:
    return (gmdeg(i) + 1) // 2 * gmdeg(i)

@table(gmrows() + 1)
def gmlo(i: Nat) -> Nat:
    return 0 if i == 0 else gmlo(i - 1) + (gmlw(i - 1) + 0) // 1

def gmls(b: Nat, lo: Nat, hi: Nat, k: Nat) -> Nat:
    return lo if k == 0 else lo if hi < lo + 2 else gmls(b, lo, (lo + hi) // 2, k - 1) if b < gmlo(
        (lo + hi) // 2) else gmls(b, (lo + hi) // 2, hi, k - 1)

@table(gmlo(gmrows()))
def gmlr(b: Nat) -> Nat:
    return gmls(b, 0, gmrows(), 40)

assert all(gmlr(gmlo(i) + b) == i for i in range(gmrows()) for b in range((gmlw(i) + 0) // 1))

# The moments come from sums of plain powers. For some keys, the exponentials are kept.
def gmkeep(i: Nat) -> Nat: ...

@table(141)
def gtri(k: Nat) -> Nat:
    return k * (k + 1) // 2

@table(9870)
def gtk(z: Nat) -> Nat:
    return sum(1 if gtri(k + 1) <= z else 0 for k in range(140))

@table(18, 140)
def gsome(q: Nat, k: Nat) -> Nat:
    return sum(0 if g2c(q, k, l) == 0 else 1 for l in range(k + 1)) if 6 <= q and k < gln(gqb(q)) else 1

assert all(gtk(gtri(k) + l) == k and gtri(k) + l < gtri(gln(b)) for b in range(3) for k in range(gln(b)) for l in range(k + 1))

def gpw2(e: Real, y: Real, k: Nat) -> Real:
    return e * y * y if k == 2 else e * y * y * y if k == 3 else e * (y * y) ** 2 if k == 4 else e * y ** k

def gpw(e: Real, x: Real, k: Nat) -> Real:
    return e if k == 0 else e * x if k == 1 else e * x * x if k == 2 else e * x * x * x if k == 3 else gpw2(e, x * x, k // 2) if k % 2 == 0 else gpw2(e * x, x * x, k // 2)

def gE(w: Real, p: Real, x: Real, c: Real, y: Real) -> Real:
    r = 1 / (p + c)
    d = y - x
    return w * exp(-(p * (c * r * d) * d)) * r * sqrt(r)

def gP(e: Real, p: Real, x: Real, u: Real, c: Real, y: Real, n: Nat, v: Nat) -> Real:
    r = 1 / (p + c)
    return gpw(e, r, n) if v == 0 else gpw(gpw(e, r, n), u + c * r * (y - x), v)

@table(gmrows())
def gkp(i: Nat) -> Real:
    return gsa(gmpart(i, 1)) + gsa(gmpart(i, 2))

@table(gmrows())
def gkx(i: Nat) -> Real:
    return (gsa(gmpart(i, 1)) * gsz(gmpart(i, 1)) + gsa(gmpart(i, 2)) * gsz(gmpart(i, 2))) / (gsa(gmpart(i, 1)) + gsa(gmpart(i, 2)))

def gkept(i: Nat, j: Nat) -> Real:
    q = gmpart(i, 0)
    b = gqb(q)
    return gE(glw(b, gqj(q), j), gkp(i), gkx(i), gla(b, j), glz(b, j)) if q < 6 or 18 <= q else gE(
        g2c(q, gtk(j), j - gtri(gtk(j))), gkp(i), gkx(i), g2a(b, gtk(j), j - gtri(gtk(j))), g2z(b, gtk(j), j - gtri(gtk(j))))

def gklw(i: Nat) -> Nat:
    return 0 if gmkeep(i) == 0 else gln(gqb(gmpart(i, 0))) if gmpart(i, 0) < 6 or 18 <= gmpart(i, 0) else gtri(gln(gqb(gmpart(i, 0))))

@table(gmrows() + 1)
def gklo(i: Nat) -> Nat:
    return 0 if i == 0 else gklo(i - 1) + (gklw(i - 1) + 44) // 45

def gkls(b: Nat, lo: Nat, hi: Nat, k: Nat) -> Nat:
    return lo if k == 0 else lo if hi < lo + 2 else gkls(b, lo, (lo + hi) // 2, k - 1) if b < gklo(
        (lo + hi) // 2) else gkls(b, (lo + hi) // 2, hi, k - 1)

@table(gklo(gmrows()))
def gklr(b: Nat) -> Nat:
    return gkls(b, 0, gmrows(), 40)

assert all(gklr(gklo(i) + b) == i for i in range(gmrows()) for b in range((gklw(i) + 44) // 45))

@table(45 * gklo(gmrows()))
def gktable(x: Nat) -> Real:
    i = gklr(x // 45)
    j = x - 45 * gklo(i)
    return gkept(i, j) if j < gklw(i) else 0

def gterm(i: Nat, j: Nat, w: Real, u: Real, c: Real, y: Real, n: Nat, v: Nat) -> Real:
    return gP(gktable(45 * gklo(i) + j), gkp(i), gkx(i), u, c, y, n, v) if gmkeep(i) != 0 else 0 if w == 0 else gP(gE(w, gkp(i), gkx(i), c, y), gkp(i), gkx(i), u, c, y, n, v)

def gmplain(i: Nat, n: Nat, v: Nat) -> Real:
    q = gmpart(i, 0)
    b = gqb(q)
    u = gkx(i) - gsz(gmpart(i, 2))
    return sum(gterm(i, k, glw(b, gqj(q), k), u, gla(b, k), glz(b, k), n, v) for k in range(gln(b))) if q < 6 or 18 <= q else sum(
        0 if gsome(q, k) == 0 else sum(gterm(i, gtri(k) + l, g2c(q, k, l), u, g2a(b, k, l), g2z(b, k, l), n, v) for l in range(k + 1)) for k in range(gln(b)))

@table(1 * gmlo(gmrows()))
def gmraw(x: Nat) -> Real:
    i = gmlr(x // 1)
    j = x - 1 * gmlo(i)
    return (gmplain(i, j // gmdeg(i), j % gmdeg(i)) if 2 * (j // gmdeg(i)) + j % gmdeg(i) < gmdeg(i) else 0) if j < gmlw(i) else 0

def gmrec(v: Nat, i: Nat, n: Nat, k: Nat) -> Real:
    return gmraw(1 * gmlo(i) + (n * gmdeg(i) + (k + v))) if v < 2 else gmrec(v - 1, i, n, k + 1) + real(v - 1) * 0.5 * gmrec(v - 2, i, n + 1, k)

@table(gns, gns)
def gpre(s: Nat, t: Nat) -> Real:
    return gkk(gsa(s), gsz(s), gsa(t), gsz(t)) * gpi3

def gmentry(i: Nat, n: Nat, v: Nat) -> Real:
    return gpre(gmpart(i, 1), gmpart(i, 2)) / real(2) ** n * gmrec(v, i, n, 0) if 2 * n + v < gmdeg(i) else 0

@table(1 * gmlo(gmrows()))
def gmtable(x: Nat) -> Real:
    i = gmlr(x // 1)
    j = x - 1 * gmlo(i)
    return gmentry(i, j // gmdeg(i), j % gmdeg(i)) if j < gmlw(i) else 0

def gM(q: Nat, s: Nat, t: Nat, n: Nat, v: Nat) -> Real:
    i = gmrow(s, q, t)
    return gmtable(1 * gmlo(i) + (n * gmdeg(i) + v)) if i < gmrows() and gmpart(i, 0) == q and gmpart(i, 1) == s and gmpart(i, 2) == t and 2 * n + v < gmdeg(i) else gmom(q, gsa(s), gsz(s), gsa(t), gsz(t), n, v)

def gzt(c: Real, q: Nat, s: Nat, t: Nat, n: Nat, v: Nat) -> Real:
    return 0 if c == 0 else c * gM(q, s, t, n, v)

def gpair(q: Nat, x: Nat, y: Nat, s: Nat, t: Nat, a: Nat, k: Nat, b: Nat, l: Nat) -> Real:
    return 0 if gang(x, y, a, b) == 0 else gang(x, y, a, b) * sum(
        gzt(gch(k, r) * (gsz(t) - gsz(s)) ** (k - r), q, s, t, (gtd(a) + gtd(b) + (gtd(x) + gtd(y))) // 2, r + l) for r in range(k + 1))

# The integral of potential q, the polynomials x and y, and the functions m and n. If e or f is 1, the kinetic energy is applied.
def gel(q: Nat, x: Nat, y: Nat, m: Nat, e: Nat, n: Nat, f: Nat) -> Real:
    return gfn(m) * gfn(n) * sum(gpc(gfp(m), i) * glc(e, v, gsa(gfs(m)), gpt(gfp(m), i), gpk(gfp(m), i)) * sum(
        gpc(gfp(n), j) * glc(f, w, gsa(gfs(n)), gpt(gfp(n), j), gpk(gfp(n), j))
        * gpair(q, x, y, gfs(m), gfs(n), glt(v, gpt(gfp(m), i)), glk(v, gpk(gfp(m), i)), glt(w, gpt(gfp(n), j)), glk(w, gpk(gfp(n), j)))
        for j in range(gpn(gfp(n))) for w in range(1 if f == 0 else 5)) for i in range(gpn(gfp(m))) for v in range(1 if e == 0 else 5))

# Lists of Hermite indices, by parity class, in order of degree.
def hcount(c: Nat, l: Nat) -> Nat: ...
def hxt(c: Nat, h: Nat) -> Nat: ...
def hxu(c: Nat, h: Nat) -> Nat: ...
def hxv(c: Nat, h: Nat) -> Nat: ...
def hindex(t: Nat, u: Nat, v: Nat) -> Nat: ...

assert all(hindex(hxt(c, h), hxu(c, h), hxv(c, h)) == h and hxt(c, h) + hxu(c, h) + hxv(c, h) <= l and hxt(c, h) % 2 + 2 * (hxu(c, h) % 2) == c
    for c in range(4) for l in range(17) for h in range(hcount(c, l)))
assert all(l < t + u + v or t % 2 + 2 * (u % 2) != c or (hindex(t, u, v) < hcount(c, l) and hxt(c, hindex(t, u, v)) == t
    and hxu(c, hindex(t, u, v)) == u and hxv(c, hindex(t, u, v)) == v)
    for c in range(4) for l in range(17) for t in range(17) for u in range(17) for v in range(17))

@table(4, 56, 56)
def hadd(c: Nat, g: Nat, h: Nat) -> Nat:
    return hindex(hxt(c, g) + hxt(c, h), hxu(c, g) + hxu(c, h), hxv(c, g) + hxv(c, h))

def hd1(c: Real, i: Nat, j: Nat, k: Nat, l: Nat, t: Nat, u: Nat, h: Real) -> Real:
    return 0 if c == 0 else c * (qm_expansion(i, k, t, h, 0, 0) * qm_expansion(j, l, u, h, 0, 0))

def hdens3(p: Nat, a: Real, x: Real, q: Nat, b: Real, y: Real, t: Nat, u: Nat, v: Nat) -> Real:
    h = 1 / (2 * (a + b))
    return sum(gpc(p, r) * gpc(q, s) * (sum(
        hd1(gtc(gpt(p, r), i) * gtc(gpt(q, s), j), i, gtd(gpt(p, r)) - i, j, gtd(gpt(q, s)) - j, t, u, h)
        for i in range(gtd(gpt(p, r)) + 1) for j in range(gtd(gpt(q, s)) + 1)) * qm_product(a, x, gpk(p, r), b, y, gpk(q, s), v))
        for r in range(gpn(p)) for s in range(gpn(q)))

def hclass(p: Nat, q: Nat) -> Nat:
    return fxxor(gpclass(p), gpclass(q))

# Hermite coefficient h of the product of two functions.
def hdens(p: Nat, a: Real, x: Real, q: Nat, b: Real, y: Real, h: Nat) -> Real:
    return hdens3(p, a, x, q, b, y, hxt(hclass(p, q), h), hxu(hclass(p, q), h), hxv(hclass(p, q), h)) if h < hcount(hclass(p, q), gpl(p) + gpl(q)) else 0

def hsign(c: Nat, h: Nat) -> Real:
    return real(-1) ** (hxt(c, h) + hxu(c, h) + hxv(c, h))

hpi2 = pi ** 2

def hgauss(p: Real, q: Real, g: Real, z: Real, n: Nat) -> Real:
    d = p * q + g * (p + q)
    r = p * q * g / d
    return sqrt(hpi2 / d) ** 3 * ((-2 * r) ** n * exp(-r * z ** 2))

def hsoft(p: Real, q: Real, s: Real, z: Real, n: Nat) -> Real:
    r = 1 / (1 / p + 1 / q + s)
    return sqrt(hpi2 / (p * q)) ** 3 * (2 * sqrt(r / pi)) * ((-2 * r) ** n * boys(n, r * z ** 2))

# A basis, orthonormal orbitals, and lists of their pairs by parity class.
def ubsize() -> Nat: ...
def ubunit0() -> Real: ...
def ubao(m: Nat) -> Nat: ...
def ublo(p: Nat) -> Nat: ...
def ubcnt(p: Nat) -> Nat: ...
def ubC(p: Nat, m: Nat) -> Real: ...
def ubpos(p: Nat, q: Nat) -> Nat: ...
def ubpc(c: Nat) -> Nat: ...
def ubp1(c: Nat, k: Nat) -> Nat: ...
def ubp2(c: Nat, k: Nat) -> Nat: ...
def ubop(p: Nat, q: Nat) -> Nat: ...
def uboc(c: Nat) -> Nat: ...
def ubo1(c: Nat, k: Nat) -> Nat: ...
def ubo2(c: Nat, k: Nat) -> Nat: ...
def ubnsp0() -> Nat: ...
def ubs1(s: Nat) -> Nat: ...
def ubs2(s: Nat) -> Nat: ...
def ubsL(s: Nat) -> Nat: ...
def ubsp(c: Nat, k: Nat) -> Nat: ...
ubn = ubsize()
ubnsp = ubnsp0()
ubunit = ubunit0()

def ubcoarse(x: Real) -> Nat:
    return fxtimes(256, fxenc(x * 0.0078125))

@table(ubn)
def ubpar(m: Nat) -> Nat:
    return gpclass(gfp(ubao(m)))

@table(ubn, ubn)
def ubcl(p: Nat, q: Nat) -> Nat:
    return fxxor(ubpar(p), ubpar(q))

@table(ubn, ubn)
def ubS(p: Nat, q: Nat) -> Real:
    return gel(0, 0, 0, ubao(p), 0, ubao(q), 0)

@table(ubn, ubn)
def ubSC(i: Nat, p: Nat) -> Real:
    return sum(ubS(p, q) * ubC(i, q) for q in range(ubn))

@table(ubn, ubn)
def ubCSC(i: Nat, j: Nat) -> Real:
    return sum(ubC(j, p) * ubSC(i, p) for p in range(ubn))

@table(ubn, ubn)
def ubW(i: Nat, j: Nat) -> Real:
    return ubCSC(i, j) - sum(ubW(k, j) * ubW(k, i) / ubW(k, k) for k in range(i))

@table(ubn, ubn)
def ubWW(k: Nat, i: Nat) -> Real:
    return ubW(k, i) / sqrt(ubW(k, k))

@table(ubn, ubn)
def ubU(i: Nat, p: Nat) -> Real:
    return (ubC(i, p) - sum(ubWW(k, i) * ubU(k, p) for k in range(i))) / sqrt(ubW(i, i))

@table(ubn)
def ubnu(p: Nat) -> Real:
    return 1.001 * sum(abs(ubU(p, ublo(p) + t)) for t in range(ubcnt(p))) + 0.000000001

@table(ubn, 110)
def ubcc(p: Nat, t: Nat) -> Nat:
    return fxenc(fxone * (ubU(p, ublo(p) + t) / ubnu(p))) if t < ubcnt(p) else 0

@table(ubn)
def ubcs(p: Nat) -> Nat:
    return sum(ubcc(p, t) // 2 for t in range(ubcnt(p)))

@table(4, ubpc(0))
def ubdeg(c: Nat, k: Nat) -> Nat:
    return gpl(gfp(ubao(ubp1(c, k)))) + gpl(gfp(ubao(ubp2(c, k))))

@table(ubnsp)
def ubspa(s: Nat) -> Real:
    return gsa(ubs1(s)) + gsa(ubs2(s))

@table(ubnsp)
def ubspz(s: Nat) -> Real:
    return (gsa(ubs1(s)) * gsz(ubs1(s)) + gsa(ubs2(s)) * gsz(ubs2(s))) / (gsa(ubs1(s)) + gsa(ubs2(s)))

assert all(gfp(ubao(p)) < 25 and ublo(p) + ubcnt(p) <= ubn and ubcnt(p) <= 88 and all(ubpar(ublo(p) + t) == ubpar(p) for t in range(ubcnt(p))) and 0 < ubW(p, p)
    and all((ublo(p) <= m and m < ublo(p) + ubcnt(p)) or ubU(p, m) == 0 for m in range(ubn)) for p in range(ubn))
assert all(ubpos(p, q) < ubpc(ubcl(p, q)) and ubpos(p, q) == ubpos(q, p)
    and ((ubp1(ubcl(p, q), ubpos(p, q)) == p and ubp2(ubcl(p, q), ubpos(p, q)) == q) or (ubp1(ubcl(p, q), ubpos(p, q)) == q and ubp2(ubcl(p, q), ubpos(p, q)) == p))
    and ubop(p, q) < uboc(ubcl(p, q)) and ubo1(ubcl(p, q), ubop(p, q)) == p and ubo2(ubcl(p, q), ubop(p, q)) == q for p in range(ubn) for q in range(ubn))
assert all(k < ubpc(0) and ubp1(c, k) < ubn and ubp2(c, k) < ubn and ubcl(ubp1(c, k), ubp2(c, k)) == c and ubpos(ubp1(c, k), ubp2(c, k)) == k
    and ubsp(c, k) < ubnsp and ubdeg(c, k) <= ubsL(ubsp(c, k)) and ubsL(ubsp(c, k)) <= 8
    and ((ubs1(ubsp(c, k)) == gfs(ubao(ubp1(c, k))) and ubs2(ubsp(c, k)) == gfs(ubao(ubp2(c, k))))
        or (ubs1(ubsp(c, k)) == gfs(ubao(ubp2(c, k))) and ubs2(ubsp(c, k)) == gfs(ubao(ubp1(c, k))))) for c in range(4) for k in range(ubpc(c)))
assert 0 < ubunit and all(hcount(0, k) <= hcount(0, l) for l in range(17) for k in range(l + 1))

def ubglw(i: Nat) -> Nat:
    return ubsL(i // ubnsp) + ubsL(i % ubnsp) + 1 if i % ubnsp <= i // ubnsp else 0

@table(ubnsp * ubnsp + 1)
def ubglo(i: Nat) -> Nat:
    return 0 if i == 0 else ubglo(i - 1) + (ubglw(i - 1) + 0) // 1

def ubgls(b: Nat, lo: Nat, hi: Nat, k: Nat) -> Nat:
    return lo if k == 0 else lo if hi < lo + 2 else ubgls(b, lo, (lo + hi) // 2, k - 1) if b < ubglo(
        (lo + hi) // 2) else ubgls(b, (lo + hi) // 2, hi, k - 1)

@table(ubglo(ubnsp * ubnsp))
def ubglr(b: Nat) -> Nat:
    return ubgls(b, 0, ubnsp * ubnsp, 40)

assert all(ubglr(ubglo(i) + b) == i for i in range(ubnsp * ubnsp) for b in range((ubglw(i) + 0) // 1))

def ubrlw(i: Nat) -> Nat:
    return hcount(0, ubsL(i // ubnsp) + ubsL(i % ubnsp)) if i % ubnsp <= i // ubnsp else 0

@table(ubnsp * ubnsp + 1)
def ubrlo(i: Nat) -> Nat:
    return 0 if i == 0 else ubrlo(i - 1) + (ubrlw(i - 1) + 1) // 2

def ubrls(b: Nat, lo: Nat, hi: Nat, k: Nat) -> Nat:
    return lo if k == 0 else lo if hi < lo + 2 else ubrls(b, lo, (lo + hi) // 2, k - 1) if b < ubrlo(
        (lo + hi) // 2) else ubrls(b, (lo + hi) // 2, hi, k - 1)

@table(ubrlo(ubnsp * ubnsp))
def ubrlr(b: Nat) -> Nat:
    return ubrls(b, 0, ubnsp * ubnsp, 40)

assert all(ubrlr(ubrlo(i) + b) == i for i in range(ubnsp * ubnsp) for b in range((ubrlw(i) + 1) // 2))

def ubtlw(i: Nat) -> Nat:
    return i // 4 + 1 if i // 4 < ubpc(i % 4) else 0

@table(4 * ubpc(0) + 1)
def ubtlo(i: Nat) -> Nat:
    return 0 if i == 0 else ubtlo(i - 1) + (ubtlw(i - 1) + 255) // 256

def ubtls(b: Nat, lo: Nat, hi: Nat, k: Nat) -> Nat:
    return lo if k == 0 else lo if hi < lo + 2 else ubtls(b, lo, (lo + hi) // 2, k - 1) if b < ubtlo(
        (lo + hi) // 2) else ubtls(b, (lo + hi) // 2, hi, k - 1)

@table(ubtlo(4 * ubpc(0)))
def ubtlr(b: Nat) -> Nat:
    return ubtls(b, 0, 4 * ubpc(0), 40)

assert all(ubtlr(ubtlo(i) + b) == i for i in range(4 * ubpc(0)) for b in range((ubtlw(i) + 255) // 256))

def ubqlw(i: Nat) -> Nat:
    return ubpc(i % 4) if i // 4 < ubpc(i % 4) else 0

@table(4 * ubpc(0) + 1)
def ubqlo(i: Nat) -> Nat:
    return 0 if i == 0 else ubqlo(i - 1) + (ubqlw(i - 1) + 255) // 256

def ubqls(b: Nat, lo: Nat, hi: Nat, k: Nat) -> Nat:
    return lo if k == 0 else lo if hi < lo + 2 else ubqls(b, lo, (lo + hi) // 2, k - 1) if b < ubqlo(
        (lo + hi) // 2) else ubqls(b, (lo + hi) // 2, hi, k - 1)

@table(ubqlo(4 * ubpc(0)))
def ubqlr(b: Nat) -> Nat:
    return ubqls(b, 0, 4 * ubpc(0), 40)

assert all(ubqlr(ubqlo(i) + b) == i for i in range(4 * ubpc(0)) for b in range((ubqlw(i) + 255) // 256))

def ubolw(i: Nat) -> Nat:
    return uboc(i % 4) if i // 4 < ubpc(i % 4) else 0

@table(4 * ubpc(0) + 1)
def ubolo(i: Nat) -> Nat:
    return 0 if i == 0 else ubolo(i - 1) + (ubolw(i - 1) + 255) // 256

def ubols(b: Nat, lo: Nat, hi: Nat, k: Nat) -> Nat:
    return lo if k == 0 else lo if hi < lo + 2 else ubols(b, lo, (lo + hi) // 2, k - 1) if b < ubolo(
        (lo + hi) // 2) else ubols(b, (lo + hi) // 2, hi, k - 1)

@table(ubolo(4 * ubpc(0)))
def ubolr(b: Nat) -> Nat:
    return ubols(b, 0, 4 * ubpc(0), 40)

assert all(ubolr(ubolo(i) + b) == i for i in range(4 * ubpc(0)) for b in range((ubolw(i) + 255) // 256))


# Spin orbitals, of which the first 16 are occupied, and the amplitudes of double excitations.
def ucvirt() -> Nat: ...
def ucspin(p: Nat) -> Nat: ...
def ucorb(p: Nat) -> Nat: ...
def uclo(i: Nat, j: Nat, a: Nat) -> Nat: ...
def uccnt(i: Nat, j: Nat, a: Nat) -> Nat: ...
def ucdata(i: Nat, a: Nat) -> Nat: ...
def ucscale() -> Real: ...
ucnv = ucvirt()
ucu = ucscale()

def uctri(i: Nat, j: Nat) -> Nat:
    return max(i, j) * (max(i, j) - 1) // 2 + min(i, j)

@table(16, 16, ucnv, ucnv)
def uct(i: Nat, j: Nat, a: Nat, b: Nat) -> Nat:
    return 0 if i == j or a == b else fxtimes(ucdata(uctri(i, j), uctri(a, b)), fxtimes(3 if i < j else 2, 3 if a < b else 2))

assert all(ucorb(p) < ubn and ucspin(p) < 2 and (16 <= p or ucspin(p) == (0 if p < 11 else 1))
    and all(p == q or ucspin(p) != ucspin(q) or ucorb(p) != ucorb(q) for q in range(16 + ucnv)) for p in range(16 + ucnv))
assert all(uclo(i, j, a) + uccnt(i, j, a) <= ucnv and uccnt(i, j, a) <= 120 and all(uct(i, j, a, b) < 47000000
    and fxplus(uct(i, j, a, b), uct(j, i, a, b)) < 2 and fxplus(uct(i, j, a, b), uct(i, j, b, a)) < 2
    and (uct(i, j, a, b) < 2 if b < uclo(i, j, a) or uclo(i, j, a) + uccnt(i, j, a) <= b else
        ucspin(i) + ucspin(j) == ucspin(16 + a) + ucspin(16 + b) and ubcl(ucorb(i), ucorb(j)) == ubcl(ucorb(16 + a), ucorb(16 + b)))
    for b in range(ucnv)) for i in range(16) for j in range(16) for a in range(ucnv))

def ucdot(i: Nat, j: Nat, a: Nat, k: Nat, l: Nat, b: Nat) -> Real:
    o = uclo(i, j, a)
    return fxdec(fxsub(sum(fxint(uct(i, j, a, o + c), uct(k, l, b, o + c)) for c in range(uccnt(i, j, a))), uccnt(i, j, a) * 562949953421312))

def ucring(a: Nat, i: Nat, b: Nat, j: Nat) -> Real:
    return ucu * ucu * sum(ucdot(i, k, a, j, k, b) for k in range(16))

@table(16, 16, 16, 16)
def ucoo(i: Nat, j: Nat, k: Nat, l: Nat) -> Real:
    return ucu * ucu * sum(ucdot(i, j, a, k, l, a) for a in range(ucnv)) / 2

@table(ucnv, ucnv)
def ucav(a: Nat, b: Nat) -> Real:
    return sum(ucring(a, i, b, i) for i in range(16)) / 2

@table(16, 16)
def ucao(i: Nat, j: Nat) -> Real:
    return sum(ucoo(i, k, j, k) for k in range(16))

ucnorm = 1 + sum(ucao(i, i) for i in range(16)) / 2

def ucdelta(i: Nat, j: Nat) -> Real:
    return real(1) if i == j else real(0)

def ucq(p: Nat, q: Nat, r: Nat, s: Nat) -> Real:
    return ((ucdelta(r, s) * ucdelta(p, q) - ucdelta(r, q) * ucdelta(p, s)) * ucnorm - ucdelta(r, s) * ucao(q, p) - ucdelta(p, q) * ucao(s, r)
        + ucdelta(r, q) * ucao(s, p) + ucdelta(p, s) * ucao(q, r) + ucoo(s, q, r, p))

def ucg(i: Nat, a: Nat, j: Nat, b: Nat) -> Real:
    return ucdelta(i, j) * ucav(a, b) - ucring(a, j, b, i)

@table(16, 16, ucnv)
def ucsc(i: Nat, j: Nat, c: Nat) -> Real:
    return 1.001 * sum(abs(fxdec(uct(i, j, c, uclo(i, j, c) + k)) * ubnu(ucorb(16 + (uclo(i, j, c) + k)))) for k in range(uccnt(i, j, c))) + 0.000000001

@table(ubn, ubn)
def uchao(m: Nat, n: Nat) -> Real:
    p = ubao(m)
    q = ubao(n)
    a = gsa(gfs(p))
    b = gsa(gfs(q))
    c = hclass(gfp(p), gfp(q))
    return gel(0, 0, 0, p, 1, q, 0) - gfn(p) * gfn(q) * sum(hdens(gfp(p), a, gsz(gfs(p)), gfp(q), b, gsz(gfs(q)), h) * sum(
        gncharge(k) * (2 * pi / (a + b) * qm_hermite_coulomb(a + b, hxt(c, h), hxu(c, h), hxv(c, h), 0, 0, (a * gsz(gfs(p)) + b * gsz(gfs(q))) / (a + b) - gnz(k)))
        for k in range(4)) for h in range(hcount(c, gpl(gfp(p)) + gpl(gfp(q)))))

@table(ubn, ubn)
def uchhalf(m: Nat, q: Nat) -> Real:
    return sum(uchao(m, n) * ubU(q, n) for n in range(ubn))

@table(ubn, ubn)
def uchmo(p: Nat, q: Nat) -> Real:
    return sum(ubU(p, m) * uchhalf(m, q) for m in range(ubn))

def uch(p: Nat, q: Nat) -> Real:
    return uchmo(ucorb(p), ucorb(q)) if ucspin(p) == ucspin(q) else 0

# The big tables are inside this function, so that they are freed afterwards.
def ucbound(unused: Nat) -> Real:
    @table(4, ubpc(0), 56)
    def ubD(c: Nat, k: Nat, h: Nat) -> Real:
        p = ubao(ubp1(c, k))
        q = ubao(ubp2(c, k))
        return gfn(p) * gfn(q) * hdens(gfp(p), gsa(gfs(p)), gsz(gfs(p)), gfp(q), gsa(gfs(q)), gsz(gfs(q)), h)

    @table(4, ubpc(0), 56)
    def ubE(c: Nat, k: Nat, h: Nat) -> Real:
        return hsign(c, h) * ubD(c, k, h)

    def ubrad(s: Nat, t: Nat, n: Nat) -> Real:
        z = ubspz(s) - ubspz(t)
        return hsoft(ubspa(s), ubspa(t), 0, z, n)

    @table(1 * ubglo(ubnsp * ubnsp))
    def ubG(x: Nat) -> Real:
        i = ubglr(x // 1)
        j = x - 1 * ubglo(i)
        return ubrad(i // ubnsp, i % ubnsp, j) if j < ubglw(i) else 0

    def ubrr(i: Nat, t: Nat, u: Nat, v: Nat) -> Real:
        z = ubspz(i // ubnsp) - ubspz(i % ubnsp)
        return gdf(t) * gdf(u) * sum(qm_gauss_coefficient(v, k, z) * ubG(1 * ubglo(i) + (t // 2 + u // 2 + k)) for k in range(v + 1))

    @table(2 * ubrlo(ubnsp * ubnsp))
    def ubR(x: Nat) -> Real:
        i = ubrlr(x // 2)
        j = x - 2 * ubrlo(i)
        return ubrr(i, hxt(0, j), hxu(0, j), hxv(0, j)) if j < ubrlw(i) else 0

    def ubps(c: Nat, k: Nat, j: Nat) -> Real:
        o = 2 * ubrlo(ubsp(c, k) * ubnsp + ubsp(c, j))
        m = hcount(c, ubdeg(c, j))
        return sum(ubD(c, k, g) * sum(ubE(c, j, h) * ubR(o + hadd(c, g, h)) for h in range(m)) for g in range(hcount(c, ubdeg(c, k))))

    @table(256 * ubtlo(4 * ubpc(0)))
    def ubXT(x: Nat) -> Nat:
        i = ubtlr(x // 256)
        j = x - 256 * ubtlo(i)
        return ubcoarse(ubunit * (ubps(i % 4, i // 4, j) if ubsp(i % 4, j) <= ubsp(i % 4, i // 4) else ubps(i % 4, j, i // 4))) if j < ubtlw(i) else 0

    @table(256 * ubqlo(4 * ubpc(0)))
    def ubX0(x: Nat) -> Nat:
        i = ubqlr(x // 256)
        j = x - 256 * ubqlo(i)
        return ubXT(256 * ubtlo(4 * max(i // 4, j) + i % 4) + min(i // 4, j)) if j < ubqlw(i) else 0

    def ubF1(o: Nat, p: Nat, m: Nat) -> Nat:
        l = ublo(p)
        return fxsub(sum(fxterm(ubcc(p, t), ubX0(o + ubpos(m, l + t))) for t in range(ubcnt(p))), ubcs(p))

    @table(256 * ubolo(4 * ubpc(0)))
    def ubX1(x: Nat) -> Nat:
        i = ubolr(x // 256)
        j = x - 256 * ubolo(i)
        return ubF1(256 * ubqlo(i), ubo1(i % 4, j), ubo2(i % 4, j)) if j < ubolw(i) else 0

    def ubF2(c: Nat, k: Nat, p: Nat, q: Nat) -> Nat:
        l = ublo(q)
        o = 256 * ubolo(4 * k + c)
        return fxsub(sum(fxterm(ubcc(q, t), ubX1(o + ubop(p, l + t))) for t in range(ubcnt(q))), ubcs(q))

    @table(256 * ubqlo(4 * ubpc(0)))
    def ubX2(x: Nat) -> Nat:
        i = ubqlr(x // 256)
        j = x - 256 * ubqlo(i)
        return ubF2(i % 4, j, ubp1(i % 4, i // 4), ubp2(i % 4, i // 4)) if j < ubqlw(i) else 0

    def ubF3(o: Nat, p: Nat, m: Nat) -> Nat:
        l = ublo(p)
        return fxsub(sum(fxterm(ubcc(p, t), ubX2(o + ubpos(m, l + t))) for t in range(ubcnt(p))), ubcs(p))

    @table(256 * ubolo(4 * ubpc(0)))
    def ubX3(x: Nat) -> Nat:
        i = ubolr(x // 256)
        j = x - 256 * ubolo(i)
        return ubF3(256 * ubqlo(i), ubo1(i % 4, j), ubo2(i % 4, j)) if j < ubolw(i) else 0

    def ubF4(c: Nat, k: Nat, p: Nat, q: Nat) -> Nat:
        l = ublo(q)
        o = 256 * ubolo(4 * k + c)
        return fxsub(sum(fxterm(ubcc(q, t), ubX3(o + ubop(p, l + t))) for t in range(ubcnt(q))), ubcs(q))

    @table(256 * ubqlo(4 * ubpc(0)))
    def ubX4(x: Nat) -> Nat:
        i = ubqlr(x // 256)
        j = x - 256 * ubqlo(i)
        return ubF4(i % 4, i // 4, ubp1(i % 4, j), ubp2(i % 4, j)) if j < ubqlw(i) else 0

    def ucup(p: Nat, q: Nat, r: Nat, s: Nat, y: Real) -> Real:
        return ubnu(p) * ubnu(q) * ubnu(r) * ubnu(s) / ubunit * (fxdec(ubX4(256 * ubqlo(4 * ubpos(p, q) + ubcl(p, q)) + ubpos(r, s))) * y + 426 * abs(y))

    def ucmatch(p: Nat, q: Nat, r: Nat, s: Nat) -> Nat:
        return 1 if ucspin(p) == ucspin(q) and ucspin(r) == ucspin(s) and ubcl(ucorb(r), ucorb(s)) == ubcl(ucorb(p), ucorb(q)) else 0

    @table(ucnv, 16, 16, 120)
    def uccoef(c: Nat, i: Nat, j: Nat, k: Nat) -> Nat:
        return fxenc(fxone * (fxdec(uct(i, j, c, uclo(i, j, c) + k)) * ubnu(ucorb(16 + (uclo(i, j, c) + k))) / ucsc(i, j, c))) if j < i and k < uccnt(i, j, c) else 0

    @table(ucnv, ucnv)
    def ucpos(b: Nat, d: Nat) -> Nat:
        return ubpos(ucorb(16 + b), ucorb(16 + d))

    def ucrung(i: Nat, j: Nat, a: Nat, c: Nat) -> Real:
        o = 256 * ubqlo(4 * ucpos(a, c) + ubcl(ucorb(16 + a), ucorb(16 + c)))
        l = uclo(i, j, c)
        z = sum(uccoef(c, i, j, k) // 2 for k in range(uccnt(i, j, c)))
        def one(b: Nat) -> Real:
            y = fxdec(uct(i, j, a, b))
            return 0 if uct(i, j, a, b) < 2 else ubnu(ucorb(16 + b)) * (
                fxdec(fxsub(sum(fxterm(uccoef(c, i, j, k), ubX4(o + ucpos(b, l + k))) for k in range(uccnt(i, j, c))), z)) * y + 1600 * abs(y))
        return ucsc(i, j, c) * sum(one(uclo(i, j, a) + k) for k in range(uccnt(i, j, a)))

    def ucenergy(z: Nat) -> Real:
        return (genuc * ucnorm + sum(uch(i, j) * (ucdelta(i, j) * ucnorm - ucao(j, i)) for i in range(16) for j in range(16))
            + sum(uch(16 + a, 16 + b) * ucav(a, b) for a in range(ucnv) for b in range(ucnv))
            + sum(ucup(ucorb(p), ucorb(q), ucorb(r), ucorb(s), ucq(p, q, r, s)) if ucmatch(p, q, r, s) == 1 else 0
                for p in range(16) for q in range(16) for r in range(16) for s in range(16)) / 2
            + sum(ucup(ucorb(i), ucorb(16 + a), ucorb(j), ucorb(16 + b), ucu * fxdec(uct(i, j, a, b)) - ucg(i, b, j, a)) if ucmatch(i, 16 + a, j, 16 + b) == 1 else 0
                for i in range(16) for j in range(16) for a in range(ucnv) for b in range(ucnv))
            + sum(ucup(ucorb(i), ucorb(j), ucorb(16 + a), ucorb(16 + b), ucg(i, a, j, b)) if ucmatch(i, j, 16 + a, 16 + b) == 1 else 0
                for i in range(16) for j in range(16) for a in range(ucnv) for b in range(ucnv))
            + sum(ucu * ucu * ubnu(ucorb(16 + a)) * ubnu(ucorb(16 + c)) / ubunit * sum(ucrung(i, j, a, c) for i in range(16) for j in range(i))
                if ucspin(16 + a) == ucspin(16 + c) else 0 for a in range(ucnv) for c in range(ucnv)) / 2)

    return ucenergy(0) if all(ubXT(256 * ubtlo(i) + j) < 8000000000000000000 for i in range(4 * ubpc(0)) for j in range(ubtlw(i))) else 0

ucresult = show(ucbound(0) / ucnorm)
assert 0 < ucnorm and ucresult < 0

# A basis, orthonormal orbitals, and lists of their pairs by parity class.
def lbsize() -> Nat: ...
def lbunit0() -> Real: ...
def lbao(m: Nat) -> Nat: ...
def lblo(p: Nat) -> Nat: ...
def lbcnt(p: Nat) -> Nat: ...
def lbC(p: Nat, m: Nat) -> Real: ...
def lbpos(p: Nat, q: Nat) -> Nat: ...
def lbpc(c: Nat) -> Nat: ...
def lbp1(c: Nat, k: Nat) -> Nat: ...
def lbp2(c: Nat, k: Nat) -> Nat: ...
def lbop(p: Nat, q: Nat) -> Nat: ...
def lboc(c: Nat) -> Nat: ...
def lbo1(c: Nat, k: Nat) -> Nat: ...
def lbo2(c: Nat, k: Nat) -> Nat: ...
def lbnsp0() -> Nat: ...
def lbs1(s: Nat) -> Nat: ...
def lbs2(s: Nat) -> Nat: ...
def lbsL(s: Nat) -> Nat: ...
def lbsp(c: Nat, k: Nat) -> Nat: ...
lbn = lbsize()
lbnsp = lbnsp0()
lbunit = lbunit0()

def lbcoarse(x: Real) -> Nat:
    return fxtimes(256, fxenc(x * 0.0078125))

@table(lbn)
def lbpar(m: Nat) -> Nat:
    return gpclass(gfp(lbao(m)))

@table(lbn, lbn)
def lbcl(p: Nat, q: Nat) -> Nat:
    return fxxor(lbpar(p), lbpar(q))

@table(lbn, lbn)
def lbS(p: Nat, q: Nat) -> Real:
    return gel(0, 0, 0, lbao(p), 0, lbao(q), 0)

@table(lbn, lbn)
def lbSC(i: Nat, p: Nat) -> Real:
    return sum(lbS(p, q) * lbC(i, q) for q in range(lbn))

@table(lbn, lbn)
def lbCSC(i: Nat, j: Nat) -> Real:
    return sum(lbC(j, p) * lbSC(i, p) for p in range(lbn))

@table(lbn, lbn)
def lbW(i: Nat, j: Nat) -> Real:
    return lbCSC(i, j) - sum(lbW(k, j) * lbW(k, i) / lbW(k, k) for k in range(i))

@table(lbn, lbn)
def lbWW(k: Nat, i: Nat) -> Real:
    return lbW(k, i) / sqrt(lbW(k, k))

@table(lbn, lbn)
def lbU(i: Nat, p: Nat) -> Real:
    return (lbC(i, p) - sum(lbWW(k, i) * lbU(k, p) for k in range(i))) / sqrt(lbW(i, i))

@table(lbn)
def lbnu(p: Nat) -> Real:
    return 1.001 * sum(abs(lbU(p, lblo(p) + t)) for t in range(lbcnt(p))) + 0.000000001

@table(lbn, 110)
def lbcc(p: Nat, t: Nat) -> Nat:
    return fxenc(fxone * (lbU(p, lblo(p) + t) / lbnu(p))) if t < lbcnt(p) else 0

@table(lbn)
def lbcs(p: Nat) -> Nat:
    return sum(lbcc(p, t) // 2 for t in range(lbcnt(p)))

@table(4, lbpc(0))
def lbdeg(c: Nat, k: Nat) -> Nat:
    return gpl(gfp(lbao(lbp1(c, k)))) + gpl(gfp(lbao(lbp2(c, k))))

@table(lbnsp)
def lbspa(s: Nat) -> Real:
    return gsa(lbs1(s)) + gsa(lbs2(s))

@table(lbnsp)
def lbspz(s: Nat) -> Real:
    return (gsa(lbs1(s)) * gsz(lbs1(s)) + gsa(lbs2(s)) * gsz(lbs2(s))) / (gsa(lbs1(s)) + gsa(lbs2(s)))

assert all(gfp(lbao(p)) < 25 and lblo(p) + lbcnt(p) <= lbn and lbcnt(p) <= 88 and all(lbpar(lblo(p) + t) == lbpar(p) for t in range(lbcnt(p))) and 0 < lbW(p, p)
    and all((lblo(p) <= m and m < lblo(p) + lbcnt(p)) or lbU(p, m) == 0 for m in range(lbn)) for p in range(lbn))
assert all(lbpos(p, q) < lbpc(lbcl(p, q)) and lbpos(p, q) == lbpos(q, p)
    and ((lbp1(lbcl(p, q), lbpos(p, q)) == p and lbp2(lbcl(p, q), lbpos(p, q)) == q) or (lbp1(lbcl(p, q), lbpos(p, q)) == q and lbp2(lbcl(p, q), lbpos(p, q)) == p))
    and lbop(p, q) < lboc(lbcl(p, q)) and lbo1(lbcl(p, q), lbop(p, q)) == p and lbo2(lbcl(p, q), lbop(p, q)) == q for p in range(lbn) for q in range(lbn))
assert all(k < lbpc(0) and lbp1(c, k) < lbn and lbp2(c, k) < lbn and lbcl(lbp1(c, k), lbp2(c, k)) == c and lbpos(lbp1(c, k), lbp2(c, k)) == k
    and lbsp(c, k) < lbnsp and lbdeg(c, k) <= lbsL(lbsp(c, k)) and lbsL(lbsp(c, k)) <= 8
    and ((lbs1(lbsp(c, k)) == gfs(lbao(lbp1(c, k))) and lbs2(lbsp(c, k)) == gfs(lbao(lbp2(c, k))))
        or (lbs1(lbsp(c, k)) == gfs(lbao(lbp2(c, k))) and lbs2(lbsp(c, k)) == gfs(lbao(lbp1(c, k))))) for c in range(4) for k in range(lbpc(c)))
assert 0 < lbunit and all(hcount(0, k) <= hcount(0, l) for l in range(17) for k in range(l + 1))

def lbglw(i: Nat) -> Nat:
    return lbsL(i // lbnsp) + lbsL(i % lbnsp) + 1 if i % lbnsp <= i // lbnsp else 0

@table(lbnsp * lbnsp + 1)
def lbglo(i: Nat) -> Nat:
    return 0 if i == 0 else lbglo(i - 1) + (lbglw(i - 1) + 0) // 1

def lbgls(b: Nat, lo: Nat, hi: Nat, k: Nat) -> Nat:
    return lo if k == 0 else lo if hi < lo + 2 else lbgls(b, lo, (lo + hi) // 2, k - 1) if b < lbglo(
        (lo + hi) // 2) else lbgls(b, (lo + hi) // 2, hi, k - 1)

@table(lbglo(lbnsp * lbnsp))
def lbglr(b: Nat) -> Nat:
    return lbgls(b, 0, lbnsp * lbnsp, 40)

assert all(lbglr(lbglo(i) + b) == i for i in range(lbnsp * lbnsp) for b in range((lbglw(i) + 0) // 1))

def lbrlw(i: Nat) -> Nat:
    return hcount(0, lbsL(i // lbnsp) + lbsL(i % lbnsp)) if i % lbnsp <= i // lbnsp else 0

@table(lbnsp * lbnsp + 1)
def lbrlo(i: Nat) -> Nat:
    return 0 if i == 0 else lbrlo(i - 1) + (lbrlw(i - 1) + 1) // 2

def lbrls(b: Nat, lo: Nat, hi: Nat, k: Nat) -> Nat:
    return lo if k == 0 else lo if hi < lo + 2 else lbrls(b, lo, (lo + hi) // 2, k - 1) if b < lbrlo(
        (lo + hi) // 2) else lbrls(b, (lo + hi) // 2, hi, k - 1)

@table(lbrlo(lbnsp * lbnsp))
def lbrlr(b: Nat) -> Nat:
    return lbrls(b, 0, lbnsp * lbnsp, 40)

assert all(lbrlr(lbrlo(i) + b) == i for i in range(lbnsp * lbnsp) for b in range((lbrlw(i) + 1) // 2))

def lbtlw(i: Nat) -> Nat:
    return i // 4 + 1 if i // 4 < lbpc(i % 4) else 0

@table(4 * lbpc(0) + 1)
def lbtlo(i: Nat) -> Nat:
    return 0 if i == 0 else lbtlo(i - 1) + (lbtlw(i - 1) + 255) // 256

def lbtls(b: Nat, lo: Nat, hi: Nat, k: Nat) -> Nat:
    return lo if k == 0 else lo if hi < lo + 2 else lbtls(b, lo, (lo + hi) // 2, k - 1) if b < lbtlo(
        (lo + hi) // 2) else lbtls(b, (lo + hi) // 2, hi, k - 1)

@table(lbtlo(4 * lbpc(0)))
def lbtlr(b: Nat) -> Nat:
    return lbtls(b, 0, 4 * lbpc(0), 40)

assert all(lbtlr(lbtlo(i) + b) == i for i in range(4 * lbpc(0)) for b in range((lbtlw(i) + 255) // 256))

def lbqlw(i: Nat) -> Nat:
    return lbpc(i % 4) if i // 4 < lbpc(i % 4) else 0

@table(4 * lbpc(0) + 1)
def lbqlo(i: Nat) -> Nat:
    return 0 if i == 0 else lbqlo(i - 1) + (lbqlw(i - 1) + 255) // 256

def lbqls(b: Nat, lo: Nat, hi: Nat, k: Nat) -> Nat:
    return lo if k == 0 else lo if hi < lo + 2 else lbqls(b, lo, (lo + hi) // 2, k - 1) if b < lbqlo(
        (lo + hi) // 2) else lbqls(b, (lo + hi) // 2, hi, k - 1)

@table(lbqlo(4 * lbpc(0)))
def lbqlr(b: Nat) -> Nat:
    return lbqls(b, 0, 4 * lbpc(0), 40)

assert all(lbqlr(lbqlo(i) + b) == i for i in range(4 * lbpc(0)) for b in range((lbqlw(i) + 255) // 256))

def lbolw(i: Nat) -> Nat:
    return lboc(i % 4) if i // 4 < lbpc(i % 4) else 0

@table(4 * lbpc(0) + 1)
def lbolo(i: Nat) -> Nat:
    return 0 if i == 0 else lbolo(i - 1) + (lbolw(i - 1) + 255) // 256

def lbols(b: Nat, lo: Nat, hi: Nat, k: Nat) -> Nat:
    return lo if k == 0 else lo if hi < lo + 2 else lbols(b, lo, (lo + hi) // 2, k - 1) if b < lbolo(
        (lo + hi) // 2) else lbols(b, (lo + hi) // 2, hi, k - 1)

@table(lbolo(4 * lbpc(0)))
def lbolr(b: Nat) -> Nat:
    return lbols(b, 0, 4 * lbpc(0), 40)

assert all(lbolr(lbolo(i) + b) == i for i in range(4 * lbpc(0)) for b in range((lbolw(i) + 255) // 256))


# The weight of Bazley's projection, as a sum of Gaussians.
def womn() -> Nat: ...
def womc(k: Nat) -> Real: ...
def womg(k: Nat) -> Real: ...
# The orbitals in their final order: occupied, active, and the rest.
def lorb(p: Nat) -> Nat: ...
def lactive() -> Nat: ...
lnA = lactive()
assert 11 <= lnA and lnA <= lbn and all(lorb(p) < lbn and all(p == q or lorb(p) != lorb(q) for q in range(lbn)) for p in range(lbn))

@table(lbn)
def lpar(p: Nat) -> Nat:
    return lbpar(lorb(p))

@table(lbn, lbn)
def lcl(p: Nat, q: Nat) -> Nat:
    return fxxor(lpar(p), lpar(q))

def lU(p: Nat, m: Nat) -> Real:
    return lbU(lorb(p), m)

# BIG TABLES
@table(4, lbpc(0), 56)
def lbD(c: Nat, k: Nat, h: Nat) -> Real:
    p = lbao(lbp1(c, k))
    q = lbao(lbp2(c, k))
    return gfn(p) * gfn(q) * hdens(gfp(p), gsa(gfs(p)), gsz(gfs(p)), gfp(q), gsa(gfs(q)), gsz(gfs(q)), h)

@table(4, lbpc(0), 56)
def lbE(c: Nat, k: Nat, h: Nat) -> Real:
    return hsign(c, h) * lbD(c, k, h)

def lbrad(s: Nat, t: Nat, n: Nat) -> Real:
    z = lbspz(s) - lbspz(t)
    return sum(womc(k) * hgauss(lbspa(s), lbspa(t), abs(womg(k)), z, n) for k in range(womn()))

@table(1 * lbglo(lbnsp * lbnsp))
def lbG(x: Nat) -> Real:
    i = lbglr(x // 1)
    j = x - 1 * lbglo(i)
    return lbrad(i // lbnsp, i % lbnsp, j) if j < lbglw(i) else 0

def lbrr(i: Nat, t: Nat, u: Nat, v: Nat) -> Real:
    z = lbspz(i // lbnsp) - lbspz(i % lbnsp)
    return gdf(t) * gdf(u) * sum(qm_gauss_coefficient(v, k, z) * lbG(1 * lbglo(i) + (t // 2 + u // 2 + k)) for k in range(v + 1))

@table(2 * lbrlo(lbnsp * lbnsp))
def lbR(x: Nat) -> Real:
    i = lbrlr(x // 2)
    j = x - 2 * lbrlo(i)
    return lbrr(i, hxt(0, j), hxu(0, j), hxv(0, j)) if j < lbrlw(i) else 0

def lbps(c: Nat, k: Nat, j: Nat) -> Real:
    o = 2 * lbrlo(lbsp(c, k) * lbnsp + lbsp(c, j))
    m = hcount(c, lbdeg(c, j))
    return sum(lbD(c, k, g) * sum(lbE(c, j, h) * lbR(o + hadd(c, g, h)) for h in range(m)) for g in range(hcount(c, lbdeg(c, k))))

@table(256 * lbtlo(4 * lbpc(0)))
def lbXT(x: Nat) -> Nat:
    i = lbtlr(x // 256)
    j = x - 256 * lbtlo(i)
    return lbcoarse(lbunit * (lbps(i % 4, i // 4, j) if lbsp(i % 4, j) <= lbsp(i % 4, i // 4) else lbps(i % 4, j, i // 4))) if j < lbtlw(i) else 0

@table(256 * lbqlo(4 * lbpc(0)))
def lbX0(x: Nat) -> Nat:
    i = lbqlr(x // 256)
    j = x - 256 * lbqlo(i)
    return lbXT(256 * lbtlo(4 * max(i // 4, j) + i % 4) + min(i // 4, j)) if j < lbqlw(i) else 0

def lbF1(o: Nat, p: Nat, m: Nat) -> Nat:
    l = lblo(p)
    def summand(t: Nat) -> Nat:
        cc = lbcc(p, t)
        xx = lbX0(o + lbpos(m, l + t))
        ww = cc // 2 // 2147483648 * (xx // 2 // 2147483648) + (cc // 2 // 2147483648 * (xx // 2 % 2147483648) + cc // 2 % 2147483648 * (xx // 2 // 2147483648) + (cc // 2 % 2147483648 * (xx // 2 % 2147483648) + 2305843009213693952) // 2147483648) // 2147483648
        return cc // 2 + ww - ww * (2 * ((cc % 2 + xx % 2) % 2))
    return fxsub(sum(summand(t) for t in range(lbcnt(p))), lbcs(p))

@table(256 * lbolo(4 * lbpc(0)))
def lbX1(x: Nat) -> Nat:
    i = lbolr(x // 256)
    j = x - 256 * lbolo(i)
    return lbF1(256 * lbqlo(i), lbo1(i % 4, j), lbo2(i % 4, j)) if j < lbolw(i) else 0

def lbF2(c: Nat, k: Nat, p: Nat, q: Nat) -> Nat:
    l = lblo(q)
    o = 256 * lbolo(4 * k + c)
    def summand(t: Nat) -> Nat:
        cc = lbcc(q, t)
        xx = lbX1(o + lbop(p, l + t))
        ww = cc // 2 // 2147483648 * (xx // 2 // 2147483648) + (cc // 2 // 2147483648 * (xx // 2 % 2147483648) + cc // 2 % 2147483648 * (xx // 2 // 2147483648) + (cc // 2 % 2147483648 * (xx // 2 % 2147483648) + 2305843009213693952) // 2147483648) // 2147483648
        return cc // 2 + ww - ww * (2 * ((cc % 2 + xx % 2) % 2))
    return fxsub(sum(summand(t) for t in range(lbcnt(q))), lbcs(q))

@table(256 * lbqlo(4 * lbpc(0)))
def lbX2(x: Nat) -> Nat:
    i = lbqlr(x // 256)
    j = x - 256 * lbqlo(i)
    return lbF2(i % 4, j, lbp1(i % 4, i // 4), lbp2(i % 4, i // 4)) if j < lbqlw(i) else 0

def lbF3(o: Nat, p: Nat, m: Nat) -> Nat:
    l = lblo(p)
    def summand(t: Nat) -> Nat:
        cc = lbcc(p, t)
        xx = lbX2(o + lbpos(m, l + t))
        ww = cc // 2 // 2147483648 * (xx // 2 // 2147483648) + (cc // 2 // 2147483648 * (xx // 2 % 2147483648) + cc // 2 % 2147483648 * (xx // 2 // 2147483648) + (cc // 2 % 2147483648 * (xx // 2 % 2147483648) + 2305843009213693952) // 2147483648) // 2147483648
        return cc // 2 + ww - ww * (2 * ((cc % 2 + xx % 2) % 2))
    return fxsub(sum(summand(t) for t in range(lbcnt(p))), lbcs(p))

@table(256 * lbolo(4 * lbpc(0)))
def lbX3(x: Nat) -> Nat:
    i = lbolr(x // 256)
    j = x - 256 * lbolo(i)
    return lbF3(256 * lbqlo(i), lbo1(i % 4, j), lbo2(i % 4, j)) if j < lbolw(i) else 0

def lbF4(c: Nat, k: Nat, p: Nat, q: Nat) -> Nat:
    l = lblo(q)
    o = 256 * lbolo(4 * k + c)
    def summand(t: Nat) -> Nat:
        cc = lbcc(q, t)
        xx = lbX3(o + lbop(p, l + t))
        ww = cc // 2 // 2147483648 * (xx // 2 // 2147483648) + (cc // 2 // 2147483648 * (xx // 2 % 2147483648) + cc // 2 % 2147483648 * (xx // 2 // 2147483648) + (cc // 2 % 2147483648 * (xx // 2 % 2147483648) + 2305843009213693952) // 2147483648) // 2147483648
        return cc // 2 + ww - ww * (2 * ((cc % 2 + xx % 2) % 2))
    return fxsub(sum(summand(t) for t in range(lbcnt(q))), lbcs(q))


assert all(lbXT(256 * lbtlo(i) + j) < 8000000000000000000 for i in range(4 * lbpc(0)) for j in range(lbtlw(i)))
# END BIG TABLES

# Explicitly correlated pair functions: the integral over z of F(z) b_z(x) b_z(y), with Gaussians F and b_z.
def ene0() -> Nat: ...
def etype0(m: Nat) -> Nat: ...
def eal0(m: Nat) -> Real: ...
def ebe0(m: Nat) -> Real: ...
def ecz(m: Nat) -> Real: ...
def eshare() -> Real: ...
def eoccw() -> Real: ...
def ens0() -> Nat: ...
def esh(m: Nat) -> Nat: ...
def esg(s: Nat) -> Nat: ...
def esl(s: Nat) -> Nat: ...
ene = ene0()
ens = ens0()

def etype(m: Nat) -> Nat:
    return etype0(m) % 3

def eal(m: Nat) -> Real:
    return eal0(m) if 0 < eal0(m) else 1

def ebe(m: Nat) -> Real:
    return ebe0(m) if 0 < ebe0(m) else 1

def ered(a: Real, b: Real) -> Real:
    return a * b / (a + b)

def evol(a: Real) -> Real:
    return sqrt(pi / a) ** 3

def esmooth(p: Nat, a: Real, b: Real) -> Real:
    return evol(a + b) * (b / (a + b)) ** gpl(p)

def eaa(m: Nat) -> Real:
    return eal(m) * ebe(m) / (eal(m) + 2 * ebe(m))

def egg(m: Nat) -> Real:
    return ebe(m) * ebe(m) / (eal(m) + 2 * ebe(m))

@table(ene)
def enorm(m: Nat) -> Real:
    return esmooth(etype(m), eal(m), 2 * ebe(m)) / 2

# Densities. Kind 0 is a basis function, 1 is F times a smoothed one, 2 and 3 are its products with the factors of the pair function.
def ety(k: Nat, m: Nat) -> Nat:
    return etype(m) if k == 1 or k == 2 else 0

def ea1(k: Nat, m: Nat, s: Nat) -> Real:
    return gsa(esg(s)) / 2 if k == 0 else eal(m) if k == 1 else eaa(m)

def ez1(k: Nat, m: Nat, s: Nat) -> Real:
    return gsz(esg(s)) if k == 0 else ecz(m)

def ea2(k: Nat, m: Nat, s: Nat) -> Real:
    return gsa(esg(s)) / 2 if k == 0 else ered(gsa(esg(s)), ebe(m)) if k == 1 else gsa(esg(s))

@table(4, ene, ens)
def eP(k: Nat, m: Nat, s: Nat) -> Real:
    return ea1(k, m, s) + ea2(k, m, s)

@table(4, ene, ens)
def eZ(k: Nat, m: Nat, s: Nat) -> Real:
    return (ea1(k, m, s) * ez1(k, m, s) + ea2(k, m, s) * gsz(esg(s))) / (ea1(k, m, s) + ea2(k, m, s))

@table(4, ene, lbn)
def ecl(k: Nat, m: Nat, i: Nat) -> Nat:
    return hclass(ety(k, m), gfp(lbao(i)))

@table(4, ene, lbn)
def edeg(k: Nat, m: Nat, i: Nat) -> Nat:
    return gpl(ety(k, m)) + gpl(gfp(lbao(i)))

@table(4, ene, lbn, 20)
def eD(k: Nat, m: Nat, i: Nat, h: Nat) -> Real:
    s = esh(i)
    return gfn(lbao(i)) * (esmooth(gfp(lbao(i)), gsa(esg(s)), ebe(m)) if k == 1 else 1) * hdens(
        ety(k, m), ea1(k, m, s), ez1(k, m, s), gfp(lbao(i)), ea2(k, m, s), gsz(esg(s)), h)

# Kernel 0 is a Gaussian, 1 a smeared Coulomb kernel, and 2 a Gaussian times Bazley's weight.
def etop(w: Nat, x: Real, p: Real, q: Real, z: Real, l: Nat) -> Real:
    return boys(l, 1 / (1 / p + 1 / q + x) * z ** 2) if w == 1 else 0

def erad(w: Nat, x: Real, p: Real, q: Real, z: Real, n: Nat, l: Nat, top: Real) -> Real:
    r = 1 / (1 / p + 1 / q + x)
    return sqrt(hpi2 / (p * q)) ** 3 * (2 * sqrt(r / pi)) * ((-2 * r) ** n * qm_boys_down(n, l - n, r * z ** 2, exp(-(r * z ** 2)), top)) if w == 1 else hgauss(
        p, q, abs(x), z, n) if w == 0 else sum(womc(j) * hgauss(p, q, abs(abs(womg(j)) + x), z, n) for j in range(womn()))

@table(12, 12)
def egc(t: Nat, n: Nat) -> Real:
    return qm_gauss_coefficient(t, n, -1)

def ecoef(t: Nat, n: Nat, z: Real) -> Real:
    return egc(t, n) if 2 * n <= t else egc(t, n) * (-z) ** (2 * n - t)

def exx(w: Nat, m: Nat) -> Real:
    return ebe(m) if w == 0 else 1 / ebe(m) if w == 1 else egg(m)

def eL(m: Nat, s: Nat, t: Nat) -> Nat:
    return gpl(etype(m)) + esl(s) + esl(t)

@table(3, ene, ens, ens)
def eTop(w: Nat, m: Nat, s: Nat, t: Nat) -> Real:
    return etop(w, exx(w, m), eP(1 + w // 2, m, s), eP(w // 2 * 3, m, t), eZ(1 + w // 2, m, s) - eZ(w // 2 * 3, m, t), eL(m, s, t))

@table(3, ene, ens, ens, 10)
def eRad(w: Nat, m: Nat, s: Nat, t: Nat, n: Nat) -> Real:
    return erad(w, exx(w, m), eP(1 + w // 2, m, s), eP(w // 2 * 3, m, t), eZ(1 + w // 2, m, s) - eZ(w // 2 * 3, m, t), n, eL(m, s, t), eTop(w, m, s, t)) if n <= eL(m, s, t) else 0

def epair0(w: Nat, x: Real, m: Nat, k: Nat, i: Nat, l: Nat, j: Nat) -> Real:
    c = ecl(k, m, i)
    d = edeg(k, m, i) + edeg(l, m, j)
    z = eZ(k, m, esh(i)) - eZ(l, m, esh(j))
    @table(d + 1)
    def G(n: Nat) -> Real:
        return eRad(w, m, esh(i), esh(j), n) if k != 0 and n <= eL(m, esh(i), esh(j)) else erad(
            w, x, eP(k, m, esh(i)), eP(l, m, esh(j)), z, n, n, etop(w, x, eP(k, m, esh(i)), eP(l, m, esh(j)), z, n))
    @table(hcount(0, d))
    def R(h: Nat) -> Real:
        return gdf(hxt(0, h)) * gdf(hxu(0, h)) * sum(ecoef(hxv(0, h), n, z) * G(hxt(0, h) // 2 + hxu(0, h) // 2 + n) for n in range(hxv(0, h) + 1))
    return sum(eD(k, m, i, g) * sum(hsign(c, h) * eD(l, m, j, h) * R(hadd(c, g, h)) for h in range(hcount(c, edeg(l, m, j)))) for g in range(hcount(c, edeg(k, m, i))))

def epair(w: Nat, x: Real, m: Nat, k: Nat, i: Nat, l: Nat, j: Nat) -> Real:
    return epair0(w, x, m, k, i, l, j) if ecl(l, m, j) == ecl(k, m, i) else 0

# For w = 0, 1, 2: overlaps, Coulomb integrals and weighted overlaps of the pair function m with products of orbitals.
@table(3, ene, lbn, lbn)
def eAO(w: Nat, m: Nat, i: Nat, j: Nat) -> Real:
    return epair(0, ebe(m), m, 1, i, 0, j) if w == 0 else evol(ebe(m)) * epair(1, 1 / ebe(m), m, 1, i, 0, j) if w == 1 else epair(2, egg(m), m, 2, i, 3, j)

@table(3, ene, lbn, lbn)
def eHalf(w: Nat, m: Nat, q: Nat, i: Nat) -> Real:
    return sum(lU(q, lblo(lorb(q)) + t) * eAO(w, m, i, lblo(lorb(q)) + t) for t in range(lbcnt(lorb(q))))

def eMO0(w: Nat, m: Nat, p: Nat, q: Nat) -> Real:
    return sum(lU(p, lblo(lorb(p)) + t) * eHalf(w, m, q, lblo(lorb(p)) + t) for t in range(lbcnt(lorb(p))))

@table(ene, lbn, lbn)
def eSe(m: Nat, p: Nat, q: Nat) -> Real:
    return eMO0(0, m, p, q)

def eMix(m: Nat, p: Nat, q: Nat) -> Real:
    return enorm(m) * (eMO0(2, m, p, q) + eMO0(2, m, q, p))

@table(lbn, lbn)
def eDao(i: Nat, j: Nat) -> Real:
    return epair(1, 0, 0, 0, i, 0, j)

@table(lbn, lbn)
def eDhalf(q: Nat, i: Nat) -> Real:
    return sum(lU(q, j) * eDao(i, j) for j in range(lbn))

@table(lbn, lbn)
def eDm(p: Nat, q: Nat) -> Real:
    return sum(lU(p, i) * eDhalf(q, i) for i in range(lbn))

@table(ene, lbn, lbn)
def eSD(m: Nat, p: Nat, q: Nat) -> Real:
    return sum(eDm(q, r) * eSe(m, p, r) for r in range(lbn)) / 2 - eMO0(1, m, p, q)

def eMw(p: Nat) -> Real:
    return 1 + eoccw() if p < 11 else 1

@table(ene, ene)
def eFin(m: Nat, k: Nat) -> Real:
    return sum(eMw(p) * sum(eSe(m, p, q) * eSD(k, p, q) for q in range(lbn)) for p in range(lbn))

@table(3, lbn, lbn)
def eWhalf(y: Nat, p: Nat, j: Nat) -> Real:
    return sum(eDm(p, q) * lU(q, j) for q in range(lbn)) if y == 0 else eMw(p) * lU(p, j) if y == 1 else lU(p, j)

@table(3, lbn, lbn)
def eW(y: Nat, i: Nat, j: Nat) -> Real:
    return sum(lU(p, i) * eWhalf(y, p, j) for p in range(lbn))

def eline(a: Real, x: Real, i: Nat, q: Real, y: Real, t: Nat, u: Nat) -> Real:
    return sum(0 if 2 * n < t else egc(t, n) * (-2 * q) ** n * qm_product(a, x, i, q, y, 2 * n - t, u) for n in range(t + 1))

@table(4, 30)
def esign(c: Nat, h: Nat) -> Real:
    return hsign(c, h)

def eblk(y: Nat, i: Nat) -> Nat:
    return lbpar(i) if y == 0 else lblo(i)

# Three-particle integrals, summed over the basis.
def epass(y: Nat, m: Nat, k: Nat) -> Real:
    f = ered(ebe(m), ebe(k))
    w = 0 if y == 0 else 1
    x = f if y == 0 else 1 / f if y == 1 else 1 / ebe(k)
    l = 0 if y == 2 else 1
    @table(ens, 3, 6, 7)
    def X(s: Nat, e: Nat, t: Nat, u: Nat) -> Real:
        return eline(eal(k), ecz(k) if e == 2 else 0, 1 if etype(k) == e + 1 else 0, ered(eP(1, m, s), f), eZ(1, m, s) if e == 2 else 0, t, u) if y == 2 and t <= gpl(etype(m)) + esl(s) else 0
    @table(ens)
    def P(s: Nat) -> Real:
        return eal(k) + ered(eP(1, m, s), f) if y == 2 else eP(1, m, s)
    @table(ens)
    def Z(s: Nat) -> Real:
        return (eal(k) * ecz(k) + ered(eP(1, m, s), f) * eZ(1, m, s)) / (eal(k) + ered(eP(1, m, s), f)) if y == 2 else eZ(1, m, s)
    def L(i: Nat) -> Nat:
        return gpl(etype(k)) + edeg(1, m, i) if y == 2 else edeg(1, m, i)
    @table(lbn, 30)
    def D(i: Nat, h: Nat) -> Real:
        s = esh(i)
        c = ecl(1, m, i)
        e = ecl(l, k, i)
        return (evol(eP(1, m, s) + f) * sum(eD(1, m, i, g) * (X(s, 0, hxt(c, g), hxt(e, h)) * X(s, 1, hxu(c, g), hxu(e, h)) * X(s, 2, hxv(c, g), hxv(e, h)))
            for g in range(hcount(c, edeg(1, m, i)))) if y == 2 else eD(1, m, i, h)) if h < hcount(e, L(i)) else 0
    @table(lbn, 20)
    def E(j: Nat, h: Nat) -> Real:
        return esign(ecl(l, k, j), h) * eD(l, k, j, h)
    def N(s: Nat, t: Nat) -> Nat:
        return 2 * gpl(etype(k)) + esl(s) + esl(t)
    @table(ens, ens)
    def T(s: Nat, t: Nat) -> Real:
        return etop(w, x, P(s), eP(l, k, t), Z(s) - eZ(l, k, t), N(s, t))
    @table(ens, ens, 11)
    def G(s: Nat, t: Nat, n: Nat) -> Real:
        return erad(w, x, P(s), eP(l, k, t), Z(s) - eZ(l, k, t), n, N(s, t), T(s, t)) if n <= N(s, t) else 0
    def Q(s: Nat, t: Nat, h: Nat, z: Real) -> Real:
        return gdf(hxt(0, h)) * gdf(hxu(0, h)) * sum(ecoef(hxv(0, h), n, z) * G(s, t, hxt(0, h) // 2 + hxu(0, h) // 2 + n) for n in range(hxv(0, h) + 1))
    @table(ens, ens, hcount(0, 2 * gpl(etype(k)) + 8))
    def R(s: Nat, t: Nat, h: Nat) -> Real:
        return Q(s, t, h, Z(s) - eZ(l, k, t)) if h < hcount(0, N(s, t)) else 0
    def term(i: Nat, j: Nat, c: Nat, s: Nat, t: Nat) -> Real:
        return sum(D(i, g) * sum(E(j, h) * R(s, t, hadd(c, g, h)) for h in range(hcount(c, edeg(l, k, j)))) for g in range(hcount(c, L(i))))
    return sum(eW(y, i, j) * term(i, j, ecl(l, k, j), esh(i), esh(j)) if eblk(y, i) == eblk(y, j) else 0 for i in range(lbn) for j in range(lbn))

@table(ene, ene, 3)
def ePass(m: Nat, k: Nat, y: Nat) -> Real:
    return epass(y, m, k) if etype(m) == etype(k) and (y == 2 or k <= m) else 0

def eTot(m: Nat, k: Nat) -> Real:
    f = ered(ebe(m), ebe(k))
    r = ered(eal(m), eal(k))
    t = (1 if etype(m) == 1 else 0) + (1 if etype(k) == 1 else 0)
    u = (1 if etype(m) == 2 else 0) + (1 if etype(k) == 2 else 0)
    def soft(a: Nat, b: Nat) -> Real:
        return 2 * pi / (r + f) * (sqrt(f) / sqrt(r + f + f)) * qm_hermite_coulomb((r + f) * f / (r + f + f), a, b, 0, 0, 0, (r * ecz(m) + f * ecz(k)) / (r + f) - ecz(k))
    return (1 if etype(m) == 0 else 1 / (2 * eal(m))) * (1 if etype(k) == 0 else -1 / (2 * eal(k))) * evol(eal(m) + eal(k)) * gkk(r, ecz(m), f, ecz(k)) * (
        (r / (r + f)) ** (t + u) * soft(t, u) + (2 * r * r / (r + f) - 2 * r if t == 2 or u == 2 else 0) * soft(0, 0))

def elam(s: Nat) -> Real:
    return 1 - eshare() if s == 0 else eshare()

def eomega(s: Nat) -> Real:
    return 1 / (1 + (1 - elam(s) ** 2) * eoccw())

@table(ene, ene)
def eA(m: Nat, k: Nat) -> Real:
    return evol(ebe(m) + ebe(k)) * (evol(ebe(m)) * evol(ebe(k)) * eTot(m, k) - evol(ebe(k)) * ePass(m, k, 2) - evol(ebe(m)) * ePass(k, m, 2) + ePass(max(m, k), min(m, k), 0))

@table(ene, ene)
def eB(m: Nat, k: Nat) -> Real:
    return evol(ebe(m)) * evol(ebe(k)) * ePass(max(m, k), min(m, k), 1) + eFin(m, k) + eFin(k, m)

@table(2, ene, ene)
def eCost(s: Nat, m: Nat, k: Nat) -> Real:
    return elam(s) ** 2 * eA(m, k) + (1 - elam(s) ** 2) * eB(m, k)

def eeterm(m: Nat, k: Nat, p: Nat, q: Nat, r: Nat, s: Nat) -> Real:
    c = hclass(p, q)
    a = eaa(m) + eaa(k)
    def R(h: Nat) -> Real:
        return gdf(hxt(0, h)) * gdf(hxu(0, h)) * sum(qm_gauss_coefficient(hxv(0, h), n, 0) * erad(2, egg(m) + egg(k), a, a, 0, hxt(0, h) // 2 + hxu(0, h) // 2 + n, 0, 0) for n in range(hxv(0, h) + 1))
    return sum(hdens(p, eaa(m), ecz(m), q, eaa(k), ecz(k), g) * sum(hsign(c, h) * hdens(r, eaa(m), ecz(m), s, eaa(k), ecz(k), h) * R(hadd(c, g, h))
        for h in range(hcount(c, gpl(r) + gpl(s)))) for g in range(hcount(c, gpl(p) + gpl(q)))) if hclass(r, s) == c else 0

@table(ene, ene)
def eMee(m: Nat, k: Nat) -> Real:
    return 2 * enorm(m) * enorm(k) * (eeterm(m, k, etype(m), etype(k), 0, 0) + eeterm(m, k, etype(m), 0, 0, etype(k)))

assert all(esg(esh(i)) == gfs(lbao(i)) and gpl(gfp(lbao(i))) <= esl(esh(i)) and esl(esh(i)) <= 4 for i in range(lbn))
assert all(lbpar(i) == lbpar(j) if eblk(y, i) == eblk(y, j) else eW(y, i, j) == 0 for i in range(lbn) for j in range(lbn) for y in range(3))
assert 0 <= eshare() and eshare() <= 1 and 0 <= eoccw()
assert all(etype(m) == etype(k) or (eMee(m, k) == 0 and eCost(0, m, k) == 0 and eCost(1, m, k) == 0) for m in range(ene) for k in range(ene))
assert all(lcl(p, q) == etype(m) or (eSe(m, p, q) == 0 and eMO0(2, m, p, q) == 0) for m in range(ene) for p in range(lbn) for q in range(lbn))

# The long-range part of the repulsion as overlaps of windows, a reference density, and pointwise checks.
def pkn() -> Nat: ...
def pkb0(k: Nat) -> Real: ...
def pkd(k: Nat) -> Real: ...
def pcc() -> Real: ...
def pra0(k: Nat, a: Nat, i: Nat) -> Real: ...
def prq(k: Nat, a: Nat, i: Nat) -> Real: ...
def phy(a: Nat) -> Real: ...
def pshift(a: Nat) -> Real: ...
def pcells(a: Nat) -> Nat: ...
def pmesh(a: Nat, i: Nat) -> Real: ...
def pwin(l: Nat) -> Nat: ...
def pty0(j: Nat) -> Nat: ...
pnx = gxoff(7)

def pty(j: Nat) -> Nat:
    return pty0(j) % 7

def pkb(k: Nat) -> Real:
    return pkb0(k) if 0 < pkb0(k) else 1

def pra(k: Nat, a: Nat, i: Nat) -> Real:
    return pra0(k, a, i) if 0 < pra0(k, a, i) else 1

@table(pkn())
def pkc(k: Nat) -> Real:
    return pkd(k) * pkd(k) * evol(pkb(k) + pkb(k))

@table(pkn(), 4, 2)
def prc(k: Nat, a: Nat, i: Nat) -> Real:
    return pkd(k) * prq(k, a, i) * evol(pkb(k) + pra(k, a, i))

def pnuc(a: Nat, r: Real, R: Real, n: Nat) -> Real:
    return qm_below_poles(phy(a), -gncharge(a), 8, r, R, n) + sum(qm_below_gaussian(prc(k, a, i), ered(pkb(k), pra(k, a, i)), 8, r, R, n)
        for k in range(pkn()) for i in range(2)) + sum(qm_below_gaussian(-glw(1, a, k), gla(1, k), 8, r, R, n) for k in range(gln(1)))

def pgauss(c: Real, a: Real, r: Real, R: Real, n: Nat) -> Real:
    return (c if n == 0 else 0) if a == 0 else qm_below_gaussian(c, a, 6, r, R, n)

def ppair(e: Nat, r: Real, R: Real, n: Nat) -> Real:
    return sum(pgauss(womc(k), abs(womg(k)), r, R, n) for k in range(womn())) if e == 0 else qm_below_poles(0, 1, 6, r, R, n) + pgauss(
        pcc(), 0, r, R, n) + sum(qm_below_gaussian(-pkc(k), ered(pkb(k), pkb(k)), 6, r, R, n) for k in range(pkn()))

@table(pcells(4), 2, 2)
def pend(i: Nat, e: Nat, t: Nat) -> Real:
    r = pmesh(4, i)
    R = pmesh(4, i + 1)
    return ppair(e, r, R, 0) + sum(min(0, ppair(e, r, R, n + 1 + 1)) for n in range(5)) if t == 0 else ppair(e, r, R, 1)

def palpha(l: Nat) -> Real:
    return gla(2, l) * pkb(pwin(l)) / (pkb(pwin(l)) - gla(2, l))

@table(pnx, gxn())
def pfc(j: Nat, l: Nat) -> Real:
    return gxc(j, l) / (pkd(pwin(l)) * esmooth(pty(j), palpha(l), pkb(pwin(l))))

def pgram(i: Nat, j: Nat) -> Real:
    return sum(pfc(i, k) * (gang(0, 0, pty(i), pty(j)) * gmom(0, palpha(k), gxz(k), palpha(l), gxz(l), (gtd(pty(i)) + gtd(pty(j))) // 2, 0)
        if pwin(k) == pwin(l) else 0) * pfc(j, l) for k in range(gxn()) for l in range(gxn()))

pself = sum(prq(k, a, i) * prq(k, b, j) * (evol(pra(k, a, i) + pra(k, b, j)) * exp(-ered(pra(k, a, i), pra(k, b, j)) * (gnz(a) - gnz(b)) ** 2))
    for k in range(pkn()) for a in range(4) for i in range(2) for b in range(4) for j in range(2))
pconst = show(genuc - 120 * pcc() - pself / 2 - 8 * sum(pkc(k) for k in range(pkn())))

assert all(0 < pcells(a) and pmesh(a, 0) == 0 and pmesh(a, pcells(a)) == 0 for a in range(5))
assert all(0 < phy(a) and all(-pshift(a) <= pnuc(a, pmesh(a, i), pmesh(a, i + 1), 0) + sum(min(0, pnuc(a, pmesh(a, i), pmesh(a, i + 1), n + 1)) for n in range(8))
    for i in range(pcells(a))) for a in range(4))
assert all(0 < pend(i, 0, 0) and 0 < pend(i, 0, 0) + pend(i, 0, 1) and 1 <= pend(i, 0, 0) * pend(i, 1, 0)
    and 1 <= (pend(i, 0, 0) + pend(i, 0, 1)) * (pend(i, 1, 0) + pend(i, 1, 1)) for i in range(pcells(4)))
assert all(pwin(l) < pkn() and 0 < gla(2, l) and gla(2, l) < pkb(pwin(l)) and 0 < pkd(pwin(l)) for l in range(gxn()))
assert psd(pnx, lambda i, j: (real(1) if i == j else real(0)) - pgram(i, j))

# For each nucleus: a share of the kinetic energy, an energy shift, and Riccati fields with nodes.
def sth(a: Nat) -> Real: ...
def sshift(a: Nat) -> Real: ...
def scells() -> Nat: ...
def smesh(i: Nat) -> Real: ...
def sy(a: Nat, l: Nat, i: Nat) -> Real: ...
def snode(a: Nat, l: Nat, i: Nat) -> Nat: ...
def sbig(a: Nat) -> Real: ...
sN = scells()

@table(4, sN)
def slow(a: Nat, i: Nat) -> Real:
    return sum(min(glw(1, a, k) * exp(-gla(1, k) * smesh(i) ** 2), glw(1, a, k) * exp(-gla(1, k) * smesh(i + 1) ** 2)) for k in range(gln(1))) - sshift(a)

def sstart(a: Nat, l: Nat, i: Nat) -> Real:
    return sbig(a) if snode(a, l, i) == 1 else sy(a, l, i)

@table(4)
def scount(a: Nat) -> Nat:
    return sum((2 * l + 1) * sum(1 if snode(a, l, i) == 1 else 0 for i in range(sN)) for l in range(8))

assert smesh(0) == 0 and all(0 <= smesh(i) for i in range(sN + 1)) and all(smesh(i) < smesh(i + 1) for i in range(sN))
assert all(0 < sth(a) and sshift(a) <= sum(min(glw(1, a, k) * exp(-gla(1, k) * smesh(sN) ** 2), 0) for k in range(gln(1)))
    and all(snode(a, 8, i) == 0 for i in range(sN)) and all(0 <= sy(a, l, sN) and all(
    (sy(a, l, i + 1) * smesh(i + 1) - sstart(a, l, i) * smesh(i)) / (smesh(i + 1) - smesh(i)) + 2 * max(abs(sstart(a, l, i)), abs(sy(a, l, i + 1))) ** 2 / sth(a)
    <= sth(a) * (l * (real(l) + 1)) / 2 + min(smesh(i) ** 2 * slow(a, i), smesh(i + 1) ** 2 * slow(a, i)) for i in range(sN)) for l in range(9)) for a in range(4))

# The one-particle problem. The first onF functions serve as functionals. Each label of angular symmetry has a list of functions.
def onF0() -> Nat: ...
def onrows() -> Nat: ...
def ofo(l: Nat) -> Nat: ...
def ofc(l: Nat) -> Nat: ...
def olen(l: Nat) -> Nat: ...
def oat(l: Nat, k: Nat) -> Nat: ...
def olab0(r: Nat) -> Nat: ...
def opb(r: Nat) -> Nat: ...
def oro(a: Nat) -> Nat: ...
def otheta0() -> Real: ...
def odelta() -> Real: ...
def ocp() -> Real: ...
onF = onF0()
otheta = otheta0()

def olab(r: Nat) -> Nat:
    return olab0(r) % 17

# Unpacking the coefficients. The proof doesn't depend on how they are computed.
def odri(x: Nat) -> Real: ...
def odg(x: Nat) -> Real: ...
def odu(x: Nat) -> Real: ...
def odoff(l: Nat, k: Nat) -> Nat: ...
def odlen(l: Nat) -> Nat: ...
def odc(r: Nat, k: Nat, e: Nat) -> Nat: ...
def odcv(x: Nat) -> Real: ...

def opsi(r: Nat, k: Nat) -> Real:
    i = r - ofo(olab(r))
    return odri(odoff(olab(r), 0) + i * (i + 1) // 2 + k) if k <= i else 0

@table(onF, ofc(0))
def odhalf(r: Nat, k: Nat) -> Real:
    l = olab(r)
    return sum(odg(odoff(l, 1) + (r - ofo(l)) * ofc(l) + (k + i)) * opsi(ofo(l) + k + i, k) for i in range(ofc(l) - k))

@table(onrows(), olen(0))
def og(r: Nat, k: Nat) -> Real:
    l = olab(r)
    return (sum(opsi(r + i, r - ofo(l)) * odhalf(r + i, k) for i in range(ofo(l) + ofc(l) - r)) if r < onF else odcv(odc(r - onF, k, 0))) if k < ofc(l) else 0

@table(onrows(), olen(0))
def ou(r: Nat, k: Nat) -> Real:
    l = olab(r)
    return (sum(opsi(r + i, r - ofo(l)) * odu(odoff(l, 2) + (r + i - ofo(l)) * odlen(l) + k) for i in range(ofo(l) + ofc(l) - r))
        if k < odlen(l) else 0) if r < onF else odcv(odc(r - onF, k, 1))

@table(onF, lbn)
def oCf(r: Nat, p: Nat) -> Real:
    return sum(lU(p, m) if lbao(m) == r else 0 for m in range(lbn))

@table(onF)
def oinB(r: Nat) -> Nat:
    return sum(1 if lbao(m) == r else 0 for m in range(lbn))

def odw(r: Nat, p: Nat) -> Real: ...

@table(onF, lbn)
def oPi(r: Nat, p: Nat) -> Real:
    return sum(opsi(r + i, r - ofo(olab(r))) * odw(r + i, p) for i in range(ofo(olab(r)) + ofc(olab(r)) - r))

def oex(r: Nat, s: Nat) -> Real:
    return 0 if oinB(s) == 0 else sum(oCf(s, p) * oPi(r, p) for p in range(lbn))

@table(onrows(), olen(0), 3)
def oco(r: Nat, k: Nat, e: Nat) -> Real:
    return og(r, k) + sshift(opb(r)) * ou(r, k) if e == 0 else -(sth(opb(r)) * ou(r, k)
        + (otheta * oex(r, ofo(olab(r)) + k) if r < onF and k < ofc(olab(r)) else 0)) if e == 1 else -ou(r, k)

def ogram1(a: Nat, m: Nat, e: Nat, n: Nat, f: Nat) -> Real:
    return gel((0 if f < 2 else 1 + a) if e < 2 else (1 + a if f < 2 else 6 + a), 0, 0, m, e % 2, n, f % 2)

def ogram0(a: Nat, m: Nat, e: Nat, n: Nat, f: Nat) -> Real:
    return ogram1(a, n, f, m, e) if gfs(m) < gfs(n) else ogram1(a, m, e, n, f)

# A cache of these.
def onslot() -> Nat: ...
def oslot(a: Nat, m: Nat) -> Nat: ...
def ospb(i: Nat) -> Nat: ...
def osfn(i: Nat) -> Nat: ...
def osbase(i: Nat) -> Nat: ...
def oscnt(i: Nat) -> Nat: ...

def oglw(i: Nat) -> Nat:
    return 3 * oscnt(i // 3)

@table(3 * onslot() + 1)
def oglo(i: Nat) -> Nat:
    return 0 if i == 0 else oglo(i - 1) + (oglw(i - 1) + 7) // 8

def ogls(b: Nat, lo: Nat, hi: Nat, k: Nat) -> Nat:
    return lo if k == 0 else lo if hi < lo + 2 else ogls(b, lo, (lo + hi) // 2, k - 1) if b < oglo(
        (lo + hi) // 2) else ogls(b, (lo + hi) // 2, hi, k - 1)

@table(oglo(3 * onslot()))
def oglr(b: Nat) -> Nat:
    return ogls(b, 0, 3 * onslot(), 40)

assert all(oglr(oglo(i) + b) == i for i in range(3 * onslot()) for b in range((oglw(i) + 7) // 8))

@table(8 * oglo(3 * onslot()))
def ogtable(x: Nat) -> Real:
    i = oglr(x // 8)
    j = x - 8 * oglo(i)
    return ogram0(ospb(i // 3), osfn(i // 3), i % 3, osfn(osbase(i // 3) + j // 3), j % 3) if j < oglw(i) else 0

def ogram(a: Nat, m: Nat, e: Nat, n: Nat, f: Nat) -> Real:
    i = oslot(a, m)
    j = oslot(a, n) - osbase(i)
    return ogtable(8 * oglo(3 * i + e) + (3 * j + f)) if i < onslot() and j < oscnt(i) and ospb(i) == a and osfn(i) == m and osfn(osbase(i) + j) == n else ogram0(a, m, e, n, f)

def oterm(c: Real, a: Nat, m: Nat, e: Nat, n: Nat, f: Nat) -> Real:
    return 0 if c == 0 else c * ogram(a, m, e, n, f)

# Inner products of atom (k, f % 3) with the residual of row r if f < 3, and otherwise with its trial function.
def ost0(r: Nat, k: Nat, f: Nat) -> Real:
    l = olab(r)
    return sum(oterm(oco(r, j, e), opb(r), oat(l, k), f, oat(l, j), e) for j in range(olen(l)) for e in range(3)) if f < 3 else sum(
        oterm(ou(r, j), opb(r), oat(l, k), f - 3, oat(l, j), 0) for j in range(olen(l)))

def oslw(i: Nat) -> Nat:
    return 6 * olen(olab(i))

@table(onrows() + 1)
def oslo(i: Nat) -> Nat:
    return 0 if i == 0 else oslo(i - 1) + (oslw(i - 1) + 7) // 8

def osls(b: Nat, lo: Nat, hi: Nat, k: Nat) -> Nat:
    return lo if k == 0 else lo if hi < lo + 2 else osls(b, lo, (lo + hi) // 2, k - 1) if b < oslo(
        (lo + hi) // 2) else osls(b, (lo + hi) // 2, hi, k - 1)

@table(oslo(onrows()))
def oslr(b: Nat) -> Nat:
    return osls(b, 0, onrows(), 40)

assert all(oslr(oslo(i) + b) == i for i in range(onrows()) for b in range((oslw(i) + 7) // 8))

@table(8 * oslo(onrows()))
def ostable(x: Nat) -> Real:
    i = oslr(x // 8)
    j = x - 8 * oslo(i)
    return (ost0(i, j // 6, j % 6) if ospb(oslot(opb(i), oat(olab(i), j // 6))) == opb(i) else 0) if j < oslw(i) else 0

def ost(c: Real, r: Nat, k: Nat, f: Nat) -> Real:
    return 0 if c == 0 else c * (ostable(8 * oslo(r) + (6 * k + f)) if r < onrows() and ospb(oslot(opb(r), oat(olab(r), k))) == opb(r) else ost0(r, k, f))

def oloss(r: Nat, s: Nat, c: Real) -> Real:
    return sum(sth(opb(r)) * ost(ou(s, k), r, k, 4) + ost(ou(s, k), r, k, 5) - sshift(opb(r)) * ost(ou(s, k), r, k, 3) for k in range(olen(olab(r)))) + sum(
        ost(oco(s, k, f), r, k, f) for k in range(olen(olab(r))) for f in range(3)) / c if olab(s) == olab(r) else 0

def ogfull(r: Nat, s: Nat) -> Real:
    return og(r, s - ofo(olab(r))) if olab(s) == olab(r) else 0

@table(onF, onrows())
def orho(r: Nat, i: Nat) -> Real:
    return ogfull(i, r) - sum(ost(og(i, k), r, k, 3) for k in range(olen(olab(r)))) if onF <= i and olab(r) == olab(i) else 0

@table(onF, onF)
def oN(r: Nat, s: Nat) -> Real:
    return 2 * ogfull(r, s) - oloss(r, s, ocp()) - sum(orho(r, oro(a) + i) * orho(s, oro(a) + i) for a in range(4) for i in range(scount(a))) if olab(s) == olab(r) else 0

assert all(ofo(l) + ofc(l) <= onF and ofc(l) <= olen(l) and all(gplab(gfp(oat(l, k))) == l for k in range(olen(l)))
    and all(oat(l, k) == ofo(l) + k and olab(ofo(l) + k) == l for k in range(ofc(l))) for l in range(17))
assert all(ofo(olab(r)) <= r and r < ofo(olab(r)) + ofc(olab(r)) and opb(r) == 4 for r in range(onF)) and all(lbao(m) < onF for m in range(lbn))
assert 0 < odelta() and 0 < ocp() and 0 < otheta and sum(sth(a) for a in range(4)) <= sth(4) and sshift(4) <= sum(sshift(a) - odelta() for a in range(4))
assert all(onF <= oro(a) and all(opb(oro(a) + i) == a for i in range(scount(a))) and psd(scount(a),
    lambda i, j: -oloss(oro(a) + i, oro(a) + j, odelta()) - (1.001 if i == j else 0)) for a in range(4))

# The products of features and active orbitals, expanded in nearly orthonormal functions.
def tscale() -> Real: ...

@table(onF, ofc(0))
def tpsi(r: Nat, k: Nat) -> Real:
    return tscale() * opsi(r, k)

def tPsi(r: Nat, s: Nat) -> Real:
    return tpsi(r, s - ofo(olab(r))) if olab(s) == olab(r) else 0

@table(onF, ofc(0))
def tS(r: Nat, k: Nat) -> Real:
    return gel(0, 0, 0, r, 0, ofo(olab(r)) + k, 0)

@table(onF, ofc(0))
def tSh(r: Nat, k: Nat) -> Real:
    return sum(tpsi(r, j) * tS(ofo(olab(r)) + j, k) for j in range(ofc(olab(r))))

@table(onF, onF)
def tgram(r: Nat, s: Nat) -> Real:
    return sum(tpsi(s, k) * tSh(r, k) for k in range(ofc(olab(r)))) if olab(s) == olab(r) else 0

@table(onF, onF)
def tPP(r: Nat, s: Nat) -> Real:
    return sum(tPsi(ofo(olab(r)) + k, r) * tPsi(ofo(olab(r)) + k, s) for k in range(ofc(olab(r)))) if olab(s) == olab(r) else 0

@table(7, 49, 49)
def tangular(x: Nat, p: Nat, q: Nat) -> Nat:
    return sum(0 if gang(x, 0, gpt(p, i), gpt(q, j)) == 0 else 1 for i in range(gpn(p)) for j in range(gpn(q)))

@table(onF, pnx, lbn)
def tFA(r: Nat, j: Nat, m: Nat) -> Real:
    return 0 if tangular(pty(j), gfp(r), gfp(lbao(m))) == 0 else gel(18 + j, pty(j), 0, r, 0, lbao(m), 0)

@table(onF, pnx, lnA)
def tFB(r: Nat, j: Nat, q: Nat) -> Real:
    return sum(lU(q, lblo(lorb(q)) + t) * tFA(r, j, lblo(lorb(q)) + t) for t in range(lbcnt(lorb(q))))

@table(pnx, lnA, 17)
def tsome(j: Nat, q: Nat, l: Nat) -> Nat:
    return sum(tangular(pty(j), gfp(ofo(l) + k), gfp(lbao(lorb(q)))) for k in range(ofc(l)))

@table(lbn, lbn)
def tQ(m: Nat, n: Nat) -> Real:
    p = lbao(m)
    q = lbao(n)
    return sum(gel(11 + t, t, t, q, 0, p, 0) if gfs(p) < gfs(q) else gel(11 + t, t, t, p, 0, q, 0) for t in range(7))

@table(lnA)
def tL(q: Nat) -> Real:
    return sum(lU(q, m) * tQ(m, n) * lU(q, n) for m in range(lbn) for n in range(lbn)) - sum(0 if tsome(j, q, olab(r)) == 0 else
        sum(tpsi(r, k) * tFB(ofo(olab(r)) + k, j, q) for k in range(ofc(olab(r)))) ** 2 for j in range(pnx) for r in range(onF))

@table(lbn, lbn)
def tTao(m: Nat, n: Nat) -> Real:
    return gel(0, 0, 0, lbao(m), 1, lbao(n), 0)

@table(lbn, lbn)
def tThalf(m: Nat, q: Nat) -> Real:
    return sum(tTao(m, n) * lU(q, n) for n in range(lbn))

@table(lbn, lbn)
def tT(p: Nat, q: Nat) -> Real:
    return sum(lU(p, m) * tThalf(m, q) for m in range(lbn))

@table(onF, lbn)
def tTPi(r: Nat, p: Nat) -> Real:
    return sum(tT(p, q) * oPi(r, q) for q in range(lbn))

@table(onF, onF)
def tN(r: Nat, s: Nat) -> Real:
    return oN(r, s) - otheta * sum(oPi(r, p) * tTPi(s, p) for p in range(lbn))

assert all(olab(s) == olab(r) or oex(r, s) == 0 for r in range(onF) for s in range(onF))
assert gxoff(0) == 0 and all(gxoff(t) <= gxoff(t + 1) and all(pty(gxoff(t) + i) == t for i in range(gxoff(t + 1) - gxoff(t))) for t in range(7))
assert sth(4) + otheta + 8 * sum(phy(a) for a in range(4)) <= 1
assert psd(onF, lambda r, s: (real(1) if r == s else real(0)) - tgram(r, s))

# Bazley's pair functions. Function i is in block i % 8: it is symmetric if i is even, and its parity class is i % 8 // 2.
def zN(p: Nat) -> Nat: ...
def zpos(r: Nat, s: Nat) -> Nat: ...
def zr1(c: Nat, j: Nat) -> Nat: ...
def zr2(c: Nat, j: Nat) -> Nat: ...
def zpc(c: Nat) -> Nat: ...
def zmaxk() -> Nat: ...
def zlen(i: Nat) -> Nat: ...
def zwid(x: Nat) -> Nat: ...
def zk(e: Nat, p: Nat, q: Nat) -> Nat: ...
def zsg0(e: Nat, p: Nat, q: Nat) -> Nat: ...
def zke(i: Nat) -> Nat: ...
def zkap0(k: Nat, m: Nat) -> Real: ...
def zocc(p: Nat) -> Nat: ...
zm = 2 * lnA
zu = 1 / real(524288)

# Unpacking vectors. The proof doesn't depend on how they are computed.
def zbyte(e: Nat, x: Nat) -> Nat: ...
def zmap(k: Nat, r: Nat, s: Nat) -> Nat: ...
def zrow(k: Nat, j: Nat) -> Nat: ...
def zhead(e: Nat, h: Nat) -> Nat: ...

def zword(x: Nat) -> Nat:
    return zbyte(0, x) + 256 * (zbyte(1, x) + 256 * (zbyte(2, x) + 256 * zbyte(3, x)))

def zvec(h: Nat, r: Nat, s: Nat) -> Nat:
    c = zmap(zhead(0, h), r, s)
    return 0 if c < 2 or zhead(1, h) < c // 2 else fxtimes(fxtimes(zword(zhead(2, h) + c // 2 - 1), zhead(3, h)), 2 * zrow(zhead(0, h), c // 2 - 1) + c % 2)

@table(8)
def zdim(b: Nat) -> Nat:
    return zpc(b // 2) + ene

assert all(r < s or (zpos(r, s) < zpc(lcl(r, s)) and zr1(lcl(r, s), zpos(r, s)) == r and zr2(lcl(r, s), zpos(r, s)) == s) for r in range(lbn) for s in range(lbn))
assert all(zr1(c, j) < lbn and zr2(c, j) <= zr1(c, j) and lcl(zr1(c, j), zr2(c, j)) == c and zpos(zr1(c, j), zr2(c, j)) == j for c in range(4) for j in range(zpc(c)))
assert all(zlen(i) <= zdim(i % 8) and zlen(i) <= 12000 and all(i // 8 < zwid(8 * j + i % 8) for j in range(zlen(i))) for i in range(8 * zmaxk()))
assert all(zk(e, p, q) < zmaxk() for e in range(2) for p in range(zm) for q in range(zm))

@table(4, 12000)
def zNN(c: Nat, j: Nat) -> Nat:
    return (zN(zr1(c, j)) + 1) * (zN(zr2(c, j)) + 1) if j < zpc(c) else 1

@table(4, 12000)
def zs(c: Nat, j: Nat) -> Real:
    return lbnu(lorb(zr1(c, j))) * lbnu(lorb(zr2(c, j))) / zNN(c, j) if j < zpc(c) else sqrt(eMee((j - zpc(c)) % ene, (j - zpc(c)) % ene)) / 10 + 1 / real(2) ** 90

@table(256 * lbtlo(4 * lbpc(0)))
def zX4(x: Nat) -> Nat:
    i = lbtlr(x // 256)
    j = x - 256 * lbtlo(i)
    return lbF4(i % 4, i // 4, lbp1(i % 4, j), lbp2(i % 4, j)) if j < lbtlw(i) else 0

def zlook(c: Nat, k: Nat, j: Nat) -> Nat:
    return zX4(256 * lbtlo(4 * max(k, j) + c) + min(k, j))

def zF(p: Nat, q: Nat, r: Nat, s: Nat) -> Nat:
    return zlook(lbcl(lorb(p), lorb(q)), lbpos(lorb(p), lorb(q)), lbpos(lorb(r), lorb(s)))

def zmixed(b: Nat, m: Nat, k: Nat) -> Real:
    return (2 * eMix(m, zr1(b // 2, k), zr2(b // 2, k)) if k < zpc(b // 2) else eMee(m, k - zpc(b // 2)) if b == 2 * etype(k - zpc(b // 2)) else 0) if b == 2 * etype(m) else 0

def zentry(b: Nat, j: Nat, k: Nat) -> Nat:
    c = b // 2
    return fxtimes(2 * (zNN(c, j) * zNN(c, k)), fxplus(zF(zr1(c, j), zr1(c, k), zr2(c, j), zr2(c, k)), fxtimes(2 + b % 2, zF(zr2(c, j), zr1(c, k), zr1(c, j), zr2(c, k))))
        ) if j < zpc(c) and k < zpc(c) else fxenc(lbunit / 2 * (zmixed(b, k - zpc(c), j) if j < zpc(c) else zmixed(b, j - zpc(c), k)) / (zs(c, j) * zs(c, k)))

# An addition to the diagonal covers the rounding.
def zwt(b: Nat, j: Nat) -> Real: ...

def zw(b: Nat, j: Nat) -> Real:
    return abs(zwt(b, j)) + 0.000000000001

@table(8)
def zwsum(b: Nat) -> Real:
    return sum(zNN(b // 2, k) * zw(b, k) for k in range(zdim(b)))

def zneed(b: Nat, j: Nat) -> Real:
    return 852 * (zNN(b // 2, j) * zwsum(b)) / zw(b, j)

def zsym(b: Nat, j: Nat, k: Nat) -> Nat:
    return fxplus(zentry(b, j, j), fxenc(zneed(b, j) + 1)) if j == k else zentry(b, max(j, k), min(j, k))

def zxlw(i: Nat) -> Nat:
    return zdim(i % 8) if i // 8 < zdim(i % 8) else 0

@table(96000 + 1)
def zxlo(i: Nat) -> Nat:
    return 0 if i == 0 else zxlo(i - 1) + (zxlw(i - 1) + 63) // 64

def zxls(b: Nat, lo: Nat, hi: Nat, k: Nat) -> Nat:
    return lo if k == 0 else lo if hi < lo + 2 else zxls(b, lo, (lo + hi) // 2, k - 1) if b < zxlo(
        (lo + hi) // 2) else zxls(b, (lo + hi) // 2, hi, k - 1)

@table(zxlo(96000))
def zxlr(b: Nat) -> Nat:
    return zxls(b, 0, 96000, 40)

assert all(zxlr(zxlo(i) + b) == i for i in range(96000) for b in range((zxlw(i) + 63) // 64))

def zclw(i: Nat) -> Nat:
    return zlen(i)

@table(8 * zmaxk() + 1)
def zclo(i: Nat) -> Nat:
    return 0 if i == 0 else zclo(i - 1) + (zclw(i - 1) + 63) // 64

def zcls(b: Nat, lo: Nat, hi: Nat, k: Nat) -> Nat:
    return lo if k == 0 else lo if hi < lo + 2 else zcls(b, lo, (lo + hi) // 2, k - 1) if b < zclo(
        (lo + hi) // 2) else zcls(b, (lo + hi) // 2, hi, k - 1)

@table(zclo(8 * zmaxk()))
def zclr(b: Nat) -> Nat:
    return zcls(b, 0, 8 * zmaxk(), 40)

assert all(zclr(zclo(i) + b) == i for i in range(8 * zmaxk()) for b in range((zclw(i) + 63) // 64))

def zylw(i: Nat) -> Nat:
    return zwid(i % 12000 * 8 + i // 12000)

@table(96000 + 1)
def zylo(i: Nat) -> Nat:
    return 0 if i == 0 else zylo(i - 1) + (zylw(i - 1) + 15) // 16

def zyls(b: Nat, lo: Nat, hi: Nat, k: Nat) -> Nat:
    return lo if k == 0 else lo if hi < lo + 2 else zyls(b, lo, (lo + hi) // 2, k - 1) if b < zylo(
        (lo + hi) // 2) else zyls(b, (lo + hi) // 2, hi, k - 1)

@table(zylo(96000))
def zylr(b: Nat) -> Nat:
    return zyls(b, 0, 96000, 40)

assert all(zylr(zylo(i) + b) == i for i in range(96000) for b in range((zylw(i) + 15) // 16))

@table(64 * zxlo(96000))
def zX(x: Nat) -> Nat:
    i = zxlr(x // 64)
    j = x - 64 * zxlo(i)
    return zsym(i % 8, i // 8, j) if j < zxlw(i) else 0

@table(64 * zclo(8 * zmaxk()))
def zitable(x: Nat) -> Nat:
    i = zclr(x // 64)
    j = x - 64 * zclo(i)
    return (fxplus(zvec(2 * i, zr1(i % 8 // 2, j), zr2(i % 8 // 2, j)), zvec(2 * i + 1, zr1(i % 8 // 2, j), zr2(i % 8 // 2, j))) if j < zpc(i % 8 // 2) else 0) if j < zclw(i) else 0

assert all(zX(64 * zxlo(i) + j) < 8000000000000000000 for i in range(96000) for j in range(zxlw(i)))
assert all(zdim(b) <= 12000 and all(zentry(b, j, j) < 8000000000000000000 and zneed(b, j) <= fxdec(fxenc(zneed(b, j) + 1)) for j in range(zdim(b))) for b in range(8))

def zint(i: Nat, j: Nat) -> Nat:
    return zitable(64 * zclo(i) + j) if j < zlen(i) else 0

def zkap(i: Nat, m: Nat) -> Real:
    return zkap0(zke(i), m) if zke(i) != 0 and i % 8 == 2 * etype(m) and zlen(i) == zdim(i % 8) else 0

def zcoef(i: Nat, j: Nat) -> Real:
    c = i % 8 // 2
    return zu * fxdec(zint(i, j)) - (0 if zke(i) == 0 else sum(zkap(i, m) * eSe(m, zr1(c, j), zr2(c, j)) for m in range(ene)) / (real(2) if zr1(c, j) == zr2(c, j) else real(1))
        ) if j < zpc(c) else zkap(i, j - zpc(c))

def zc(i: Nat, j: Nat) -> Real:
    return zcoef(i, j) * zs(i % 8 // 2, j)

@table(8 * zmaxk())
def zsigma(i: Nat) -> Real:
    return 1.001 * sum(abs(zc(i, j)) for j in range(zlen(i))) + 0.000000001

@table(8 * zmaxk())
def zerr(i: Nat) -> Real:
    return 250 * zsigma(i)

@table(64 * zclo(8 * zmaxk()))
def zcf(x: Nat) -> Nat:
    i = zclr(x // 64)
    j = x - 64 * zclo(i)
    return fxenc(fxone * (zc(i, j) / zsigma(i))) if j < zclw(i) else 0

@table(8 * zmaxk())
def zcs(i: Nat) -> Nat:
    return sum(zcf(64 * zclo(i) + j) // 2 for j in range(zlen(i)))

def zapply(i: Nat, j: Nat) -> Nat:
    o = 64 * zclo(i)
    x = 64 * zxlo(8 * j + i % 8)
    def summand(cc: Nat, k: Nat) -> Nat:
        xx = zX(x + k)
        ww = cc // 2 // 2147483648 * (xx // 2 // 2147483648) + (cc // 2 // 2147483648 * (xx // 2 % 2147483648) + cc // 2 % 2147483648 * (xx // 2 // 2147483648) + (cc // 2 % 2147483648 * (xx // 2 % 2147483648) + 2305843009213693952) // 2147483648) // 2147483648
        return cc // 2 + ww - ww * (2 * ((cc % 2 + xx % 2) % 2))
    def skipping(k: Nat) -> Nat:
        cc = zcf(o + k)
        return 0 if cc == 0 else summand(cc, k)
    return fxsub(sum(skipping(k) for k in range(zlen(i))), zcs(i))

@table(16 * zylo(96000))
def zY(x: Nat) -> Nat:
    i = zylr(x // 16)
    j = x - 16 * zylo(i)
    return zapply(8 * j + i // 12000, i % 12000) if j < zylw(i) else 0

@table(64 * zclo(8 * zmaxk()))
def zYT(x: Nat) -> Nat:
    i = zclr(x // 64)
    j = x - 64 * zclo(i)
    return zY(16 * zylo(i % 8 * 12000 + j) + i // 8) if j < zclw(i) else 0

def zdot(i: Nat, l: Nat) -> Nat:
    o = 64 * zclo(l)
    x = 64 * zclo(i)
    def summand(cc: Nat, k: Nat) -> Nat:
        xx = zYT(x + k)
        ww = cc // 2 // 2147483648 * (xx // 2 // 2147483648) + (cc // 2 // 2147483648 * (xx // 2 % 2147483648) + cc // 2 % 2147483648 * (xx // 2 // 2147483648) + (cc // 2 % 2147483648 * (xx // 2 % 2147483648) + 2305843009213693952) // 2147483648) // 2147483648
        return cc // 2 + ww - ww * (2 * ((cc % 2 + xx % 2) % 2))
    def skipping(k: Nat) -> Nat:
        cc = zcf(o + k)
        return 0 if cc == 0 else summand(cc, k)
    return fxsub(sum(skipping(k) for k in range(zlen(l))), zcs(l))

@table(8 * zmaxk(), zmaxk())
def zgtable(i: Nat, k: Nat) -> Nat:
    return 0 if k < i // 8 else zdot(i, 8 * k + i % 8) if zlen(8 * k + i % 8) <= zlen(i) else zdot(8 * k + i % 8, i)

zinv = 2 / lbunit

def zgram(i: Nat, l: Nat) -> Real:
    return zsigma(i) * zsigma(l) * fxdec(zgtable(min(i, l), max(i, l) // 8))

# The pair of modes p, q uses the functions zfn(e, p, q), with signs zsg(e, p, q).
@table(2, zm, zm)
def zfn(e: Nat, p: Nat, q: Nat) -> Nat:
    return 8 * zk(e, p, q) + (2 * lcl(p // 2, q // 2) + e)

@table(2, zm, zm)
def zsg(e: Nat, p: Nat, q: Nat) -> Nat:
    return zsg0(e, p, q) if p % 2 < q % 2 + e else 0

def zpart(e: Nat, r: Nat, s: Nat, p: Nat, q: Nat) -> Nat:
    return 0 if zsg(e, p, q) == 0 else fxtimes(zsg(e, p, q), fxplus(zint(zfn(e, p, q), zpos(r, s)) if s <= r else 0, fxtimes(2 + e % 2, zint(zfn(e, p, q), zpos(s, r)) if r <= s else 0)))

def zg(r: Nat, s: Nat, p: Nat, q: Nat) -> Nat:
    return fxplus(zpart(0, r // 2, s // 2, p, q), zpart(1, r // 2, s // 2, p, q)) if r % 2 == p % 2 and s % 2 == q % 2 and lcl(r // 2, s // 2) == lcl(p // 2, q // 2) else 0

@table(zm, zm)
def zeps(p: Nat, q: Nat) -> Real:
    return sum(abs(fxdec(zsg(e, p, q))) * zerr(zfn(e, p, q)) for e in range(2))

def zweight(p: Nat, q: Nat) -> Real:
    return real((zocc(p) + 1) * (zocc(q) + 1))

@table(2, 2, 4)
def ztotal(s: Nat, t: Nat, c: Nat) -> Real:
    return sum(zeps(2 * p + s, 2 * q + t) * zweight(2 * p + s, 2 * q + t) if lcl(p, q) == c else 0 for p in range(lnA) for q in range(lnA))

@table(zm, zm)
def zdiag(p: Nat, q: Nat) -> Real:
    return zeps(p, q) * ztotal(p % 2, q % 2, lcl(p // 2, q // 2)) / zweight(p, q)

def zsigned(c: Nat, i: Nat, l: Nat) -> Real:
    return 0 if c < 2 else fxdec(c) * zgram(i, l)

def zM(p: Nat, q: Nat, r: Nat, s: Nat) -> Real:
    return real(2 if p % 2 == q % 2 else 1) * zinv * (zsigned(fxtimes(zsg(0, p, q), zsg(0, r, s)), zfn(0, p, q), zfn(0, r, s))
        + zsigned(fxtimes(zsg(1, p, q), zsg(1, r, s)), zfn(1, p, q), zfn(1, r, s)) + (zdiag(p, q) if p == r and q == s else 0)
        ) if r % 2 == p % 2 and s % 2 == q % 2 and lcl(r // 2, s // 2) == lcl(p // 2, q // 2) else 0

@table(lnA, lnA, ene)
def zka(p: Nat, q: Nat, m: Nat) -> Real:
    return fxdec(zsg(0, 2 * p, 2 * q + 1)) * zkap(zfn(0, 2 * p, 2 * q + 1), m)

# Sums of squares on the active modes, and the price of the couplings to the other modes.
def yhd0(p: Nat, q: Nat) -> Nat: ...
def yhandle(p: Nat, q: Nat) -> Nat: ...
def ysa(a: Nat) -> Nat: ...
def ysab(a: Nat, b: Nat) -> Nat: ...
def ybase(y: Nat) -> Nat: ...
def yn1(y: Nat) -> Nat: ...
def yn2(y: Nat) -> Nat: ...
def ylen(y: Nat, p: Nat, q: Nat) -> Nat: ...
def ye1(y: Nat, c: Nat, j: Nat) -> Nat: ...
def ye2(y: Nat, c: Nat, j: Nat) -> Nat: ...
def yinv(y: Nat, a: Nat, k: Nat) -> Nat: ...
def yvc(y: Nat, a: Nat, k: Nat) -> Nat: ...
def yld0(e: Nat, p: Nat, a: Nat) -> Nat: ...
def yC() -> Real: ...
def yev(a: Nat) -> Real: ...
def yw(a: Nat) -> Real: ...
def ynh() -> Nat: ...
def yhp(j: Nat) -> Nat: ...
def yhq(j: Nat) -> Nat: ...
def yhi(p: Nat, q: Nat) -> Nat: ...
def ydd(s: Nat, j: Nat) -> Real: ...
yv = 2 * (lbn - lnA)
yuT = zu / (2 * yC())
yuG = 1 / real(2097152)

@table(2 * lbn, 2 * lbn)
def ypp(p: Nat, q: Nat) -> Nat:
    return 4 * (p % 2 + q % 2) + lcl(p // 2, q // 2)

@table(2 * lbn, 2 * lbn)
def yph(p: Nat, q: Nat) -> Nat:
    return 4 * (p % 2 + 1 - q % 2) + lcl(p // 2, q // 2)

@table(zm, zm)
def yhd(p: Nat, q: Nat) -> Nat:
    return 0 if p == q else yhd0(p, q)

def yhraw(h: Nat, r: Nat, s: Nat) -> Nat:
    return fxplus(zvec(h, r // 2, s // 2), zvec(h + 1, r // 2, s // 2))

def yhh(r: Nat, s: Nat, p: Nat, q: Nat) -> Nat:
    return 0 if yhd(p, q) == 0 or r < zm or s == p or s == q or ypp(r, s) != ypp(p, q) else yhraw(yhandle(p, q), r, s) if r % 2 == p % 2 else fxtimes(3, yhraw(yhandle(p, q), s, r))

def yg(r: Nat, s: Nat, p: Nat, q: Nat) -> Nat:
    return fxminus(zg(r, s, p, q), yhh(r, s, p, q))

def yt0(r: Nat, s: Nat, p: Nat, q: Nat) -> Nat:
    return fxminus(fxminus(yg(r, s, p, q), yg(s, r, p, q)), fxminus(yg(r, s, q, p), yg(s, r, q, p)))

# Whether the pair is coupled to the outer modes at all.
@table(zm, zm)
def yreal(p: Nat, q: Nat) -> Nat:
    return sum(0 if ypp(zm + a, s) != ypp(p, q) or yt0(zm + a, s, p, q) < 2 else 1 for a in range(yv) for s in range(zm + yv))

def yt(r: Nat, s: Nat, p: Nat, q: Nat) -> Nat:
    return 0 if yreal(p, q) == 0 or ypp(r, s) != ypp(p, q) else yt0(r, s, p, q)

def yT(a: Nat, p: Nat, q: Nat, r: Nat) -> Nat:
    return fxtimes(2 * (ysa(a) + 1), yt(zm + a, r, p, q))

# Six families of vectors, each indexed by a and k, and their Gram matrices.
def yval(y: Nat, p: Nat, q: Nat, a: Nat, k: Nat) -> Nat:
    return zvec(ybase(y) + a * yn2(y) + k, p, q) if y < 2 or y == 3 else 0 if zm <= p or zm <= q else yT(a, k, q, p) if y == 2 else yT(
        a, p, q, k) if y == 4 else fxtimes(2 * (ysab(a, k) + 1), yt(zm + a, zm + k, p, q))

def ycls(y: Nat, p: Nat, q: Nat) -> Nat:
    return yph(p, q) if y < 3 else ypp(p, q)

def ylw(i: Nat) -> Nat:
    return ylen(i // 65536, i // 256 % 256, i % 256)

@table(393216 + 1)
def ylo(i: Nat) -> Nat:
    return 0 if i == 0 else ylo(i - 1) + (ylw(i - 1) + 15) // 16

def yls(b: Nat, lo: Nat, hi: Nat, k: Nat) -> Nat:
    return lo if k == 0 else lo if hi < lo + 2 else yls(b, lo, (lo + hi) // 2, k - 1) if b < ylo(
        (lo + hi) // 2) else yls(b, (lo + hi) // 2, hi, k - 1)

@table(ylo(393216))
def ylr(b: Nat) -> Nat:
    return yls(b, 0, 393216, 40)

assert all(ylr(ylo(i) + b) == i for i in range(393216) for b in range((ylw(i) + 15) // 16))

@table(16 * ylo(393216))
def ytable(x: Nat) -> Nat:
    i = ylr(x // 16)
    j = x - 16 * ylo(i)
    return yval(i // 65536, i // 256 % 256, i % 256, ye1(i // 65536, ycls(i // 65536, i // 256 % 256, i % 256), j), ye2(i // 65536, ycls(i // 65536, i // 256 % 256, i % 256), j)) if j < ylw(i) else 0

assert zm < 256 and 0 < yC() and yn1(1) == 1 and yn2(1) == pnx and yn1(2) == yv and yn2(2) == zm and yn1(4) == yv and yn2(4) == zm and yn1(5) == yv and yn2(5) == yv
assert all(all(ye1(y, ycls(y, p, q), j) < yn1(y) and ye2(y, ycls(y, p, q), j) < yn2(y) and yinv(y, ye1(y, ycls(y, p, q), j), ye2(y, ycls(y, p, q), j)) == j
    and ytable(16 * ylo(65536 * y + 256 * p + q) + j) < 47000000 for j in range(ylen(y, p, q))) and all(yval(y, p, q, a, k) < 2 or (yvc(y, a, k) == ycls(y, p, q)
    and yinv(y, a, k) < ylen(y, p, q) and ye1(y, ycls(y, p, q), yinv(y, a, k)) == a and ye2(y, ycls(y, p, q), yinv(y, a, k)) == k)
    for a in range(yn1(y)) for k in range(yn2(y))) for y in range(6) for p in range(zm + 1) for q in range(zm + 1))

def ydot(y: Nat, p: Nat, q: Nat, r: Nat, s: Nat) -> Nat:
    n = min(ylen(y, p, q), ylen(y, r, s))
    o = 16 * ylo(65536 * y + 256 * p + q)
    x = 16 * ylo(65536 * y + 256 * r + s)
    def summand(j: Nat) -> Nat:
        cc = ytable(o + j)
        xx = ytable(x + j)
        ww = cc // 2 * (xx // 2)
        return 562949953421312 + ww - ww * (2 * ((cc % 2 + xx % 2) % 2))
    return fxsub(sum(summand(j) for j in range(n)), n * 562949953421312) if ycls(y, p, q) == ycls(y, r, s) else 0

@table(2, zm, yv)
def yld(e: Nat, p: Nat, a: Nat) -> Nat:
    return yld0(e, p, a) % 47000000 if yph(p, zm + a) == 4 else 0

def ylin(e: Nat, p: Nat, q: Nat, r: Nat, s: Nat) -> Nat:
    return 0 if yreal(r, s) == 0 else fxsub(sum(562949953421312 if yld(e, p, a) == 0 else fxint(yld(e, p, a), yT(a, r, s, q)) for a in range(yv)), yv * 562949953421312)

@table(2, yv, zm)
def yl(e: Nat, a: Nat, p: Nat) -> Real:
    return yuG * (fxdec(yld(1, p, a)) + (fxdec(yld(0, p, a)) if e == 0 else 0))

ylc = sum(yl(1, a, k) * yl(1, a, k) for a in range(yv) for k in range(zm))

def yrho(a: Nat) -> Real:
    return (real(ysa(a)) + 1) / yC()

@table(zm, zm)
def yhT(r: Nat, u: Nat) -> Real:
    return 2 * (yuT * yuT) * sum(fxdec(ydot(2, r, q, u, q)) for q in range(zm)) + sum(yl(0, a, r) * yl(0, a, u) - yl(1, a, r) * yl(1, a, u) for a in range(yv)
        ) + 4 * (yuT * yuG) * sum(fxdec(ylin(1, k, r, k, u)) for k in range(zm))

def ysq(x: Nat) -> Nat:
    return x // 2 * (x // 2)

yvs = show(sum(15 * yev(a) / ((yev(a) + yev(b)) ** 2 * yw(b)) * ((zu / 2) ** 2 * real(sum(ysq(yt(zm + a, zm + b, p, q)) for p in range(zm) for q in range(zm))))
    for a in range(yv) for b in range(yv)))
assert all(0 < yev(a) and 0 < yw(a) and all(1 / (2 * (yev(a) + yev(b))) <= ((real(ysab(a, b)) + 1) / yC()) ** 2 for b in range(yv)) for a in range(yv))

@table(zm, zm)
def yd(p: Nat, q: Nat) -> Real:
    return real(yhd(p, q)) / 1024

def yhr(p: Nat, q: Nat, a: Nat, r: Nat) -> Real:
    return zu * fxdec(yhh(zm + a, r, p, q))

@table(2, zm, zm)
def yhole(e: Nat, p: Nat, q: Nat) -> Real:
    return 0 if yhd(p, q) == 0 else (sum(yhr(p, q, a, r) * (yhr(p, q, a, r) - (0 if r < zm else yhr(p, q, r - zm, zm + a))) for a in range(yv) for r in range(zm + yv)) if e == 0 else
        sum(sum(yhr(p, q, a, r) ** 2 for r in range(zm + yv)) / yw(a) for a in range(yv))) / yd(p, q)

yhc = show(sum(yd(p, q) + yhole(0, p, q) for p in range(zm) for q in range(zm)))
yhs = show(sum(yhole(1, p, q) for p in range(zm) for q in range(zm)))

# The pairs that use correlated functions.
@table(2, ynh(), ene)
def yEhalf(s: Nat, j: Nat, m: Nat) -> Real:
    return sum(eCost(s, m, k) * zka(yhp(j) // 2, yhq(j) // 2, k) for k in range(ene))

@table(2, ynh(), ynh())
def yE(s: Nat, i: Nat, j: Nat) -> Real:
    return sum(zka(yhp(i) // 2, yhq(i) // 2, m) * yEhalf(s, j, m) for m in range(ene)) / (2 * pi * otheta)

def yEW(p: Nat, q: Nat, r: Nat, s: Nat) -> Real:
    return ((1 + 4 * eomega(0)) * yE(0, yhi(p, q), yhi(r, s)) + (1 + 10 * eomega(1)) * yE(1, yhi(p, q), yhi(r, s)) if yhi(r, s) < ynh() else 0) if yhi(p, q) < ynh() else 0

@table(2)
def ypen(t: Nat) -> Real:
    return (1 - eomega(1 - t)) * sum(ydd(1 - t, j) for j in range(ynh()))

assert all(yhp(j) < zm and yhq(j) < zm and yhi(yhp(j), yhq(j)) == j and yhp(j) % 2 == 0 and yhq(j) % 2 == 1 for j in range(ynh()))
assert all(ynh() <= yhi(p, q) or (yhp(yhi(p, q)) == p and yhq(yhi(p, q)) == q) for p in range(zm) for q in range(zm))
assert all(yhi(2 * p, 2 * q + 1) < ynh() or zka(p, q, m) == 0 for p in range(lnA) for q in range(lnA) for m in range(ene))
assert all(psd(ynh(), lambda i, j: (ydd(s, i) if i == j else 0) - yE(s, i, j)) and all(0 <= ydd(s, i)
    and all(ypp(yhp(i), yhq(i)) == ypp(yhp(j), yhq(j)) or yE(s, i, j) == 0 for j in range(ynh())) for i in range(ynh())) for s in range(2))

# The last two matrix inequalities.
def fY0(i: Nat, p: Nat, q: Nat) -> Real: ...
def fnu(b: Nat) -> Real: ...
def fsize(c: Nat) -> Nat: ...
def fP(c: Nat, i: Nat) -> Nat: ...
def fQ(c: Nat, i: Nat) -> Nat: ...
def fpos(p: Nat, q: Nat) -> Nat: ...
def flam(s: Nat, q: Nat) -> Real: ...
def fdelta(s: Nat) -> Real: ...
fTT = yuT * yuT
fGG = yuG * yuG
fTG = 2 * (yuT * yuG)
fzu = 2 * zu

@table(5, zm, zm)
def fY(i: Nat, p: Nat, q: Nat) -> Real:
    return fY0(i, p, q) if yph(p, q) == 4 else 0

def fdl(p: Nat, q: Nat) -> Real:
    return real(1) if p == q else real(0)

def fcnt(b: Nat) -> Real:
    return real(11) if b == 0 else real(5)

@table(5)
def ftr(i: Nat) -> Real:
    return sum(fY(i, p, p) for p in range(zm))

def fA(p: Nat, q: Nat, r: Nat, s: Nat) -> Real:
    return fTT * fxdec(fxminus(fxtimes(8, ydot(2, p, s, r, q)), fxplus(ydot(4, p, q, r, s), ydot(5, p, q, r, s)))) + fGG * (
        0.5 * fxdec(fxplus(ydot(1, p, s, r, q), fxtimes(4, fxminus(ydot(0, p, s, r, q), ydot(3, p, q, r, s))))))

def fD(p: Nat, q: Nat, r: Nat, s: Nat) -> Real:
    return fY(q % 2, p, r) - fY(2 + q % 2, r, p) - (yd(p, q) + fnu(q % 2) * fdl(p % 2, q % 2) if p == r else 0) if q == s else 0

def fB(p: Nat, q: Nat, r: Nat, s: Nat) -> Real:
    return fzu * fxdec(zg(r, s, p, q)) - zM(p, q, r, s) - fTG * fxdec(ylin(0, p, q, r, s)) - yEW(p, q, r, s) + fD(p, q, r, s)

def fentry(w: Nat, p: Nat, q: Nat, r: Nat, s: Nat) -> Real:
    return (0 if w == 0 else w * (fA(p, q, r, s) - fA(q, p, r, s) - (fA(p, q, s, r) - fA(q, p, s, r)))) + (fB(p, q, r, s) - fB(q, p, r, s) - (fB(p, q, s, r) - fB(q, p, s, r)))

def fhG(p: Nat, r: Nat) -> Real:
    return fGG * (2 * fxdec(ydot(0, p, r, zm, zm)) + sum(fxdec(ydot(0, p, q, r, q)) for q in range(zm)))

def fhX(p: Nat, r: Nat) -> Real:
    return fGG * sum(fxdec(ydot(1, p, q, r, q)) for q in range(zm))

def fhQ(q: Nat, s: Nat) -> Real:
    return fGG * sum(fxdec(ydot(3, p, q, p, s)) - fxdec(ydot(3, q, p, p, s)) - (fxdec(ydot(3, p, q, s, p)) - fxdec(ydot(3, q, p, s, p))) for p in range(zm))

def fhC(b: Nat, p: Nat, q: Nat) -> Real:
    return (fY(b, p, q) - fY(2 + b, q, p)) * (fcnt(b) - fdl(q % 2, b)) - (ftr(2 + b) * fdl(p % 2, b) if p == q else 0) - fnu(b) * (2 * (fcnt(b) - 1) * fdl(p % 2, b) if p == q else 0)

@table(zm, zm)
def fhA(p: Nat, q: Nat) -> Real:
    return yhT(p, q) + fhG(p, q) + 0.5 * fhX(p, q) - fhQ(p, q) + fhC(0, p, q) + fhC(1, p, q) - fY(4, p, q) - (
        sum(yd(p, r) + yd(r, p) for r in range(zm)) + (ypen(p % 2) if p < 22 else 0) if p == q else 0)

def fH(p: Nat, q: Nat) -> Real:
    return (fhA(p, q) if q < zm else 0) if p < zm else 2 * yl(0, p - zm, q) / yrho(p - zm) if q < zm else (
        1 / yrho(p - zm) ** 2 + yev(p - zm) + (yvs + yhs) * yw(p - zm) if p == q else 0)

fcQ = fGG * sum(fxdec(ydot(3, p, q, p, q)) - fxdec(ydot(3, p, q, q, p)) for p in range(zm) for q in range(zm))
fconst = show(ylc + yhc + 11 * ypen(0) + 5 * ypen(1) + fGG * fxdec(ydot(0, zm, zm, zm, zm)) + fcQ + ftr(4)
    + sum(ftr(2 + b) * fcnt(b) + fnu(b) * (fcnt(b) * (fcnt(b) - 1)) for b in range(2)))

assert all(psd(zm, lambda p, q: fY(i, p, q)) for i in range(5)) and all(0 <= fnu(b) for b in range(2))
assert all(fP(c, i) < zm and fQ(c, i) < fP(c, i) and ypp(fP(c, i), fQ(c, i)) == c and fpos(fP(c, i), fQ(c, i)) == i for c in range(12) for i in range(fsize(c)))
assert all(fpos(p, q) < fsize(ypp(p, q)) and fP(ypp(p, q), fpos(p, q)) == p and fQ(ypp(p, q), fpos(p, q)) == q for p in range(zm) for q in range(p))

def fblock(c: Nat, i: Nat, j: Nat) -> Real:
    return fentry(0 if i < j else 1 if i == j else 2, fP(c, i), fQ(c, i), fP(c, j), fQ(c, j))

assert all(psd(fsize(4 * s + c), lambda i, j: fblock(4 * s + c, i, j)) for s in range(3) for c in range(4))

# The one-particle inequality for each spin, and the bounds.
@table(2, lnA, pnx, lnA)
def mx(s: Nat, p: Nat, j: Nat, q: Nat) -> Real:
    return yuG * fxdec(yval(1, 2 * p + s, 2 * q + s, 0, j))

@table(2, lnA, onF)
def mXB(s: Nat, p: Nat, r: Nat) -> Real:
    return sum(mx(s, p, j, q) * tFB(r, j, q) for j in range(pnx) for q in range(lnA))

@table(2, lnA, onF)
def mEP(s: Nat, p: Nat, r: Nat) -> Real:
    return sum(tPP(r, ofo(olab(r)) + k) * mXB(s, p, ofo(olab(r)) + k) for k in range(ofc(olab(r))))

@table(2, lbn, lbn)
def mH(s: Nat, p: Nat, r: Nat) -> Real:
    return fH(2 * p + s, 2 * r + s) + (sum(flam(s, q) / 4 * sum(mx(s, p, j, q) * mx(s, r, j, q) for j in range(pnx)) for q in range(lnA)) if p < lnA and r < lnA else 0)

@table(2, onF, lbn)
def mhalf(s: Nat, r: Nat, p: Nat) -> Real:
    return (mEP(s, p, r) if p < lnA else 0) - (0 if oinB(r) == 0 else sum(oCf(r, q) * mH(s, p, q) for q in range(lbn)))

def mmu(s: Nat) -> Real:
    return sshift(4) - ocp() - sum(pshift(a) for a in range(4)) - fdelta(s)

mlower = show(pconst - fconst + 11 * mmu(0) + 5 * mmu(1))

assert all(fxplus(yval(1, p, q, 0, j), yval(1, q, p, 0, j)) < 2 and (p % 2 == q % 2 or yval(1, p, q, 0, j) < 2) for j in range(pnx) for p in range(zm) for q in range(zm))
assert all(p % 2 == q % 2 or fH(p, q) == 0 for p in range(2 * lbn) for q in range(2 * lbn))
assert all(all(0 < flam(s, q) for q in range(lnA)) and show(sum(tL(q) / flam(s, q) for q in range(lnA))) <= fdelta(s) for s in range(2))
assert all(psd(onF, lambda r, t: tN(r, t) + fdelta(s) * tPP(r, t) + (0 if oinB(r) == 0 else sum(oCf(r, p) * mhalf(s, t, p) for p in range(lbn)))) for s in range(2))
assert -107.79083 <= mlower and ucresult < -107.01262
```

## Proof

Comments that start with `-->` or `/->` are Lean's own output: what is new in the first goal and its hypotheses before the next tactic, apart from very long entries. In them, … is a subterm that hasn't changed since that goal or hypothesis was last shown.

```lean
-- Left out here: 1342 repetitive declarations (Config, unit, unitOf, …, sum_radialEnergy_le).
section
noncomputable section
namespace LB
open Finset QM
section
variable {α β γ δ ε ζ M : Type*} [AddCommMonoid M] {s : Finset α} {t : Finset β} {u : Finset γ} {v : Finset δ}
  {w : Finset ε} {z : Finset ζ} {g : ζ → M}

theorem pc1 {f : ζ → M} (h : ∀ x ∈ z, f x = g x) : ∑ x ∈ z, f x = ∑ x ∈ z, g x := sum_congr rfl h
theorem pc2 {f : α → ζ → M} (h : ∀ x ∈ z, ∑ a ∈ s, f a x = g x) : ∑ a ∈ s, ∑ x ∈ z, f a x = ∑ x ∈ z, g x :=
  sum_comm.trans (pc1 h)
theorem pc3 {f : α → β → ζ → M} (h : ∀ x ∈ z, ∑ a ∈ s, ∑ b ∈ t, f a b x = g x) :
    ∑ a ∈ s, ∑ b ∈ t, ∑ x ∈ z, f a b x = ∑ x ∈ z, g x := (pc1 fun _ _ => sum_comm).trans (pc2 h)
theorem pc4 {f : α → β → γ → ζ → M} (h : ∀ x ∈ z, ∑ a ∈ s, ∑ b ∈ t, ∑ c ∈ u, f a b c x = g x) :
    ∑ a ∈ s, ∑ b ∈ t, ∑ c ∈ u, ∑ x ∈ z, f a b c x = ∑ x ∈ z, g x :=
  (pc1 fun _ _ => pc3 fun _ _ => rfl).trans (pc2 h)
theorem pc5 {f : α → β → γ → δ → ζ → M} (h : ∀ x ∈ z, ∑ a ∈ s, ∑ b ∈ t, ∑ c ∈ u, ∑ d ∈ v, f a b c d x = g x) :
    ∑ a ∈ s, ∑ b ∈ t, ∑ c ∈ u, ∑ d ∈ v, ∑ x ∈ z, f a b c d x = ∑ x ∈ z, g x :=
  (pc1 fun _ _ => pc4 fun _ _ => rfl).trans (pc2 h)
theorem pc6 {f : α → β → γ → δ → ε → ζ → M}
    (h : ∀ x ∈ z, ∑ a ∈ s, ∑ b ∈ t, ∑ c ∈ u, ∑ d ∈ v, ∑ e ∈ w, f a b c d e x = g x) :
    ∑ a ∈ s, ∑ b ∈ t, ∑ c ∈ u, ∑ d ∈ v, ∑ e ∈ w, ∑ x ∈ z, f a b c d e x = ∑ x ∈ z, g x :=
  (pc1 fun _ _ => pc5 fun _ _ => rfl).trans (pc2 h)

theorem rc {n : ℕ} {f g : ℕ → M} (h : ∀ i < n, f i = g i) : ∑ i ∈ range n, f i = ∑ i ∈ range n, g i :=
  sum_congr rfl fun i hi => h i (mem_range.1 hi)
theorem rle {n : ℕ} {f g : ℕ → ℝ} (h : ∀ i < n, f i ≤ g i) : ∑ i ∈ range n, f i ≤ ∑ i ∈ range n, g i :=
  sum_le_sum fun i hi => h i (mem_range.1 hi)
theorem rz {n : ℕ} {f : ℕ → M} (h : ∀ i < n, f i = 0) : ∑ i ∈ range n, f i = 0 :=
  sum_eq_zero fun i hi => h i (mem_range.1 hi)
theorem rsingle {n : ℕ} {f : ℕ → M} (j : ℕ) (hj : j < n) (h : ∀ i < n, i ≠ j → f i = 0) :
    ∑ i ∈ range n, f i = f j := sum_eq_single_of_mem j (mem_range.2 hj) fun i hi => h i (mem_range.1 hi)

/-- A sum over a list that covers the support. -/
theorem sum_list {n : ℕ} {f : α → M} (e : ℕ → α) (inv : α → ℕ) (h1 : ∀ k < n, e k ∈ s ∧ inv (e k) = k)
    (h2 : ∀ a ∈ s, f a ≠ 0 → inv a < n ∧ e (inv a) = a) : ∑ a ∈ s, f a = ∑ k ∈ range n, f (e k) := by
  symm
  --> ⊢ ∑ k ∈ range n, f (e k) = ∑ a ∈ s, f a
  refine sum_bij_ne_zero (fun k _ _ => e k) (fun k hk _ => (h1 k (mem_range.1 hk)).1) ?_ ?_ (fun _ _ _ => rfl)
  --> ⊢ ∀ a₁ ∈ range n, f (e a₁) ≠ 0 → ∀ a₂ ∈ range n, f (e a₂) ≠ 0 → e a₁ = e a₂ → a₁ = a₂
  · intro a ha _ b hb _ h
    --> a : ℕ;  ha : a ∈ range n;  h₁₂✝ : f (e a) ≠ 0;  b : ℕ;  hb : b ∈ range n;  h₂₂✝ : f (e b) ≠ 0
    --> h : e a = e b  ⊢ a = b
    rw [← (h1 a (mem_range.1 ha)).2, h, (h1 b (mem_range.1 hb)).2]
  --> ⊢ ∀ b ∈ s, f b ≠ 0 → ∃ a, ∃ (_ : a ∈ range n) (_ : f (e a) ≠ 0), e a = b
  · intro a ha h
    --> a : α;  ha : a ∈ s;  h : f a ≠ 0  ⊢ ∃ a_1, ∃ (_ : a_1 ∈ range n) (_ : f (e a_1) ≠ 0), e a_1 = a
    obtain ⟨h3, h4⟩ := h2 a ha h
    --> h3 : inv a < n;  h4 : e (inv a) = a
    exact ⟨inv a, mem_range.2 h3, by rwa [h4], h4⟩

theorem sum_block {N : ℕ} {f : ℕ → M} (lo n : ℕ) (h1 : lo + n ≤ N) (h2 : ∀ a < N, a < lo ∨ lo + n ≤ a → f a = 0) :
    ∑ a ∈ range N, f a = ∑ k ∈ range n, f (lo + k) :=
  sum_list (lo + ·) (· - lo) (fun k hk => by simp; omega) fun a ha h => by
    have := mt (h2 a (mem_range.1 ha)) h
    omega

theorem sum_prefix {N : ℕ} {f : ℕ → M} (n : ℕ) (h1 : n ≤ N) (h2 : ∀ a < N, n ≤ a → f a = 0) :
    ∑ a ∈ range N, f a = ∑ k ∈ range n, f k := by
  simpa using sum_block 0 n (by omega) fun a ha h => h2 a ha (by omega)

theorem sum_list2 {N K n : ℕ} {f : ℕ → ℕ → M} (e1 e2 : ℕ → ℕ) (inv : ℕ → ℕ → ℕ)
    (h1 : ∀ k < n, e1 k < N ∧ e2 k < K ∧ inv (e1 k) (e2 k) = k)
    (h2 : ∀ a < N, ∀ b < K, f a b ≠ 0 → inv a b < n ∧ e1 (inv a b) = a ∧ e2 (inv a b) = b) :
    ∑ a ∈ range N, ∑ b ∈ range K, f a b = ∑ k ∈ range n, f (e1 k) (e2 k) := by
  rw [← sum_product']
  --> ⊢ ∑ x ∈ range N ×ˢ range K, f x.1 x.2 = ∑ k ∈ range n, f (e1 k) (e2 k)
  refine sum_list (fun k => (e1 k, e2 k)) (fun p => inv p.1 p.2) (fun k hk => ?_) fun a ha h => ?_
  --> k : ℕ;  hk : k < n  ⊢ (e1 k, e2 k) ∈ range N ×ˢ range K ∧ inv (e1 k, e2 k).1 (e1 k, e2 k).2 = k
  · simpa [and_assoc] using h1 k hk
  --> a : ℕ × ℕ;  ha : a ∈ range N ×ˢ range K;  h : f a.1 a.2 ≠ 0
  --> ⊢ inv a.1 a.2 < n ∧ (e1 (inv a.1 a.2), e2 (inv a.1 a.2)) = a
  · simp only [mem_product, mem_range] at ha
    --> ha : a.1 < N ∧ a.2 < K
    simpa [Prod.ext_iff] using h2 _ ha.1 _ ha.2 h
end

/-- Proves that two nested sums agree up to their order. -/
syntax "sumeq" : tactic
macro_rules | `(tactic| sumeq) => `(tactic| first
  | ((with_reducible_and_instances apply pc1); intro _ _; sumeq)
  | ((with_reducible_and_instances apply pc2); intro _ _; sumeq)
  | ((with_reducible_and_instances apply pc3); intro _ _; sumeq)
  | ((with_reducible_and_instances apply pc4); intro _ _; sumeq)
  | ((with_reducible_and_instances apply pc5); intro _ _; sumeq)
  | ((with_reducible_and_instances apply pc6); intro _ _; sumeq)
  | with_reducible rfl
  | ring1)

theorem skip0 (c x : ℝ) [Decidable (c = 0)] : (if c = 0 then 0 else c * x) = c * x := by split <;> simp [*]

def trialSub : Submodule ℝ (Space → ℝ) where
  carrier := {f | Trial f}
  add_mem' hf hg := Trial.add hf hg
  zero_mem' := isSubspace_trial.zero
  smul_mem' c _ hf := Trial.const_mul hf c

/-- Trial functions of one particle. -/
def TF : Type := trialSub
instance : AddCommGroup TF := trialSub.addCommGroup
instance : Module ℝ TF := trialSub.module
@[coe] def TF.f (u : TF) : Space → ℝ := Subtype.val u
instance : CoeFun TF fun _ => Space → ℝ := ⟨TF.f⟩
def TF.of (f : Space → ℝ) (h : Trial f) : TF := ⟨f, h⟩

namespace TF
variable (u v : TF) (x : Space)
@[simp] theorem of_f (f h) : (TF.of f h).f = f := rfl
@[fun_prop] theorem trial : Trial u.f := Subtype.prop u
@[fun_prop] theorem rapid : Rapid u.f := u.trial.rapid
@[fun_prop] theorem tempered : Tempered u.f := u.trial.tempered
@[fun_prop] theorem slow : Slow u.f := u.trial.slow
@[fun_prop] theorem weight : Weight u.f := u.slow.weight
@[fun_prop] theorem continuous : Continuous u.f := u.trial.continuous
@[fun_prop] theorem measurable : Measurable u.f := u.trial.measurable
theorem integrable : Integrable u.f := u.trial.integrable
theorem bounded : ∃ C, ∀ x, |u x| ≤ C := by simpa using u.rapid.decay 0
@[ext] theorem ext {u v : TF} (h : ∀ x, u x = v x) : u = v := Subtype.ext (funext h)
@[simp] theorem add_f : (u + v) x = u x + v x := rfl
@[simp] theorem sub_f : (u - v) x = u x - v x := rfl
@[simp] theorem neg_f : (-u) x = -u x := rfl
@[simp] theorem zero_f : (0 : TF) x = 0 := rfl
@[simp] theorem smul_f (c : ℝ) : (c • u) x = c * u x := rfl
@[simp] theorem sum_f {ι : Type*} (s : Finset ι) (w : ι → TF) : (∑ i ∈ s, w i) x = ∑ i ∈ s, w i x := by
  classical
  induction s using Finset.induction_on <;> simp [*]
end TF

/-- A symmetric map that is linear on the left. -/
def symLin {V W : Type} [AddCommGroup V] [Module ℝ V] [AddCommGroup W] [Module ℝ W] (f : V → V → W)
    (hs : ∀ u v, f u v = f v u) (ha : ∀ u v w, f (u + v) w = f u w + f v w)
    (hm : ∀ (c : ℝ) u v, f (c • u) v = c • f u v) : V →ₗ[ℝ] V →ₗ[ℝ] W :=
  LinearMap.mk₂ ℝ f ha hm (fun u v w => by rw [hs, ha, hs u, hs u]) fun c u v => by rw [hs, hm, hs]

def mul : TF →ₗ[ℝ] TF →ₗ[ℝ] TF :=
  symLin (fun u v => .of (fun x => u x * v x) (v.trial.tempered_mul u.tempered))
    (fun u v => by ext; simp [mul_comm]) (fun u v w => by ext; simp [add_mul]) fun c u v => by ext; /-> x✝ : Space  ⊢ ↑(TF.of (fun x => ↑(c • u) x * ↑v x) ⋯) x✝ = ↑(c • TF.of (fun x => ↑u x * ↑v x) ⋯) x✝ -/ simp [mul_assoc]
@[simp] theorem mul_f (u v : TF) (x) : mul u v x = u x * v x := rfl
theorem mul_sym (u v : TF) : mul u v = mul v u := by ext; /-> x✝ : Space  ⊢ ↑((mul u) v) x✝ = ↑((mul v) u) x✝ -/ simp [mul_comm]

def ip : TF →ₗ[ℝ] TF →ₗ[ℝ] ℝ :=
  symLin (fun u v => ∫ x, u x * v x) (fun u v => by simp only [mul_comm])
    (fun u v w => by simp only [TF.add_f, add_mul]; /-> ⊢ ∫ (x : Space), ↑u x * ↑w x + ↑v x * ↑w x = (∫ (x : Space), ↑u x * ↑w x) + ∫ (x : Space), ↑v x * ↑w x -/ exact integral_add (mul u w).integrable (mul v w).integrable)
    fun c u v => by simp [mul_assoc, integral_const_mul]
theorem ip_def (u v : TF) : ip u v = ∫ x, u x * v x := rfl
theorem ip_sym (u v : TF) : ip u v = ip v u := by simp only [ip_def, mul_comm]
theorem ip_nonneg (u : TF) : 0 ≤ ip u u := integral_nonneg fun _ => mul_self_nonneg _

def kin : TF →ₗ[ℝ] TF →ₗ[ℝ] ℝ :=
  symLin (fun u v => form₁ (fun _ => 0) u v) (fun _ _ => form₁_comm)
    (fun u v w => form₁_add (.const 0) u.trial v.trial w.trial) fun c _ _ => form₁_const_mul c
theorem kin_def (u v : TF) : kin u v = ∑ k, (∫ x, pd (unit k) u x * pd (unit k) v x) / 2 :=
  (form₁_eq (.const 0) u.trial v.trial).trans (by simp)
theorem kin_sym (u v : TF) : kin u v = kin v u := form₁_comm
theorem kin_self (u : TF) : kin u u = (∫ x, gradSq u x) / 2 := (form₁_self (.const 0) u.trial).trans (by simp)

/-- An interaction. -/
structure Ker where
  K : Space → ℝ
  w : Weight K
  even : ∀ x y, K (x - y) = K (y - x)

theorem Ker.prod (K : Ker) (u v : TF) : ∫ x, ∫ y, u x * v y * K.K (x - y) =
    ∫ z : Space × Space, K.K (z.1 - z.2) * (u z.1 * v z.2) ∂volume.prod volume := by
  rw [integral_prod _ (HermiteGaussian.integrable_pair K.w u.rapid v.rapid)]
  --> ⊢ … = ∫ (x : Space) (y : Space), K.K ((x, y).1 - (x, y).2) * (↑u (x, y).1 * ↑v (x, y).2)
  simp only [mul_comm (K.K _)]

theorem Ker.swap (K : Ker) (u v : TF) :
    ∫ x, ∫ y, u x * v y * K.K (x - y) = ∫ x, ∫ y, v x * u y * K.K (x - y) := by
  rw [K.prod, K.prod, ← integral_prod_swap]
  --> ⊢ ∫ (z : Space × Space), K.K (z.swap.1 - z.swap.2) * (↑u z.swap.1 * ↑v z.swap.2) ∂volume.prod volume = ∫ (z : Space × Space), K.K (z.1 - z.2) * (↑v z.1 * ↑u z.2) ∂volume.prod volume
  congr 1; ext z
  --> z : Space × Space
  --> ⊢ K.K (z.swap.1 - z.swap.2) * (↑u z.swap.1 * ↑v z.swap.2) = K.K (z.1 - z.2) * (↑v z.1 * ↑u z.2)
  simp only [Prod.fst_swap, Prod.snd_swap, K.even z.2]; /-> ⊢ K.K (z.1 - z.2) * (↑u z.2 * ↑v z.1) = K.K (z.1 - z.2) * (↑v z.1 * ↑u z.2) -/ ring

def JJ (K : Ker) : TF →ₗ[ℝ] TF →ₗ[ℝ] ℝ :=
  symLin (fun u v => ∫ x, ∫ y, u x * v y * K.K (x - y)) K.swap
    (fun u v w => by
      --> ⊢ ∫ (x : Space) (y : Space), ↑(u + v) x * ↑w y * K.K (x - y) = (∫ (x : Space) (y : Space), ↑u x * ↑w y * K.K (x - y)) + ∫ (x : Space) (y : Space), ↑v x * ↑w y * K.K (x - y)
      simp only [K.prod]
      --> ⊢ ∫ (z : Space × Space), K.K (z.1 - z.2) * (↑(u + v) z.1 * ↑w z.2) ∂volume.prod volume = ∫ (z : Space × Space), K.K (z.1 - z.2) * (↑u z.1 * ↑w z.2) ∂volume.prod volume + ∫ (z : Space × Space), K.K (z.1 - z.2) * (↑v z.1 * ↑w z.2) ∂volume.prod volume
      simp only [TF.add_f, add_mul, mul_add]
      --> ⊢ ∫ (z : Space × Space), K.K (z.1 - z.2) * (↑u z.1 * ↑w z.2) + K.K (z.1 - z.2) * (↑v z.1 * ↑w z.2) ∂volume.prod volume = …
      exact integral_add (HermiteGaussian.integrable_pair K.w u.rapid w.rapid)
        (HermiteGaussian.integrable_pair K.w v.rapid w.rapid))
    fun c u v => by simp [mul_assoc, integral_const_mul]
theorem JJ_def (K : Ker) (u v : TF) : JJ K u v = ∫ x, ∫ y, u x * v y * K.K (x - y) := rfl
theorem JJ_sym (K : Ker) (u v : TF) : JJ K u v = JJ K v u := K.swap u v

def coulK : Ker := ⟨fun x => 1 / ‖x‖, HermiteGaussian.weight_coulomb, fun x y => by simp only [norm_sub_rev]⟩
def softK (μ : ℝ) : Ker :=
  ⟨fun x => softCoulomb μ ‖x‖, HermiteGaussian.weight_soft (by fun_prop), fun x y => by simp only [norm_sub_rev]⟩

/-- Multiplication by a function. -/
def pm (W : Space → ℝ) (h : Tempered W) : TF →ₗ[ℝ] TF where
  toFun u := .of (fun x => W x * u x) (u.trial.tempered_mul h)
  map_add' u v := by ext; /-> x✝ : Space  ⊢ ↑(TF.of (fun x => W x * ↑(u + v) x) ⋯) x✝ = ↑(TF.of (fun x => W x * ↑u x) ⋯ + TF.of (fun x => W x * ↑v x) ⋯) x✝ -/ simp [mul_add]
  map_smul' c u := by ext; /-> x✝ : Space  ⊢ ↑(TF.of (fun x => W x * ↑(c • u) x) ⋯) x✝ = ↑((RingHom.id ℝ) c • TF.of (fun x => W x * ↑u x) ⋯) x✝ -/ simp [mul_left_comm]
@[simp] theorem pm_f (W h) (u : TF) (x) : pm W h u x = W x * u x := rfl

attribute [irreducible] mul ip kin JJ pm

/-- Expands linear and bilinear maps. -/
macro "linexp" loc:(Lean.Parser.Tactic.location)? : tactic => `(tactic| simp only [map_sum, map_add, map_sub, map_neg, map_smul, map_zero,
  LinearMap.sum_apply, LinearMap.add_apply, LinearMap.sub_apply, LinearMap.neg_apply, LinearMap.smul_apply,
  LinearMap.zero_apply, smul_eq_mul] $[$loc]?)

theorem bil_sum {V : Type} [AddCommGroup V] [Module ℝ V] (B : V →ₗ[ℝ] V →ₗ[ℝ] ℝ) {ι κ : Type*} (s : Finset ι)
    (t : Finset κ) (c : ι → ℝ) (d : κ → ℝ) (u : ι → V) (v : κ → V) :
    B (∑ i ∈ s, c i • u i) (∑ j ∈ t, d j • v j) = ∑ i ∈ s, ∑ j ∈ t, c i * B (u i) (v j) * d j := by
  linexp
  simp only [mul_sum]
  sumeq

/-- `w` is the kinetic energy operator applied to `u`. -/
def KI (u w : TF) : Prop := kin u = ip w

theorem KI.smul {u w : TF} (h : KI u w) (c : ℝ) : KI (c • u) (c • w) := by unfold KI at *; /-> h : kin u = ip w  ⊢ kin (c • u) = ip (c • w) -/ simp [h]
theorem KI.sub {u w u' w' : TF} (h : KI u w) (h' : KI u' w') : KI (u - u') (w - w') := by unfold KI at *; /-> h : kin u = ip w;  h' : kin u' = ip w'  ⊢ kin (u - u') = ip (w - w') -/ simp [h, h']
theorem KI.sum {ι : Type*} {s : Finset ι} {u w : ι → TF} (h : ∀ i ∈ s, KI (u i) (w i)) :
    KI (∑ i ∈ s, u i) (∑ i ∈ s, w i) := by unfold KI at *; simp only [map_sum]; /-> h : ∀ i ∈ s, kin (u i) = ip (w i)  ⊢ ∑ x ∈ s, kin (u x) = ∑ x ∈ s, ip (w x) -/ exact pc1 h

theorem KI.of_lap {u w : TF} (h : ∀ k, Trial (pd (unit k) u)) (hw : ∀ x, w x = -lap u x / 2) : KI u w := by
  refine LinearMap.ext fun v => ?_
  --> v : TF  ⊢ (kin u) v = (ip w) v
  simp only [kin_def, ip_def, hw, lap, by_parts (h _).tempered v.trial]
  --> ⊢ ∑ x, (-∫ (x_1 : Space), pd (unit x) (pd (unit x) ↑u) x_1 * ↑v x_1) / 2 = ∫ (x : Space), (-∑ k, pd (unit k) (pd (unit k) ↑u) x) / 2 * ↑v x
  rw [← sum_div, sum_neg_distrib, ← integral_finsetSum _ fun k _ => ((Rapid.pd (h k) _).mul_slow v.slow).integrable,
    ← integral_neg, ← integral_div]
  --> ⊢ ∫ (a : Space), (-∑ i, pd (unit i) (pd (unit i) ↑u) a * ↑v a) / 2 = …
  congr 1; ext x
  --> x : Space
  --> ⊢ (-∑ i, pd (unit i) (pd (unit i) ↑u) x * ↑v x) / 2 = (-∑ k, pd (unit k) (pd (unit k) ↑u) x) / 2 * ↑v x
  rw [← sum_mul]; /-> ⊢ -((∑ i, pd (unit i) (pd (unit i) ↑u) x) * ↑v x) / 2 = (-∑ k, pd (unit k) (pd (unit k) ↑u) x) / 2 * ↑v x -/ ring

/-- Bessel's inequality for a positive form. -/
theorem bessel_form {V : Type} [AddCommGroup V] [Module ℝ V] (B : V →ₗ[ℝ] V →ₗ[ℝ] ℝ) (hs : ∀ u v, B u v = B v u)
    {n : ℕ} {e : ℕ → V} (h : Numerics.psd n fun i j => (if i = j then 1 else 0) - B (e i) (e j)) (u : V) :
    B (u - ∑ i ∈ range n, B (e i) u • e i) (u - ∑ i ∈ range n, B (e i) u • e i) ≤
      B u u - ∑ i ∈ range n, B (e i) u ^ 2 := by
  have h1 := quad_le h fun i => B (e i) u
  --> h1 : (quad n (fun i j => (B (e i)) (e j)) fun i => (B (e i)) u) ≤ quad n (fun i j => if i = j then 1 else 0) fun i => (B (e i)) u
  rw [quad_diagonal, quad, ← bil_sum] at h1
  --> h1 : (B (∑ i ∈ range n, (B (e i)) u • e i)) (∑ j ∈ range n, (B (e j)) u • e j) ≤ ∑ i ∈ range n, 1 * (B (e i)) u ^ 2
  have h2 : B (∑ i ∈ range n, B (e i) u • e i) u = ∑ i ∈ range n, B (e i) u ^ 2 := by linexp; /-> ⊢ ∑ x ∈ range n, (B (e x)) u * (B (e x)) u = ∑ i ∈ range n, (B (e i)) u ^ 2 -/ sumeq
  simp only [map_sub, LinearMap.sub_apply, one_mul] at h1 ⊢
  --> h1 : (B (∑ i ∈ range n, (B (e i)) u • e i)) (∑ i ∈ range n, (B (e i)) u • e i) ≤ ∑ x ∈ range n, (B (e x)) u ^ 2
  --> ⊢ (B u) u - (B (∑ i ∈ range n, (B (e i)) u • e i)) u - ((B u) (∑ i ∈ range n, (B (e i)) u • e i) - (B (∑ i ∈ range n, (B (e i)) u • e i)) (∑ i ∈ range n, (B (e i)) u • e i)) ≤ …
  rw [hs u (∑ i ∈ range n, _)]
  --> ⊢ … - (… u - (B (∑ i ∈ range n, (B (e i)) u • e i)) (∑ i ∈ range n, (B (e i)) u • e i)) ≤ …
  linarith

end LB
end
end

-- Module Fx
section
/-! Fixed-point arithmetic in natural numbers, and tables with rows of different lengths. -/
noncomputable section
namespace LB
open Finset QM Numerics

theorem dec_eq (x : ℕ) : fxdec x = fxpos x - fxneg x := by
  rcases Nat.mod_two_eq_zero_or_one x with h | h <;> simp [fxdec, fxpos, fxneg, h]
theorem dec_even (m : ℕ) : fxdec (2 * m) = m := by simp [fxdec]
theorem dec_odd (m : ℕ) : fxdec (2 * m + 1) = -m := by simp [fxdec, show (2 * m + 1) / 2 = m by omega]
theorem dec_small {x : ℕ} (h : x < 2) : fxdec x = 0 := by simp [fxdec, show x / 2 = 0 by omega]
@[simp] theorem dec_zero : fxdec 0 = 0 := dec_small (by omega)
theorem abs_dec (x : ℕ) : |fxdec x| = (x / 2 : ℕ) := by unfold fxdec; split <;> simp
theorem dec_sub (a b : ℕ) : fxdec (fxsub a b) = a - b := by
  unfold fxsub; split
  --> h✝ : a < b  ⊢ fxdec (2 * (b - a) + 1) = ↑a - ↑b
  · rw [dec_odd, Nat.cast_sub (by omega)]; /-> ⊢ -(↑b - ↑a) = ↑a - ↑b -/ ring
  --> h✝ : ¬a < b  ⊢ fxdec (2 * (a - b)) = ↑a - ↑b
  · rw [dec_even, Nat.cast_sub (by omega)]
theorem dec_plus (x y : ℕ) : fxdec (fxplus x y) = fxdec x + fxdec y := by
  rw [fxplus, dec_sub, dec_eq, dec_eq]; push_cast; /-> ⊢ ↑(fxpos x) + ↑(fxpos y) - (↑(fxneg x) + ↑(fxneg y)) = ↑(fxpos x) - ↑(fxneg x) + (↑(fxpos y) - ↑(fxneg y)) -/ ring
theorem dec_minus (x y : ℕ) : fxdec (fxminus x y) = fxdec x - fxdec y := by
  rw [fxminus, dec_sub, dec_eq, dec_eq]; push_cast; /-> ⊢ ↑(fxpos x) + ↑(fxneg y) - (↑(fxneg x) + ↑(fxpos y)) = ↑(fxpos x) - ↑(fxneg x) - (↑(fxpos y) - ↑(fxneg y)) -/ ring
theorem dec_times (x y : ℕ) : fxdec (fxtimes x y) = fxdec x * fxdec y := by
  rcases Nat.mod_two_eq_zero_or_one x with h | h <;> rcases Nat.mod_two_eq_zero_or_one y with g | g <;>
    simp [fxtimes, h, g, dec_even, dec_odd] <;> simp [fxdec, h, g]

theorem search_spec (x : ℝ) (k : ℕ) : ∀ lo h : ℕ, h = 2 ^ k → lo ≤ x → x < lo + h →
    fxsearch x lo h k ≤ x ∧ x < fxsearch x lo h k + 1 := by
  induction k with
  --> ⊢ ∀ (lo h : ℕ), h = 2 ^ 0 → ↑lo ≤ x → x < ↑lo + ↑h → ↑(fxsearch x lo h 0) ≤ x ∧ x < ↑(fxsearch x lo h 0) + 1
  | zero => intro lo h e h1 h2; rw [fxsearch]; /-> lo h : ℕ;  e : h = 2 ^ 0;  h1 : ↑lo ≤ x;  h2 : x < ↑lo + ↑h  ⊢ ↑(if 0 = 0 then lo else fxsearch x (if x < ↑(lo + h / 2) then lo else lo + h / 2) (h / 2) (0 - 1)) ≤ x ∧ x < ↑(if 0 = 0 then lo else fxsearch x (if x < ↑(lo + h / 2) then lo else lo + h / 2) (h / 2) (0 - 1)) + 1 -/ simp_all
  | succ k ih =>
    --> ih : ∀ (lo h : ℕ), h = 2 ^ k → ↑lo ≤ x → x < ↑lo + ↑h → ↑(fxsearch x lo h k) ≤ x ∧ x < ↑(fxsearch x lo h k) + 1
    --> ⊢ ∀ (lo h : ℕ), h = 2 ^ (k + 1) → ↑lo ≤ x → x < ↑lo + ↑h → ↑(fxsearch x lo h (k + 1)) ≤ x ∧ x < ↑(fxsearch x lo h (k + 1)) + 1
    intro lo h e h1 h2
    --> lo h : ℕ;  e : h = 2 ^ (k + 1);  h1 : ↑lo ≤ x;  h2 : x < ↑lo + ↑h
    have e2 : h / 2 = 2 ^ k := by omega
    have e3 : (h : ℝ) = (h / 2 : ℕ) + (h / 2 : ℕ) := by norm_cast; /-> ⊢ h = h / 2 + h / 2 -/ omega
    rw [fxsearch, if_neg (by omega), Nat.add_sub_cancel]
    --> ⊢ ↑(fxsearch x (if x < ↑(lo + h / 2) then lo else lo + h / 2) (h / 2) k) ≤ x ∧ x < ↑(fxsearch x (if x < ↑(lo + h / 2) then lo else lo + h / 2) (h / 2) k) + 1
    split
    --> h✝ : x < ↑(lo + h / 2)  ⊢ ↑(fxsearch x lo (h / 2) k) ≤ x ∧ x < ↑(fxsearch x lo (h / 2) k) + 1
    · exact ih _ _ e2 h1 (by push_cast at *; /-> h✝ : x < ↑lo + ↑(h / 2)  ⊢ x < ↑lo + ↑(h / 2) -/ assumption)
    --> h✝ : ¬x < ↑(lo + h / 2)
    --> ⊢ ↑(fxsearch x (lo + h / 2) (h / 2) k) ≤ x ∧ x < ↑(fxsearch x (lo + h / 2) (h / 2) k) + 1
    · exact ih _ _ e2 (by linarith) (by push_cast; /-> ⊢ x < ↑lo + ↑(h / 2) + ↑(h / 2) -/ linarith)

theorem floor_spec {y : ℝ} (h0 : 0 ≤ y) (h : y < 4611686018427387904 ∨ fxfloor y < 4611686018427387904) :
    fxfloor y ≤ y ∧ y < fxfloor y + 1 := by
  unfold fxfloor at *
  --> h : y < 4611686018427387904 ∨ (if y < 1 then 0 else if y < 1073741824 then fxsearch y 0 1073741824 30 else if y < 2199023255552 then fxsearch y 0 2199023255552 41 else if y < 281474976710656 then fxsearch y 0 281474976710656 48 else if y < 4611686018427387904 then fxsearch y 0 4611686018427387904 62 else 4611686018427387904) < 4611686018427387904
  --> ⊢ (long)
  split_ifs at h ⊢
  --> h✝ : y < 1;  h : y < 4611686018427387904 ∨ 0 < 4611686018427387904  ⊢ ↑0 ≤ y ∧ y < ↑0 + 1
  · simp [*]
  --> h✝¹ : ¬y < 1;  h✝ : y < 1073741824
  --> h : y < 4611686018427387904 ∨ fxsearch y 0 1073741824 30 < 4611686018427387904
  --> ⊢ ↑(fxsearch y 0 1073741824 30) ≤ y ∧ y < ↑(fxsearch y 0 1073741824 30) + 1
  iterate 4 exact search_spec _ _ _ _ (by norm_num) (by simpa) (by simpa)
  --> h✝⁴ : ¬y < 1;  h✝³ : ¬y < 1073741824;  h✝² : ¬y < 2199023255552;  h✝¹ : ¬y < 281474976710656
  --> h✝ : ¬y < 4611686018427387904
  --> h : y < 4611686018427387904 ∨ 4611686018427387904 < 4611686018427387904
  --> ⊢ ↑4611686018427387904 ≤ y ∧ y < ↑4611686018427387904 + 1
  simp [*] at h

theorem enc_spec {x : ℝ} (h : |x| ≤ 4611686018427387903 ∨ fxenc x < 9223372036854775808) :
    |fxdec (fxenc x) - x| ≤ 0.51 := by
  unfold fxenc at *
  --> h : |x| ≤ 4611686018427387903 ∨ (if x < -0.1937153 then 2 * fxfloor (0.4937153 - x) + 1 else 2 * fxfloor (x + 0.4937153)) < 9223372036854775808
  --> ⊢ |fxdec (if x < -0.1937153 then 2 * fxfloor (0.4937153 - x) + 1 else 2 * fxfloor (x + 0.4937153)) - x| ≤ 0.51
  rw [abs_le] at *
  --> h : -4611686018427387903 ≤ x ∧ x ≤ 4611686018427387903 ∨ …
  --> ⊢ -0.51 ≤ … ∧ fxdec (if x < -0.1937153 then 2 * fxfloor (0.4937153 - x) + 1 else 2 * fxfloor (x + 0.4937153)) - x ≤ 0.51
  split_ifs at h ⊢
  --> h✝ : x < -0.1937153
  --> h : -4611686018427387903 ≤ x ∧ x ≤ 4611686018427387903 ∨ 2 * fxfloor (0.4937153 - x) + 1 < 9223372036854775808
  --> ⊢ -0.51 ≤ fxdec (2 * fxfloor (0.4937153 - x) + 1) - x ∧ fxdec (2 * fxfloor (0.4937153 - x) + 1) - x ≤ 0.51
  · have := floor_spec (y := 0.4937153 - x) (by linarith) (h.imp (fun h => by linarith) fun h => by omega)
    --> this : ↑(fxfloor (0.4937153 - x)) ≤ 0.4937153 - x ∧ 0.4937153 - x < ↑(fxfloor (0.4937153 - x)) + 1
    rw [dec_odd]; /-> ⊢ -0.51 ≤ -↑(fxfloor (0.4937153 - x)) - x ∧ -↑(fxfloor (0.4937153 - x)) - x ≤ 0.51 -/ constructor <;> linarith
  --> h✝ : ¬x < -0.1937153
  --> h : -4611686018427387903 ≤ x ∧ x ≤ 4611686018427387903 ∨ 2 * fxfloor (x + 0.4937153) < 9223372036854775808
  --> ⊢ -0.51 ≤ fxdec (2 * fxfloor (x + 0.4937153)) - x ∧ fxdec (2 * fxfloor (x + 0.4937153)) - x ≤ 0.51
  · have := floor_spec (y := x + 0.4937153) (by linarith) (h.imp (fun h => by linarith) fun h => by omega)
    --> this : ↑(fxfloor (x + 0.4937153)) ≤ x + 0.4937153 ∧ x + 0.4937153 < ↑(fxfloor (x + 0.4937153)) + 1
    rw [dec_even]; /-> ⊢ -0.51 ≤ ↑(fxfloor (x + 0.4937153)) - x ∧ ↑(fxfloor (x + 0.4937153)) - x ≤ 0.51 -/ constructor <;> linarith

theorem mul_spec (m v : ℕ) : fxmul m v * 4611686018427387904 ≤ m * v + 2305843009213693952 ∧ m * v ≤ fxmul m v * 4611686018427387904 + 2305843009213693952 := by
  have e : m * v = 4611686018427387904 * (m / 2147483648 * (v / 2147483648)) + 2147483648 *
      (m / 2147483648 * (v % 2147483648) + m % 2147483648 * (v / 2147483648)) + m % 2147483648 * (v % 2147483648) := by
    conv_lhs => rw [← Nat.div_add_mod m 2147483648, ← Nat.div_add_mod v 2147483648]
    --> ⊢ (2147483648 * (m / 2147483648) + m % 2147483648) * (2147483648 * (v / 2147483648) + v % 2147483648) = …
    ring
  have b : m % 2147483648 * (v % 2147483648) ≤ 2147483648 * 2147483648 := Nat.mul_le_mul (by omega) (by omega)
  unfold fxmul
  omega

theorem signed_spec {M w : ℕ} (h : w ≤ M) (c x : ℕ) : ∃ s : ℝ, |s| = 1 ∧
    ((M + w - w * (2 * ((c % 2 + x % 2) % 2)) : ℕ) : ℝ) = M + s * w ∧
    fxdec c * fxdec x = s * ((c / 2 : ℕ) * (x / 2 : ℕ)) := by
  have : w * 2 ≤ M + w := by omega
  rcases Nat.mod_two_eq_zero_or_one c with h | h <;> rcases Nat.mod_two_eq_zero_or_one x with g | g <;>
    [use 1; use -1; use -1; use 1] <;> simp [fxdec, h, g, Nat.cast_sub this] <;> ring

/-- `X` stands for `x`, with an error of at most `e`. -/
def Ap (X : ℕ) (x e : ℝ) : Prop := |fxdec X - x| ≤ e ∧ |x| ≤ 4500000000000000000

theorem Ap.mono {X x e e'} (h : Ap X x e) (g : e ≤ e') : Ap X x e' := ⟨h.1.trans g, h.2⟩
theorem Ap.exact {X : ℕ} (h : X < 8000000000000000000) : Ap X (fxdec X) 0 :=
  ⟨by simp, by rw [abs_dec]; norm_cast; /-> ⊢ X / 2 ≤ 4500000000000000000 -/ omega⟩
theorem Ap.enc {x : ℝ} (h : fxenc x < 8000000000000000000) : Ap (fxenc x) x 1 := by
  have h1 := enc_spec (x := x) (.inr (by omega))
  --> h1 : |fxdec (fxenc x) - x| ≤ 0.51
  have h2 : |fxdec (fxenc x)| ≤ 4000000000000000000 := by rw [abs_dec]; norm_cast; /-> ⊢ fxenc x / 2 ≤ 4000000000000000000 -/ omega
  refine ⟨by linarith, ?_⟩
  --> ⊢ |x| ≤ 4500000000000000000
  rw [abs_le] at *; /-> h1 : -0.51 ≤ fxdec (fxenc x) - x ∧ fxdec (fxenc x) - x ≤ 0.51;  h2 : -4000000000000000000 ≤ fxdec (fxenc x) ∧ fxdec (fxenc x) ≤ 4000000000000000000  ⊢ -4500000000000000000 ≤ x ∧ x ≤ 4500000000000000000 -/ constructor <;> linarith

theorem term_spec {X : ℕ} {c x e : ℝ} (hc : |c| ≤ 0.9999) (h : Ap X x e) (he : e ≤ 100000000000000000) :
    |(fxterm (fxenc (fxone * c)) X : ℝ) - (fxenc (fxone * c) / 2 : ℕ) - c * x| ≤ |c| * e + 1.01 := by
  have h1 := enc_spec (x := fxone * c) (.inl (by rw [abs_mul, fxone, abs_of_pos (by norm_num)]; /-> ⊢ 4611686018427387904 * |c| ≤ 4611686018427387903 -/ linarith))
  --> h1 : |fxdec (fxenc (fxone * c)) - fxone * c| ≤ 0.51
  generalize fxenc (fxone * c) = C at *
  --> C : ℕ;  h1 : |fxdec C - fxone * c| ≤ 0.51  ⊢ |↑(fxterm C X) - ↑(C / 2) - c * x| ≤ |c| * e + 1.01
  have h2 : |fxdec X| ≤ 4611686018427387904 := by
    obtain ⟨a, b⟩ := h
    --> a : |fxdec X - x| ≤ e;  b : |x| ≤ 4500000000000000000
    rw [abs_le] at *; /-> hc : -0.9999 ≤ c ∧ c ≤ 0.9999;  h1 : -0.51 ≤ fxdec C - fxone * c ∧ fxdec C - fxone * c ≤ 0.51;  a : -e ≤ fxdec X - x ∧ fxdec X - x ≤ e;  b : -4500000000000000000 ≤ x ∧ x ≤ 4500000000000000000  ⊢ -4611686018427387904 ≤ fxdec X ∧ fxdec X ≤ 4611686018427387904 -/ constructor <;> linarith
  have h3 : X / 2 ≤ 4611686018427387904 := by rw [abs_dec] at h2; /-> h2 : ↑(X / 2) ≤ 4611686018427387904 -/ exact_mod_cast h2
  obtain ⟨m1, m2⟩ := mul_spec (C / 2) (X / 2)
  --> m1 : fxmul (C / 2) (X / 2) * 4611686018427387904 ≤ C / 2 * (X / 2) + 2305843009213693952
  --> m2 : C / 2 * (X / 2) ≤ fxmul (C / 2) (X / 2) * 4611686018427387904 + 2305843009213693952
  have h4 := Nat.mul_le_mul_left (C / 2) h3
  --> h4 : C / 2 * (X / 2) ≤ C / 2 * 4611686018427387904
  obtain ⟨s, s1, s2, s3⟩ := signed_spec (M := C / 2) (w := fxmul (C / 2) (X / 2)) (by omega) C X
  --> s : ℝ;  s1 : |s| = 1
  --> s2 : ↑(C / 2 + fxmul (C / 2) (X / 2) - fxmul (C / 2) (X / 2) * (2 * ((C % 2 + X % 2) % 2))) = ↑(C / 2) + s * ↑(fxmul (C / 2) (X / 2))
  --> s3 : fxdec C * fxdec X = s * (↑(C / 2) * ↑(X / 2))
  rw [show (fxterm C X : ℝ) = _ from s2]
  --> ⊢ |↑(C / 2) + s * ↑(fxmul (C / 2) (X / 2)) - ↑(C / 2) - c * x| ≤ |c| * e + 1.01
  generalize fxmul (C / 2) (X / 2) = w at *
  --> w : ℕ;  m1 : w * 4611686018427387904 ≤ C / 2 * (X / 2) + 2305843009213693952
  --> m2 : C / 2 * (X / 2) ≤ w * 4611686018427387904 + 2305843009213693952
  --> s2 : ↑(C / 2 + w - w * (2 * ((C % 2 + X % 2) % 2))) = ↑(C / 2) + s * ↑w
  --> ⊢ |↑(C / 2) + s * ↑w - ↑(C / 2) - c * x| ≤ |c| * e + 1.01
  generalize C / 2 = m at *
  --> m : ℕ;  h4 : m * (X / 2) ≤ m * 4611686018427387904;  s3 : fxdec C * fxdec X = s * (↑m * ↑(X / 2))
  --> m1 : w * 4611686018427387904 ≤ m * (X / 2) + 2305843009213693952
  --> m2 : m * (X / 2) ≤ w * 4611686018427387904 + 2305843009213693952
  --> s2 : ↑(m + w - w * (2 * ((C % 2 + X % 2) % 2))) = ↑m + s * ↑w
  --> ⊢ |↑m + s * ↑w - ↑m - c * x| ≤ |c| * e + 1.01
  generalize X / 2 = v at *
  --> v : ℕ;  h3 : v ≤ 4611686018427387904;  h4 : m * v ≤ m * 4611686018427387904
  --> s3 : fxdec C * fxdec X = s * (↑m * ↑v);  m1 : w * 4611686018427387904 ≤ m * v + 2305843009213693952
  --> m2 : m * v ≤ w * 4611686018427387904 + 2305843009213693952
  have a1 : |s * (w - m * v / 4611686018427387904)| ≤ 0.5 := by
    have m1 : (w : ℝ) * 4611686018427387904 ≤ m * v + 2305843009213693952 := by exact_mod_cast m1
    have m2 : (m : ℝ) * v ≤ w * 4611686018427387904 + 2305843009213693952 := by exact_mod_cast m2
    rw [abs_mul, s1, one_mul, abs_le]; /-> ⊢ -0.5 ≤ ↑w - ↑m * ↑v / 4611686018427387904 ∧ ↑w - ↑m * ↑v / 4611686018427387904 ≤ 0.5 -/ constructor <;> linarith
  have a2 : |(fxdec C - fxone * c) * fxdec X| ≤ 0.51 * 4611686018427387904 := by rw [abs_mul]; /-> ⊢ |fxdec C - fxone * c| * |fxdec X| ≤ 0.51 * 4611686018427387904 -/ gcongr
  have a3 : |c * (fxdec X - x)| ≤ |c| * e := by rw [abs_mul]; gcongr; /-> ⊢ |fxdec X - x| ≤ e -/ exact h.1
  rw [abs_le] at a1 a2 a3 ⊢
  --> a1 : -0.5 ≤ s * (↑w - ↑m * ↑v / 4611686018427387904) ∧ s * (↑w - ↑m * ↑v / 4611686018427387904) ≤ 0.5
  --> a2 : -(0.51 * 4611686018427387904) ≤ (fxdec C - fxone * c) * fxdec X ∧ (fxdec C - fxone * c) * fxdec X ≤ 0.51 * 4611686018427387904
  --> a3 : -(|c| * e) ≤ c * (fxdec X - x) ∧ c * (fxdec X - x) ≤ |c| * e
  --> ⊢ -(|c| * e + 1.01) ≤ ↑m + s * ↑w - ↑m - c * x ∧ ↑m + s * ↑w - ↑m - c * x ≤ |c| * e + 1.01
  unfold fxone at a2
  --> a2 : -(0.51 * 4611686018427387904) ≤ (fxdec C - 4611686018427387904 * c) * fxdec X ∧ (fxdec C - 4611686018427387904 * c) * fxdec X ≤ 0.51 * 4611686018427387904
  constructor <;> linarith [a1.1, a1.2, a2.1, a2.2, a3.1, a3.2]

/-- A linear combination in fixed point. -/
theorem Ap.lin {n : ℕ} {C X : ℕ → ℕ} {c x : ℕ → ℝ} {e : ℝ} (hC : ∀ k < n, C k = fxenc (fxone * c k))
    (hc : ∑ k ∈ range n, |c k| ≤ 0.9999) (h : ∀ k < n, Ap (X k) (x k) e) (h0 : 0 ≤ e) (he : e ≤ 100000000000000000) :
    Ap (fxsub (∑ k ∈ range n, fxterm (C k) (X k)) (∑ k ∈ range n, C k / 2)) (∑ k ∈ range n, c k * x k)
      (e + 1.01 * n) := by
  constructor
  --> ⊢ |fxdec … - ∑ k ∈ range n, c k * x k| ≤ e + 1.01 * ↑n
  · rw [dec_sub, Nat.cast_sum, Nat.cast_sum, ← sum_sub_distrib, ← sum_sub_distrib]
    --> ⊢ |∑ x_1 ∈ range n, (↑(fxterm (C x_1) (X x_1)) - ↑(C x_1 / 2) - c x_1 * x x_1)| ≤ e + 1.01 * ↑n
    refine (abs_sum_le_sum_abs _ _).trans ((rle (g := fun k => |c k| * e + 1.01) fun k hk => ?_).trans ?_)
    --> k : ℕ;  hk : k < n  ⊢ |↑(fxterm (C k) (X k)) - ↑(C k / 2) - c k * x k| ≤ |c k| * e + 1.01
    · rw [hC k hk]
      --> ⊢ |↑(fxterm (fxenc (fxone * c k)) (X k)) - ↑(fxenc (fxone * c k) / 2) - c k * x k| ≤ |c k| * e + 1.01
      exact term_spec ((single_le_sum (fun i _ => abs_nonneg (c i)) (mem_range.2 hk)).trans hc) (h k hk) he
    --> ⊢ ∑ i ∈ range n, (|c i| * e + 1.01) ≤ e + 1.01 * ↑n
    · simp only [sum_add_distrib, ← sum_mul, sum_const, card_range, nsmul_eq_mul]; /-> ⊢ (∑ i ∈ range n, |c i|) * e + ↑n * 1.01 ≤ e + 1.01 * ↑n -/ nlinarith
  --> ⊢ |∑ k ∈ range n, c k * x k| ≤ 4500000000000000000
  · refine (abs_sum_le_sum_abs _ _).trans ((rle (g := fun k => |c k| * 4500000000000000000) fun k hk => ?_).trans ?_)
    --> k : ℕ;  hk : k < n  ⊢ |c k * x k| ≤ |c k| * 4500000000000000000
    · rw [abs_mul]; gcongr; /-> ⊢ |x k| ≤ 4500000000000000000 -/ exact (h k hk).2
    --> ⊢ ∑ i ∈ range n, |c i| * 4500000000000000000 ≤ 4500000000000000000
    · rw [← sum_mul]; /-> ⊢ (∑ i ∈ range n, |c i|) * 4500000000000000000 ≤ 4500000000000000000 -/ linarith

theorem scale_pos (n : ℕ) (c : ℕ → ℝ) : 0 < 1.001 * ∑ k ∈ range n, |c k| + 0.000000001 := by positivity
theorem scale_spec (n : ℕ) (c : ℕ → ℝ) :
    ∑ k ∈ range n, |c k / (1.001 * ∑ k ∈ range n, |c k| + 0.000000001)| ≤ 0.9999 := by
  have h := scale_pos n c
  --> h : 0 < 1.001 * ∑ k ∈ range n, |c k| + 1e-9
  have : 0 ≤ ∑ k ∈ range n, |c k| := by positivity
  simp only [abs_div, abs_of_pos h, ← sum_div]
  --> ⊢ (∑ i ∈ range n, |c i|) / (1.001 * ∑ k ∈ range n, |c k| + 1e-9) ≤ 0.9999
  rw [div_le_iff₀ h]; /-> ⊢ ∑ i ∈ range n, |c i| ≤ 0.9999 * (1.001 * ∑ k ∈ range n, |c k| + 1e-9) -/ linarith

/-- An exact inner product. -/
theorem int_dot {n : ℕ} {C X : ℕ → ℕ} (hC : ∀ k < n, C k < 47000000) (hX : ∀ k < n, X k < 47000000) :
    fxdec (fxsub (∑ k ∈ range n, fxint (C k) (X k)) (n * 562949953421312)) =
      ∑ k ∈ range n, fxdec (C k) * fxdec (X k) := by
  rw [dec_sub, Nat.cast_sum, rc (g := fun k => 562949953421312 + fxdec (C k) * fxdec (X k))]
  --> ⊢ ∑ i ∈ range n, (562949953421312 + fxdec (C i) * fxdec (X i)) - ↑(n * 562949953421312) = …
  · simp [sum_add_distrib]
  --> ⊢ ∀ i < n, ↑(fxint (C i) (X i)) = 562949953421312 + fxdec (C i) * fxdec (X i)
  intro k hk
  --> k : ℕ;  hk : k < n  ⊢ ↑(fxint (C k) (X k)) = 562949953421312 + fxdec (C k) * fxdec (X k)
  have : C k / 2 * (X k / 2) ≤ 23500000 * 23500000 :=
    Nat.mul_le_mul (by have := hC k hk; omega) (by have := hX k hk; /-> this : X k < 47000000  ⊢ X k / 2 ≤ 23500000 -/ omega)
  obtain ⟨s, _, s2, s3⟩ := signed_spec (M := 562949953421312) (w := C k / 2 * (X k / 2)) (by omega) (C k) (X k)
  --> s : ℝ;  left✝ : |s| = 1
  --> s2 : ↑(562949953421312 + C k / 2 * (X k / 2) - C k / 2 * (X k / 2) * (2 * ((C k % 2 + X k % 2) % 2))) = ↑562949953421312 + s * ↑(C k / 2 * (X k / 2))
  --> s3 : fxdec (C k) * fxdec (X k) = s * (↑(C k / 2) * ↑(X k / 2))
  rw [s3]; /-> ⊢ ↑(fxint (C k) (X k)) = 562949953421312 + s * (↑(C k / 2) * ↑(X k / 2)) -/ exact s2.trans (by simp)

/-- Row `i` has `w i` entries, and starts at the block `off i`. -/
theorem jag {B N : ℕ} {w off row : ℕ → ℕ} (hB : 0 < B) (h : ∀ i < N, ∀ b < (w i + (B - 1)) / B, row (off i + b) = i)
    {i j : ℕ} (hi : i < N) (hj : j < w i) : row ((B * off i + j) / B) = i := by
  rw [Nat.mul_add_div hB]
  --> ⊢ row (off i + j / B) = i
  refine h i hi _ ?_
  --> ⊢ j / B < (w i + (B - 1)) / B
  rw [← Nat.add_one_le_iff, ← Nat.add_div_right _ hB]
  --> ⊢ (j + B) / B ≤ (w i + (B - 1)) / B
  exact Nat.div_le_div_right (by omega)

end LB
end
end

-- Module Gs
def Gs.Facts : Prop :=
  (∀ «t» : ℕ, «t» < (28 : ℕ) → (((Numerics.«gtd» (Numerics.«gtrho» «t»)) = ((Numerics.«gtd» «t») + (2 : ℕ))) ∧ (∀ «j» : ℕ, «j» < (((Numerics.«gtd» «t») + (2 : ℕ)) + (1 : ℕ)) → ((Numerics.«gtc» (Numerics.«gtrho» «t») «j») = ((∑ «i» ∈ Finset.range ((Numerics.«gtd» «t») + (1 : … (the rest restates the numerics in Lean)
section
/-! Gaussians on the axis, and their one-particle integrals. -/
noncomputable section
namespace LB
open Finset QM Numerics Real

def ax (z : ℝ) : Space := !₂[0, 0, z]
@[simp] theorem ax0 (z) : ax z 0 = 0 := rfl
@[simp] theorem ax1 (z) : ax z 1 = 0 := rfl
@[simp] theorem ax2 (z) : ax z 2 = z := rfl
theorem nsq (x : Space) : ‖x‖ ^ 2 = x 0 ^ 2 + x 1 ^ 2 + x 2 ^ 2 := by
  rw [EuclideanSpace.real_norm_sq_eq, Fin.sum_univ_three]

def gs (a z : ℝ) (x : Space) : ℝ := exp (-a * ‖x - ax z‖ ^ 2)
theorem gs_eq (a z x) : gs a z x = exp (-a * (x 0 ^ 2 + x 1 ^ 2 + (x 2 - z) ^ 2)) := by rw [gs, nsq]; simp
@[fun_prop] theorem gs_tempered {a} (z) (ha : 0 ≤ a) : Tempered (gs a z) := (Tempered.id.sub (.const _)).gaussian ha
theorem gs_mul {a b : ℝ} (ha : 0 ≤ a) (hb : 0 ≤ b) (A B x) :
    gs a A x * gs b B x = gkk a A b B * gs (a + b) ((a * A + b * B) / (a + b)) x := by
  simp only [gs_eq, gkk, ← exp_add]
  --> ⊢ rexp (-a * (x.ofLp 0 ^ 2 + x.ofLp 1 ^ 2 + (x.ofLp 2 - A) ^ 2) + -b * (x.ofLp 0 ^ 2 + x.ofLp 1 ^ 2 + (x.ofLp 2 - B) ^ 2)) = rexp (-(a * b / (a + b)) * (A - B) ^ 2 + -(a + b) * (x.ofLp 0 ^ 2 + x.ofLp 1 ^ 2 + (x.ofLp 2 - (a * A + b * B) / (a + b)) ^ 2))
  rcases eq_or_ne (a + b) 0 with h | h
  --> h : a + b = 0
  · simp [show a = 0 by linarith, show b = 0 by linarith]
  --> h : a + b ≠ 0
  · congr 1; field_simp; /-> ⊢ (-(a * …) + -(b * …)) * (a + b) = -(a * b * (A - B) ^ 2) + -((x.ofLp 0 ^ 2 + x.ofLp 1 ^ 2) * (a + b) ^ 2 + (x.ofLp 2 * (a + b) - (a * A + b * B)) ^ 2) -/ ring

def gt (a z : ℝ) (i j k : ℕ) : TF := if h : 0 < a then .of (gto a (ax z) ![i, j, k]) (trial_gto h) else 0
variable {a b c A B C p P : ℝ}
theorem gt_gto (ha : 0 < a) (z i j k) : (gt a z i j k).f = gto a (ax z) ![i, j, k] := by simp [gt, ha]
theorem gt_f (ha : 0 < a) (z i j k) (x : Space) : gt a z i j k x = x 0 ^ i * x 1 ^ j * (x 2 - z) ^ k * gs a z x := by
  rw [gt_gto ha, gto, gs, Fin.prod_univ_three]; /-> ⊢ (x.ofLp 0 - (ax z).ofLp 0) ^ ![i, j, k] 0 * (x.ofLp 1 - (ax z).ofLp 1) ^ ![i, j, k] 1 * (x.ofLp 2 - (ax z).ofLp 2) ^ ![i, j, k] 2 * rexp (-a * ‖x - ax z‖ ^ 2) = … * rexp (-a * ‖x - ax z‖ ^ 2) -/ simp

def hom (t : ℕ) (x : Space) : ℝ := ∑ i ∈ range (gtd t + 1), gtc t i * (x 0 ^ i * x 1 ^ (gtd t - i))
@[fun_prop] theorem hom_tempered (t) : Tempered (hom t) := by unfold hom; /-> ⊢ Tempered fun x => ∑ i ∈ range (gtd t + 1), gtc t i * (x.ofLp 0 ^ i * x.ofLp 1 ^ (gtd t - i)) -/ fun_prop
def tg (t k : ℕ) (a z : ℝ) : TF := ∑ i ∈ range (gtd t + 1), gtc t i • gt a z i (gtd t - i) k
def pf (p : ℕ) (a z : ℝ) : TF := ∑ t ∈ range (gpn p), gpc p t • tg (gpt p t) (gpk p t) a z
def bf (m : ℕ) : TF := gfn m • pf (gfp m) (gsa (gfs m)) (gsz (gfs m))
def ef (m e : ℕ) : TF := gfn m • ∑ i ∈ range (gpn (gfp m)), ∑ v ∈ range (if e = 0 then 1 else 5),
  (gpc (gfp m) i * glc e v (gsa (gfs m)) (gpt (gfp m) i) (gpk (gfp m) i)) •
    tg (glt v (gpt (gfp m) i)) (glk v (gpk (gfp m) i)) (gsa (gfs m)) (gsz (gfs m))
theorem ef_zero (m) : ef m 0 = bf m := by simp [ef, bf, pf, glc, glt, glk]
theorem gsa_pos (s) : 0 < gsa s := by unfold gsa; /-> ⊢ 0 < if 0 < gsa0 s then gsa0 s else 1 -/ split <;> simp [*]
theorem gfp_lt (m) : gfp m < 49 := Nat.mod_lt _ (by omega)
theorem tg_f (ha : 0 < a) (t k z) (x : Space) : tg t k a z x = hom t x * ((x 2 - z) ^ k * gs a z x) := by
  simp only [tg, hom, TF.sum_f, TF.smul_f, gt_f ha, sum_mul]; /-> ⊢ ∑ i ∈ range (gtd t + 1), gtc t i * (x.ofLp 0 ^ i * x.ofLp 1 ^ (gtd t - i) * (x.ofLp 2 - z) ^ k * gs a z x) = ∑ i ∈ range (gtd t + 1), gtc t i * (x.ofLp 0 ^ i * x.ofLp 1 ^ (gtd t - i)) * ((x.ofLp 2 - z) ^ k * gs a z x) -/ sumeq

def shm (u h : ℝ) : ℕ → ℝ
  | 0 => 1
  | 1 => u
  | v + 2 => u * shm u h (v + 1) + (v + 1) * h * shm u h v

theorem shq_eq (u h : ℝ) (k : ℕ) : ∀ j, gshq k (j + 1) (shm u h j) (shm u h (j + 1)) u h = shm u h (j + 1 + k) := by
  induction k with
  --> ⊢ ∀ (j : ℕ), gshq 0 (j + 1) (shm u h j) (shm u h (j + 1)) u h = shm u h (j + 1 + 0)
  | zero => intro j; rw [gshq]; /-> j : ℕ  ⊢ (if 0 = 0 then shm u h (j + 1) else gshq (0 - 1) (j + 1 + 1) (shm u h (j + 1)) (u * shm u h (j + 1) + ↑(j + 1) * h * shm u h j) u h) = shm u h (j + 1 + 0) -/ simp
  | succ k ih =>
    --> ih : ∀ (j : ℕ), gshq k (j + 1) (shm u h j) (shm u h (j + 1)) u h = shm u h (j + 1 + k)
    --> ⊢ ∀ (j : ℕ), gshq (k + 1) (j + 1) (shm u h j) (shm u h (j + 1)) u h = shm u h (j + 1 + (k + 1))
    intro j
    --> j : ℕ
    rw [gshq, if_neg (by omega), show j + 1 + (k + 1) = j + 1 + 1 + k by omega, ← ih, shm]; /-> ⊢ gshq (k + 1 - 1) (j + 1 + 1) (shm u h (j + 1)) (u * shm u h (j + 1) + ↑(j + 1) * h * shm u h j) u h = gshq k (j + 1 + 1) (shm u h (j + 1)) (u * shm u h (j + 1) + (↑j + 1) * h * shm u h j) u h -/ simp
theorem shq_one (u h : ℝ) {v : ℕ} (hv : v ≠ 0) : gshq (v - 1) 1 1 u u h = shm u h v :=
  (shq_eq u h (v - 1) 0).trans (by congr 1; /-> ⊢ 0 + 1 + (v - 1) = v -/ omega)
theorem gdf_eq (v) : gdf v = shm 0 1 v := by
  unfold gdf; split
  --> h✝ : v = 0  ⊢ 1 = shm 0 1 v
  · simp [*, shm]
  --> h✝ : ¬v = 0  ⊢ gshq (v - 1) 1 1 0 0 1 = shm 0 1 v
  · exact shq_one _ _ ‹_›
@[simp] theorem gdf_zero : gdf 0 = 1 := by simp [gdf]
theorem gdf_step (v : ℕ) : gdf (v + 2) = (v + 1) * gdf v := by simp [gdf_eq, shm]
theorem gdf_odd : ∀ {v : ℕ}, v % 2 = 1 → gdf v = 0
  | 1, _ => by simp [gdf_eq, shm]
  | v + 2, h => by rw [gdf_step, gdf_odd (v := v) (by omega), mul_zero]
theorem shm_zero (h : ℝ) : ∀ v, shm 0 h v = gdf v * h ^ (v / 2)
  | 0 => by simp [shm]
  | 1 => by simp [shm, gdf_odd]
  | v + 2 => by rw [shm, shm_zero h v, gdf_step, Nat.add_div_right _ two_pos]; /-> ⊢ 0 * shm 0 h (v + 1) + (↑v + 1) * h * (gdf v * h ^ (v / 2)) = (↑v + 1) * gdf v * h ^ (v / 2 + 1) -/ ring

theorem integrable_mom (hp : 0 < p) (B P : ℝ) (v : ℕ) : Integrable fun x : ℝ => (x - B) ^ v * exp (-p * (x - P) ^ 2) := by
  simpa [Gaussian.line] using
    Gaussian.integrable_line_mul (a := 0) (b := p) (A := B) (B := P) (i := v) (j := 0) (by simpa)

theorem int_mom (hp : 0 < p) (B P : ℝ) (v : ℕ) :
    ∫ x : ℝ, (x - B) ^ v * exp (-p * (x - P) ^ 2) = √(π / p) * shm (P - B) (1 / p / 2) v := by
  induction v using HermiteGaussian.two_steps with
  | zero =>
    --> ⊢ ∫ (x : ℝ), (x - B) ^ 0 * rexp (-p * (x - P) ^ 2) = √(π / p) * shm (P - B) (1 / p / 2) 0
    simp only [pow_zero, one_mul, shm, mul_one]
    --> ⊢ ∫ (x : ℝ), rexp (-p * (x - P) ^ 2) = √(π / p)
    rw [integral_sub_right_eq_self (fun x => exp (-p * x ^ 2)), integral_gaussian]
  | succ v h1 h2 =>
    --> h1 : ∫ (x : ℝ), (x - B) ^ v * rexp (-p * (x - P) ^ 2) = √(π / p) * shm (P - B) (1 / p / 2) v
    --> h2 : ∫ (x : ℝ), (x - B) ^ (v - 1) * rexp (-p * (x - P) ^ 2) = √(π / p) * shm (P - B) (1 / p / 2) (v - 1)
    --> ⊢ ∫ (x : ℝ), (x - B) ^ (v + 1) * rexp (-p * (x - P) ^ 2) = √(π / p) * shm (P - B) (1 / p / 2) (v + 1)
    have I := integrable_mom hp B P
    --> I : ∀ (v : ℕ), Integrable (fun x => (x - B) ^ v * rexp (-p * (x - P) ^ 2)) volume
    have d (x : ℝ) : HasDerivAt (fun x : ℝ => (x - B) ^ v * exp (-p * (x - P) ^ 2))
        (v * ((x - B) ^ (v - 1) * exp (-p * (x - P) ^ 2)) + 2 * p * (P - B) * ((x - B) ^ v * exp (-p * (x - P) ^ 2)) -
          2 * p * ((x - B) ^ (v + 1) * exp (-p * (x - P) ^ 2))) x :=
      ((((hasDerivAt_id' x).sub_const B).fun_pow v).mul
        ((((hasDerivAt_id' x).sub_const P).fun_pow 2).const_mul (-p)).exp).congr_deriv (by simp; /-> x : ℝ  ⊢ ↑v * (x - B) ^ (v - 1) * rexp (-(p * (x - P) ^ 2)) + -((x - B) ^ v * (rexp (-(p * (x - P) ^ 2)) * (p * (2 * (x - P))))) = ↑v * ((x - B) ^ (v - 1) * rexp (-(p * (x - P) ^ 2))) + 2 * p * (P - B) * ((x - B) ^ v * rexp (-(p * (x - P) ^ 2))) - 2 * p * ((x - B) ^ (v + 1) * rexp (-(p * (x - P) ^ 2))) -/ ring)
    have i1 := ((I (v - 1)).const_mul v).fun_add ((I v).const_mul (2 * p * (P - B)))
    --> i1 : Integrable (fun i => ↑v * ((i - B) ^ (v - 1) * rexp (-p * (i - P) ^ 2)) + 2 * p * (P - B) * ((i - B) ^ v * rexp (-p * (i - P) ^ 2))) volume
    have z := integral_eq_zero_of_hasDerivAt_of_integrable d (i1.sub' ((I _).const_mul _)) (I v)
    --> z : ∫ (x : ℝ), ↑v * ((x - B) ^ (v - 1) * rexp (-p * (x - P) ^ 2)) + 2 * p * (P - B) * ((x - B) ^ v * rexp (-p * (x - P) ^ 2)) - 2 * p * ((x - B) ^ (v + 1) * rexp (-p * (x - P) ^ 2)) = 0
    rw [integral_sub i1 ((I _).const_mul _), integral_add ((I _).const_mul _) ((I _).const_mul _)] at z
    --> z : ((∫ (a : ℝ), ↑v * ((a - B) ^ (v - 1) * rexp (-p * (a - P) ^ 2))) + ∫ (a : ℝ), 2 * p * (P - B) * ((a - B) ^ v * rexp (-p * (a - P) ^ 2))) - ∫ (a : ℝ), 2 * p * ((a - B) ^ (v + 1) * rexp (-p * (a - P) ^ 2)) = 0
    simp only [integral_const_mul, h1, h2] at z
    --> z : ↑v * (√(π / p) * shm (P - B) (1 / p / 2) (v - 1)) + 2 * p * (P - B) * (√(π / p) * shm (P - B) (1 / p / 2) v) - 2 * p * ∫ (a : ℝ), (a - B) ^ (v + 1) * rexp (-p * (a - P) ^ 2) = 0
    have e : shm (P - B) (1 / p / 2) (v + 1) = (P - B) * shm (P - B) (1 / p / 2) v + v * (1 / p / 2) * shm (P - B) (1 / p / 2) (v - 1) := by
      cases v <;> simp [shm]
    rw [e]
    --> ⊢ … = √(π / p) * ((P - B) * shm (P - B) (1 / p / 2) v + ↑v * (1 / p / 2) * shm (P - B) (1 / p / 2) (v - 1))
    generalize shm (P - B) (1 / p / 2) = f at *
    --> f : ℕ → ℝ;  h1 : ∫ (x : ℝ), (x - B) ^ v * rexp (-p * (x - P) ^ 2) = √(π / p) * f v
    --> h2 : ∫ (x : ℝ), (x - B) ^ (v - 1) * rexp (-p * (x - P) ^ 2) = √(π / p) * f (v - 1)
    --> z : ↑v * (√(π / p) * f (v - 1)) + 2 * p * (P - B) * (√(π / p) * f v) - … = 0
    --> e : f (v + 1) = (P - B) * f v + ↑v * (1 / p / 2) * f (v - 1)
    --> ⊢ … = √(π / p) * ((P - B) * f v + ↑v * (1 / p / 2) * f (v - 1))
    apply mul_left_cancel₀ hp.ne'
    --> ⊢ p * … = p * (√(π / p) * …)
    linear_combination (-1 / 2) * z - (√(π / p) * v * f (v - 1) / 2) * mul_inv_cancel₀ hp.ne'

theorem int_mom2 (hp : 0 < p) (A B P : ℝ) (k l : ℕ) :
    ∫ x : ℝ, (x - A) ^ k * (x - B) ^ l * exp (-p * (x - P) ^ 2) =
      √(π / p) * ∑ r ∈ range (k + 1), gch k r * (B - A) ^ (k - r) * shm (P - B) (1 / p / 2) (r + l) := by
  have e (x : ℝ) : (x - A) ^ k * (x - B) ^ l * exp (-p * (x - P) ^ 2) =
      ∑ r ∈ range (k + 1), gch k r * (B - A) ^ (k - r) * ((x - B) ^ (r + l) * exp (-p * (x - P) ^ 2)) := by
    rw [show x - A = x - B + (B - A) by ring, add_pow]
    --> ⊢ (∑ m ∈ range (k + 1), (x - B) ^ m * (B - A) ^ (k - m) * ↑(k.choose m)) * (x - B) ^ l * rexp (-p * (x - P) ^ 2) = …
    simp only [sum_mul, gch]; /-> ⊢ ∑ i ∈ range (k + 1), (x - B) ^ i * (B - A) ^ (k - i) * ↑(k.choose i) * (x - B) ^ l * rexp (-p * (x - P) ^ 2) = ∑ r ∈ range (k + 1), ↑(k.choose r) * (B - A) ^ (k - r) * … -/ sumeq
  simp only [e]
  --> ⊢ ∫ (x : ℝ), ∑ r ∈ range (k + 1), gch k r * (B - A) ^ (k - r) * ((x - B) ^ (r + l) * rexp (-p * (x - P) ^ 2)) = …
  rw [integral_finsetSum _ fun r _ => (integrable_mom hp _ _ _).const_mul _]
  --> ⊢ ∑ i ∈ range (k + 1), ∫ (a : ℝ), gch k i * (B - A) ^ (k - i) * ((a - B) ^ (i + l) * rexp (-p * (a - P) ^ 2)) = …
  simp only [integral_const_mul, int_mom hp, mul_sum]; /-> ⊢ ∑ x ∈ range (k + 1), gch k x * (B - A) ^ (k - x) * (√(π / p) * shm (P - B) (1 / p / 2) (x + l)) = ∑ i ∈ range (k + 1), √(π / p) * (gch k i * (B - A) ^ (k - i) * shm (P - B) (1 / p / 2) (i + l)) -/ sumeq

theorem int3 (f g h : ℝ → ℝ) : ∫ x : Space, f (x 0) * g (x 1) * h (x 2) = (∫ x, f x) * (∫ x, g x) * ∫ x, h x := by
  simpa [Fin.prod_univ_three] using HermiteGaussian.integral_prod_coord ![f, g, h]

theorem gdf_pow (h : ℝ) (i j : ℕ) : gdf i * h ^ (i / 2) * (gdf j * h ^ (j / 2)) = gdf i * gdf j * h ^ ((i + j) / 2) := by
  rcases Nat.mod_two_eq_zero_or_one i with e | e
  --> e : i % 2 = 0
  · rw [show (i + j) / 2 = i / 2 + j / 2 by omega]; /-> ⊢ gdf i * h ^ (i / 2) * (gdf j * h ^ (j / 2)) = gdf i * gdf j * h ^ (i / 2 + j / 2) -/ ring
  --> e : i % 2 = 1
  · simp [gdf_odd e]

def wi (W : Space → ℝ) (u v : TF) : ℝ := ∫ x, W x * (u x * v x)
theorem wi_eq {W} (h : Tempered W) (u v) : wi W u v = (ip ∘ₗ pm W h) u v := by simp [wi, ip_def, mul_assoc]
theorem wi_sum {ι : Type*} (s : Finset ι) (c : ι → ℝ) {W : ι → Space → ℝ} {V} (h : ∀ i, Tempered (W i))
    (e : ∀ x, V x = ∑ i ∈ s, c i * W i x) (u v) : wi V u v = ∑ i ∈ s, c i * wi (W i) u v := by
  simp only [wi, e]
  --> ⊢ ∫ (x : Space), (∑ i ∈ s, c i * W i x) * (↑u x * ↑v x) = ∑ i ∈ s, c i * ∫ (x : Space), W i x * (↑u x * ↑v x)
  exact Calculus.integral_sum_mul s c fun i _ => ((u.rapid.mul_slow v.slow).slow_mul (h i).slow).integrable

/-- `M` are the moments of `W` between two shells. -/
def Mo (W : Space → ℝ) (a A b B : ℝ) (M : ℕ → ℕ → ℝ) : Prop := Tempered W ∧ ∀ α β i j k i' j' l : ℕ,
  wi (fun x => x 0 ^ α * x 1 ^ β * W x) (gt a A i j k) (gt b B i' j' l) = gdf (i + i' + α) * gdf (j + j' + β) *
    ∑ r ∈ range (k + 1), gch k r * (B - A) ^ (k - r) * M ((i + i' + α + (j + j' + β)) / 2) (r + l)

theorem Mo.sum {ι : Type*} (s : Finset ι) (c : ι → ℝ) {W : ι → Space → ℝ} {M : ι → ℕ → ℕ → ℝ} {V N}
    (h : ∀ i, Mo (W i) a A b B (M i)) (e : ∀ x, V x = ∑ i ∈ s, c i * W i x)
    (f : ∀ n v, N n v = ∑ i ∈ s, c i * M i n v) : Mo V a A b B N := by
  have T := fun i => (h i).1
  --> T : ∀ (i : ι), Tempered (W i)
  refine ⟨by rw [funext e]; fun_prop, fun α β i j k i' j' l => ?_⟩
  --> α β i j k i' j' l : ℕ
  --> ⊢ wi (fun x => x.ofLp 0 ^ α * x.ofLp 1 ^ β * V x) (gt a A i j k) (gt b B i' j' l) = gdf (i + i' + α) * gdf (j + j' + β) * ∑ r ∈ range (k + 1), gch k r * (B - A) ^ (k - r) * N ((i + i' + α + (j + j' + β)) / 2) (r + l)
  rw [wi_sum s c (W := fun i x => x 0 ^ α * x 1 ^ β * W i x) (by fun_prop) fun x => by rw [e, mul_sum]; /-> x : Space  ⊢ ∑ i ∈ s, x.ofLp 0 ^ α * x.ofLp 1 ^ β * (c i * W i x) = ∑ i ∈ s, c i * (x.ofLp 0 ^ α * x.ofLp 1 ^ β * W i x) -/ sumeq]
  --> ⊢ ∑ i_1 ∈ s, c i_1 * wi (fun x => x.ofLp 0 ^ α * x.ofLp 1 ^ β * W i_1 x) (gt a A i j k) (gt b B i' j' l) = …
  simp only [(h _).2, f, mul_sum]; /-> ⊢ ∑ x ∈ s, ∑ i_1 ∈ range (k + 1), c x * (gdf (i + i' + α) * gdf (j + j' + β) * (gch k i_1 * (B - A) ^ (k - i_1) * M x ((i + i' + α + (j + j' + β)) / 2) (i_1 + l))) = ∑ x ∈ range (k + 1), ∑ i_1 ∈ s, gdf (i + i' + α) * gdf (j + j' + β) * (gch k x * (B - A) ^ (k - x) * (c i_1 * M i_1 ((i + i' + α + (j + j' + β)) / 2) (x + l))) -/ sumeq

def m1 (p x u c y : ℝ) (n v : ℕ) : ℝ := exp (-(p * (c * (1 / (p + c)) * (y - x)) * (y - x))) * (1 / (p + c)) ^ (n + 1) *
  √(1 / (p + c)) * shm (u + c * (1 / (p + c)) * (y - x)) (1 / (p + c) / 2) v

theorem gm0_eq (w p x u c y n v) : gm0 w p x u c y n v = w * m1 p x u c y n v := by
  simp only [gm0, gm1, m1]
  split_ifs with h1 h2 h3 h3
  --> h1 : w = 0
  --> ⊢ 0 = w * (rexp (-(p * (c * (1 / (p + c)) * (y - x)) * (y - x))) * (1 / (p + c)) ^ (n + 1) * √(1 / (p + c)) * shm (u + c * (1 / (p + c)) * (y - x)) (1 / (p + c) / 2) v)
  · simp [h1]
  --> h1 : ¬w = 0;  h2 : v = 0;  h3 : n = 0
  --> ⊢ w * rexp (-(p * (c * (1 / (p + c)) * (y - x)) * (y - x))) * (1 / (p + c)) * √(1 / (p + c)) = w * (rexp (-(p * (c * (1 / (p + c)) * (y - x)) * (y - x))) * (1 / (p + c)) ^ (n + 1) * √(1 / (p + c)) * shm (u + c * (1 / (p + c)) * (y - x)) (1 / (p + c) / 2) v)
  · subst h2 h3; rw [shm]; /-> ⊢ … = w * (… * (1 / (p + c)) ^ (0 + 1) * √(1 / (p + c)) * 1) -/ ring
  --> h1 : ¬w = 0;  h2 : v = 0;  h3 : ¬n = 0
  --> ⊢ w * rexp (-(p * (c * (1 / (p + c)) * (y - x)) * (y - x))) * (1 / (p + c)) ^ (n + 1) * √(1 / (p + c)) = w * (rexp (-(p * (c * (1 / (p + c)) * (y - x)) * (y - x))) * (1 / (p + c)) ^ (n + 1) * √(1 / (p + c)) * shm (u + c * (1 / (p + c)) * (y - x)) (1 / (p + c) / 2) v)
  · subst h2; rw [shm]; /-> ⊢ w * rexp (-(p * (c * (1 / (p + c)) * (y - x)) * (y - x))) * (1 / (p + c)) ^ (n + 1) * √(1 / (p + c)) = w * (rexp (-(p * (c * (1 / (p + c)) * (y - x)) * (y - x))) * (1 / (p + c)) ^ (n + 1) * √(1 / (p + c)) * 1) -/ ring
  --> h1 : ¬w = 0;  h2 : ¬v = 0;  h3 : n = 0
  --> ⊢ w * rexp (-(p * (c * (1 / (p + c)) * (y - x)) * (y - x))) * (1 / (p + c)) * √(1 / (p + c)) * gshq (v - 1) 1 1 (u + c * (1 / (p + c)) * (y - x)) (u + c * (1 / (p + c)) * (y - x)) (1 / (p + c) / 2) = w * (rexp (-(p * (c * (1 / (p + c)) * (y - x)) * (y - x))) * (1 / (p + c)) ^ (n + 1) * √(1 / (p + c)) * shm (u + c * (1 / (p + c)) * (y - x)) (1 / (p + c) / 2) v)
  · subst h3; rw [shq_one _ _ h2]; /-> ⊢ … * … = w * (rexp (-(p * (c * (1 / (p + c)) * (y - x)) * (y - x))) * (1 / (p + c)) ^ (0 + 1) * √(1 / (p + c)) * shm (u + c * (1 / (p + c)) * (y - x)) (1 / (p + c) / 2) v) -/ ring
  --> h1 : ¬w = 0;  h2 : ¬v = 0;  h3 : ¬n = 0
  --> ⊢ w * rexp (-(p * (c * (1 / (p + c)) * (y - x)) * (y - x))) * (1 / (p + c)) ^ (n + 1) * √(1 / (p + c)) * gshq (v - 1) 1 1 (u + c * (1 / (p + c)) * (y - x)) (u + c * (1 / (p + c)) * (y - x)) (1 / (p + c) / 2) = w * (rexp (-(p * (c * (1 / (p + c)) * (y - x)) * (y - x))) * (1 / (p + c)) ^ (n + 1) * √(1 / (p + c)) * shm (u + c * (1 / (p + c)) * (y - x)) (1 / (p + c) / 2) v)
  · rw [shq_one _ _ h2]; /-> ⊢ … * … = w * (rexp (-(p * (c * (1 / (p + c)) * (y - x)) * (y - x))) * (1 / (p + c)) ^ (n + 1) * √(1 / (p + c)) * shm (u + c * (1 / (p + c)) * (y - x)) (1 / (p + c) / 2) v) -/ ring

theorem mo_gs (ha : 0 < a) (hb : 0 < b) (hc : 0 ≤ c) : Mo (gs c C) a A b B fun n v =>
    gkk a A b B * gpi3 / 2 ^ n * m1 (a + b) ((a * A + b * B) / (a + b)) ((a * A + b * B) / (a + b) - B) c C n v := by
  refine ⟨gs_tempered _ hc, fun α β i j k i' j' l => ?_⟩
  --> α β i j k i' j' l : ℕ
  --> ⊢ wi (fun x => x.ofLp 0 ^ α * x.ofLp 1 ^ β * gs c C x) (gt a A i j k) (gt b B i' j' l) = gdf (i + i' + α) * gdf (j + j' + β) * ∑ r ∈ range (k + 1), gch k r * (B - A) ^ (k - r) * (fun n v => …) ((i + i' + α + (j + j' + β)) / 2) (r + l)
  have g1 := gs_mul ha.le hb.le A B
  --> g1 : ∀ (x : Space), gs a A x * gs b B x = gkk a A b B * gs (a + b) ((a * A + b * B) / (a + b)) x
  have hp : 0 < a + b := by positivity
  generalize (a * A + b * B) / (a + b) = P at *
  --> P : ℝ;  g1 : ∀ (x : Space), gs a A x * gs b B x = gkk a A b B * gs (a + b) P x
  --> ⊢ … = gdf (i + i' + α) * gdf (j + j' + β) * ∑ r ∈ range (k + 1), gch k r * (B - A) ^ (k - r) * (fun n v => gkk a A b B * gpi3 / 2 ^ n * m1 (a + b) P (P - B) c C n v) ((i + i' + α + (j + j' + β)) / 2) (r + l)
  generalize a + b = p at *
  --> p : ℝ;  hp : 0 < p;  g1 : ∀ (x : Space), gs a A x * gs b B x = gkk a A b B * gs p P x
  --> ⊢ … = gdf (i + i' + α) * gdf (j + j' + β) * ∑ r ∈ range (k + 1), gch k r * (B - A) ^ (k - r) * (fun n v => gkk a A b B * gpi3 / 2 ^ n * m1 p P (P - B) c C n v) ((i + i' + α + (j + j' + β)) / 2) (r + l)
  have hq : 0 < p + c := by positivity
  have g2 := gs_mul hp.le hc P C
  --> g2 : ∀ (x : Space), gs p P x * gs c C x = gkk p P c C * gs (p + c) ((p * P + c * C) / (p + c)) x
  have e1 : (p * P + c * C) / (p + c) - B = P - B + c * (1 / (p + c)) * (C - P) := by field_simp; /-> ⊢ p * P + c * C - (p + c) * B = (p + c) * (P - B) + c * (C - P) -/ ring
  generalize (p * P + c * C) / (p + c) = Q at *
  --> Q : ℝ;  g2 : ∀ (x : Space), gs p P x * gs c C x = gkk p P c C * gs (p + c) Q x
  --> e1 : Q - B = P - B + c * (1 / (p + c)) * (C - P)
  have e (x : Space) : x 0 ^ α * x 1 ^ β * gs c C x * (gt a A i j k x * gt b B i' j' l x) = gkk a A b B * gkk p P c C *
      ((x 0 - 0) ^ (i + i' + α) * exp (-(p + c) * (x 0 - 0) ^ 2) * ((x 1 - 0) ^ (j + j' + β) * exp (-(p + c) * (x 1 - 0) ^ 2)) *
        ((x 2 - A) ^ k * (x 2 - B) ^ l * exp (-(p + c) * (x 2 - Q) ^ 2))) := by
    have g3 : gs a A x * gs b B x * gs c C x = gkk a A b B * gkk p P c C *
        (exp (-(p + c) * (x 0 - 0) ^ 2) * exp (-(p + c) * (x 1 - 0) ^ 2) * exp (-(p + c) * (x 2 - Q) ^ 2)) := by
      rw [g1, mul_assoc, g2, gs_eq, ← exp_add, ← exp_add]; /-> ⊢ gkk a A b B * (gkk p P c C * rexp (-(p + c) * (x.ofLp 0 ^ 2 + x.ofLp 1 ^ 2 + (x.ofLp 2 - Q) ^ 2))) = gkk a A b B * gkk p P c C * rexp (-(p + c) * (x.ofLp 0 - 0) ^ 2 + -(p + c) * (x.ofLp 1 - 0) ^ 2 + -(p + c) * (x.ofLp 2 - Q) ^ 2) -/ ring_nf
    rw [gt_f ha, gt_f hb]
    --> ⊢ … * (x.ofLp 0 ^ i * x.ofLp 1 ^ j * (x.ofLp 2 - A) ^ k * gs a A x * (x.ofLp 0 ^ i' * x.ofLp 1 ^ j' * (x.ofLp 2 - B) ^ l * gs b B x)) = …
    linear_combination x 0 ^ (i + i' + α) * x 1 ^ (j + j' + β) * (x 2 - A) ^ k * (x 2 - B) ^ l * g3
  simp only [wi, e]
  rw [integral_const_mul, int3 (fun x => (x - 0) ^ (i + i' + α) * exp (-(p + c) * (x - 0) ^ 2))
    (fun x => (x - 0) ^ (j + j' + β) * exp (-(p + c) * (x - 0) ^ 2))
    (fun x => (x - A) ^ k * (x - B) ^ l * exp (-(p + c) * (x - Q) ^ 2)), int_mom hq, int_mom hq, int_mom2 hq,
    sub_self, shm_zero, shm_zero, e1, mul_mul_mul_comm (√_), gdf_pow]
  have e2 : gkk p P c C = exp (-(p * (c * (1 / (p + c)) * (C - P)) * (C - P))) := by unfold gkk; congr 1; /-> ⊢ -(p * c / (p + c)) * (P - C) ^ 2 = -(p * (c * (1 / (p + c)) * (C - P)) * (C - P)) -/ ring
  have e3 : √(π / (p + c)) = √π * √(1 / (p + c)) := by rw [← sqrt_mul pi_pos.le, mul_one_div]
  have e4 : √(1 / (p + c)) ^ 2 = 1 / (p + c) := sq_sqrt (by positivity)
  simp only [m1, ← e2, e3, gpi3, mul_sum]
  refine pc1 fun r _ => ?_
  --> r : ℕ;  x✝ : r ∈ range (k + 1)  ⊢ (long)
  generalize shm _ _ _ = S
  --> S : ℝ  ⊢ (long)
  generalize √(1 / (p + c)) = s at *
  --> s : ℝ;  e3 : √(π / (p + c)) = √π * s;  e4 : s ^ 2 = 1 / (p + c)
  --> ⊢ gkk a A b B * gkk p P c C * (√π * s * (√π * s) * (gdf (i + i' + α) * gdf (j + j' + β) * (1 / (p + c) / 2) ^ ((i + i' + α + (j + j' + β)) / 2)) * (√π * s * (gch k r * (B - A) ^ (k - r) * S))) = gdf (i + i' + α) * gdf (j + j' + β) * (gch k r * (B - A) ^ (k - r) * (gkk a A b B * √π ^ 3 / 2 ^ ((i + i' + α + (j + j' + β)) / 2) * (gkk p P c C * (1 / (p + c)) ^ ((i + i' + α + (j + j' + β)) / 2 + 1) * s * S)))
  rw [← e4, div_pow]; /-> ⊢ gkk a A b B * gkk p P c C * (√π * s * (√π * s) * (gdf (i + i' + α) * gdf (j + j' + β) * ((s ^ 2) ^ ((i + i' + α + (j + j' + β)) / 2) / …)) * (√π * s * (gch k r * (B - A) ^ (k - r) * S))) = gdf (i + i' + α) * gdf (j + j' + β) * (gch k r * (B - A) ^ (k - r) * (gkk a A b B * √π ^ 3 / 2 ^ ((i + i' + α + (j + j' + β)) / 2) * (gkk p P c C * (s ^ 2) ^ … * s * S))) -/ ring

theorem gla_nonneg (b k) : 0 ≤ gla b k := by unfold gla; /-> ⊢ 0 ≤ if b = 0 then 0 else if b = 1 then |gva k| else |gxa k| -/ split_ifs <;> simp
def pot (b j : ℕ) (x : Space) : ℝ := ∑ k ∈ range (gln b), glw b j k * gs (gla b k) (glz b k) x
@[fun_prop] theorem pot_tempered (b j) : Tempered (pot b j) :=
  Tempered.sum _ fun _ _ => (Tempered.const _).mul (gs_tempered _ (gla_nonneg _ _))
def potq (q : ℕ) (x : Space) : ℝ :=
  if q < 6 ∨ 18 ≤ q then pot (gqb q) (gqj q) x else ∑ j ∈ range (gqc q), pot (gqb q) (gqj q + j) x ^ 2

theorem sum_tri (f : ℕ → ℕ → ℝ) (h : ∀ k l, f k l = f l k) (n : ℕ) : ∑ k ∈ range n, ∑ l ∈ range n, f k l =
    ∑ k ∈ range n, ∑ l ∈ range (k + 1), ((if k = l then 1 else 2 : ℕ) : ℝ) * f k l := by
  induction n with
  | zero => simp
  | succ n ih =>
    rw [sum_range_succ (fun k => ∑ l ∈ range (k + 1), _), ← ih]
    simp only [sum_range_succ, sum_add_distrib]
    rw [rc (f := fun l => ((if n = l then 1 else 2 : ℕ) : ℝ) * f n l) (g := fun l => f l n + f n l)
      fun l hl => by simp [hl.ne', h l, two_mul], sum_add_distrib]
    simp; ring

theorem mo_q (ha : 0 < a) (hb : 0 < b) (q : ℕ) : Mo (potq q) a A b B (gmom q a A b B) := by
  by_cases h : q < 6 ∨ 18 ≤ q
  --> h : q < 6 ∨ 18 ≤ q
  · refine Mo.sum (range (gln (gqb q))) (glw (gqb q) (gqj q))
      (fun k => mo_gs (C := glz (gqb q) k) ha hb (gla_nonneg (gqb q) k)) (fun x => by simp only [potq, if_pos h, pot]) fun n v => ?_
    --> n v : ℕ
    --> ⊢ gmom q a A b B n v = ∑ i ∈ range (gln (gqb q)), glw (gqb q) (gqj q) i * (gkk a A b B * gpi3 / 2 ^ n * m1 (a + b) ((a * A + b * B) / (a + b)) ((a * A + b * B) / (a + b) - B) (gla (gqb q) i) (glz (gqb q) i) n v)
    simp only [gmom, if_pos h, gm0_eq, mul_sum]; /-> ⊢ ∑ i ∈ range (gln (gqb q)), gkk a A b B * gpi3 / 2 ^ n * (glw (gqb q) (gqj q) i * …) = ∑ i ∈ range (gln (gqb q)), glw (gqb q) (gqj q) i * (gkk a A b B * gpi3 / 2 ^ n * m1 (a + b) ((a * A + b * B) / (a + b)) ((a * A + b * B) / (a + b) - B) (gla (gqb q) i) (glz (gqb q) i) n v) -/ sumeq
  --> h : ¬(q < 6 ∨ 18 ≤ q)
  · refine Mo.sum (range (gln (gqb q))) (fun _ => 1) (fun k => Mo.sum (range (k + 1)) (g2c q k)
      (fun l => mo_gs (c := g2a (gqb q) k l) (C := g2z (gqb q) k l) ha hb (add_nonneg (gla_nonneg _ _) (gla_nonneg _ _)))
        (fun _ => rfl) fun _ _ => rfl) (fun x => ?_) fun n v => ?_
    --> x : Space
    --> ⊢ potq q x = ∑ i ∈ range (gln (gqb q)), 1 * ∑ i_1 ∈ range (i + 1), g2c q i i_1 * gs (g2a (gqb q) i i_1) (g2z (gqb q) i i_1) x
    · simp only [potq, if_neg h, g2c, g2a, g2z, mul_assoc, one_mul, ← gs_mul (gla_nonneg _ _) (gla_nonneg _ _)]
      --> ⊢ ∑ j ∈ range (gqc q), pot (gqb q) (gqj q + j) x ^ 2 = ∑ x_1 ∈ range (gln (gqb q)), ∑ i ∈ range (x_1 + 1), ↑(if x_1 = i then 1 else 2) * ((∑ j ∈ range (gqc q), glw (gqb q) (gqj q + j) x_1 * glw (gqb q) (gqj q + j) i) * (gs (gla (gqb q) x_1) (glz (gqb q) x_1) x * gs (gla (gqb q) i) (glz (gqb q) i) x))
      rw [← sum_tri _ fun k l => by simp only [mul_comm]]
      --> ⊢ … = ∑ k ∈ range (gln (gqb q)), ∑ l ∈ range (gln (gqb q)), (∑ j ∈ range (gqc q), glw (gqb q) (gqj q + j) k * glw (gqb q) (gqj q + j) l) * (gs (gla (gqb q) k) (glz (gqb q) k) x * gs (gla (gqb q) l) (glz (gqb q) l) x)
      simp only [pot, sq, sum_mul, mul_sum]; sumeq
    --> n v : ℕ
    --> ⊢ gmom q a A b B n v = ∑ i ∈ range (gln (gqb q)), 1 * ∑ i_1 ∈ range (i + 1), g2c q i i_1 * (gkk a A b B * gpi3 / 2 ^ n * m1 (a + b) ((a * A + b * B) / (a + b)) ((a * A + b * B) / (a + b) - B) (g2a (gqb q) i i_1) (g2z (gqb q) i i_1) n v)
    · simp only [gmom, if_neg h, gm0_eq, mul_sum]
      --> ⊢ ∑ x ∈ range (gln (gqb q)), ∑ i ∈ range (x + 1), gkk a A b B * gpi3 / 2 ^ n * (g2c q x i * m1 (a + b) ((a * A + b * B) / (a + b)) ((a * A + b * B) / (a + b) - B) (g2a (gqb q) x i) (g2z (gqb q) x i) n v) = ∑ x ∈ range (gln (gqb q)), ∑ i ∈ range (x + 1), 1 * (g2c q x i * (gkk a A b B * gpi3 / 2 ^ n * m1 (a + b) ((a * A + b * B) / (a + b)) ((a * A + b * B) / (a + b) - B) (g2a (gqb q) x i) (g2z (gqb q) x i) n v))
      exact pc1 fun _ _ => pc1 fun _ _ => by ring

theorem Mo.tg {W M} (h : Mo W a A b B M) (x y s k t l : ℕ) :
    wi (fun r => hom x r * hom y r * W r) (tg s k a A) (tg t l b B) = gang x y s t *
      ∑ r ∈ range (k + 1), gch k r * (B - A) ^ (k - r) * M ((gtd s + gtd t + (gtd x + gtd y)) / 2) (r + l) := by
  have T := h.1
  --> T : Tempered W
  rw [wi_eq (by fun_prop), LB.tg, LB.tg, bil_sum, gang, sum_mul]
  --> ⊢ ∑ i ∈ range (gtd s + 1), ∑ j ∈ range (gtd t + 1), gtc s i * ((ip ∘ₗ pm (fun r => hom x r * hom y r * W r) ⋯) (gt a A i (gtd s - i) k)) (gt b B j (gtd t - j) l) * gtc t j = ∑ i ∈ range (gtd s + 1), (∑ j ∈ range (gtd t + 1), ∑ k ∈ range (gtd x + 1), ∑ l ∈ range (gtd y + 1), gtc s i * gtc t j * (gtc x k * gtc y l * (gdf (i + j + (k + l)) * gdf (gtd s - i + (gtd t - j) + (gtd x - k + (gtd y - l)))))) * …
  refine rc fun i hi => ?_
  --> i : ℕ;  hi : i < gtd s + 1  ⊢ (long)
  rw [sum_mul]
  --> ⊢ … = ∑ i_1 ∈ range (gtd t + 1), (∑ k ∈ range (gtd x + 1), ∑ l ∈ range (gtd y + 1), gtc s i * gtc t i_1 * (gtc x k * gtc y l * (gdf (i + i_1 + (k + l)) * gdf (gtd s - i + (gtd t - i_1) + (gtd x - k + (gtd y - l)))))) * …
  refine rc fun j hj => ?_
  --> j : ℕ;  hj : j < gtd t + 1
  --> ⊢ … = (∑ k ∈ range (gtd x + 1), ∑ l ∈ range (gtd y + 1), gtc s i * gtc t j * (gtc x k * gtc y l * (gdf (i + j + (k + l)) * gdf (gtd s - i + (gtd t - j) + (gtd x - k + (gtd y - l)))))) * …
  rw [← wi_eq, wi_sum (range (gtd x + 1) ×ˢ range (gtd y + 1)) (fun p => gtc x p.1 * gtc y p.2)
    (W := fun p r => r 0 ^ (p.1 + p.2) * r 1 ^ (gtd x - p.1 + (gtd y - p.2)) * W r) (by fun_prop)
    (fun r => by simp only [sum_product, hom, sum_mul, mul_sum]; sumeq), sum_product, mul_sum, sum_mul, sum_mul]
  refine rc fun i' hi' => ?_
  --> i' : ℕ;  hi' : i' < gtd x + 1
  --> ⊢ (gtc s i * ∑ y_1 ∈ range (gtd y + 1), gtc x (i', y_1).1 * gtc y (i', y_1).2 * wi (fun r => r.ofLp 0 ^ ((i', y_1).1 + (i', y_1).2) * r.ofLp 1 ^ (gtd x - (i', y_1).1 + (gtd y - (i', y_1).2)) * W r) (gt a A i (gtd s - i) k) (gt b B j (gtd t - j) l)) * gtc t j = (∑ l ∈ range (gtd y + 1), gtc s i * gtc t j * (gtc x i' * gtc y l * (gdf (i + j + (i' + l)) * gdf (gtd s - i + (gtd t - j) + (gtd x - i' + (gtd y - l)))))) * …
  rw [mul_sum, sum_mul, sum_mul]
  refine rc fun j' hj' => ?_
  --> j' : ℕ;  hj' : j' < gtd y + 1
  --> ⊢ gtc s i * (gtc x (i', j').1 * gtc y (i', j').2 * wi (fun r => r.ofLp 0 ^ ((i', j').1 + (i', j').2) * r.ofLp 1 ^ (gtd x - (i', j').1 + (gtd y - (i', j').2)) * W r) (gt a A i (gtd s - i) k) (gt b B j (gtd t - j) l)) * gtc t j = gtc s i * gtc t j * (gtc x i' * gtc y j' * (gdf (i + j + (i' + j')) * gdf (gtd s - i + (gtd t - j) + (gtd x - i' + (gtd y - j'))))) * …
  rw [h.2, show i + j + (i' + j') + (gtd s - i + (gtd t - j) + (gtd x - i' + (gtd y - j'))) =
    gtd s + gtd t + (gtd x + gtd y) by omega]
  --> ⊢ gtc s i * (gtc x (i', j').1 * gtc y (i', j').2 * (gdf (i + j + ((i', j').1 + (i', j').2)) * gdf (gtd s - i + (gtd t - j) + …) * …)) * gtc t j = gtc s i * gtc t j * (gtc x i' * gtc y j' * (gdf (i + j + (i' + j')) * gdf (gtd s - i + (gtd t - j) + (gtd x - i' + (gtd y - j'))))) * ∑ r ∈ range (k + 1), gch k r * (B - A) ^ (k - r) * M ((gtd s + gtd t + (gtd x + gtd y)) / 2) (r + l)
  ring

theorem collect {n m : ℕ} (c : ℕ → ℝ) (e : ℕ → ℕ) (g g' : ℕ → TF) (h : ∀ i < n, c i = 0 ∨ e i < m ∧ g (e i) = g' i) :
    ∑ j ∈ range m, (∑ i ∈ range n, if e i = j then c i else 0) • g j = ∑ i ∈ range n, c i • g' i := by
  simp only [sum_smul]
  --> ⊢ ∑ x ∈ range m, ∑ i ∈ range n, (if e i = x then c i else 0) • g x = ∑ i ∈ range n, c i • g' i
  refine pc2 fun i hi => ?_
  --> i : ℕ;  hi : i ∈ range n  ⊢ ∑ a ∈ range m, (if e i = a then c i else 0) • g a = c i • g' i
  rcases h i (mem_range.1 hi) with h | h <;> simp [h]

theorem ki_gt (ha : 0 < a) (z : ℝ) (i j k : ℕ) : KI (gt a z i j k) ((a * (2 * (i + j + k : ℕ) + 3)) • gt a z i j k -
    (2 * a * a) • (gt a z (i + 2) j k + gt a z i (j + 2) k + gt a z i j (k + 2)) - (1 / 2 : ℝ) •
      ((i * (i - 1) : ℝ) • gt a z (i - 2) j k + (j * (j - 1) : ℝ) • gt a z i (j - 2) k + (k * (k - 1) : ℝ) • gt a z i j (k - 2))) := by
  refine KI.of_lap (fun k => by rw [gt_gto ha]; exact trial_pd_gto ha k) fun x => ?_
  --> x : Space  ⊢ ↑… x = -lap (↑(gt a z i j k)) x / 2
  have u0 (n) : Function.update ![i, j, k] 0 n = ![n, j, k] := by ext r; /-> r : Fin (Nat.succ 0).succ.succ  ⊢ Function.update ![i, j, k] 0 n r = ![n, j, k] r -/ fin_cases r <;> rfl
  have u1 (n) : Function.update ![i, j, k] 1 n = ![i, n, k] := by ext r; /-> r : Fin (Nat.succ 0).succ.succ  ⊢ Function.update ![i, j, k] 1 n r = ![i, n, k] r -/ fin_cases r <;> rfl
  have u2 (n) : Function.update ![i, j, k] 2 n = ![i, j, n] := by ext r; /-> r : Fin (Nat.succ 0).succ.succ  ⊢ Function.update ![i, j, k] 2 n r = ![i, j, n] r -/ fin_cases r <;> rfl
  simp only [TF.add_f, TF.sub_f, TF.smul_f, gt_gto ha, lap_gto, Fin.sum_univ_three, u0, u1, u2, Matrix.cons_val]
  push_cast; ring

/-- A Gaussian window at any point. -/
def win (b : ℝ) (x : Space) : TF := if h : 0 < b then .of (fun y => exp (-b * ‖y - x‖ ^ 2))
  (Trial.gaussian (Proper.id.sub_const x) h) else 0
theorem win_f (hb : 0 < b) (x y : Space) : win b x y = exp (-b * ‖y - x‖ ^ 2) := by simp only [win, dif_pos hb, TF.of_f]

theorem smooth1 (ha : 0 < a) (hb : 0 < b) (A x : ℝ) {i : ℕ} (hi : i < 5) :
    ∫ y : ℝ, (y - A) ^ i * exp (-a * (y - A) ^ 2 + -b * (y - x) ^ 2) = √(π / (a + b)) * exp (-(a * b / (a + b)) * (x - A) ^ 2) *
      ∑ r ∈ range 5, Numerics.gcd i r * (b / (a + b) * (x - A)) ^ r * √(1 / (a + b) / 2) ^ (i - r) := by
  have hp : 0 < a + b := by positivity
  set P := A + b / (a + b) * (x - A) with hP
  have e (y : ℝ) : (y - A) ^ i * exp (-a * (y - A) ^ 2 + -b * (y - x) ^ 2) = ∑ r ∈ range (i + 1),
      exp (-(a * b / (a + b)) * (x - A) ^ 2) * (i.choose r * (b / (a + b) * (x - A)) ^ r) * ((y - P) ^ (i - r) * exp (-(a + b) * (y - P) ^ 2)) := by
    rw [show -a * (y - A) ^ 2 + -b * (y - x) ^ 2 = -(a * b / (a + b)) * (x - A) ^ 2 + -(a + b) * (y - P) ^ 2 by
      rw [hP]; field_simp; ring, exp_add, show y - A = b / (a + b) * (x - A) + (y - P) by rw [hP]; ring, add_pow, sum_mul]
    --> ⊢ ∑ i_1 ∈ range (i + 1), (b / (a + b) * (x - A)) ^ i_1 * (y - P) ^ (i - i_1) * ↑(i.choose i_1) * (… * rexp (-(a + b) * (y - P) ^ 2)) = ∑ r ∈ range (i + 1), rexp (-(a * b / (a + b)) * (x - A) ^ 2) * … * …
    sumeq
  simp only [e]
  --> ⊢ ∫ (y : ℝ), ∑ r ∈ range (i + 1), … * (↑(i.choose r) * (b / (a + b) * (x - A)) ^ r) * ((y - P) ^ (i - r) * rexp (-(a + b) * (y - P) ^ 2)) = √(π / (a + b)) * rexp (-(a * b / (a + b)) * (x - A) ^ 2) * …
  rw [integral_finsetSum _ fun r _ => (integrable_mom hp _ _ _).const_mul _,
    sum_prefix (N := 5) (i + 1) hi fun r _ hr => by simp [Numerics.gcd, gch, Nat.choose_eq_zero_of_lt hr], mul_sum]
  --> ⊢ ∑ i_1 ∈ range (i + 1), ∫ (a_1 : ℝ), … * (↑(i.choose i_1) * (b / (a + b) * (x - A)) ^ i_1) * ((a_1 - P) ^ (i - i_1) * rexp (-(a + b) * (a_1 - P) ^ 2)) = ∑ i_1 ∈ range (i + 1), … * (Numerics.gcd i i_1 * (b / (a + b) * (x - A)) ^ i_1 * √(1 / (a + b) / 2) ^ (i - i_1))
  refine pc1 fun r _ => ?_
  --> r : ℕ;  x✝ : r ∈ range (i + 1)
  --> ⊢ ∫ (a_1 : ℝ), … * (↑(i.choose r) * (b / (a + b) * (x - A)) ^ r) * ((a_1 - P) ^ (i - r) * rexp (-(a + b) * (a_1 - P) ^ 2)) = … * (Numerics.gcd i r * (b / (a + b) * (x - A)) ^ r * √(1 / (a + b) / 2) ^ (i - r))
  rw [integral_const_mul, int_mom hp, sub_self, shm_zero, Numerics.gcd, gch]
  --> ⊢ … * (√(π / (a + b)) * (gdf (i - r) * (1 / (a + b) / 2) ^ ((i - r) / 2))) = … * (↑(i.choose r) * gdf (i - r) * (b / (a + b) * (x - A)) ^ r * √(1 / (a + b) / 2) ^ (i - r))
  rcases Nat.mod_two_eq_zero_or_one (i - r) with h | h
  --> h : (i - r) % 2 = 0
  · rw [show √(1 / (a + b) / 2) ^ (i - r) = (√(1 / (a + b) / 2) ^ 2) ^ ((i - r) / 2) by rw [← pow_mul]; congr 1; /-> ⊢ i - r = 2 * ((i - r) / 2) -/ omega,
      sq_sqrt (by positivity)]
    --> ⊢ … = … * (… * (1 / (a + b) / 2) ^ ((i - r) / 2))
    ring
  --> h : (i - r) % 2 = 1
  · simp [gdf_odd h]

variable (G : Gs.Facts)
include G

omit G in
theorem gP_eq (e p x u c y n v) : gP e p x u c y n v = e * (1 / (p + c)) ^ n * (u + c * (1 / (p + c)) * (y - x)) ^ v := by
  have h2 (e y : ℝ) (k : ℕ) : gpw2 e y k = e * y ^ k := by unfold gpw2; /-> ⊢ (if k = 2 then e * y * y else if k = 3 then e * y * y * y else if k = 4 then e * (y * y) ^ 2 else e * y ^ k) = e * y ^ k -/ split_ifs <;> subst_vars <;> ring
  have h (e x : ℝ) (k : ℕ) : gpw e x k = e * x ^ k := by
    unfold gpw; split_ifs with a b c d f
    --> a : k = 0  ⊢ e = e * x ^ k
    · subst a; /-> ⊢ e = e * x ^ 0 -/ ring
    --> a : ¬k = 0;  b : k = 1  ⊢ e * x = e * x ^ k
    · subst b; /-> a : ¬1 = 0  ⊢ e * x = e * x ^ 1 -/ ring
    --> a : ¬k = 0;  b : ¬k = 1;  c : k = 2  ⊢ e * x * x = e * x ^ k
    · subst c; /-> c : ℝ;  a : ¬2 = 0;  b : ¬2 = 1  ⊢ e * x * x = e * x ^ 2 -/ ring
    --> a : ¬k = 0;  b : ¬k = 1;  c : ¬k = 2;  d : k = 3  ⊢ e * x * x * x = e * x ^ k
    · subst d; /-> a : ¬3 = 0;  b : ¬3 = 1;  c : ¬3 = 2  ⊢ e * x * x * x = e * x ^ 3 -/ ring
    --> a : ¬k = 0;  b : ¬k = 1;  c : ¬k = 2;  d : ¬k = 3;  f : k % 2 = 0
    --> ⊢ gpw2 e (x * x) (k / 2) = e * x ^ k
    · rw [h2]; conv_rhs => rw [show k = 2 * (k / 2) by omega]
      --> ⊢ e * (x * x) ^ (k / 2) = e * x ^ (2 * (k / 2))
      ring
    --> a : ¬k = 0;  b : ¬k = 1;  c : ¬k = 2;  d : ¬k = 3;  f : ¬k % 2 = 0
    --> ⊢ gpw2 (e * x) (x * x) (k / 2) = e * x ^ k
    · rw [h2]; conv_rhs => rw [show k = 2 * (k / 2) + 1 by omega]
      --> ⊢ e * x * (x * x) ^ (k / 2) = e * x ^ (2 * (k / 2) + 1)
      ring
  simp +contextual [gP, h]

theorem gmentry_eq {i n v} (hi : i < gmrows) (h : 2 * n + v < gmdeg i) :
    gmentry i n v = gmom (gmpart i 0) (gsa (gmpart i 1)) (gsz (gmpart i 1)) (gsa (gmpart i 2)) (gsz (gmpart i 2)) n v := by
  have raw {n v : ℕ} (h : 2 * n + v < gmdeg i) : gmraw (1 * gmlo i + (n * gmdeg i + v)) = gmplain i n v := by
    have hj : n * gmdeg i + v < gmlw i := by
      have := Nat.mul_le_mul_right (gmdeg i) (show n + 1 ≤ (gmdeg i + 1) / 2 by omega)
      --> this : (n + 1) * gmdeg i ≤ (gmdeg i + 1) / 2 * gmdeg i
      rw [gmlw]; /-> ⊢ n * gmdeg i + v < (gmdeg i + 1) / 2 * gmdeg i -/ linarith
    have hv : v < gmdeg i := by omega
    have e1 : (n * gmdeg i + v) / gmdeg i = n := by rw [mul_comm, Nat.mul_add_div (by omega), Nat.div_eq_of_lt hv]; /-> ⊢ n + 0 = n -/ rfl
    simp only [gmraw, jag (B := 1) one_pos G.2.2.2.2.2.2.2.1 hi hj, Nat.add_sub_cancel_left, if_pos hj, e1,
      Nat.mul_add_mod_self_right, Nat.mod_eq_of_lt hv, if_pos h]
  have key {ι : Type} (I : Finset ι) (w c y : ι → ℝ) (p x u : ℝ) (e : ∀ n v, gmplain i n v = ∑ t ∈ I, gP (gE (w t) p x (c t) (y t)) p x u (c t) (y t) n v) :
      gmrec v i n 0 = ∑ t ∈ I, gm0 (w t) p x u (c t) (y t) n v := by
    have r (v : ℕ) : ∀ n k : ℕ, 2 * n + (k + v) < gmdeg i → gmrec v i n k =
        ∑ t ∈ I, gP (gE (w t) p x (c t) (y t)) p x u (c t) (y t) n k * shm (u + c t * (1 / (p + c t)) * (y t - x)) (1 / (p + c t) / 2) v := by
      induction v using Nat.twoStepInduction with
      --> h : 2 * n + v < gmdeg i
      --> ⊢ ∀ (n k : ℕ), 2 * n + (k + 0) < gmdeg i → gmrec 0 i n k = ∑ t ∈ I, … * shm … (1 / (p + c t) / 2) 0
      | zero => intro n k h; rw [gmrec, if_pos two_pos, raw h, e]; /-> h✝ : 2 * n✝ + v < gmdeg i;  k : ℕ;  h : 2 * n + (k + 0) < gmdeg i  ⊢ ∑ t ∈ I, gP (gE (w t) p x (c t) (y t)) p x u (c t) (y t) n (k + 0) = … -/ simp [shm]
      --> h : 2 * n + v < gmdeg i
      --> ⊢ ∀ (n k : ℕ), 2 * n + (k + 1) < gmdeg i → gmrec 1 i n k = ∑ t ∈ I, … * shm … (1 / (p + c t) / 2) 1
      | one => intro n k h; rw [gmrec, if_pos one_lt_two, raw h, e]; /-> h✝ : 2 * n✝ + v < gmdeg i;  k : ℕ;  h : 2 * n + (k + 1) < gmdeg i  ⊢ ∑ t ∈ I, gP (gE (w t) p x (c t) (y t)) p x u (c t) (y t) n (k + 1) = … -/ simp only [shm, gP_eq, pow_succ, mul_assoc]
      | more v a b =>
        --> a : ∀ (n k : ℕ), 2 * n + (k + v) < gmdeg i → gmrec v i n k = ∑ t ∈ I, gP (gE (w t) p x (c t) (y t)) p x u (c t) (y t) n k * shm (u + c t * (1 / (p + c t)) * (y t - x)) (1 / (p + c t) / 2) v
        --> b : ∀ (n k : ℕ), 2 * n + (k + (v + 1)) < gmdeg i → gmrec (v + 1) i n k = ∑ t ∈ I, gP (gE (w t) p x (c t) (y t)) p x u (c t) (y t) n k * shm (u + c t * (1 / (p + c t)) * (y t - x)) (1 / (p + c t) / 2) (v + 1)
        --> ⊢ ∀ (n k : ℕ), 2 * n + (k + (v + 2)) < gmdeg i → gmrec (v + 2) i n k = ∑ t ∈ I, … * shm … (1 / (p + c t) / 2) (v + 2)
        intro n k h
        --> h✝ : 2 * n✝ + v✝ < gmdeg i;  k : ℕ;  h : 2 * n + (k + (v + 2)) < gmdeg i
        rw [gmrec, if_neg (by omega), Nat.add_sub_cancel, show v + 2 - 1 = v + 1 from rfl, a _ _ (by omega), b _ _ (by omega), mul_sum, ← sum_add_distrib]
        --> ⊢ ∑ x_1 ∈ I, (gP (gE (w x_1) p x (c x_1) (y x_1)) p x u (c x_1) (y x_1) n (k + 1) * shm (u + c x_1 * (1 / (p + c x_1)) * (y x_1 - x)) (1 / (p + c x_1) / 2) (v + 1) + ↑(v + 1) * 0.5 * (gP (gE (w x_1) p x (c x_1) (y x_1)) p x u (c x_1) (y x_1) (n + 1) k * shm (u + c x_1 * (1 / (p + c x_1)) * (y x_1 - x)) (1 / (p + c x_1) / 2) v)) = …
        refine pc1 fun t _ => ?_
        --> t : ι;  x✝ : t ∈ I
        --> ⊢ gP (gE (w t) p x (c t) (y t)) p x u (c t) (y t) n (k + 1) * shm … (1 / (p + c t) / 2) (v + 1) + ↑(v + 1) * 0.5 * (gP (gE (w t) p x (c t) (y t)) p x u (c t) (y t) (n + 1) k * shm (u + c t * (1 / (p + c t)) * (y t - x)) (1 / (p + c t) / 2) v) = gP (gE (w t) p x (c t) (y t)) p x u (c t) (y t) n k * shm (u + c t * (1 / (p + c t)) * (y t - x)) (1 / (p + c t) / 2) (v + 2)
        simp only [gP_eq]; rw [shm]
        generalize u + _ = m
        --> m : ℝ
        --> ⊢ gE (w t) p x (c t) (y t) * (1 / (p + c t)) ^ n * m ^ (k + 1) * shm m (1 / (p + c t) / 2) (v + 1) + ↑(v + 1) * 0.5 * (gE (w t) p x (c t) (y t) * (1 / (p + c t)) ^ (n + 1) * m ^ k * shm m (1 / (p + c t) / 2) v) = gE (w t) p x (c t) (y t) * (1 / (p + c t)) ^ n * m ^ k * (m * shm m (1 / (p + c t) / 2) (v + 1) + (↑v + 1) * (1 / (p + c t) / 2) * shm m (1 / (p + c t) / 2) v)
        generalize 1 / (p + c t) = r
        --> r : ℝ
        --> ⊢ gE (w t) p x (c t) (y t) * r ^ n * m ^ (k + 1) * shm m (r / 2) (v + 1) + ↑(v + 1) * 0.5 * (gE (w t) p x (c t) (y t) * r ^ (n + 1) * m ^ k * shm m (r / 2) v) = gE (w t) p x (c t) (y t) * r ^ n * m ^ k * (m * shm m (r / 2) (v + 1) + (↑v + 1) * (r / 2) * shm m (r / 2) v)
        push_cast; norm_num; /-> ⊢ … + (↑v + 1) * (1 / 2) * … = … -/ ring
    rw [r v n 0 (by omega)]
    --> ⊢ ∑ t ∈ I, gP (gE (w t) p x (c t) (y t)) p x u (c t) (y t) n 0 * shm (u + c t * (1 / (p + c t)) * (y t - x)) (1 / (p + c t) / 2) v = …
    exact pc1 fun t _ => by simp only [gP_eq, gm0_eq, gE, m1]; generalize 1 / (p + c t) = r; /-> t : ι;  x✝ : t ∈ I;  r : ℝ  ⊢ w t * rexp (-(p * (c t * r * (y t - x)) * (y t - x))) * r * √r * r ^ n * (u + c t * r * (y t - x)) ^ 0 * shm (u + c t * r * (y t - x)) (r / 2) v = w t * (rexp (-(p * (c t * r * (y t - x)) * (y t - x))) * r ^ (n + 1) * √r * shm (u + c t * r * (y t - x)) (r / 2) v) -/ ring
  have term {j w c y} (u n v) (hj : gmkeep i ≠ 0 → j < gklw i) (e : gkept i j = gE w (gkp i) (gkx i) c y) :
      gterm i j w u c y n v = gP (gE w (gkp i) (gkx i) c y) (gkp i) (gkx i) u c y n v := by
    rw [gterm]; split_ifs with a b
    --> a : gmkeep i ≠ 0  ⊢ gP (gktable (45 * gklo i + j)) (gkp i) (gkx i) u c y n v = …
    · simp only [gktable, jag (B := 45) (by omega) G.2.2.2.2.2.2.2.2.2.1 hi (hj a), Nat.add_sub_cancel_left, if_pos (hj a), e]
    --> a : ¬gmkeep i ≠ 0;  b : w = 0  ⊢ 0 = gP (gE w (gkp i) (gkx i) c y) (gkp i) (gkx i) u c y n v
    · simp [gP_eq, gE, b]
    --> a : ¬gmkeep i ≠ 0;  b : ¬w = 0  ⊢ … = gP (gE w (gkp i) (gkx i) c y) (gkp i) (gkx i) u c y n v
    · rfl
  rw [gmentry, if_pos h]
  --> ⊢ gpre (gmpart i 1) (gmpart i 2) / 2 ^ n * gmrec v i n 0 = …
  simp only [gmom, gpre]
  refine congrArg _ ?_
  split_ifs with q
  --> q : gmpart i 0 < 6 ∨ 18 ≤ gmpart i 0  ⊢ (long)
  · refine key _ _ _ _ (gkp i) (gkx i) (gkx i - gsz (gmpart i 2)) fun n v => ?_
    --> h : 2 * n✝ + v✝ < gmdeg i
    --> key : ∀ {ι : Type} (I : Finset ι) (w c y : ι → ℝ) (p x u : ℝ), … → gmrec v✝ i n✝ 0 = ∑ t ∈ I, gm0 (w t) p x u (c t) (y t) n✝ v✝
    --> ⊢ gmplain i n v = ∑ t ∈ range (gln (gqb (gmpart i 0))), gP (gE (glw (gqb (gmpart i 0)) (gqj (gmpart i 0)) t) (gkp i) (gkx i) (gla (gqb (gmpart i 0)) t) (glz (gqb (gmpart i 0)) t)) (gkp i) (gkx i) (gkx i - gsz (gmpart i 2)) (gla (gqb (gmpart i 0)) t) (glz (gqb (gmpart i 0)) t) n v
    simp only [gmplain, if_pos q]
    --> ⊢ ∑ k ∈ range (gln (gqb (gmpart i 0))), gterm i k (glw (gqb (gmpart i 0)) (gqj (gmpart i 0)) k) (gkx i - gsz (gmpart i 2)) (gla (gqb (gmpart i 0)) k) (glz (gqb (gmpart i 0)) k) n v = …
    exact rc fun k hk => term _ _ _ (fun a => by rwa [gklw, if_neg a, if_pos q]) (if_pos q)
  --> q : ¬(gmpart i 0 < 6 ∨ 18 ≤ gmpart i 0)  ⊢ (long)
  rw [sum_sigma']
  refine key _ _ _ _ (gkp i) (gkx i) (gkx i - gsz (gmpart i 2)) fun n v => ?_
  --> h : 2 * n✝ + v✝ < gmdeg i
  --> key : ∀ {ι : Type} (I : Finset ι) (w c y : ι → ℝ) (p x u : ℝ), … → gmrec v✝ i n✝ 0 = ∑ t ∈ I, gm0 (w t) p x u (c t) (y t) n✝ v✝
  --> ⊢ gmplain i n v = ∑ t ∈ (range (gln (gqb (gmpart i 0)))).sigma fun k => range (k + 1), gP (gE (g2c (gmpart i 0) t.fst t.snd) (gkp i) (gkx i) (g2a (gqb (gmpart i 0)) t.fst t.snd) (g2z (gqb (gmpart i 0)) t.fst t.snd)) (gkp i) (gkx i) (gkx i - gsz (gmpart i 2)) (g2a (gqb (gmpart i 0)) t.fst t.snd) (g2z (gqb (gmpart i 0)) t.fst t.snd) n v
  simp only [gmplain, if_neg q, sum_sigma]
  refine rc fun k hk => ?_
  --> k : ℕ;  hk : k < gln (gqb (gmpart i 0))  ⊢ (long)
  split_ifs with z
  --> z : gsome (gmpart i 0) k = 0
  --> ⊢ 0 = ∑ x ∈ range (k + 1), gP (gE (g2c (gmpart i 0) k x) (gkp i) (gkx i) (g2a (gqb (gmpart i 0)) k x) (g2z (gqb (gmpart i 0)) k x)) (gkp i) (gkx i) (gkx i - gsz (gmpart i 2)) (g2a (gqb (gmpart i 0)) k x) (g2z (gqb (gmpart i 0)) k x) n v
  · rw [gsome, if_pos ⟨by omega, hk⟩] at z
    --> z : (∑ l ∈ range (k + 1), if g2c (gmpart i 0) k l = 0 then 0 else 1) = 0
    simp only [sum_eq_zero_iff, mem_range, ite_eq_left_iff, one_ne_zero, imp_false, not_not] at z
    --> z : ∀ i_1 < k + 1, g2c (gmpart i 0) k i_1 = 0
    exact (rz fun l hl => by simp [gP_eq, gE, z l hl]).symm
  --> z : ¬gsome (gmpart i 0) k = 0
  --> ⊢ ∑ l ∈ range (k + 1), gterm i (gtri k + l) (g2c (gmpart i 0) k l) (gkx i - gsz (gmpart i 2)) (g2a (gqb (gmpart i 0)) k l) (g2z (gqb (gmpart i 0)) k l) n v = ∑ x ∈ range (k + 1), gP (gE (g2c (gmpart i 0) k x) (gkp i) (gkx i) (g2a (gqb (gmpart i 0)) k x) (g2z (gqb (gmpart i 0)) k x)) (gkp i) (gkx i) (gkx i - gsz (gmpart i 2)) (g2a (gqb (gmpart i 0)) k x) (g2z (gqb (gmpart i 0)) k x) n v
  refine rc fun l hl => ?_
  --> l : ℕ;  hl : l < k + 1
  --> ⊢ … = gP (gE (g2c (gmpart i 0) k l) (gkp i) (gkx i) (g2a (gqb (gmpart i 0)) k l) (g2z (gqb (gmpart i 0)) k l)) (gkp i) (gkx i) (gkx i - gsz (gmpart i 2)) (g2a (gqb (gmpart i 0)) k l) (g2z (gqb (gmpart i 0)) k l) n v
  obtain ⟨t1, t2⟩ := G.2.2.2.2.2.2.2.2.1 (gqb (gmpart i 0)) (by unfold gqb; split_ifs <;> omega) k hk l hl
  --> t1 : gtk (gtri k + l) = k;  t2 : gtri k + l < gtri (gln (gqb (gmpart i 0)))
  exact term _ _ _ (fun a => by rwa [gklw, if_neg a, if_neg q]) (by simp only [gkept, if_neg q, t1, Nat.add_sub_cancel_left])

theorem gM_eq (q s t n v) : gM q s t n v = gmom q (gsa s) (gsz s) (gsa t) (gsz t) n v := by
  simp only [gM]
  --> ⊢ (if gmrow s q t < gmrows ∧ gmpart (gmrow s q t) 0 = q ∧ gmpart (gmrow s q t) 1 = s ∧ gmpart (gmrow s q t) 2 = t ∧ 2 * n + v < gmdeg (gmrow s q t) then gmtable (1 * gmlo (gmrow s q t) + (n * gmdeg (gmrow s q t) + v)) else …) = gmom q (gsa s) (gsz s) (gsa t) (gsz t) n v
  split
  --> h✝ : gmrow s q t < gmrows ∧ gmpart (gmrow s q t) 0 = q ∧ gmpart (gmrow s q t) 1 = s ∧ gmpart (gmrow s q t) 2 = t ∧ 2 * n + v < gmdeg (gmrow s q t)
  --> ⊢ gmtable (1 * gmlo (gmrow s q t) + (n * gmdeg (gmrow s q t) + v)) = gmom q (gsa s) (gsz s) (gsa t) (gsz t) n v
  · rename_i h
    --> h : gmrow s q t < gmrows ∧ gmpart (gmrow s q t) 0 = q ∧ gmpart (gmrow s q t) 1 = s ∧ gmpart (gmrow s q t) 2 = t ∧ 2 * n + v < gmdeg (gmrow s q t)
    obtain ⟨h0, h1, h2, h3, h4⟩ := h
    --> h0 : gmrow s q t < gmrows;  h1 : gmpart (gmrow s q t) 0 = q;  h2 : gmpart (gmrow s q t) 1 = s
    --> h3 : gmpart (gmrow s q t) 2 = t;  h4 : 2 * n + v < gmdeg (gmrow s q t)
    generalize gmrow s q t = i at *
    --> i : ℕ;  h0 : i < gmrows;  h1 : gmpart i 0 = q;  h2 : gmpart i 1 = s;  h3 : gmpart i 2 = t
    --> h4 : 2 * n + v < gmdeg i
    --> ⊢ gmtable (1 * gmlo i + (n * gmdeg i + v)) = gmom q (gsa s) (gsz s) (gsa t) (gsz t) n v
    have hj : n * gmdeg i + v < gmlw i := by
      have := Nat.mul_le_mul_right (gmdeg i) (show n + 1 ≤ (gmdeg i + 1) / 2 by omega)
      --> this : (n + 1) * gmdeg i ≤ (gmdeg i + 1) / 2 * gmdeg i
      rw [gmlw]; linarith
    have hv : v < gmdeg i := by omega
    have e1 : (n * gmdeg i + v) / gmdeg i = n := by rw [mul_comm, Nat.mul_add_div (by omega), Nat.div_eq_of_lt hv]; rfl
    simp only [gmtable, jag (B := 1) one_pos G.2.2.2.2.2.2.2.1 h0 hj, Nat.add_sub_cancel_left, if_pos hj, e1,
      Nat.mul_add_mod_self_right, Nat.mod_eq_of_lt hv, gmentry_eq G h0 h4, h1, h2, h3]
  --> h✝ : ¬(gmrow s q t < gmrows ∧ gmpart (gmrow s q t) 0 = q ∧ gmpart (gmrow s q t) 1 = s ∧ gmpart (gmrow s q t) 2 = t ∧ 2 * n + v < gmdeg (gmrow s q t))
  --> ⊢ gmom q (gsa s) (gsz s) (gsa t) (gsz t) n v = gmom q (gsa s) (gsz s) (gsa t) (gsz t) n v
  · rfl

theorem gel_eq (q x y m e n f) : gel q x y m e n f = wi (fun r => hom x r * hom y r * potq q r) (ef m e) (ef n f) := by
  have M := mo_q (A := gsz (gfs m)) (B := gsz (gfs n)) (gsa_pos (gfs m)) (gsa_pos (gfs n)) q
  --> M : Mo (potq q) (gsa (gfs m)) (gsz (gfs m)) (gsa (gfs n)) (gsz (gfs n)) (gmom q (gsa (gfs m)) (gsz (gfs m)) (gsa (gfs n)) (gsz (gfs n)))
  have T := M.1
  --> T : Tempered (potq q)
  have T' : Tempered fun r => hom x r * hom y r * potq q r := by fun_prop
  simp only [gel, gpair, gzt, skip0, gM_eq G]
  simp only [← M.tg]
  simp only [wi_eq T', ef]
  generalize ip ∘ₗ pm _ T' = L
  --> L : TF →ₗ[ℝ] TF →ₗ[ℝ] ℝ  ⊢ (long)
  linexp
  simp only [mul_sum]
  refine pc3 fun _ _ => pc3 fun _ _ => pc1 fun _ _ => pc1 fun _ _ => by ring

theorem hom_zero (x) : hom 0 x = 1 := by simp [hom, G.2.2.2.2.2.2.1]
theorem hom_one (x) : hom 1 x = x 0 := by simp [hom, G.2.2.2.2.2.2.1, sum_range_succ]
theorem hom_two (x) : hom 2 x = x 1 := by simp [hom, G.2.2.2.2.2.2.1, sum_range_succ]
omit G in theorem potq_zero (x) : potq 0 x = 1 := by simp [potq, pot, gqb, gln, glw, gla, gs]

theorem gel_plain (q m e n f) : gel q 0 0 m e n f = wi (potq q) (ef m e) (ef n f) := by
  simp only [gel_eq G, hom_zero G, one_mul]
theorem gel_ip (m e n f) : gel 0 0 0 m e n f = ip (ef m e) (ef n f) := by
  simp only [gel_plain G, wi, potq_zero, one_mul, ip_def]
theorem gel_bf (m n) : gel 0 0 0 m 0 n 0 = ip (bf m) (bf n) := by rw [gel_ip G, ef_zero, ef_zero]

theorem gel_label {m n} (h : gplab (gfp m) ≠ gplab (gfp n)) (q e f) : gel q 0 0 m e n f = 0 := by
  have Z := (G.2.2.2.1 _ (gfp_lt m) _ (gfp_lt n)).resolve_left h
  --> Z : ∀ s < gpn (gfp m), ∀ v < 5, ∀ t < gpn (gfp n), ∀ w < 5, gang 0 0 (glt v (gpt (gfp m) s)) (glt w (gpt (gfp n) t)) = 0
  refine mul_eq_zero_of_right _ (rz fun i hi => rz fun v hv => mul_eq_zero_of_right _ (rz fun j hj => rz fun w hw => ?_))
  --> i : ℕ;  hi : i < gpn (gfp m);  v : ℕ;  hv : v < if e = 0 then 1 else 5;  j : ℕ;  hj : j < gpn (gfp n)
  --> w : ℕ;  hw : w < if f = 0 then 1 else 5
  --> ⊢ gpc (gfp n) j * glc f w (gsa (gfs n)) (gpt (gfp n) j) (gpk (gfp n) j) * gpair q 0 0 (gfs m) (gfs n) (glt v (gpt (gfp m) i)) (glk v (gpk (gfp m) i)) (glt w (gpt (gfp n) j)) (glk w (gpk (gfp n) j)) = 0
  rw [gpair, if_pos (Z i hi v (by split at hv <;> omega) j hj w (by split at hw <;> omega)), mul_zero]

theorem pf_small {p : ℕ} (hp : p < 7) (a z) : pf p a z = tg p 0 a z := by simp [pf, G.2.2.2.2.2.1 p hp]
theorem pf_small_f {p : ℕ} (hp : p < 7) (ha : 0 < a) (z x) : pf p a z x = hom p x * gs a z x := by
  simp [pf_small G hp, tg_f ha]

theorem ip_small {s t : ℕ} (hs : s < 7) (ht : t < 7) (ha : 0 < a) (hb : 0 < b) (A B) :
    ip (pf s a A) (pf t b B) = gang 0 0 s t * gmom 0 a A b B ((gtd s + gtd t) / 2) 0 := by
  have := (mo_q (A := A) (B := B) ha hb 0).tg 0 0 s 0 t 0
  --> this : wi (fun r => hom 0 r * hom 0 r * potq 0 r) (tg s 0 a A) (tg t 0 b B) = gang 0 0 s t * ∑ r ∈ range (0 + 1), gch 0 r * (B - A) ^ (0 - r) * gmom 0 a A b B ((gtd s + gtd t + (gtd 0 + gtd 0)) / 2) (r + 0)
  simpa [wi, hom_zero G, potq_zero, ip_def, pf_small G, hs, ht, gch, G.2.2.2.2.2.2.1] using this

theorem ki_tg (ha : 0 < a) (z : ℝ) {t : ℕ} (ht : t < 28) (k : ℕ) :
    KI (tg t k a z) (∑ v ∈ range 5, glc 1 v a t k • tg (glt v t) (glk v k) a z) := by
  obtain ⟨r1, r2⟩ := G.1 t ht
  --> r1 : gtd (gtrho t) = gtd t + 2
  --> r2 : ∀ j < gtd t + 2 + 1, gtc (gtrho t) j = (∑ i ∈ range (gtd t + 1), if i + 2 = j then gtc t i else 0) + ∑ i ∈ range (gtd t + 1), if i = j then gtc t i else 0
  obtain ⟨l1, l2⟩ := G.2.1 t ht
  --> l1 : gtd (gtlap t) = gtd t - 2
  --> l2 : ∀ j < gtd t - 2 + 1, gtlapc t * gtc (gtlap t) j = (∑ i ∈ range (gtd t + 1), if i - 2 = j then gtc t i * (↑i * (↑i - 1)) else 0) + ∑ i ∈ range (gtd t + 1), if i = j then gtc t i * (↑(gtd t - i) * (↑(gtd t - i) - 1)) else 0
  have small {i : ℕ} (c : ℝ) (h : i < 2) : c * (i * (i - 1)) = 0 := by interval_cases i <;> simp
  have R : tg (gtrho t) k a z = ∑ i ∈ range (gtd t + 1), gtc t i • gt a z (i + 2) (gtd t - i) k +
      ∑ i ∈ range (gtd t + 1), gtc t i • gt a z i (gtd t - i + 2) k := by
    rw [tg, r1, rc fun j hj => by rw [r2 j hj, add_smul], sum_add_distrib]
    --> ⊢ ∑ x ∈ range (gtd t + 2 + 1), (∑ i ∈ range (gtd t + 1), if i + 2 = x then gtc t i else 0) • gt a z x (gtd t + 2 - x) k + ∑ x ∈ range (gtd t + 2 + 1), (∑ i ∈ range (gtd t + 1), if i = x then gtc t i else 0) • gt a z x (gtd t + 2 - x) k = …
    congr 1
    --> ⊢ ∑ x ∈ range (gtd t + 2 + 1), (∑ i ∈ range (gtd t + 1), if i + 2 = x then gtc t i else 0) • gt a z x (gtd t + 2 - x) k = ∑ i ∈ range (gtd t + 1), gtc t i • gt a z (i + 2) (gtd t - i) k
    · exact collect _ (· + 2) _ _ fun i hi => .inr ⟨by omega, by congr 1; /-> i : ℕ;  hi : i < gtd t + 1  ⊢ gtd t + 2 - (i + 2) = gtd t - i -/ omega⟩
    --> ⊢ ∑ x ∈ range (gtd t + 2 + 1), (∑ i ∈ range (gtd t + 1), if i = x then gtc t i else 0) • gt a z x (gtd t + 2 - x) k = ∑ i ∈ range (gtd t + 1), gtc t i • gt a z i (gtd t - i + 2) k
    · exact collect _ (fun i => i) _ _ fun i hi => .inr ⟨by omega, by congr 1; /-> i : ℕ;  hi : i < gtd t + 1  ⊢ gtd t + 2 - i = gtd t - i + 2 -/ omega⟩
  have L : gtlapc t • tg (gtlap t) k a z = ∑ i ∈ range (gtd t + 1), (gtc t i * (i * (i - 1))) • gt a z (i - 2) (gtd t - i) k +
      ∑ i ∈ range (gtd t + 1), (gtc t i * ((gtd t - i : ℕ) * ((gtd t - i : ℕ) - 1))) • gt a z i (gtd t - i - 2) k := by
    rw [tg, l1, smul_sum, rc fun j hj => by rw [smul_smul, l2 j hj, add_smul], sum_add_distrib]
    --> ⊢ ∑ x ∈ range (gtd t - 2 + 1), (∑ i ∈ range (gtd t + 1), if i - 2 = x then gtc t i * (↑i * (↑i - 1)) else 0) • gt a z x (gtd t - 2 - x) k + ∑ x ∈ range (gtd t - 2 + 1), (∑ i ∈ range (gtd t + 1), if i = x then gtc t i * (↑(gtd t - i) * (↑(gtd t - i) - 1)) else 0) • gt a z x (gtd t - 2 - x) k = …
    congr 1
    --> ⊢ ∑ x ∈ range (gtd t - 2 + 1), (∑ i ∈ range (gtd t + 1), if i - 2 = x then gtc t i * (↑i * (↑i - 1)) else 0) • gt a z x (gtd t - 2 - x) k = ∑ i ∈ range (gtd t + 1), (gtc t i * (↑i * (↑i - 1))) • gt a z (i - 2) (gtd t - i) k
    · exact collect _ (· - 2) _ _ fun i hi => (lt_or_ge i 2).imp (small _) fun h => ⟨by omega, by congr 1; /-> i : ℕ;  hi : i < gtd t + 1;  h : 2 ≤ i  ⊢ gtd t - 2 - (i - 2) = gtd t - i -/ omega⟩
    --> ⊢ ∑ x ∈ range (gtd t - 2 + 1), (∑ i ∈ range (gtd t + 1), if i = x then gtc t i * (↑(gtd t - i) * (↑(gtd t - i) - 1)) else 0) • gt a z x (gtd t - 2 - x) k = ∑ i ∈ range (gtd t + 1), (gtc t i * (↑(gtd t - i) * (↑(gtd t - i) - 1))) • gt a z i (gtd t - i - 2) k
    · exact collect _ (fun i => i) _ _ fun i hi => (lt_or_ge (gtd t - i) 2).imp (small _) fun h => ⟨by omega, by congr 1; /-> i : ℕ;  hi : i < gtd t + 1;  h : 2 ≤ gtd t - i  ⊢ gtd t - 2 - i = gtd t - i - 2 -/ omega⟩
  convert KI.sum (s := range (gtd t + 1)) fun i _ => (ki_gt ha z i (gtd t - i) k).smul (gtc t i) using 1
  --> ⊢ tg t k a z = ∑ i ∈ range (gtd t + 1), gtc t i • gt a z i (gtd t - i) k
  · rfl
  --> ⊢ ∑ v ∈ range 5, … = ∑ i ∈ range (gtd t + 1), gtc t i • ((a * (2 * ↑(i + (gtd t - i) + k) + 3)) • gt a z i (gtd t - i) k - (2 * a * a) • (gt a z (i + 2) (gtd t - i) k + gt a z i (gtd t - i + 2) k + gt a z i (gtd t - i) (k + 2)) - (1 / 2) • ((↑i * (↑i - 1)) • gt a z (i - 2) (gtd t - i) k + (↑(gtd t - i) * (↑(gtd t - i) - 1)) • gt a z i (gtd t - i - 2) k + (↑k * (↑k - 1)) • gt a z i (gtd t - i) (k - 2)))
  have e : glc 1 4 a t k • tg (glt 4 t) (glk 4 k) a z = (-1 / 2 : ℝ) • gtlapc t • tg (gtlap t) k a z := by
    simp [glc, glt, glk]; /-> ⊢ (-gtlapc t / 2) • tg (gtlap t) k a z = (-1 / 2) • gtlapc t • tg (gtlap t) k a z -/ module
  rw [sum_range_succ, e, L]
  --> ⊢ ∑ x ∈ range 4, glc 1 x a t k • tg (glt x t) (glk x k) a z + (-1 / 2) • (∑ i ∈ range (gtd t + 1), (gtc t i * (↑i * (↑i - 1))) • gt a z (i - 2) (gtd t - i) k + ∑ i ∈ range (gtd t + 1), (gtc t i * (↑(gtd t - i) * (↑(gtd t - i) - 1))) • gt a z i (gtd t - i - 2) k) = …
  simp only [sum_range_succ _ 3, sum_range_succ _ 2, sum_range_succ _ 1, sum_range_one]
  --> ⊢ glc 1 0 a t k • tg (glt 0 t) (glk 0 k) a z + glc 1 1 a t k • tg (glt 1 t) (glk 1 k) a z + glc 1 2 a t k • tg (glt 2 t) (glk 2 k) a z + glc 1 3 a t k • tg (glt 3 t) (glk 3 k) a z + … = …
  rw [show tg (glt 1 t) (glk 1 k) a z = _ from R]
  --> ⊢ … + glc 1 1 a t k • (∑ i ∈ range (gtd t + 1), gtc t i • gt a z (i + 2) (gtd t - i) k + ∑ i ∈ range (gtd t + 1), gtc t i • gt a z i (gtd t - i + 2) k) + … + … + … = …
  simp only [glt, glk, glc, Nat.reduceEqDiff, Nat.reduceLT, ↓reduceIte, one_ne_zero, zero_ne_one, OfNat.ofNat_ne_zero]
  --> ⊢ (a * ↑(2 * (gtd t + k) + 3)) • tg t k a z + (-2 * a * a) • … + (-2 * a * a) • tg t (k + 2) a z + (-(↑k * (↑k - 1)) / 2) • tg t (k - 2) a z + … = …
  simp only [tg, smul_sum, ← sum_add_distrib]
  refine rc fun i hi => ?_
  --> i : ℕ;  hi : i < gtd t + 1
  --> ⊢ (a * ↑(2 * (gtd t + k) + 3)) • gtc t i • gt a z i (gtd t - i) k + (-2 * a * a) • (… + …) + (-2 * a * a) • gtc t i • gt a z i (gtd t - i) (k + 2) + (-(↑k * (↑k - 1)) / 2) • gtc t i • gt a z i (gtd t - i) (k - 2) + (-1 / 2) • (… + …) = …
  rw [show i + (gtd t - i) = gtd t by omega]
  --> ⊢ … = gtc t i • ((a * (2 * ↑(gtd t + k) + 3)) • gt a z i (gtd t - i) k - … - …)
  push_cast; /-> ⊢ (a * (2 * (↑(gtd t) + ↑k) + 3)) • gtc t i • gt a z i (gtd t - i) k + … + … + … + … = gtc t i • ((a * (2 * (↑(gtd t) + ↑k) + 3)) • gt a z i (gtd t - i) k - … - …) -/ module

theorem ki_bf (m) : KI (bf m) (ef m 1) := by
  refine KI.smul (KI.sum fun i hi => ?_) _
  --> i : ℕ;  hi : i ∈ range (gpn (gfp m))
  --> ⊢ KI (gpc (gfp m) i • tg (gpt (gfp m) i) (gpk (gfp m) i) (gsa (gfs m)) (gsz (gfs m))) (∑ v ∈ range (if 1 = 0 then 1 else 5), (gpc (gfp m) i * glc 1 v (gsa (gfs m)) (gpt (gfp m) i) (gpk (gfp m) i)) • tg (glt v (gpt (gfp m) i)) (glk v (gpk (gfp m) i)) (gsa (gfs m)) (gsz (gfs m)))
  simp only [mul_smul, ← smul_sum]
  --> ⊢ KI … (gpc (gfp m) i • ∑ x ∈ range (if 1 = 0 then 1 else 5), glc 1 x (gsa (gfs m)) (gpt (gfp m) i) (gpk (gfp m) i) • tg (glt x (gpt (gfp m) i)) (glk x (gpk (gfp m) i)) (gsa (gfs m)) (gsz (gfs m)))
  exact (ki_tg G (gsa_pos _) _ (G.2.2.1 _ (gfp_lt m) i (mem_range.1 hi)).1 _).smul _

/-- Smoothing keeps a harmonic polynomial. -/
theorem smooth_pf {p : ℕ} (hp : p < 25) (ha : 0 < a) (hb : 0 < b) (z : ℝ) (x : Space) :
    ip (pf p a z) (win b x) = √(π / (a + b)) ^ 3 * (b / (a + b)) ^ gpl p * pf p (a * b / (a + b)) z x := by
  obtain ⟨hl, -, harm⟩ := G.2.2.2.2.1 p hp
  --> hl : gpl p < 5
  --> harm : ∀ a < 5, ∀ b < 5, ∀ c < 5, gpl p ≤ a + b + c ∨ ∑ t ∈ range (gpn p), ∑ i ∈ range (gtd (gpt p t) + 1), gpc p t * gtc (gpt p t) i * (Numerics.gcd i a * Numerics.gcd (gtd (gpt p t) - i) b * Numerics.gcd (gpk p t) c) = 0
  have deg (t) (ht : t < gpn p) := (G.2.2.1 p (by omega) t ht).2.1
  --> deg : ∀ t < gpn p, gtd (gpt p t) + gpk p t = gpl p
  set κ := b / (a + b) with hκ
  --> ⊢ (ip (pf p a z)) (win b x) = √(π / (a + b)) ^ 3 * κ ^ gpl p * ↑(pf p (a * b / (a + b)) z) x
  let S (s u : ℝ) (i : ℕ) : ℝ := ∑ r ∈ range 5, Numerics.gcd i r * u ^ r * s ^ (i - r)
  let Φ (s : ℝ) := ∑ t ∈ range (gpn p), ∑ i ∈ range (gtd (gpt p t) + 1), gpc p t * gtc (gpt p t) i *
    (S s (κ * (x 0 - 0)) i * S s (κ * (x 1 - 0)) (gtd (gpt p t) - i) * S s (κ * (x 2 - z)) (gpk p t))
  have van {i r : ℕ} (h : i < r) : Numerics.gcd i r = 0 := by simp [Numerics.gcd, gch, Nat.choose_eq_zero_of_lt h]
  have h1 (s : ℝ) : Φ s = ∑ c ∈ range 5, ∑ b ∈ range 5, ∑ a ∈ range 5,
      (κ * (x 0 - 0)) ^ a * (κ * (x 1 - 0)) ^ b * (κ * (x 2 - z)) ^ c * s ^ (gpl p - (a + b + c)) *
      ∑ t ∈ range (gpn p), ∑ i ∈ range (gtd (gpt p t) + 1), gpc p t * gtc (gpt p t) i *
        (Numerics.gcd i a * Numerics.gcd (gtd (gpt p t) - i) b * Numerics.gcd (gpk p t) c) := by
    simp only [Φ, S, mul_sum, sum_mul]
    symm
    refine pc4 fun t ht => pc4 fun i hi => pc1 fun c _ => pc1 fun b _ => pc1 fun a _ => ?_
    --> ha : 0 < a✝;  hb : 0 < b✝;  hκ : κ = b✝ / (a✝ + b✝);  t : ℕ;  ht : t ∈ range (gpn p);  i : ℕ
    --> hi : i ∈ range (gtd (gpt p t) + 1);  c : ℕ;  x✝² : c ∈ range 5;  b : ℕ;  x✝¹ : b ∈ range 5;  a : ℕ
    --> x✝ : a ∈ range 5
    --> ⊢ … * (gpc p t * gtc (gpt p t) i * …) = gpc p t * gtc (gpt p t) i * (Numerics.gcd i a * (κ * (x.ofLp 0 - 0)) ^ a * s ^ (i - a) * (Numerics.gcd (gtd (gpt p t) - i) b * (κ * (x.ofLp 1 - 0)) ^ b * s ^ (gtd (gpt p t) - i - b)) * (Numerics.gcd (gpk p t) c * (κ * (x.ofLp 2 - z)) ^ c * s ^ (gpk p t - c)))
    have := deg t (mem_range.1 ht)
    --> this : gtd (gpt p t) + gpk p t = gpl p
    have := mem_range.1 hi
    --> this : i < gtd (gpt p t) + 1
    by_cases h : i < a ∨ gtd (gpt p t) - i < b ∨ gpk p t < c
    --> h : i < a ∨ gtd (gpt p t) - i < b ∨ gpk p t < c
    · rcases h with h | h | h <;> simp [van h]
    --> h : ¬(i < a ∨ gtd (gpt p t) - i < b ∨ gpk p t < c)
    · rw [show gpl p - (a + b + c) = i - a + (gtd (gpt p t) - i - b) + (gpk p t - c) by omega]; /-> ⊢ … * s ^ (i - a + (gtd (gpt p t) - i - b) + (gpk p t - c)) * … = … -/ ring
  have h2 (s : ℝ) : Φ s = Φ 0 := by
    rw [h1, h1]
    refine rc fun c hc => rc fun b hb => rc fun a ha => ?_
    --> ha✝ : 0 < a✝;  hb✝ : 0 < b✝;  hκ : κ = b✝ / (a✝ + b✝);  c : ℕ;  hc : c < 5;  b : ℕ;  hb : b < 5
    --> a : ℕ;  ha : a < 5  ⊢ (long)
    rcases harm a ha b hb c hc with h | h
    --> h : gpl p ≤ a + b + c  ⊢ (long)
    · simp [Nat.sub_eq_zero_of_le h]
    --> h : ∑ t ∈ range (gpn p), ∑ i ∈ range (gtd (gpt p t) + 1), gpc p t * gtc (gpt p t) i * (Numerics.gcd i a * Numerics.gcd (gtd (gpt p t) - i) b * Numerics.gcd (gpk p t) c) = 0
    --> ⊢ (long)
    · simp only [h, mul_zero]
  have h3 (u : ℝ) {i} (hi : i < 5) : S 0 u i = u ^ i := by
    refine (rsingle i hi fun r _ h => ?_).trans (by simp [Numerics.gcd, gch])
    --> r : ℕ;  x✝ : r < 5;  h : r ≠ i  ⊢ Numerics.gcd i r * u ^ r * 0 ^ (i - r) = 0
    rcases h.lt_or_gt with h | h
    --> h : r < i
    · simp [show i - r ≠ 0 by omega]
    --> h : i < r
    · simp [van h]
  trans √(π / (a + b)) ^ 3 * gs (a * b / (a + b)) z x * Φ √(1 / (a + b) / 2)
  --> ⊢ (ip (pf p a z)) (win b x) = √(π / (a + b)) ^ 3 * gs (a * b / (a + b)) z x * Φ √(1 / (a + b) / 2)
  · simp only [pf, tg]
    --> ⊢ (ip (∑ t ∈ range (gpn p), gpc p t • ∑ i ∈ range (gtd (gpt p t) + 1), gtc (gpt p t) i • gt a z i (gtd (gpt p t) - i) (gpk p t))) (win b x) = …
    linexp
    --> ⊢ ∑ x_1 ∈ range (gpn p), gpc p x_1 * ∑ x_2 ∈ range (gtd (gpt p x_1) + 1), gtc (gpt p x_1) x_2 * (ip (gt a z x_2 (gtd (gpt p x_1) - x_2) (gpk p x_1))) (win b x) = …
    simp only [Φ, mul_sum]
    refine rc fun t ht => rc fun i hi => ?_
    --> t : ℕ;  ht : t < gpn p;  i : ℕ;  hi : i < gtd (gpt p t) + 1
    --> ⊢ gpc p t * (gtc (gpt p t) i * (ip (gt a z i (gtd (gpt p t) - i) (gpk p t))) (win b x)) = … * (gpc p t * gtc (gpt p t) i * (S (√(1 / (a + b) / 2)) (κ * (x.ofLp 0 - 0)) i * S (√(1 / (a + b) / 2)) (κ * (x.ofLp 1 - 0)) (gtd (gpt p t) - i) * S (√(1 / (a + b) / 2)) (κ * (x.ofLp 2 - z)) (gpk p t)))
    have := deg t ht
    --> this : gtd (gpt p t) + gpk p t = gpl p
    have e (j k) (y : Space) : gt a z i j k y * win b x y = (y 0 - 0) ^ i * exp (-a * (y 0 - 0) ^ 2 + -b * (y 0 - x 0) ^ 2) *
        ((y 1 - 0) ^ j * exp (-a * (y 1 - 0) ^ 2 + -b * (y 1 - x 1) ^ 2)) * ((y 2 - z) ^ k * exp (-a * (y 2 - z) ^ 2 + -b * (y 2 - x 2) ^ 2)) := by
      simp only [gt_f ha, win_f hb, gs_eq, nsq, PiLp.sub_apply, mul_add, exp_add, sub_zero]; ring
    simp only [ip_def, e]
    --> ⊢ gpc p t * (gtc (gpt p t) i * ∫ (x_1 : Space), (x_1.ofLp 0 - 0) ^ i * rexp (-a * (x_1.ofLp 0 - 0) ^ 2 + -b * (x_1.ofLp 0 - x.ofLp 0) ^ 2) * ((x_1.ofLp 1 - 0) ^ (gtd (gpt p t) - i) * rexp (-a * (x_1.ofLp 1 - 0) ^ 2 + -b * (x_1.ofLp 1 - x.ofLp 1) ^ 2)) * ((x_1.ofLp 2 - z) ^ gpk p t * rexp (-a * (x_1.ofLp 2 - z) ^ 2 + -b * (x_1.ofLp 2 - x.ofLp 2) ^ 2))) = …
    rw [int3 (fun y => (y - 0) ^ i * exp (-a * (y - 0) ^ 2 + -b * (y - x 0) ^ 2))
      (fun y => (y - 0) ^ (gtd (gpt p t) - i) * exp (-a * (y - 0) ^ 2 + -b * (y - x 1) ^ 2))
      (fun y => (y - z) ^ gpk p t * exp (-a * (y - z) ^ 2 + -b * (y - x 2) ^ 2)), smooth1 ha hb _ _ (by omega),
      smooth1 ha hb _ _ (by omega), smooth1 ha hb _ _ (by omega)]
    simp only [S, gs_eq, mul_add, exp_add, sub_zero, ← hκ]; ring
  --> ⊢ √(π / (a + b)) ^ 3 * gs (a * b / (a + b)) z x * Φ √(1 / (a + b) / 2) = …
  · rw [h2]
    --> ⊢ √(π / (a + b)) ^ 3 * gs (a * b / (a + b)) z x * Φ 0 = √(π / (a + b)) ^ 3 * κ ^ gpl p * ↑(pf p (a * b / (a + b)) z) x
    simp only [Φ, pf, tg, TF.sum_f, TF.smul_f, mul_sum]
    --> ⊢ ∑ x_1 ∈ range (gpn p), ∑ i ∈ range (gtd (gpt p x_1) + 1), … * (gpc p x_1 * gtc (gpt p x_1) i * (S 0 (κ * (x.ofLp 0 - 0)) i * S 0 (κ * (x.ofLp 1 - 0)) (gtd (gpt p x_1) - i) * S 0 (κ * (x.ofLp 2 - z)) (gpk p x_1))) = ∑ x_1 ∈ range (gpn p), ∑ i ∈ range (gtd (gpt p x_1) + 1), √(π / (a + b)) ^ 3 * κ ^ gpl p * (gpc p x_1 * (gtc (gpt p x_1) i * ↑(gt (a * b / (a + b)) z i (gtd (gpt p x_1) - i) (gpk p x_1)) x))
    refine rc fun t ht => rc fun i hi => ?_
    --> t : ℕ;  ht : t < gpn p;  i : ℕ;  hi : i < gtd (gpt p t) + 1
    --> ⊢ … * (gpc p t * gtc (gpt p t) i * (S 0 (κ * (x.ofLp 0 - 0)) i * S 0 (κ * (x.ofLp 1 - 0)) (gtd (gpt p t) - i) * S 0 (κ * (x.ofLp 2 - z)) (gpk p t))) = √(π / (a + b)) ^ 3 * κ ^ gpl p * (gpc p t * (gtc (gpt p t) i * ↑(gt (a * b / (a + b)) z i (gtd (gpt p t) - i) (gpk p t)) x))
    have := deg t ht
    --> this : gtd (gpt p t) + gpk p t = gpl p
    rw [h3 _ (by omega), h3 _ (by omega), h3 _ (by omega), gt_f (by positivity),
      show gpl p = i + (gtd (gpt p t) - i) + gpk p t by omega]
    --> ⊢ … * (gpc p t * gtc (gpt p t) i * ((κ * (x.ofLp 0 - 0)) ^ i * (κ * (x.ofLp 1 - 0)) ^ (gtd (gpt p t) - i) * (κ * (x.ofLp 2 - z)) ^ gpk p t)) = √(π / (a + b)) ^ 3 * κ ^ (i + (gtd (gpt p t) - i) + gpk p t) * (gpc p t * (gtc (gpt p t) i * (x.ofLp 0 ^ i * x.ofLp 1 ^ (gtd (gpt p t) - i) * (x.ofLp 2 - z) ^ gpk p t * gs (a * b / (a + b)) z x)))
    simp only [mul_pow, sub_zero]; /-> ⊢ … * (gpc p t * gtc (gpt p t) i * (κ ^ i * x.ofLp 0 ^ i * (κ ^ (gtd (gpt p t) - i) * x.ofLp 1 ^ (gtd (gpt p t) - i)) * (κ ^ gpk p t * (x.ofLp 2 - z) ^ gpk p t))) = … -/ ring

end LB
end
end

-- Module Eri
def Eri.Facts : Prop :=
  (∀ «c» : ℕ, «c» < (4 : ℕ) → (∀ «l» : ℕ, «l» < (17 : ℕ) → (∀ «h» : ℕ, «h» < (Numerics.«hcount» «c» «l») → (((Numerics.«hindex» (Numerics.«hxt» «c» «h») (Numerics.«hxu» «c» «h») (Numerics.«hxv» «c» «h»)) = «h») ∧ (((((Numerics.«hxt» «c» «h») + (Numerics.«hxu» «c» «h»)) + … (the rest restates the numerics in Lean)
section
/-! Two-particle integrals of Gaussians on the axis. -/
noncomputable section
namespace LB
open Finset QM Numerics Real HermiteGaussian

variable {a b p q P Q : ℝ}

def herm (p P : ℝ) (t u v : ℕ) : TF := if h : 0 < p then
  .of (fun x => hermiteGauss p ![t, u, v] (ax P - x)) (trial_hermiteGauss h (Proper.id.const_sub _)) else 0
theorem herm_f (hp : 0 < p) (P t u v x) : herm p P t u v x = hermiteGauss p ![t, u, v] (ax P - x) := by simp [herm, hp]

theorem gc0 (t : ℕ) : ∀ i, qm_gauss_coefficient t i 0 = if i = t / 2 then gdf t else 0 := by
  induction t using two_steps with
  --> ⊢ ∀ (i : ℕ), qm_gauss_coefficient 0 i 0 = if i = 0 / 2 then gdf 0 else 0
  | zero => intro i; rw [qm_gauss_coefficient]; /-> i : ℕ  ⊢ (if 0 < i ∨ 2 * i < 0 then 0 else if i = 0 then 1 else 0 * qm_gauss_coefficient (0 - 1) (i - 1) 0 + ↑(0 - 1) * qm_gauss_coefficient (0 - 2) (i - 1) 0) = if i = 0 / 2 then gdf 0 else 0 -/ cases i <;> simp
  | succ t _ h =>
    --> a✝ : ∀ (i : ℕ), qm_gauss_coefficient t i 0 = if i = t / 2 then gdf t else 0
    --> h : ∀ (i : ℕ), qm_gauss_coefficient (t - 1) i 0 = if i = (t - 1) / 2 then gdf (t - 1) else 0
    --> ⊢ ∀ (i : ℕ), qm_gauss_coefficient (t + 1) i 0 = if i = (t + 1) / 2 then gdf (t + 1) else 0
    intro i
    --> i : ℕ
    rcases i with _ | i
    --> ⊢ qm_gauss_coefficient (t + 1) 0 0 = if 0 = (t + 1) / 2 then gdf (t + 1) else 0
    · rw [coefficient_eq_zero (by omega)]; split
      --> h✝ : 0 = (t + 1) / 2  ⊢ 0 = gdf (t + 1)
      · rw [gdf_odd (by omega)]
      --> h✝ : ¬0 = (t + 1) / 2  ⊢ 0 = 0
      · rfl
    --> ⊢ qm_gauss_coefficient (t + 1) (i + 1) 0 = if i + 1 = (t + 1) / 2 then gdf (t + 1) else 0
    · rw [coefficient_succ, h]
      --> ⊢ (0 * qm_gauss_coefficient t i 0 + ↑t * if i = (t - 1) / 2 then gdf (t - 1) else 0) = …
      rcases t with _ | t
      --> a✝ : ∀ (i : ℕ), qm_gauss_coefficient 0 i 0 = if i = 0 / 2 then gdf 0 else 0
      --> h : ∀ (i : ℕ), qm_gauss_coefficient (0 - 1) i 0 = if i = (0 - 1) / 2 then gdf (0 - 1) else 0
      --> ⊢ (0 * qm_gauss_coefficient 0 i 0 + ↑0 * if i = (0 - 1) / 2 then gdf (0 - 1) else 0) = if i + 1 = (0 + 1) / 2 then gdf (0 + 1) else 0
      · simp
      --> a✝ : ∀ (i : ℕ), qm_gauss_coefficient (t + 1) i 0 = if i = (t + 1) / 2 then gdf (t + 1) else 0
      --> h : ∀ (i : ℕ), qm_gauss_coefficient (t + 1 - 1) i 0 = if i = (t + 1 - 1) / 2 then gdf (t + 1 - 1) else 0
      --> ⊢ (0 * qm_gauss_coefficient (t + 1) i 0 + ↑(t + 1) * if i = (t + 1 - 1) / 2 then gdf (t + 1 - 1) else 0) = if i + 1 = (t + 1 + 1) / 2 then gdf (t + 1 + 1) else 0
      · simp [gdf_step, show (t + 1 + 1) / 2 = t / 2 + 1 by omega]
theorem sum_gc0 (t : ℕ) (f : ℕ → ℝ) : ∑ i ∈ range (t + 1), qm_gauss_coefficient t i 0 * f i = gdf t * f (t / 2) := by
  rw [rsingle (t / 2) (by omega) fun i _ h => by simp [gc0, h]]; /-> ⊢ qm_gauss_coefficient t (t / 2) 0 * f (t / 2) = gdf t * f (t / 2) -/ simp [gc0]

def RR (Z : ℝ) (F : ℕ → ℝ) (t u v : ℕ) : ℝ :=
  gdf t * gdf u * ∑ k ∈ range (v + 1), qm_gauss_coefficient v k Z * F (t / 2 + u / 2 + k)
theorem RR_mul (Z c F t u v) : RR Z (fun n => c * F n) t u v = c * RR Z F t u v := by simp only [RR, mul_sum]; /-> ⊢ ∑ i ∈ range (v + 1), gdf t * gdf u * (qm_gauss_coefficient v i Z * (c * F (t / 2 + u / 2 + i))) = ∑ i ∈ range (v + 1), c * (gdf t * gdf u * (qm_gauss_coefficient v i Z * F (t / 2 + u / 2 + i))) -/ sumeq

theorem hg_RR (p P Q : ℝ) (t u v) : hermiteGauss p ![t, u, v] (ax P - ax Q) =
    RR (P - Q) (fun n => (-2 * p) ^ n * exp (-p * (P - Q) ^ 2)) t u v := by
  simp only [hermiteGauss_eq_prod, Fin.prod_univ_three, PiLp.sub_apply, ax0, ax1, ax2, sub_self, Matrix.cons_val]
  --> ⊢ D t p 0 * D u p 0 * D v p (P - Q) = RR (P - Q) (fun n => (-2 * p) ^ n * rexp (-p * (P - Q) ^ 2)) t u v
  rw [D_eq_sum (Nat.lt_add_one t), D_eq_sum (Nat.lt_add_one u), D_eq_sum (Nat.lt_add_one v), sum_gc0, sum_gc0]
  --> ⊢ gdf t * ((-2 * p) ^ (t / 2) * rexp (-p * 0 ^ 2)) * (gdf u * ((-2 * p) ^ (u / 2) * rexp (-p * 0 ^ 2))) * ∑ n ∈ range (v + 1), qm_gauss_coefficient v n (P - Q) * ((-2 * p) ^ n * rexp (-p * (P - Q) ^ 2)) = …
  simp only [RR, mul_sum, pow_add, show exp (-p * 0 ^ 2) = 1 by simp]; /-> ⊢ ∑ i ∈ range (v + 1), gdf t * ((-2 * p) ^ (t / 2) * 1) * (gdf u * ((-2 * p) ^ (u / 2) * 1)) * (qm_gauss_coefficient v i (P - Q) * ((-2 * p) ^ i * rexp (-p * (P - Q) ^ 2))) = ∑ i ∈ range (v + 1), gdf t * gdf u * (qm_gauss_coefficient v i (P - Q) * ((-2 * p) ^ (t / 2) * (-2 * p) ^ (u / 2) * (-2 * p) ^ i * rexp (-p * (P - Q) ^ 2))) -/ sumeq
theorem hc_RR (p P Q : ℝ) (t u v) : hermiteCoulomb 0 p ![t, u, v] (ax P - ax Q) =
    RR (P - Q) (fun n => (-2 * p) ^ n * boys n (p * (P - Q) ^ 2)) t u v := by
  simp only [hermiteCoulomb_eq_sum, PiLp.sub_apply, ax0, ax1, ax2, sub_self, Matrix.cons_val, sum_gc0, RR]
  --> ⊢ gdf t * (gdf u * ∑ k ∈ range (v + 1), qm_gauss_coefficient v k (P - Q) * ((-2 * p) ^ (0 + t / 2 + u / 2 + k) * boys (0 + t / 2 + u / 2 + k) (p * (0 ^ 2 + 0 ^ 2 + (P - Q) ^ 2)))) = gdf t * gdf u * ∑ x ∈ range (v + 1), qm_gauss_coefficient v x (P - Q) * ((-2 * p) ^ (t / 2 + u / 2 + x) * boys (t / 2 + u / 2 + x) (p * (P - Q) ^ 2))
  simp [mul_assoc]

def Rad (K : Ker) (p q P Q : ℝ) (F : ℕ → ℝ) : Prop := ∀ t u v t' u' v',
  JJ K (herm p P t u v) (herm q Q t' u' v') = (-1) ^ (t' + u' + v') * RR (P - Q) F (t + t') (u + u') (v + v')

theorem JJ_herm (K : Ker) (hp : 0 < p) (hq : 0 < q) (t u v t' u' v') : JJ K (herm p P t u v) (herm q Q t' u' v') =
    (-1) ^ (t' + u' + v') * (√(π / (p + q)) ^ 3 *
      ∫ x, K.K (x - ax Q) * hermiteGauss (p * q / (p + q)) ![t + t', u + u', v + v'] (ax P - x)) := by
  simp only [JJ_def, herm_f hp, herm_f hq]
  --> ⊢ ∫ (x : Space) (y : Space), hermiteGauss p ![t, u, v] (ax P - x) * hermiteGauss q ![t', u', v'] (ax Q - y) * K.K (x - y) = …
  rw [hermiteGauss_interaction hp hq K.w]
  --> ⊢ (-1) ^ (![t', u', v'] 0 + ![t', u', v'] 1 + ![t', u', v'] 2) * √(π / (p + q)) ^ 3 * ∫ (x : Space), K.K (x - ax Q) * hermiteGauss (p * q / (p + q)) (![t, u, v] + ![t', u', v']) (ax P - x) = …
  simp [mul_assoc]

def gsum (n : ℕ) (c g : ℕ → ℝ) (r : ℝ) : ℝ := ∑ j ∈ range n, c j * exp (-|g j| * r ^ 2)
theorem gsum_tempered {E : Type} [NormedAddCommGroup E] [NormedSpace ℝ E] {A : E → Space} (h : Tempered A) (n c g) :
    Tempered fun x => gsum n c g ‖A x‖ := Tempered.sum _ fun _ _ => (Tempered.const _).mul (h.gaussian (abs_nonneg _))
def gaussK (n : ℕ) (c g : ℕ → ℝ) : Ker :=
  ⟨fun x => gsum n c g ‖x‖, (gsum_tempered Tempered.id n c g).slow.weight, fun x y => by simp only [norm_sub_rev]⟩

theorem rad_gauss (hp : 0 < p) (hq : 0 < q) (n c g) :
    Rad (gaussK n c g) p q P Q fun k => ∑ j ∈ range n, c j * hgauss p q |g j| (P - Q) k := by
  intro t u v t' u' v'
  --> t u v t' u' v' : ℕ
  --> ⊢ ((JJ (gaussK n c g)) (herm p P t u v)) (herm q Q t' u' v') = (-1) ^ (t' + u' + v') * RR (P - Q) (fun k => …) (t + t') (u + u') (v + v')
  have hr : 0 < p * q / (p + q) := by positivity
  rw [JJ_herm _ hp hq]
  --> ⊢ (-1) ^ (t' + u' + v') * (√(π / (p + q)) ^ 3 * ∫ (x : Space), (gaussK n c g).K (x - ax Q) * hermiteGauss (p * q / (p + q)) ![t + t', u + u', v + v'] (ax P - x)) = …
  simp only [gaussK, gsum]
  --> ⊢ (-1) ^ (t' + u' + v') * (√(π / (p + q)) ^ 3 * ∫ (x : Space), (∑ j ∈ range n, c j * rexp (-|g j| * ‖x - ax Q‖ ^ 2)) * …) = …
  rw [Calculus.integral_sum_mul _ _ fun j _ => ((HermiteGaussian.rapid hr).slow_mul
    ((Tempered.id.sub (.const _)).gaussian (abs_nonneg _)).slow).integrable]
  --> ⊢ (-1) ^ (t' + u' + v') * (√(π / (p + q)) ^ 3 * ∑ i ∈ range n, c i * ∫ (x : Space), rexp (-|g i| * ‖x - ax Q‖ ^ 2) * …) = …
  congr 1
  --> ⊢ √(π / (p + q)) ^ 3 * … = …
  have e1 (j) : p * q / (p + q) * |g j| / (p * q / (p + q) + |g j|) = p * q * |g j| / (p * q + |g j| * (p + q)) := by field_simp
  have e2 (j) : √(hpi2 / (p * q + |g j| * (p + q))) = √(π / (p + q)) * √(π / (p * q / (p + q) + |g j|)) := by
    rw [← sqrt_mul (by positivity), hpi2]; congr 1; /-> ⊢ π ^ 2 / (p * q + |g j| * (p + q)) = π / (p + q) * (π / (p * q / (p + q) + |g j|)) -/ field_simp
  simp only [hermiteGauss_gaussian hr (abs_nonneg _), hg_RR, RR, hgauss, e1, e2, mul_sum]
  refine pc2 fun _ _ => pc1 fun _ _ => by ring

theorem soft_factor (hp : 0 < p) (hq : 0 < q) {r w : ℝ} (hw : 0 ≤ w) (h : r = p * q / (p + q) * w ^ 2) :
    √(hpi2 / (p * q)) ^ 3 * (2 * √(r / π)) = √(π / (p + q)) ^ 3 * (2 * π / (p * q / (p + q)) * w) := by
  subst h
  --> ⊢ √(hpi2 / (p * q)) ^ 3 * (2 * √(p * q / (p + q) * w ^ 2 / π)) = …
  have c (x : ℝ) (h : 0 ≤ x) : (√x ^ 3) ^ 2 = x ^ 3 := by rw [pow_right_comm, sq_sqrt h]
  rw [hpi2, ← sq_eq_sq₀ (by positivity) (by positivity), mul_pow, mul_pow (√_ ^ 3), c _ (by positivity), c _ (by positivity),
    mul_pow 2, sq_sqrt (by positivity)]
  --> ⊢ (π ^ 2 / (p * q)) ^ 3 * (2 ^ 2 * (p * q / (p + q) * w ^ 2 / π)) = (π / (p + q)) ^ 3 * (2 * π / (p * q / (p + q)) * w) ^ 2
  field_simp

theorem rad_coul (hp : 0 < p) (hq : 0 < q) : Rad coulK p q P Q (hsoft p q 0 (P - Q)) := by
  intro t u v t' u' v'
  --> t u v t' u' v' : ℕ
  --> ⊢ ((JJ coulK) (herm p P t u v)) (herm q Q t' u' v') = (-1) ^ (t' + u' + v') * RR (P - Q) (hsoft p q 0 (P - Q)) (t + t') (u + u') (v + v')
  have e : 1 / (1 / p + 1 / q + 0) = p * q / (p + q) := by rw [add_zero]; field_simp; /-> ⊢ p + q = q + p -/ ring
  rw [JJ_herm _ hp hq]
  --> ⊢ (-1) ^ (t' + u' + v') * (√(π / (p + q)) ^ 3 * ∫ (x : Space), coulK.K (x - ax Q) * hermiteGauss (p * q / (p + q)) ![t + t', u + u', v + v'] (ax P - x)) = …
  unfold hsoft
  --> ⊢ … = (-1) ^ (t' + u' + v') * RR (P - Q) (fun n => have r := 1 / (1 / p + 1 / q + 0); √(hpi2 / (p * q)) ^ 3 * (2 * √(r / π)) * ((-2 * r) ^ n * boys n (r * (P - Q) ^ 2))) (t + t') (u + u') (v + v')
  simp only [coulK, hermiteGauss_coulomb (show 0 < p * q / (p + q) by positivity), hc_RR, e]
  --> ⊢ (-1) ^ (t' + u' + v') * (√(π / (p + q)) ^ 3 * (2 * π / (p * q / (p + q)) * RR (P - Q) (fun n => (-2 * (p * q / (p + q))) ^ n * boys n (p * q / (p + q) * (P - Q) ^ 2)) (t + t') (u + u') (v + v'))) = (-1) ^ (t' + u' + v') * RR (P - Q) (fun n => √(hpi2 / (p * q)) ^ 3 * (2 * √(p * q / (p + q) / π)) * ((-2 * (p * q / (p + q))) ^ n * boys n (p * q / (p + q) * (P - Q) ^ 2))) (t + t') (u + u') (v + v')
  rw [RR_mul _ (_ * _), soft_factor hp hq zero_le_one (by simp)]
  --> ⊢ … = (-1) ^ (t' + u' + v') * (√(π / (p + q)) ^ 3 * (2 * π / (p * q / (p + q)) * 1) * RR (P - Q) (fun n => (-2 * (p * q / (p + q))) ^ n * …) (t + t') (u + u') (v + v'))
  ring

theorem rad_soft (hp : 0 < p) (hq : 0 < q) {s : ℝ} (hs : 0 < s) : Rad (softK √(1 / s)) p q P Q (hsoft p q s (P - Q)) := by
  intro t u v t' u' v'
  --> t u v t' u' v' : ℕ
  --> ⊢ ((JJ (softK √(1 / s))) (herm p P t u v)) (herm q Q t' u' v') = (-1) ^ (t' + u' + v') * RR (P - Q) (hsoft p q s (P - Q)) (t + t') (u + u') (v + v')
  have h2 : √(1 / s) ^ 2 = 1 / s := sq_sqrt (by positivity)
  have e : 1 / (1 / p + 1 / q + s) = p * q / (p + q) * √(1 / s) ^ 2 / (p * q / (p + q) + √(1 / s) ^ 2) := by
    rw [h2]; field_simp; /-> ⊢ p * q * s + (p + q) = q + p + p * q * s -/ ring
  rw [JJ_herm _ hp hq]
  --> ⊢ (-1) ^ (t' + u' + v') * (√(π / (p + q)) ^ 3 * ∫ (x : Space), (softK √(1 / s)).K (x - ax Q) * hermiteGauss (p * q / (p + q)) ![t + t', u + u', v + v'] (ax P - x)) = …
  unfold hsoft
  --> ⊢ … = (-1) ^ (t' + u' + v') * RR (P - Q) (fun n => have r := 1 / (1 / p + 1 / q + s); √(hpi2 / (p * q)) ^ 3 * (2 * √(r / π)) * ((-2 * r) ^ n * boys n (r * (P - Q) ^ 2))) (t + t') (u + u') (v + v')
  simp only [softK, hermiteGauss_softCoulomb (show 0 < p * q / (p + q) by positivity) (sqrt_nonneg _), hc_RR, e]
  rw [RR_mul _ (_ * _), soft_factor hp hq (w := √(1 / s) / √(p * q / (p + q) + √(1 / s) ^ 2)) (by positivity)
    (by rw [div_pow, sq_sqrt (x := _ + _) (by positivity)]; /-> ⊢ p * q / (p + q) * √(1 / s) ^ 2 / (p * q / (p + q) + √(1 / s) ^ 2) = p * q / (p + q) * (√(1 / s) ^ 2 / (p * q / (p + q) + √(1 / s) ^ 2)) -/ ring)]
  ring

/-- A combination of Hermite Gaussians of the parity class `c` and degree at most `L`. -/
def hsum (p P : ℝ) (c L : ℕ) (E : ℕ → ℝ) : TF := ∑ h ∈ range (hcount c L), E h • herm p P (hxt c h) (hxu c h) (hxv c h)
theorem hsum_smul (p P c L E) (w : ℝ) : w • hsum p P c L E = hsum p P c L fun h => w * E h := by
  simp only [hsum, smul_sum, smul_smul]

theorem expansion_parity (h : ℝ) (i j : ℕ) : ∀ t, (i + j + t) % 2 = 1 → qm_expansion i j t h 0 0 = 0 := …  -- left out, as it's proved elsewhere

theorem xor_lt (a b) : fxxor a b < 4 := by unfold fxxor; omega
theorem xor_sym (a b) : fxxor a b = fxxor b a := by unfold fxxor; omega

variable (H : Eri.Facts)
include H

theorem JJ_hsum_ne {K F} (R : Rad K p q P Q F) {c c' L L' : ℕ} (hc : c < 4) (hc' : c' < 4) (hL : L + L' < 17) (ne : c ≠ c') (E E') :
    JJ K (hsum p P c L E) (hsum q Q c' L' E') = 0 := by
  rw [hsum, hsum, bil_sum]
  --> ⊢ ∑ i ∈ range (hcount c L), ∑ j ∈ range (hcount c' L'), E i * ((JJ K) (herm p P (hxt c i) (hxu c i) (hxv c i))) (herm q Q (hxt c' j) (hxu c' j) (hxv c' j)) * E' j = 0
  refine rz fun g hg => rz fun h hh => ?_
  --> g : ℕ;  hg : g < hcount c L;  h : ℕ;  hh : h < hcount c' L'
  --> ⊢ E g * ((JJ K) (herm p P (hxt c g) (hxu c g) (hxv c g))) (herm q Q (hxt c' h) (hxu c' h) (hxv c' h)) * E' h = 0
  have h1 := (H.1 c hc L (by omega) g hg).2.2
  --> h1 : hxt c g % 2 + 2 * (hxu c g % 2) = c
  have h2 := (H.1 c' hc' L' (by omega) h hh).2.2
  --> h2 : hxt c' h % 2 + 2 * (hxu c' h % 2) = c'
  have : (hxt c g + hxt c' h) % 2 = 1 ∨ (hxu c g + hxu c' h) % 2 = 1 := by omega
  rcases this with e | e <;> simp [R _ _ _ _ _ _, RR, gdf_odd e]

theorem JJ_hsum {K F} (R : Rad K p q P Q F) {c L L' : ℕ} (hc : c < 4) (hL : L + L' < 17) (E E' T F' : ℕ → ℝ)
    (hF : ∀ n < L + L' + 1, F' n = F n)
    (hT : ∀ x < hcount 0 (L + L'), T x = RR (P - Q) F' (hxt 0 x) (hxu 0 x) (hxv 0 x)) :
    JJ K (hsum p P c L E) (hsum q Q c L' E') =
      ∑ g ∈ range (hcount c L), E g * ∑ h ∈ range (hcount c L'), hsign c h * E' h * T (hadd c g h) := by
  rw [hsum, hsum, bil_sum]
  --> ⊢ ∑ i ∈ range (hcount c L), ∑ j ∈ range (hcount c L'), E i * ((JJ K) (herm p P (hxt c i) (hxu c i) (hxv c i))) (herm q Q (hxt c j) (hxu c j) (hxv c j)) * E' j = …
  simp only [mul_sum]
  --> ⊢ … = ∑ x ∈ range (hcount c L), ∑ i ∈ range (hcount c L'), E x * (hsign c i * E' i * T (hadd c x i))
  refine rc fun g hg => rc fun h hh => ?_
  --> g : ℕ;  hg : g < hcount c L;  h : ℕ;  hh : h < hcount c L'
  --> ⊢ E g * ((JJ K) (herm p P (hxt c g) (hxu c g) (hxv c g))) (herm q Q (hxt c h) (hxu c h) (hxv c h)) * E' h = E g * (hsign c h * E' h * T (hadd c g h))
  obtain ⟨-, h1, h2⟩ := H.1 c hc L (by omega) g hg
  --> h1 : hxt c g + hxu c g + hxv c g ≤ L;  h2 : hxt c g % 2 + 2 * (hxu c g % 2) = c
  obtain ⟨-, h3, h4⟩ := H.1 c hc L' (by omega) h hh
  --> h3 : hxt c h + hxu c h + hxv c h ≤ L';  h4 : hxt c h % 2 + 2 * (hxu c h % 2) = c
  obtain ⟨a1, a2, a3, a4⟩ := ((H.2.1 0 (by omega) (L + L') hL (hxt c g + hxt c h) (by omega) (hxu c g + hxu c h) (by omega)
    (hxv c g + hxv c h) (by omega)).resolve_left (by omega)).resolve_left (by omega)
  --> a1 : hindex (hxt c g + hxt c h) (hxu c g + hxu c h) (hxv c g + hxv c h) < hcount 0 (L + L')
  --> a2 : hxt 0 (hindex (hxt c g + hxt c h) (hxu c g + hxu c h) (hxv c g + hxv c h)) = hxt c g + hxt c h
  --> a3 : hxu 0 (hindex (hxt c g + hxt c h) (hxu c g + hxu c h) (hxv c g + hxv c h)) = hxu c g + hxu c h
  --> a4 : hxv 0 (hindex (hxt c g + hxt c h) (hxu c g + hxu c h) (hxv c g + hxv c h)) = hxv c g + hxv c h
  rw [R, hadd, hT _ a1, a2, a3, a4, hsign, RR, RR, rc (f := fun k => _ * F' _) fun k hk => by rw [hF _ (by omega)]]
  ring

theorem mul_gt (ha : 0 < a) (hb : 0 < b) (A B : ℝ) {i j k i' j' k' c L : ℕ} (hL : L < 17) (deg : i + j + k + (i' + j' + k') = L)
    (hc : (i + i') % 2 + 2 * ((j + j') % 2) = c) :
    mul (gt a A i j k) (gt b B i' j' k') = hsum (a + b) ((a * A + b * B) / (a + b)) c L fun h =>
      qm_expansion i i' (hxt c h) (1 / (2 * (a + b))) 0 0 * qm_expansion j j' (hxu c h) (1 / (2 * (a + b))) 0 0 *
        qm_product a A k b B k' (hxv c h) := by
  have hp : 0 < a + b := by positivity
  let f (x : ℕ × ℕ × ℕ) : TF := (qm_expansion i i' x.1 (1 / (2 * (a + b))) 0 0 * qm_expansion j j' x.2.1 (1 / (2 * (a + b))) 0 0 *
    qm_product a A k b B k' x.2.2) • herm (a + b) ((a * A + b * B) / (a + b)) x.1 x.2.1 x.2.2
  refine Eq.trans ?_ (sum_list (s := range 17 ×ˢ range 17 ×ˢ range 17) (f := f) (fun h => (hxt c h, hxu c h, hxv c h))
    (fun x => hindex x.1 x.2.1 x.2.2) (fun h hh => ?_) ?_)
  --> ⊢ (mul (gt a A i j k)) (gt b B i' j' k') = ∑ a ∈ range 17 ×ˢ range 17 ×ˢ range 17, f a
  · ext x
    --> x : Space
    --> ⊢ ↑((mul (gt a A i j k)) (gt b B i' j' k')) x = ↑(∑ a ∈ range 17 ×ˢ range 17 ×ˢ range 17, f a) x
    have l (A B : ℝ) {i j : ℕ} (h : i + j < 17) (x : ℝ) : Gaussian.line a A i x * Gaussian.line b B j x =
        ∑ t ∈ range 17, qm_product a A i b B j t * D t (a + b) ((a * A + b * B) / (a + b) - x) := by
      rw [Gaussian.line_mul hp.ne', sum_prefix (N := 17) (i + j + 1) h fun t _ ht => by rw [qm_product_eq_zero ht, zero_mul]]
    have z (i j t) : qm_product a 0 i b 0 j t = qm_expansion i j t (1 / (2 * (a + b))) 0 0 := by simp [qm_product]
    simp only [mul_f, gt_gto ha, gt_gto hb, gto_eq_prod, ← prod_mul_distrib]
    --> ⊢ ∏ x_1, Gaussian.line a ((ax A).ofLp x_1) (![i, j, k] x_1) (x.ofLp x_1) * Gaussian.line b ((ax B).ofLp x_1) (![i', j', k'] x_1) (x.ofLp x_1) = …
    simp only [Fin.prod_univ_three, Matrix.cons_val, ax0, ax1, ax2]
    --> ⊢ Gaussian.line a 0 i (x.ofLp 0) * Gaussian.line b 0 i' (x.ofLp 0) * (Gaussian.line a 0 j (x.ofLp 1) * Gaussian.line b 0 j' (x.ofLp 1)) * (Gaussian.line a A k (x.ofLp 2) * Gaussian.line b B k' (x.ofLp 2)) = …
    rw [l _ _ (by omega), l _ _ (by omega), l _ _ (by omega)]
    --> ⊢ ((∑ t ∈ range 17, qm_product a 0 i b 0 i' t * D t (a + b) ((a * 0 + b * 0) / (a + b) - x.ofLp 0)) * ∑ t ∈ range 17, qm_product a 0 j b 0 j' t * D t (a + b) ((a * 0 + b * 0) / (a + b) - x.ofLp 1)) * ∑ t ∈ range 17, qm_product a A k b B k' t * D t (a + b) ((a * A + b * B) / (a + b) - x.ofLp 2) = …
    simp only [TF.sum_f, sum_product, f, TF.smul_f, herm_f hp, hermiteGauss_eq_prod, Fin.prod_univ_three, Matrix.cons_val,
      PiLp.sub_apply, ax0, ax1, ax2, z, mul_zero, add_zero, zero_div, sum_mul, mul_sum]
    sumeq
  --> h : ℕ;  hh : h < hcount c L
  --> ⊢ (hxt c h, hxu c h, hxv c h) ∈ range 17 ×ˢ range 17 ×ˢ range 17 ∧ hindex (hxt c h, hxu c h, hxv c h).1 (hxt c h, hxu c h, hxv c h).2.1 (hxt c h, hxu c h, hxv c h).2.2 = h
  · have := H.1 c (by omega) L hL h hh
    --> this : hindex (hxt c h) (hxu c h) (hxv c h) = h ∧ hxt c h + hxu c h + hxv c h ≤ L ∧ hxt c h % 2 + 2 * (hxu c h % 2) = c
    simp only [mem_product, mem_range]; /-> ⊢ (hxt c h < 17 ∧ hxu c h < 17 ∧ hxv c h < 17) ∧ hindex (hxt c h) (hxu c h) (hxv c h) = h -/ omega
  --> ⊢ ∀ a ∈ range 17 ×ˢ range 17 ×ˢ range 17, f a ≠ 0 → hindex a.1 a.2.1 a.2.2 < hcount c L ∧ (hxt c (hindex a.1 a.2.1 a.2.2), hxu c (hindex a.1 a.2.1 a.2.2), hxv c (hindex a.1 a.2.1 a.2.2)) = a
  · rintro ⟨t, u, v⟩ m h
    --> t u v : ℕ;  m : (t, u, v) ∈ range 17 ×ˢ range 17 ×ˢ range 17;  h : f (t, u, v) ≠ 0
    --> ⊢ hindex (t, u, v).1 (t, u, v).2.1 (t, u, v).2.2 < hcount c L ∧ (hxt c (hindex (t, u, v).1 (t, u, v).2.1 (t, u, v).2.2), hxu c (hindex (t, u, v).1 (t, u, v).2.1 (t, u, v).2.2), hxv c (hindex (t, u, v).1 (t, u, v).2.1 (t, u, v).2.2)) = (t, u, v)
    simp only [mem_product, mem_range] at m
    --> m : t < 17 ∧ u < 17 ∧ v < 17
    have h1 := left_ne_zero_of_smul h
    --> h1 : qm_expansion i i' (t, u, v).1 (1 / (2 * (a + b))) 0 0 * qm_expansion j j' (t, u, v).2.1 (1 / (2 * (a + b))) 0 0 * qm_product a A k b B k' (t, u, v).2.2 ≠ 0
    simp only [mul_ne_zero_iff] at h1
    --> h1 : (qm_expansion i i' t (1 / (2 * (a + b))) 0 0 ≠ 0 ∧ qm_expansion j j' u (1 / (2 * (a + b))) 0 0 ≠ 0) ∧ qm_product a A k b B k' v ≠ 0
    have := mt Gaussian.expansion_eq_zero h1.1.1
    --> this : ¬i + i' < t
    have := mt Gaussian.expansion_eq_zero h1.1.2
    --> this : ¬j + j' < u
    have := mt qm_product_eq_zero h1.2
    --> this : ¬k + k' < v
    have := mt (expansion_parity _ _ _ _) h1.1.1
    --> this : ¬(i + i' + t) % 2 = 1
    have := mt (expansion_parity _ _ _ _) h1.1.2
    --> this : ¬(j + j' + u) % 2 = 1
    simpa using ((H.2.1 c (by omega) L hL t m.1 u m.2.1 v m.2.2).resolve_left (by omega)).resolve_left (by omega)

theorem mul_pf (G : Gs.Facts) {p q : ℕ} (hp : p < 25) (hq : q < 25) (ha : 0 < a) (hb : 0 < b) (A B : ℝ) :
    mul (pf p a A) (pf q b B) = hsum (a + b) ((a * A + b * B) / (a + b)) (hclass p q) (gpl p + gpl q) (hdens p a A q b B) := by
  have l1 := (G.2.2.2.2.1 p hp).1
  --> l1 : gpl p < 5
  have l2 := (G.2.2.2.2.1 q hq).1
  --> l2 : gpl q < 5
  rw [hsum, rc fun h hh => by rw [hdens, if_pos hh]]
  --> ⊢ (mul (pf p a A)) (pf q b B) = ∑ i ∈ range (hcount (hclass p q) (gpl p + gpl q)), hdens3 p a A q b B (hxt (hclass p q) i) (hxu (hclass p q) i) (hxv (hclass p q) i) • herm (a + b) ((a * A + b * B) / (a + b)) (hxt (hclass p q) i) (hxu (hclass p q) i) (hxv (hclass p q) i)
  have bil (m n : ℕ) (c d : ℕ → ℝ) (u v : ℕ → TF) : mul (∑ i ∈ range m, c i • u i) (∑ j ∈ range n, d j • v j) =
      ∑ i ∈ range m, ∑ j ∈ range n, (c i * d j) • mul (u i) (v j) := by
    ext x; simp only [mul_f, TF.sum_f, TF.smul_f, sum_mul, mul_sum]; /-> x : Space  ⊢ ∑ x_1 ∈ range n, ∑ i ∈ range m, c i * ↑(u i) x * (d x_1 * ↑(v x_1) x) = ∑ i ∈ range m, ∑ i_1 ∈ range n, c i * d i_1 * (↑(u i) x * ↑(v i_1) x) -/ sumeq
  simp only [pf, tg, hdens3, hd1, skip0, bil]
  simp only [smul_sum, sum_mul, mul_sum, sum_smul, smul_smul]
  symm
  refine pc2 fun r hr => pc2 fun s hs => pc2 fun i hi => pc2 fun j hj => ?_
  --> r : ℕ;  hr : r ∈ range (gpn p);  s : ℕ;  hs : s ∈ range (gpn q);  i : ℕ
  --> hi : i ∈ range (gtd (gpt p r) + 1);  j : ℕ;  hj : j ∈ range (gtd (gpt q s) + 1)  ⊢ (long)
  rw [mem_range] at hs hj hr hi
  --> hr : r < gpn p;  hs : s < gpn q;  hi : i < gtd (gpt p r) + 1;  hj : j < gtd (gpt q s) + 1  ⊢ (long)
  obtain ⟨-, d1, c1⟩ := G.2.2.1 p (by omega) r hr
  --> d1 : gtd (gpt p r) + gpk p r = gpl p
  --> c1 : ∀ i < gtd (gpt p r) + 1, gtc (gpt p r) i = 0 ∨ i % 2 + 2 * ((gtd (gpt p r) - i) % 2) = gpclass p
  --> ⊢ (long)
  obtain ⟨-, d2, c2⟩ := G.2.2.1 q (by omega) s hs
  --> d2 : gtd (gpt q s) + gpk q s = gpl q
  --> c2 : ∀ i < gtd (gpt q s) + 1, gtc (gpt q s) i = 0 ∨ i % 2 + 2 * ((gtd (gpt q s) - i) % 2) = gpclass q
  --> ⊢ (long)
  rcases c1 i hi with e1 | e1
  --> e1 : gtc (gpt p r) i = 0  ⊢ (long)
  · simp [e1]
  --> e1 : i % 2 + 2 * ((gtd (gpt p r) - i) % 2) = gpclass p  ⊢ (long)
  rcases c2 j hj with e2 | e2
  --> e2 : gtc (gpt q s) j = 0  ⊢ (long)
  · simp [e2]
  --> e2 : j % 2 + 2 * ((gtd (gpt q s) - j) % 2) = gpclass q  ⊢ (long)
  rw [mul_gt H ha hb A B (c := hclass p q) (L := gpl p + gpl q) (by omega) (by omega) (by unfold hclass fxxor; omega), hsum_smul, hsum]
  exact pc1 fun _ _ => by congr 1; /-> x✝ : x✝¹ ∈ range (hcount (hclass p q) (gpl p + gpl q))  ⊢ (long) -/ ring

-- Left out here: 24 repetitive declarations (Facts, ubD, ubE, …, ucenergy).
end LB
namespace LB
open Finset QM Numerics
def ubK : Ker := coulK
def ubchi (m : ℕ) : TF := bf (ubao m)
def ubmo (p : ℕ) : TF := ∑ m ∈ range ubn, ubU p m • ubchi m
def ubsc (p : ℕ) : TF := ∑ t ∈ range (ubcnt p), (ubU p (ublo p + t) / ubnu p) • ubchi (ublo p + t)
def ubdn (c k : ℕ) : TF := mul (ubchi (ubp1 c k)) (ubchi (ubp2 c k))
theorem ubnu_pos (p) : 0 < ubnu p := scale_pos _ _
theorem ubcl_sym (p q) : ubcl p q = ubcl q p := xor_sym _ _
theorem ubcl_lt (p q) : ubcl p q < 4 := xor_lt _ _
theorem ubrad_spec (s t) : Rad ubK (ubspa s) (ubspa t) (ubspz s) (ubspz t) (ubrad s t) :=
  have hp (s) : 0 < ubspa s := add_pos (gsa_pos _) (gsa_pos _)
  rad_coul (hp s) (hp t)
def ubRange : Prop := ∀ i < 4 * ubpc 0, ∀ j < ubtlw i, ubXT (256 * ubtlo i + j) < 8000000000000000000

section
variable (F : UbData.Facts)
include F

theorem ubmo_block {p} (hp : p < ubn) : ubmo p = ∑ t ∈ range (ubcnt p), ubU p (ublo p + t) • ubchi (ublo p + t) := by
  obtain ⟨-, h1, -, -, -, h2⟩ := F.1 p hp
  --> h1 : ublo p + ubcnt p ≤ ubn;  h2 : ∀ m < ubn, ublo p ≤ m ∧ m < ublo p + ubcnt p ∨ ubU p m = 0
  exact sum_block _ _ h1 fun m hm h => by rw [(h2 m hm).resolve_left (by omega), zero_smul]
theorem ubmo_sc {p} (hp : p < ubn) : ubmo p = ubnu p • ubsc p := by
  simp only [ubmo_block F hp, ubsc, smul_sum, smul_smul, mul_div_cancel₀ _ (ubnu_pos p).ne']
theorem ubblock {p t} (hp : p < ubn) (ht : t < ubcnt p) : ublo p + t < ubn ∧ ubpar (ublo p + t) = ubpar p := by
  obtain ⟨-, h1, -, h2, -⟩ := F.1 p hp
  --> h1 : ublo p + ubcnt p ≤ ubn;  h2 : ∀ t < ubcnt p, ubpar (ublo p + t) = ubpar p
  exact ⟨by omega, h2 t ht⟩
theorem ubpair_eq (f : ℕ → TF) {p q} (hp : p < ubn) (hq : q < ubn) :
    mul (f (ubp1 (ubcl p q) (ubpos p q))) (f (ubp2 (ubcl p q) (ubpos p q))) = mul (f p) (f q) := by
  rcases (F.2.1 p hp q hq).2.2.1 with h | h <;> rw [h.1, h.2]
  --> h : ubp1 (ubcl p q) (ubpos p q) = q ∧ ubp2 (ubcl p q) (ubpos p q) = p
  --> ⊢ (mul (f q)) (f p) = (mul (f p)) (f q)
  exact mul_sym _ _
theorem ubrow {c k} (hc : c < 4) (hk : k < ubpc c) : 4 * k + c < 4 * ubpc 0 ∧ (4 * k + c) % 4 = c ∧ (4 * k + c) / 4 = k := by
  have := (F.2.2.1 c hc k hk).1
  --> this : k < ubpc 0
  omega

theorem ubstep {p} (hp : p < ubn) (L : TF →ₗ[ℝ] ℝ) {X : ℕ → ℕ} {e : ℝ} (h0 : 0 ≤ e) (he : e ≤ 10000)
    (h : ∀ m < ubn, ubpar m = ubpar p → Ap (X m) (L (ubchi m)) e) :
    Ap (fxsub (∑ t ∈ range (ubcnt p), fxterm (ubcc p t) (X (ublo p + t))) (ubcs p)) (L (ubsc p)) (e + 89) := by
  have c : (ubcnt p : ℝ) ≤ 88 := by exact_mod_cast (F.1 p hp).2.2.1
  rw [ubsc]; linexp
  --> ⊢ Ap … (∑ x ∈ range (ubcnt p), ubU p (ublo p + x) / ubnu p * L (ubchi (ublo p + x))) (e + 89)
  exact (Ap.lin (C := ubcc p) (fun t ht => if_pos ht) (scale_spec _ fun t => ubU p (ublo p + t))
    (fun t ht => h _ (ubblock F hp ht).1 (ubblock F hp ht).2) h0 (by linarith)).mono (by linarith)

variable (G : Gs.Facts)
include G

theorem ubmo_ortho {p q} (hp : p < ubn) (hq : q < ubn) : ip (ubmo p) (ubmo q) = if p = q then 1 else 0 := by
  have := (orbitals_of_gramSchmidt (M := ubn) (n := ubn) (b := fun m => (ubchi m).f) (U := ubU) (fun _ _ => TF.trial _) ubS ubC ubW
    (fun p _ q _ => by rw [ubS, gel_bf G, ip_def]; rfl) (fun j _ i _ => by rw [ubW]; rfl) (fun i p => by rw [ubU]; /-> hp : p✝ < ubn;  i : ℕ  ⊢ (ubC i p - ∑ k ∈ range i, ubWW k i * ubU k p) / √(ubW i i) = (ubC i p - ∑ k ∈ range i, ubW k i / √(ubW k k) * ubU k p) / √(ubW i i) -/ rfl)
    fun i hi => (F.1 i hi).2.2.2.2.1).overlap p hp q hq
  --> this : ∫ (y : Space), combine ubn (fun m => ↑(ubchi m)) ubU p y * combine ubn (fun m => ↑(ubchi m)) ubU q y = if p = q then 1 else 0
  simpa only [ip_def, ubmo, TF.sum_f, TF.smul_f, combine] using this

variable (H : Eri.Facts)
include H

theorem ubdn_eq {c k} (hc : c < 4) (hk : k < ubpc c) : ubdn c k = hsum (ubspa (ubsp c k)) (ubspz (ubsp c k)) c (ubdeg c k) (ubD c k) := by
  obtain ⟨-, h1, h2, h3, -, -, -, -, h4⟩ := F.2.2.1 c hc k hk
  --> h1 : ubp1 c k < ubn;  h2 : ubp2 c k < ubn;  h3 : ubcl (ubp1 c k) (ubp2 c k) = c
  --> h4 : ubs1 (ubsp c k) = gfs (ubao (ubp1 c k)) ∧ ubs2 (ubsp c k) = gfs (ubao (ubp2 c k)) ∨ ubs1 (ubsp c k) = gfs (ubao (ubp2 c k)) ∧ ubs2 (ubsp c k) = gfs (ubao (ubp1 c k))
  simp only [ubdn, ubchi, bf]
  --> ⊢ (mul (gfn (ubao (ubp1 c k)) • pf (gfp (ubao (ubp1 c k))) (gsa (gfs (ubao (ubp1 c k)))) (gsz (gfs (ubao (ubp1 c k)))))) (gfn (ubao (ubp2 c k)) • pf (gfp (ubao (ubp2 c k))) (gsa (gfs (ubao (ubp2 c k)))) (gsz (gfs (ubao (ubp2 c k))))) = …
  linexp
  --> ⊢ gfn (ubao (ubp2 c k)) • gfn (ubao (ubp1 c k)) • (mul (pf (gfp (ubao (ubp1 c k))) (gsa (gfs (ubao (ubp1 c k)))) (gsz (gfs (ubao (ubp1 c k)))))) (pf (gfp (ubao (ubp2 c k))) (gsa (gfs (ubao (ubp2 c k)))) (gsz (gfs (ubao (ubp2 c k))))) = …
  rw [mul_pf H G (F.1 _ h1).1 (F.1 _ h2).1 (gsa_pos _) (gsa_pos _), smul_smul, hsum_smul, mul_comm (gfn _)]
  congr 1
  --> ⊢ gsa (gfs (ubao (ubp1 c k))) + gsa (gfs (ubao (ubp2 c k))) = ubspa (ubsp c k)
  · rcases h4 with h | h <;> simp only [ubspa, h, add_comm]
  --> ⊢ (gsa (gfs (ubao (ubp1 c k))) * gsz (gfs (ubao (ubp1 c k))) + gsa (gfs (ubao (ubp2 c k))) * gsz (gfs (ubao (ubp2 c k)))) / (gsa (gfs (ubao (ubp1 c k))) + gsa (gfs (ubao (ubp2 c k)))) = ubspz (ubsp c k)
  · rcases h4 with h | h <;> simp only [ubspz, h, add_comm]

theorem ubps_eq {c k j} (hc : c < 4) (hk : k < ubpc c) (hj : j < ubpc c) (le : ubsp c j ≤ ubsp c k) :
    ubps c k j = JJ ubK (ubdn c k) (ubdn c j) := by
  rw [ubdn_eq F G H hc hk, ubdn_eq F G H hc hj]
  --> ⊢ ubps c k j = ((JJ ubK) (hsum (ubspa (ubsp c k)) (ubspz (ubsp c k)) c (ubdeg c k) (ubD c k))) (hsum (ubspa (ubsp c j)) (ubspz (ubsp c j)) c (ubdeg c j) (ubD c j))
  obtain ⟨-, -, f3, ⟨-, mono⟩, lg, lr, -⟩ := F
  --> f3 : ∀ c < 4, ∀ k < ubpc c, k < ubpc 0 ∧ ubp1 c k < ubn ∧ ubp2 c k < ubn ∧ ubcl (ubp1 c k) (ubp2 c k) = c ∧ ubpos (ubp1 c k) (ubp2 c k) = k ∧ ubsp c k < ubnsp ∧ ubdeg c k ≤ ubsL (ubsp c k) ∧ ubsL (ubsp c k) ≤ 8 ∧ (ubs1 (ubsp c k) = gfs (ubao (ubp1 c k)) ∧ ubs2 (ubsp c k) = gfs (ubao (ubp2 c k)) ∨ ubs1 (ubsp c k) = gfs (ubao (ubp2 c k)) ∧ ubs2 (ubsp c k) = gfs (ubao (ubp1 c k)))
  --> mono : ∀ l < 17, ∀ k < l + 1, hcount 0 k ≤ hcount 0 l
  --> lg : ∀ i < ubnsp * ubnsp, ∀ b < (ubglw i + 0) / 1, ubglr (ubglo i + b) = i
  --> lr : ∀ i < ubnsp * ubnsp, ∀ b < (ubrlw i + 1) / 2, ubrlr (ubrlo i + b) = i
  obtain ⟨-, -, -, -, -, a1, a2, a3, -⟩ := f3 c hc k hk
  --> a1 : ubsp c k < ubnsp;  a2 : ubdeg c k ≤ ubsL (ubsp c k);  a3 : ubsL (ubsp c k) ≤ 8
  obtain ⟨-, -, -, -, -, b1, b2, b3, -⟩ := f3 c hc j hj
  --> b1 : ubsp c j < ubnsp;  b2 : ubdeg c j ≤ ubsL (ubsp c j);  b3 : ubsL (ubsp c j) ≤ 8
  simp only [ubps, ubE]
  --> ⊢ ∑ g ∈ range (hcount c (ubdeg c k)), ubD c k g * ∑ h ∈ range (hcount c (ubdeg c j)), hsign c h * ubD c j h * ubR (2 * ubrlo (ubsp c k * ubnsp + ubsp c j) + hadd c g h) = …
  generalize ubsp c k = s at *
  --> s : ℕ;  le : ubsp c j ≤ s;  a1 : s < ubnsp;  a2 : ubdeg c k ≤ ubsL s;  a3 : ubsL s ≤ 8
  --> ⊢ ∑ g ∈ range (hcount c (ubdeg c k)), ubD c k g * ∑ h ∈ range (hcount c (ubdeg c j)), hsign c h * ubD c j h * ubR (2 * ubrlo (s * ubnsp + ubsp c j) + hadd c g h) = ((JJ ubK) (hsum (ubspa s) (ubspz s) c (ubdeg c k) (ubD c k))) …
  generalize ubsp c j = t at *
  --> t : ℕ;  b1 : t < ubnsp;  b2 : ubdeg c j ≤ ubsL t;  b3 : ubsL t ≤ 8;  le : t ≤ s
  --> ⊢ ∑ g ∈ range (hcount c (ubdeg c k)), ubD c k g * ∑ h ∈ range (hcount c (ubdeg c j)), hsign c h * ubD c j h * ubR (2 * ubrlo (s * ubnsp + t) + hadd c g h) = … (hsum (ubspa t) (ubspz t) c (ubdeg c j) (ubD c j))
  have hi : s * ubnsp + t < ubnsp * ubnsp := by nlinarith only [a1, b1]
  have e1 : (s * ubnsp + t) / ubnsp = s := by rw [mul_comm, Nat.mul_add_div (by omega), Nat.div_eq_of_lt b1]; /-> ⊢ s + 0 = s -/ rfl
  have e2 : (s * ubnsp + t) % ubnsp = t := by rw [Nat.mul_add_mod_self_right, Nat.mod_eq_of_lt b1]
  generalize s * ubnsp + t = i at *
  --> i : ℕ;  hi : i < ubnsp * ubnsp;  e1 : i / ubnsp = s;  e2 : i % ubnsp = t
  --> ⊢ ∑ g ∈ range (hcount c (ubdeg c k)), ubD c k g * ∑ h ∈ range (hcount c (ubdeg c j)), hsign c h * ubD c j h * ubR (2 * ubrlo i + hadd c g h) = …
  refine (JJ_hsum H (ubrad_spec s t) hc (by omega) _ _ (fun x => ubR (2 * ubrlo i + x)) (fun n => ubG (1 * ubglo i + n))
    (fun n hn => ?_) fun x hx => ?_).symm
  --> n : ℕ;  hn : n < ubdeg c k + ubdeg c j + 1  ⊢ ubG (1 * ubglo i + n) = ubrad s t n
  · have w : n < ubglw i := by rw [ubglw, e1, e2, if_pos le]; /-> ⊢ n < ubsL s + ubsL t + 1 -/ omega
    simp only [ubG, jag (B := 1) one_pos lg hi w, Nat.add_sub_cancel_left, if_pos w, e1, e2]
  --> x : ℕ;  hx : x < hcount 0 (ubdeg c k + ubdeg c j)
  --> ⊢ ubR (2 * ubrlo i + x) = RR (ubspz s - ubspz t) (fun n => ubG (1 * ubglo i + n)) (hxt 0 x) (hxu 0 x) (hxv 0 x)
  · have w : x < ubrlw i := by rw [ubrlw, e1, e2, if_pos le]; /-> ⊢ x < hcount 0 (ubsL s + ubsL t) -/ exact hx.trans_le (mono _ (by omega) _ (by omega))
    simp only [ubR, jag (B := 2) two_pos lr hi w, Nat.add_sub_cancel_left, if_pos w, ubrr, e1, e2, RR]

theorem ubparity {p q r s} (hp : p < ubn) (hq : q < ubn) (hr : r < ubn) (hs : s < ubn) (ne : ubcl p q ≠ ubcl r s) :
    JJ ubK (mul (ubmo p) (ubmo q)) (mul (ubmo r) (ubmo s)) = 0 := by
  have z {p q r s} (hp : p < ubn) (hq : q < ubn) (hr : r < ubn) (hs : s < ubn) (ne : ubcl p q ≠ ubcl r s) :
      JJ ubK (mul (ubchi p) (ubchi q)) (mul (ubchi r) (ubchi s)) = 0 := by
    have h1 := (F.2.1 p hp q hq).1
    --> h1 : ubpos p q < ubpc (ubcl p q)
    have h2 := (F.2.1 r hr s hs).1
    --> h2 : ubpos r s < ubpc (ubcl r s)
    obtain ⟨-, -, -, -, -, -, a2, a3, -⟩ := F.2.2.1 _ (ubcl_lt _ _) _ h1
    --> a2 : ubdeg (ubcl p q) (ubpos p q) ≤ ubsL (ubsp (ubcl p q) (ubpos p q))
    --> a3 : ubsL (ubsp (ubcl p q) (ubpos p q)) ≤ 8
    obtain ⟨-, -, -, -, -, -, b2, b3, -⟩ := F.2.2.1 _ (ubcl_lt _ _) _ h2
    --> b2 : ubdeg (ubcl r s) (ubpos r s) ≤ ubsL (ubsp (ubcl r s) (ubpos r s))
    --> b3 : ubsL (ubsp (ubcl r s) (ubpos r s)) ≤ 8
    rw [← ubpair_eq F _ hp hq, ← ubpair_eq F _ hr hs, ← ubdn, ← ubdn, ubdn_eq F G H (ubcl_lt _ _) h1, ubdn_eq F G H (ubcl_lt _ _) h2]
    --> ⊢ ((JJ ubK) (hsum (ubspa (ubsp (ubcl p q) (ubpos p q))) (ubspz (ubsp (ubcl p q) (ubpos p q))) (ubcl p q) (ubdeg (ubcl p q) (ubpos p q)) (ubD (ubcl p q) (ubpos p q)))) (hsum (ubspa (ubsp (ubcl r s) (ubpos r s))) (ubspz (ubsp (ubcl r s) (ubpos r s))) (ubcl r s) (ubdeg (ubcl r s) (ubpos r s)) (ubD (ubcl r s) (ubpos r s))) = 0
    exact JJ_hsum_ne H (ubrad_spec _ _) (ubcl_lt _ _) (ubcl_lt _ _) (by omega) ne _ _
  rw [ubmo_block F hp, ubmo_block F hq, ubmo_block F hr, ubmo_block F hs]
  --> ⊢ ((JJ ubK) ((mul (∑ t ∈ range (ubcnt p), ubU p (ublo p + t) • ubchi (ublo p + t))) (∑ t ∈ range (ubcnt q), ubU q (ublo q + t) • ubchi (ublo q + t)))) ((mul (∑ t ∈ range (ubcnt r), ubU r (ublo r + t) • ubchi (ublo r + t))) (∑ t ∈ range (ubcnt s), ubU s (ublo s + t) • ubchi (ublo s + t))) = 0
  linexp
  --> ⊢ ∑ x ∈ range (ubcnt s), ubU s (ublo s + x) * ∑ x_1 ∈ range (ubcnt r), ubU r (ublo r + x_1) * ∑ x_2 ∈ range (ubcnt q), ubU q (ublo q + x_2) * ∑ x_3 ∈ range (ubcnt p), ubU p (ublo p + x_3) * ((JJ ubK) ((mul (ubchi (ublo p + x_3))) (ubchi (ublo q + x_2)))) ((mul (ubchi (ublo r + x_1))) (ubchi (ublo s + x))) = 0
  refine rz fun d hd => mul_eq_zero_of_right _ <| rz fun c hc => mul_eq_zero_of_right _ <|
    rz fun b hb => mul_eq_zero_of_right _ <| rz fun a ha => mul_eq_zero_of_right _ ?_
  --> d : ℕ;  hd : d < ubcnt s;  c : ℕ;  hc : c < ubcnt r;  b : ℕ;  hb : b < ubcnt q;  a : ℕ
  --> ha : a < ubcnt p
  --> ⊢ ((JJ ubK) ((mul (ubchi (ublo p + a))) (ubchi (ublo q + b)))) ((mul (ubchi (ublo r + c))) (ubchi (ublo s + d))) = 0
  obtain ⟨a1, a2⟩ := ubblock F hp ha
  --> a1 : ublo p + a < ubn;  a2 : ubpar (ublo p + a) = ubpar p
  obtain ⟨b1, b2⟩ := ubblock F hq hb
  --> b1 : ublo q + b < ubn;  b2 : ubpar (ublo q + b) = ubpar q
  obtain ⟨c1, c2⟩ := ubblock F hr hc
  --> c1 : ublo r + c < ubn;  c2 : ubpar (ublo r + c) = ubpar r
  obtain ⟨d1, d2⟩ := ubblock F hs hd
  --> d1 : ublo s + d < ubn;  d2 : ubpar (ublo s + d) = ubpar s
  exact z a1 b1 c1 d1 (by simpa only [ubcl, a2, b2, c2, d2] using ne)

omit F G H in
theorem ubcoarse_spec {x : ℝ} (h : ubcoarse x < 8000000000000000000) : Ap (ubcoarse x) x 70 := by
  have a := abs_le.1 (enc_spec (x := x * 0.0078125) (.inr (by unfold ubcoarse fxtimes at h; /-> h : 2 * (256 / 2 * (fxenc (x * 78125e-7) / 2)) + (256 % 2 + fxenc (x * 78125e-7) % 2) % 2 < 8000000000000000000  ⊢ fxenc (x * 78125e-7) < 9223372036854775808 -/ omega)))
  --> a : -0.51 ≤ fxdec (fxenc (x * 78125e-7)) - x * 78125e-7 ∧ fxdec (fxenc (x * 78125e-7)) - x * 78125e-7 ≤ 0.51
  have b : |fxdec (ubcoarse x)| ≤ 4000000000000000000 := by rw [abs_dec]; /-> ⊢ ↑(ubcoarse x / 2) ≤ 4000000000000000000 -/ exact_mod_cast (by omega)
  have c : fxdec (ubcoarse x) = 128 * fxdec (fxenc (x * 0.0078125)) := by rw [ubcoarse, dec_times, show fxdec 256 = 128 by simpa using dec_even 128]
  simp only [Ap, abs_le] at b ⊢
  --> b : -4000000000000000000 ≤ fxdec (ubcoarse x) ∧ fxdec (ubcoarse x) ≤ 4000000000000000000
  --> ⊢ (-70 ≤ fxdec (ubcoarse x) - x ∧ fxdec (ubcoarse x) - x ≤ 70) ∧ -4500000000000000000 ≤ x ∧ x ≤ 4500000000000000000
  refine ⟨⟨?_, ?_⟩, ?_, ?_⟩ <;> linarith only [a.1, a.2, b.1, b.2, c]

theorem ubX0_spec (R : ubRange) {c k j} (hc : c < 4) (hk : k < ubpc c) (hj : j < ubpc c) :
    Ap (ubX0 (256 * ubqlo (4 * k + c) + j)) (ubunit * JJ ubK (ubdn c k) (ubdn c j)) 70 := by
  have T {k j} (hk : k < ubpc c) (le : j ≤ k) : Ap (ubXT (256 * ubtlo (4 * k + c) + j)) (ubunit * JJ ubK (ubdn c k) (ubdn c j)) 70 := by
    obtain ⟨hi, e1, e2⟩ := ubrow F hc hk
    --> hi : 4 * k + c < 4 * ubpc 0;  e1 : (4 * k + c) % 4 = c;  e2 : (4 * k + c) / 4 = k
    have w : j < ubtlw (4 * k + c) := by rw [ubtlw, e1, e2, if_pos hk]; /-> ⊢ j < k + 1 -/ omega
    have e : ubXT (256 * ubtlo (4 * k + c) + j) = ubcoarse (ubunit * JJ ubK (ubdn c k) (ubdn c j)) := by
      simp only [ubXT, jag (B := 256) (by omega) F.2.2.2.2.2.2.1 hi w, Nat.add_sub_cancel_left, if_pos w, e1, e2]
      --> ⊢ ubcoarse (ubunit * if ubsp c j ≤ ubsp c k then ubps c k j else ubps c j k) = …
      split
      --> h✝ : ubsp c j ≤ ubsp c k
      --> ⊢ ubcoarse (ubunit * ubps c k j) = ubcoarse (ubunit * ((JJ ubK) (ubdn c k)) (ubdn c j))
      · rw [ubps_eq F G H hc hk (by omega) ‹_›]
      --> h✝ : ¬ubsp c j ≤ ubsp c k
      --> ⊢ ubcoarse (ubunit * ubps c j k) = ubcoarse (ubunit * ((JJ ubK) (ubdn c k)) (ubdn c j))
      · rw [ubps_eq F G H hc (by omega) hk (by omega), JJ_sym]
    have := R _ hi _ w
    --> this : ubXT (256 * ubtlo (4 * k + c) + j) < 8000000000000000000
    rw [e] at this ⊢
    --> this : ubcoarse (ubunit * ((JJ ubK) (ubdn c k)) (ubdn c j)) < 8000000000000000000
    --> ⊢ Ap (ubcoarse (ubunit * ((JJ ubK) (ubdn c k)) (ubdn c j))) (ubunit * ((JJ ubK) (ubdn c k)) (ubdn c j)) 70
    exact ubcoarse_spec this
  obtain ⟨hi, e1, e2⟩ := ubrow F hc hk
  --> hi : 4 * k + c < 4 * ubpc 0;  e1 : (4 * k + c) % 4 = c;  e2 : (4 * k + c) / 4 = k
  have w : j < ubqlw (4 * k + c) := by rwa [ubqlw, e1, e2, if_pos hk]
  simp only [ubX0, jag (B := 256) (by omega) F.2.2.2.2.2.2.2.1 hi w, Nat.add_sub_cancel_left, if_pos w, e1, e2]
  --> ⊢ Ap (ubXT (256 * ubtlo (4 * max k j + c) + min k j)) (ubunit * ((JJ ubK) (ubdn c k)) (ubdn c j)) 70
  rcases le_total j k with h | h
  --> h : j ≤ k
  · rw [max_eq_left h, min_eq_right h]; /-> ⊢ Ap (ubXT (256 * ubtlo (4 * k + c) + j)) (ubunit * ((JJ ubK) (ubdn c k)) (ubdn c j)) 70 -/ exact T hk h
  --> h : k ≤ j
  · rw [max_eq_right h, min_eq_left h, JJ_sym]; /-> ⊢ Ap (ubXT (256 * ubtlo (4 * j + c) + k)) (ubunit * ((JJ ubK) (ubdn c j)) (ubdn c k)) 70 -/ exact T hj h

theorem ubF4_spec (R : ubRange) {p q r s} (hp : p < ubn) (hq : q < ubn) (hr : r < ubn) (hs : s < ubn) (eq : ubcl r s = ubcl p q) :
    Ap (ubF4 (ubcl p q) (ubpos p q) r s) (ubunit * JJ ubK (mul (ubsc p) (ubsc q)) (mul (ubsc r) (ubsc s))) 426 := by
  have lo := F.2.2.2.2.2.2.2.2.1
  --> lo : ∀ i < 4 * ubpc 0, ∀ b < (ubolw i + 255) / 256, ubolr (ubolo i + b) = i
  have A {k p q} (hp : p < ubn) (hq : q < ubn) (hk : k < ubpc (ubcl p q)) :
      Ap (ubF2 (ubcl p q) k p q) (ubunit * JJ ubK (ubdn (ubcl p q) k) (mul (ubsc p) (ubsc q))) (70 + 89 + 89) := by
    refine ubstep F hq (ubunit • JJ ubK (ubdn (ubcl p q) k) ∘ₗ mul (ubsc p)) (X := fun m => ubX1 (256 * ubolo (4 * k + ubcl p q) + ubop p m))
      (by norm_num) (by norm_num) fun m hm e => ?_
    --> m : ℕ;  hm : m < ubn;  e : ubpar m = ubpar q
    --> ⊢ Ap (ubX1 (256 * ubolo (4 * k + ubcl p q) + ubop p m)) ((ubunit • (JJ ubK) (ubdn (ubcl p q) k) ∘ₗ mul (ubsc p)) (ubchi m)) (70 + 89)
    have ec : ubcl p m = ubcl p q := by simp only [ubcl, e]
    obtain ⟨hi, e1, e2⟩ := ubrow F (ubcl_lt p q) hk
    --> hi : 4 * k + ubcl p q < 4 * ubpc 0;  e1 : (4 * k + ubcl p q) % 4 = ubcl p q
    --> e2 : (4 * k + ubcl p q) / 4 = k
    obtain ⟨-, -, -, o0, o1, o2⟩ := F.2.1 p hp m hm
    --> o0 : ubop p m < uboc (ubcl p m);  o1 : ubo1 (ubcl p m) (ubop p m) = p
    --> o2 : ubo2 (ubcl p m) (ubop p m) = m
    rw [ec] at o0 o1 o2
    --> o0 : ubop p m < uboc (ubcl p q);  o1 : ubo1 (ubcl p q) (ubop p m) = p
    --> o2 : ubo2 (ubcl p q) (ubop p m) = m
    have w : ubop p m < ubolw (4 * k + ubcl p q) := by rwa [ubolw, e1, e2, if_pos hk]
    simp only [ubX1, jag (B := 256) (by omega) lo hi w, Nat.add_sub_cancel_left, if_pos w, e1, o1, o2]
    --> ⊢ Ap (ubF1 (256 * ubqlo (4 * k + ubcl p q)) p m) … (70 + 89)
    refine ubstep F hp (ubunit • JJ ubK (ubdn (ubcl p q) k) ∘ₗ mul.flip (ubchi m)) (X := fun l => ubX0 (256 * ubqlo (4 * k + ubcl p q) + ubpos m l))
      (by norm_num) (by norm_num) fun l hl e' => ?_
    --> l : ℕ;  hl : l < ubn;  e' : ubpar l = ubpar p
    --> ⊢ Ap (ubX0 (256 * ubqlo (4 * k + ubcl p q) + ubpos m l)) ((ubunit • (JJ ubK) (ubdn (ubcl p q) k) ∘ₗ mul.flip (ubchi m)) (ubchi l)) 70
    have ed : ubcl p q = ubcl m l := by rw [ubcl_sym]; /-> ⊢ ubcl q p = ubcl m l -/ simp only [ubcl, e, e']
    rw [ed] at hk ⊢
    --> hk : k < ubpc (ubcl m l)
    --> ⊢ Ap (ubX0 (256 * ubqlo (4 * k + ubcl m l) + ubpos m l)) ((ubunit • (JJ ubK) (ubdn (ubcl m l) k) ∘ₗ mul.flip (ubchi m)) (ubchi l)) 70
    have := ubX0_spec F G H R (ubcl_lt m l) hk (F.2.1 m hm l hl).1
    --> this : Ap (ubX0 (256 * ubqlo (4 * k + ubcl m l) + ubpos m l)) (ubunit * ((JJ ubK) (ubdn (ubcl m l) k)) (ubdn (ubcl m l) (ubpos m l))) 70
    rwa [show ubdn (ubcl m l) (ubpos m l) = _ from (ubpair_eq F _ hm hl).trans (mul_sym _ _)] at this
  have hk := (F.2.1 p hp q hq).1
  --> hk : ubpos p q < ubpc (ubcl p q)
  obtain ⟨hi, e1, e2⟩ := ubrow F (ubcl_lt p q) hk
  --> hi : 4 * ubpos p q + ubcl p q < 4 * ubpc 0;  e1 : (4 * ubpos p q + ubcl p q) % 4 = ubcl p q
  --> e2 : (4 * ubpos p q + ubcl p q) / 4 = ubpos p q
  refine (ubstep F hs (ubunit • JJ ubK (mul (ubsc p) (ubsc q)) ∘ₗ mul (ubsc r)) (e := 70 + 89 + 89 + 89)
    (X := fun m => ubX3 (256 * ubolo (4 * ubpos p q + ubcl p q) + ubop r m)) (by norm_num) (by norm_num) fun m hm e => ?_).mono (by norm_num)
  --> m : ℕ;  hm : m < ubn;  e : ubpar m = ubpar s
  --> ⊢ Ap (ubX3 (256 * ubolo (4 * ubpos p q + ubcl p q) + ubop r m)) ((ubunit • (JJ ubK) ((mul (ubsc p)) (ubsc q)) ∘ₗ mul (ubsc r)) (ubchi m)) (70 + 89 + 89 + 89)
  have ec : ubcl r m = ubcl p q := by rw [← eq]; /-> ⊢ ubcl r m = ubcl r s -/ simp only [ubcl, e]
  obtain ⟨-, -, -, o0, o1, o2⟩ := F.2.1 r hr m hm
  --> o0 : ubop r m < uboc (ubcl r m);  o1 : ubo1 (ubcl r m) (ubop r m) = r
  --> o2 : ubo2 (ubcl r m) (ubop r m) = m
  rw [ec] at o0 o1 o2
  --> o0 : ubop r m < uboc (ubcl p q);  o1 : ubo1 (ubcl p q) (ubop r m) = r
  --> o2 : ubo2 (ubcl p q) (ubop r m) = m
  have w : ubop r m < ubolw (4 * ubpos p q + ubcl p q) := by rwa [ubolw, e1, e2, if_pos hk]
  simp only [ubX3, jag (B := 256) (by omega) lo hi w, Nat.add_sub_cancel_left, if_pos w, e1, o1, o2]
  --> ⊢ Ap (ubF3 (256 * ubqlo (4 * ubpos p q + ubcl p q)) r m) … (70 + 89 + 89 + 89)
  refine ubstep F hr (ubunit • JJ ubK (mul (ubsc p) (ubsc q)) ∘ₗ mul.flip (ubchi m))
    (X := fun l => ubX2 (256 * ubqlo (4 * ubpos p q + ubcl p q) + ubpos m l)) (by norm_num) (by norm_num) fun l hl e' => ?_
  --> l : ℕ;  hl : l < ubn;  e' : ubpar l = ubpar r
  --> ⊢ Ap (ubX2 (256 * ubqlo (4 * ubpos p q + ubcl p q) + ubpos m l)) ((ubunit • (JJ ubK) ((mul (ubsc p)) (ubsc q)) ∘ₗ mul.flip (ubchi m)) (ubchi l)) (70 + 89 + 89)
  have ed : ubcl m l = ubcl p q := by rw [← eq, ubcl_sym]; /-> ⊢ ubcl l m = ubcl r s -/ simp only [ubcl, e, e']
  have hj := (F.2.1 m hm l hl).1
  --> hj : ubpos m l < ubpc (ubcl m l)
  have pe : ubdn (ubcl m l) (ubpos m l) = _ := (ubpair_eq F _ hm hl).trans (mul_sym _ _)
  --> pe : ubdn (ubcl m l) (ubpos m l) = (mul (ubchi l)) (ubchi m)
  rw [ed] at hj pe
  --> hj : ubpos m l < ubpc (ubcl p q);  pe : ubdn (ubcl p q) (ubpos m l) = (mul (ubchi l)) (ubchi m)
  have w : ubpos m l < ubqlw (4 * ubpos p q + ubcl p q) := by rwa [ubqlw, e1, e2, if_pos hk]
  simp only [ubX2, jag (B := 256) (by omega) F.2.2.2.2.2.2.2.1 hi w, Nat.add_sub_cancel_left, if_pos w, e1, e2]
  --> ⊢ Ap (ubF2 (ubcl p q) (ubpos m l) (ubp1 (ubcl p q) (ubpos p q)) (ubp2 (ubcl p q) (ubpos p q))) … (70 + 89 + 89)
  obtain ⟨-, h1, h2, h3, -⟩ := F.2.2.1 _ (ubcl_lt p q) _ hk
  --> h1 : ubp1 (ubcl p q) (ubpos p q) < ubn;  h2 : ubp2 (ubcl p q) (ubpos p q) < ubn
  --> h3 : ubcl (ubp1 (ubcl p q) (ubpos p q)) (ubp2 (ubcl p q) (ubpos p q)) = ubcl p q
  have := A (k := ubpos m l) h1 h2 (by rwa [h3])
  --> this : Ap (ubF2 (ubcl (ubp1 (ubcl p q) (ubpos p q)) (ubp2 (ubcl p q) (ubpos p q))) (ubpos m l) (ubp1 (ubcl p q) (ubpos p q)) (ubp2 (ubcl p q) (ubpos p q))) (ubunit * ((JJ ubK) (ubdn (ubcl (ubp1 (ubcl p q) (ubpos p q)) (ubp2 (ubcl p q) (ubpos p q))) (ubpos m l))) ((mul (ubsc (ubp1 (ubcl p q) (ubpos p q)))) (ubsc (ubp2 (ubcl p q) (ubpos p q))))) (70 + 89 + 89)
  rwa [h3, pe, ubpair_eq F _ hp hq, JJ_sym] at this

end

end LB
end
end

-- Module Cid
section
/-! The energy of a determinant with double excitations. -/
noncomputable section
namespace LB.Cid
open Finset QM QM.CI

variable {o v : ℕ}

def dl (i j : ℕ) : ℝ := if i = j then 1 else 0
theorem ac (p q) (w : Vec) : ann p (cre q w) = dl p q • w - cre q (ann p w) := by rw [ann_cre, dl]; split <;> simp
theorem ca (p q) (w : Vec) : cre p (ann q w) = dl p q • w - ann q (cre p w) := by simp [ac, dl, eq_comm]
theorem dot_ann {M p} (hp : p < M) (u w : Vec) : dot M (ann p u) w = dot M u (cre p w) := by
  rw [dot_comm, ← dot_cre hp, dot_comm]

/-- `w` has `k` holes and `l` particles. -/
def Gr (o v : ℕ) (k l : ℝ) (w : Vec) : Prop :=
  ∑ i ∈ range o, ann i (cre i w) = k • w ∧ ∑ a ∈ range v, cre (o + a) (ann (o + a) w) = l • w

variable {k l k' l' : ℝ} {w w' : Vec} {i j a b : ℕ}

theorem Gr.smul (h : Gr o v k l w) (c : ℝ) : Gr o v k l (c • w) := by
  simp only [Gr, map_smul, ← smul_sum, h.1, h.2, smul_comm c, and_self]
theorem Gr.sum {n} {f : ℕ → Vec} (h : ∀ i < n, Gr o v k l (f i)) : Gr o v k l (∑ i ∈ range n, f i) := by
  simp only [Gr, map_sum, smul_sum]
  --> ⊢ ∑ x ∈ range o, ∑ x_1 ∈ range n, (ann x) ((cre x) (f x_1)) = ∑ x ∈ range n, k • f x ∧ ∑ x ∈ range v, ∑ x_1 ∈ range n, (cre (o + x)) ((ann (o + x)) (f x_1)) = ∑ x ∈ range n, l • f x
  exact ⟨pc2 fun i hi => (h i (mem_range.1 hi)).1, pc2 fun i hi => (h i (mem_range.1 hi)).2⟩

theorem n_ann (p q) (w : Vec) : cre p (ann p (ann q w)) = ann q (cre p (ann p w)) - if p = q then ann q w else 0 := by
  rw [ann_ann p q, map_neg, ca, dl]; /-> ⊢ -((if p = q then 1 else 0) • (ann p) w - (ann q) ((cre p) ((ann p) w))) = … -/ split <;> simp [*]
theorem n_cre (p q) (w : Vec) : cre p (ann p (cre q w)) = cre q (cre p (ann p w)) + if p = q then cre q w else 0 := by
  rw [ac, map_sub, cre_cre p q, dl]; /-> ⊢ (cre p) ((if p = q then 1 else 0) • w) - -(cre q) ((cre p) ((ann p) w)) = … -/ split <;> simp [*, add_comm]
theorem m_cre (p q) (w : Vec) : ann p (cre p (cre q w)) = cre q (ann p (cre p w)) - if p = q then cre q w else 0 := by
  rw [cre_cre p q, map_neg, ac p q, dl]; /-> ⊢ -((if p = q then 1 else 0) • (cre p) w - (cre q) ((ann p) ((cre p) w))) = … -/ split <;> simp [*]
theorem m_ann (p q) (w : Vec) : ann p (cre p (ann q w)) = ann q (ann p (cre p w)) + if p = q then ann q w else 0 := by
  rw [ca, map_sub, ann_ann p q, dl]; /-> ⊢ (ann p) ((if p = q then 1 else 0) • w) - -(ann q) ((ann p) ((cre p) w)) = … -/ split <;> simp [*, add_comm]

theorem Gr.hd (h : Gr o v k l w) (hi : i < o) : Gr o v (k + 1) l (ann i w) := by
  have this (a : ℕ) : o + a ≠ i := by omega
  simp [Gr, n_ann, m_ann, sum_add_distrib, ← map_sum, h.1, h.2, hi, this, add_smul]
theorem Gr.h (h : Gr o v k l w) (hi : i < o) : Gr o v (k - 1) l (cre i w) := by
  have this (a : ℕ) : o + a ≠ i := by omega
  simp [Gr, n_cre, m_cre, ← map_sum, h.1, h.2, hi, this, sub_smul]
theorem Gr.pd (h : Gr o v k l w) (ha : a < v) : Gr o v k (l + 1) (cre (o + a) w) := by
  simp [Gr, n_cre, m_cre, sum_add_distrib, ← map_sum, h.1, h.2, ha, add_smul]
theorem Gr.p (h : Gr o v k l w) (ha : a < v) : Gr o v k (l - 1) (ann (o + a) w) := by
  simp [Gr, n_ann, m_ann, sum_add_distrib, ← map_sum, h.1, h.2, ha, sub_smul]

theorem Gr.rh (h : Gr o v k l w) (w') : k * dot (o + v) w w' = ∑ i ∈ range o, dot (o + v) (cre i w) (cre i w') := by
  have := congrArg (fun x => dot (o + v) x w') h.1
  --> this : ((dot (o + v)) (∑ i ∈ range o, (ann i) ((cre i) w))) w' = ((dot (o + v)) (k • w)) w'
  linexp at this
  --> this : ∑ d ∈ range o, ((dot (o + v)) ((ann d) ((cre d) w))) w' = k * ((dot (o + v)) w) w'
  rw [← this]; /-> ⊢ ∑ d ∈ range o, ((dot (o + v)) ((ann d) ((cre d) w))) w' = … -/ exact rc fun i hi => dot_ann (by omega) _ _
theorem Gr.rp (h : Gr o v k l w) (w') :
    l * dot (o + v) w w' = ∑ a ∈ range v, dot (o + v) (ann (o + a) w) (ann (o + a) w') := by
  have := congrArg (fun x => dot (o + v) x w') h.2
  --> this : ((dot (o + v)) (∑ a ∈ range v, (cre (o + a)) ((ann (o + a)) w))) w' = ((dot (o + v)) (l • w)) w'
  linexp at this
  --> this : ∑ d ∈ range v, ((dot (o + v)) ((cre (o + d)) ((ann (o + d)) w))) w' = l * ((dot (o + v)) w) w'
  rw [← this]; /-> ⊢ ∑ d ∈ range v, ((dot (o + v)) ((cre (o + d)) ((ann (o + d)) w))) w' = … -/ exact rc fun i hi => dot_cre (by omega) _ _
theorem Gr.orth (h : Gr o v k l w) (g : Gr o v k' l' w') (ne : k ≠ k' ∨ l ≠ l') : dot (o + v) w w' = 0 := by
  have h1 := h.rh w'
  --> h1 : k * ((dot (o + v)) w) w' = ∑ i ∈ range o, ((dot (o + v)) ((cre i) w)) ((cre i) w')
  have h2 := h.rp w'
  --> h2 : l * ((dot (o + v)) w) w' = ∑ a ∈ range v, ((dot (o + v)) ((ann (o + a)) w)) ((ann (o + a)) w')
  simp only [dot_comm (cre _ w), ← g.rh, dot_comm w' w] at h1
  --> h1 : k * ((dot (o + v)) w) w' = k' * ((dot (o + v)) w) w'
  simp only [dot_comm (ann _ w), ← g.rp, dot_comm w' w] at h2
  --> h2 : l * ((dot (o + v)) w) w' = l' * ((dot (o + v)) w) w'
  by_contra z
  --> z : ¬((dot (o + v)) w) w' = 0  ⊢ False
  exact ne.elim (· (mul_right_cancel₀ z h1)) (· (mul_right_cancel₀ z h2))

def ref (o : ℕ) : Vec := basis (range o)
theorem cre_ref (hi : i < o) : cre i (ref o) = 0 := by simp [ref, cre_basis, hi]
theorem ann_ref (a) : ann (o + a) (ref o) = 0 := by simp [ref, ann_basis]
theorem gr_ref : Gr o v 0 0 (ref o) := ⟨by rw [rz fun i hi => by simp [cre_ref hi], zero_smul], by simp [ann_ref]⟩
theorem dot_ref : dot (o + v) (ref o) (ref o) = 1 := by rw [ref, dot_basis (by simp)]; simp [basis]

def dbl (o v : ℕ) (t : ℕ → ℕ → ℕ → ℕ → ℝ) : Vec := ∑ i ∈ range o, ∑ j ∈ range o, ∑ a ∈ range v, ∑ b ∈ range v,
  (t i j a b / 4) • cre (o + a) (cre (o + b) (ann j (ann i (ref o))))
variable {t : ℕ → ℕ → ℕ → ℕ → ℝ}
theorem gr_dbl (o v t) : Gr o v 2 2 (dbl o v t) :=
  .sum fun i hi => .sum fun j hj => .sum fun a ha => .sum fun b hb => .smul
    (by convert (((gr_ref.hd hi).hd hj).pd hb).pd ha using 1 <;> norm_num) _

def Anti (o v : ℕ) (t : ℕ → ℕ → ℕ → ℕ → ℝ) : Prop :=
  ∀ i < o, ∀ j < o, ∀ a < v, ∀ b < v, t j i a b = -t i j a b ∧ t i j b a = -t i j a b

theorem hp_comm (hi : i < o) (a) (w : Vec) : ann (o + a) (cre i w) = -cre i (ann (o + a) w) := by
  simp [ann_cre, show o + a ≠ i by omega]

theorem amp (A : Anti o v t) (hi : i < o) (hj : j < o) (ha : a < v) (hb : b < v) :
    cre i (cre j (ann (o + b) (ann (o + a) (dbl o v t)))) = t i j a b • ref o := by
  have z (a k l) : ann (o + a) (ann l (ann k (ref o))) = 0 := by rw [ann_ann, ann_ann (o + a), ann_ref]; /-> ⊢ -(ann l) (-(ann k) 0) = 0 -/ simp
  have e1 (c d k l) : ann (o + b) (ann (o + a) (cre (o + c) (cre (o + d) (ann l (ann k (ref o)))))) =
      (dl a c * dl b d - dl a d * dl b c) • ann l (ann k (ref o)) := by
    have this (a c : ℕ) : dl (o + a) (o + c) = dl a c := by simp [dl]
    simp only [ac, map_sub, map_smul, z, map_zero, this]; /-> ⊢ dl a c • (dl b d • (ann l) ((ann k) (ref o)) - 0) - (dl a d • (dl b c • (ann l) ((ann k) (ref o)) - 0) - 0) = … -/ module
  have e2 (k l) : cre i (cre j (ann l (ann k (ref o)))) = (dl i k * dl j l - dl i l * dl j k) • ref o := by
    simp only [ca, map_sub, map_smul, cre_ref hi, cre_ref hj, map_zero]; /-> ⊢ dl j l • (dl i k • ref o - 0) - (dl j k • (dl i l • ref o - 0) - 0) = … -/ module
  simp only [dbl, map_sum, map_smul, e1, e2, smul_smul, ← sum_smul]
  --> ⊢ (∑ i_1 ∈ range o, ∑ i_2 ∈ range o, (∑ i ∈ range v, ∑ i_3 ∈ range v, t i_1 i_2 i i_3 / 4 * (dl a i * dl b i_3 - dl a i_3 * dl b i)) * (dl i i_1 * dl j i_2 - dl i i_2 * dl j i_1)) • ref o = t i j a b • ref o
  congr 1
  --> ⊢ ∑ i_1 ∈ range o, … = t i j a b
  simp only [mul_sub, sub_mul, sum_sub_distrib]
  simp [dl, hi, hj, ha, hb]
  --> ⊢ t i j a b / 4 - t i j b a / 4 - (t j i a b / 4 - t j i b a / 4) = t i j a b
  linarith [A i hi j hj a ha b hb, A j hj i hi a ha b hb]

theorem gram_pp (A : Anti o v t) {c d} (ha : a < v) (hb : b < v) (hc : c < v) (hd : d < v) :
    dot (o + v) (ann (o + b) (ann (o + a) (dbl o v t))) (ann (o + d) (ann (o + c) (dbl o v t))) =
      (∑ i ∈ range o, ∑ j ∈ range o, t i j a b * t i j c d) / 2 := by
  have g := ((gr_dbl o v t).p ha).p hb
  --> g : Gr o v 2 (2 - 1 - 1) ((ann (o + b)) ((ann (o + a)) (dbl o v t)))
  rw [eq_div_iff two_ne_zero, mul_comm, g.rh, sum_comm]
  --> ⊢ ∑ i ∈ range o, ((dot (o + v)) ((cre i) …)) ((cre i) …) = ∑ y ∈ range o, ∑ x ∈ range o, t x y a b * t x y c d
  refine rc fun j hj => Eq.trans (by ring) (((g.h hj).rh (cre j (ann (o + d) (ann (o + c) (dbl o v t))))).trans (rc fun i hi => ?_))
  --> j : ℕ;  hj : j < o;  i : ℕ;  hi : i < o
  --> ⊢ ((dot (o + v)) ((cre i) ((cre j) …))) ((cre i) ((cre j) …)) = t i j a b * t i j c d
  simp [amp A hi hj ha hb, amp A hi hj hc hd, dot_ref, mul_comm]

theorem gram_hh (A : Anti o v t) {k l} (hi : i < o) (hj : j < o) (hk : k < o) (hl : l < o) :
    dot (o + v) (cre j (cre i (dbl o v t))) (cre l (cre k (dbl o v t))) =
      (∑ a ∈ range v, ∑ b ∈ range v, t i j a b * t k l a b) / 2 := by
  have g := ((gr_dbl o v t).h hi).h hj
  --> g : Gr o v (2 - 1 - 1) 2 ((cre j) ((cre i) (dbl o v t)))
  rw [eq_div_iff two_ne_zero, mul_comm, g.rp]
  --> ⊢ ∑ a ∈ range v, ((dot (o + v)) ((ann (o + a)) ((cre j) ((cre i) (dbl o v t))))) ((ann (o + a)) ((cre l) ((cre k) (dbl o v t)))) = ∑ a ∈ range v, …
  refine rc fun a ha => Eq.trans (by ring) (((g.p ha).rp (ann (o + a) (cre l (cre k (dbl o v t))))).trans (rc fun b hb => ?_))
  --> a : ℕ;  ha : a < v;  b : ℕ;  hb : b < v
  --> ⊢ ((dot (o + v)) ((ann (o + b)) …)) ((ann (o + b)) …) = t i j a b * t k l a b
  simp [hp_comm hi, hp_comm hj, hp_comm hk, hp_comm hl, amp A hj hi ha hb, amp A hl hk ha hb, dot_ref,
    (A i hi j hj a ha b hb).1, (A k hk l hl a ha b hb).1, mul_comm]

theorem gram_hp (A : Anti o v t) (ha : a < v) (hi : i < o) (hb : b < v) (hj : j < o) :
    dot (o + v) (cre i (ann (o + a) (dbl o v t))) (cre j (ann (o + b) (dbl o v t))) =
      ∑ k ∈ range o, ∑ c ∈ range v, t i k a c * t j k b c := by
  have g := ((gr_dbl o v t).p ha).h hi
  --> g : Gr o v (2 - 1) (2 - 1) ((cre i) ((ann (o + a)) (dbl o v t)))
  refine Eq.trans (by ring) ((g.rh (cre j (ann (o + b) (dbl o v t)))).trans (rc fun k hk => ?_))
  --> k : ℕ;  hk : k < o  ⊢ ((dot (o + v)) ((cre k) …)) ((cre k) …) = …
  refine Eq.trans (by ring) (((g.h hk).rp (cre k (cre j (ann (o + b) (dbl o v t))))).trans (rc fun c hc => ?_))
  --> c : ℕ;  hc : c < v  ⊢ ((dot (o + v)) ((ann (o + c)) …)) ((ann (o + c)) …) = t i k a c * t j k b c
  simp [hp_comm hi, hp_comm hj, hp_comm hk, amp A hk hi ha hc, amp A hk hj hb hc, dot_ref,
    (A i hi k hk a ha c hc).1, (A j hj k hk b hb c hc).1, mul_comm]

/-- The numbers of holes and particles differ by `d`. -/
def Ch (o v : ℕ) (d : ℝ) (w : Vec) : Prop := ∃ k l w₀ w₂, w = w₀ + w₂ ∧ Gr o v k l w₀ ∧ Gr o v (k + 2) (l + 2) w₂ ∧ d = k

theorem Ch.hd (h : Ch o v k w) (hi : i < o) : Ch o v (k + 1) (ann i w) := by
  obtain ⟨k, l, w₀, w₂, rfl, h0, h2, rfl⟩ := h
  --> l : ℝ;  w₀ w₂ : Vec;  h0 : Gr o v k l w₀;  h2 : Gr o v (k + 2) (l + 2) w₂
  --> ⊢ Ch o v (k + 1) ((ann i) (w₀ + w₂))
  exact ⟨_, _, _, _, map_add .., h0.hd hi, by convert h2.hd hi using 1; ring, rfl⟩
theorem Ch.p (h : Ch o v k w) (ha : a < v) : Ch o v k (ann (o + a) w) := by
  obtain ⟨k, l, w₀, w₂, rfl, h0, h2, rfl⟩ := h
  --> l : ℝ;  w₀ w₂ : Vec;  h0 : Gr o v k l w₀;  h2 : Gr o v (k + 2) (l + 2) w₂
  --> ⊢ Ch o v k ((ann (o + a)) (w₀ + w₂))
  exact ⟨_, _, _, _, map_add .., h0.p ha, by convert h2.p ha using 1; ring, rfl⟩
theorem Ch.orth (h : Ch o v k w) (g : Ch o v k' w') (e : k = k' + 1 ∨ k' = k + 1) : dot (o + v) w w' = 0 := by
  obtain ⟨k, l, w₀, w₂, rfl, h0, h2, rfl⟩ := h
  --> l : ℝ;  w₀ w₂ : Vec;  h0 : Gr o v k l w₀;  h2 : Gr o v (k + 2) (l + 2) w₂
  --> ⊢ ((dot (o + v)) (w₀ + w₂)) w' = 0
  obtain ⟨k', l', u₀, u₂, rfl, g0, g2, rfl⟩ := g
  --> l' : ℝ;  u₀ u₂ : Vec;  g0 : Gr o v k' l' u₀;  g2 : Gr o v (k' + 2) (l' + 2) u₂
  --> ⊢ ((dot (o + v)) (w₀ + w₂)) (u₀ + u₂) = 0
  linexp
  --> ⊢ ((dot (o + v)) w₀) u₀ + ((dot (o + v)) w₂) u₀ + (((dot (o + v)) w₀) u₂ + ((dot (o + v)) w₂) u₂) = 0
  rw [h0.orth g0, h0.orth g2, h2.orth g0, h2.orth g2]
  --> ⊢ 0 + 0 + (0 + 0) = 0
  · simp
  --> ⊢ k + 2 ≠ k' + 2 ∨ l + 2 ≠ l' + 2
  all_goals left; intro _; rcases e with e | e <;> linarith

theorem energy (A : Anti o v t) (spin : ℕ → ℕ) (c : ℝ) (h₀ : ℕ → ℕ → ℝ) (g₀ : ℕ → ℕ → ℕ → ℕ → ℝ)
    {h av ao : ℕ → ℕ → ℝ} {g rg oo : ℕ → ℕ → ℕ → ℕ → ℝ} {N : ℝ}
    (hh : ∀ p q, (if spin p = spin q then h₀ p q else 0) = h p q)
    (hg : ∀ p q r s, (if spin p = spin q ∧ spin r = spin s then g₀ p q r s else 0) = g p q r s)
    (g1 : ∀ p q r s, g p q r s = g q p r s) (g2 : ∀ p q r s, g p q r s = g r s p q)
    (hrg : ∀ a < v, ∀ i < o, ∀ b < v, ∀ j < o, rg a i b j = ∑ k ∈ range o, ∑ c ∈ range v, t i k a c * t j k b c)
    (hoo : ∀ i < o, ∀ j < o, ∀ k < o, ∀ l < o, oo i j k l = (∑ a ∈ range v, ∑ b ∈ range v, t i j a b * t k l a b) / 2)
    (hav : ∀ a b, av a b = (∑ i ∈ range o, rg a i b i) / 2) (hao : ∀ i j, ao i j = ∑ k ∈ range o, oo i k j k)
    (hN : N = 1 + (∑ i ∈ range o, ao i i) / 2) :
    dot (o + v) (ref o + dbl o v t) (ref o + dbl o v t) = N ∧
    element (o + v) spin c h₀ g₀ (ref o + dbl o v t) (ref o + dbl o v t) = c * N +
      ∑ i ∈ range o, ∑ j ∈ range o, h i j * (dl i j * N - ao j i) + ∑ a ∈ range v, ∑ b ∈ range v, h (o + a) (o + b) * av a b +
      (∑ p ∈ range o, ∑ q ∈ range o, ∑ r ∈ range o, ∑ s ∈ range o, g p q r s * ((dl r s * dl p q - dl r q * dl p s) * N -
        dl r s * ao q p - dl p q * ao s r + dl r q * ao s p + dl p s * ao q r + oo s q r p)) / 2 +
      ∑ i ∈ range o, ∑ j ∈ range o, ∑ a ∈ range v, ∑ b ∈ range v, g i (o + a) j (o + b) * (t i j a b - (dl i j * av b a - rg b j a i)) +
      ∑ i ∈ range o, ∑ j ∈ range o, ∑ a ∈ range v, ∑ b ∈ range v, g i j (o + a) (o + b) * (dl i j * av a b - rg a j b i) +
      (∑ a ∈ range v, ∑ c ∈ range v, ∑ b ∈ range v, ∑ d ∈ range v, g (o + a) (o + c) (o + b) (o + d) *
        ((∑ i ∈ range o, ∑ j ∈ range o, t i j a b * t i j c d) / 2)) / 2 := by
  have T := gr_dbl o v t
  --> T : Gr o v 2 2 (dbl o v t)
  have C : Ch o v 0 (ref o + dbl o v t) := ⟨0, 0, _, _, rfl, gr_ref, by simpa using T, rfl⟩
  have z : dot (o + v) (dbl o v t) (ref o) = 0 := T.orth gr_ref (by norm_num)
  have vh {i} (hi : i < o) : cre i (ref o + dbl o v t) = cre i (dbl o v t) := by simp [cre_ref hi]
  have vp (a) : ann (o + a) (ref o + dbl o v t) = ann (o + a) (dbl o v t) := by simp [ann_ref]
  have vr : dot (o + v) (ref o + dbl o v t) (ref o) = 1 := by simp [z, dot_ref]
  have eav {a b} (ha : a < v) (hb : b < v) : dot (o + v) (ann (o + a) (dbl o v t)) (ann (o + b) (dbl o v t)) = av a b := by
    rw [hav, eq_div_iff two_ne_zero, mul_comm, (T.p ha).rh]
    --> ⊢ ∑ i ∈ range o, ((dot (o + v)) ((cre i) ((ann (o + a)) (dbl o v t)))) ((cre i) ((ann (o + b)) (dbl o v t))) = ∑ i ∈ range o, rg a i b i
    exact rc fun i hi => by rw [gram_hp A ha hi hb hi, hrg a ha i hi b hb i hi]
  have eao {i j} (hi : i < o) (hj : j < o) : dot (o + v) (cre i (dbl o v t)) (cre j (dbl o v t)) = ao i j := by
    rw [hao]
    --> ⊢ ((dot (o + v)) ((cre i) (dbl o v t))) ((cre j) (dbl o v t)) = ∑ k ∈ range o, oo i k j k
    exact Eq.trans (by ring) (((T.h hi).rh (cre j (dbl o v t))).trans (rc fun k hk => by rw [gram_hh A hi hk hj hk, hoo i hi k hk j hj k hk]))
  have eN : dot (o + v) (ref o + dbl o v t) (ref o + dbl o v t) = N := by
    have := (T.rh (dbl o v t)).trans (rc fun i hi => eao hi hi)
    --> this : 2 * ((dot (o + v)) (dbl o v t)) (dbl o v t) = ∑ i ∈ range o, ao i i
    simp only [map_add, LinearMap.add_apply, dot_ref, z, dot_comm (ref o) (dbl o v t)]; /-> ⊢ 1 + 0 + (0 + ((dot (o + v)) (dbl o v t)) (dbl o v t)) = N -/ linarith
  refine ⟨eN, ?_⟩
  generalize ref o + dbl o v t = w at *
  --> w : Vec;  C : Ch o v 0 w;  vh : ∀ {i : ℕ}, i < o → (cre i) w = (cre i) (dbl o v t)
  --> vp : ∀ (a : ℕ), (ann (o + a)) w = (ann (o + a)) (dbl o v t);  vr : ((dot (o + v)) w) (ref o) = 1
  --> eN : ((dot (o + v)) w) w = N  ⊢ element (o + v) spin c h₀ g₀ w w = …
  have lt {i} (hi : i < o) : i < o + v := by omega
  have hole {i j} (hi : i < o) (hj : j < o) (x y : Vec) :
      dot (o + v) (ann i x) (ann j y) = dl i j * dot (o + v) x y - dot (o + v) (cre j x) (cre i y) := by
    rw [dot_ann (lt hi), ca, map_sub, map_smul, dot_cre (lt hj)]; /-> ⊢ dl i j • ((dot (o + v)) x) y - ((dot (o + v)) x) ((ann j) ((cre i) y)) = dl i j * ((dot (o + v)) x) y - ((dot (o + v)) x) ((ann j) ((cre i) y)) -/ rfl
  let Γ (p q r s) := dot (o + v) (ann r (ann p w)) (ann s (ann q w))
  have G1 (p q r s) : Γ p q r s = Γ q p s r := dot_comm _ _
  have G2 (p q r s) : Γ p q r s = -Γ r q p s := by simp only [Γ]; rw [ann_ann r p]; /-> ⊢ ((dot (o + v)) (-(ann p) ((ann r) w))) ((ann s) ((ann q) w)) = -((dot (o + v)) ((ann p) ((ann r) w))) ((ann s) ((ann q) w)) -/ simp
  have G3 (p q r s) : Γ p q r s = -Γ p s r q := by rw [G1, G2, G1]
  have ovov {i j a b} (hi : i < o) (hj : j < o) (ha : a < v) (hb : b < v) : Γ i (o + a) j (o + b) = t i j a b := by
    simp only [Γ]
    --> ⊢ ((dot (o + v)) ((ann j) ((ann i) w))) ((ann (o + b)) ((ann (o + a)) w)) = t i j a b
    rw [dot_ann (lt hj), dot_ann (lt hi), vp, amp A hi hj ha hb, map_smul, vr]; /-> ⊢ t i j a b • 1 = t i j a b -/ simp
  have vvoo {i j a b} (hi : i < o) (hj : j < o) (ha : a < v) (hb : b < v) : Γ (o + a) (o + b) i j = dl i j * av a b - rg a j b i := by
    simp only [Γ]
    --> ⊢ ((dot (o + v)) ((ann i) ((ann (o + a)) w))) ((ann j) ((ann (o + b)) w)) = dl i j * av a b - rg a j b i
    rw [hole hi hj, vp, vp, eav ha hb, gram_hp A ha hj hb hi, hrg a ha j hj b hb i hi]
  have one : ∑ p ∈ range (o + v), ∑ q ∈ range (o + v), h p q * dot (o + v) (ann p w) (ann q w) =
      ∑ i ∈ range o, ∑ j ∈ range o, h i j * (dl i j * N - ao j i) + ∑ a ∈ range v, ∑ b ∈ range v, h (o + a) (o + b) * av a b := by
    simp only [sum_range_add]
    --> ⊢ ∑ x ∈ range o, (∑ q ∈ range o, h x q * ((dot (o + v)) ((ann x) w)) ((ann q) w) + ∑ x_1 ∈ range v, h x (o + x_1) * ((dot (o + v)) ((ann x) w)) ((ann (o + x_1)) w)) + ∑ x ∈ range v, (∑ q ∈ range o, h (o + x) q * ((dot (o + v)) ((ann (o + x)) w)) ((ann q) w) + ∑ x_1 ∈ range v, h (o + x) (o + x_1) * ((dot (o + v)) ((ann (o + x)) w)) ((ann (o + x_1)) w)) = …
    congr 1
    --> ⊢ ∑ x ∈ range o, (∑ q ∈ range o, h x q * ((dot (o + v)) ((ann x) w)) ((ann q) w) + ∑ x_1 ∈ range v, h x (o + x_1) * ((dot (o + v)) ((ann x) w)) ((ann (o + x_1)) w)) = ∑ i ∈ range o, ∑ j ∈ range o, h i j * (dl i j * N - ao j i)
    · refine rc fun i hi => ?_
      --> i : ℕ;  hi : i < o
      --> ⊢ ∑ q ∈ range o, h i q * ((dot (o + v)) ((ann i) w)) ((ann q) w) + ∑ x ∈ range v, h i (o + x) * ((dot (o + v)) ((ann i) w)) ((ann (o + x)) w) = …
      rw [rz (n := v) fun a ha => by rw [(C.hd hi).orth (C.p ha) (by norm_num), mul_zero], add_zero]
      --> ⊢ ∑ q ∈ range o, h i q * ((dot (o + v)) ((ann i) w)) ((ann q) w) = ∑ j ∈ range o, h i j * (dl i j * N - ao j i)
      exact rc fun j hj => by rw [hole hi hj, eN, vh hi, vh hj, eao hj hi]
    --> ⊢ ∑ x ∈ range v, (∑ q ∈ range o, h (o + x) q * ((dot (o + v)) ((ann (o + x)) w)) ((ann q) w) + ∑ x_1 ∈ range v, h (o + x) (o + x_1) * ((dot (o + v)) ((ann (o + x)) w)) ((ann (o + x_1)) w)) = ∑ a ∈ range v, ∑ b ∈ range v, h (o + a) (o + b) * av a b
    · refine rc fun a ha => ?_
      --> a : ℕ;  ha : a < v
      --> ⊢ ∑ q ∈ range o, h (o + a) q * ((dot (o + v)) ((ann (o + a)) w)) ((ann q) w) + ∑ x ∈ range v, h (o + a) (o + x) * ((dot (o + v)) ((ann (o + a)) w)) ((ann (o + x)) w) = …
      rw [rz (n := o) fun i hi => by rw [(C.p ha).orth (C.hd hi) (by norm_num), mul_zero], zero_add]
      --> ⊢ ∑ x ∈ range v, h (o + a) (o + x) * ((dot (o + v)) ((ann (o + a)) w)) ((ann (o + x)) w) = ∑ b ∈ range v, h (o + a) (o + b) * av a b
      exact rc fun b hb => by rw [vp, vp, eav ha hb]
  let S (x y z u : Bool) := ∑ p ∈ range (cond x v o), ∑ q ∈ range (cond y v o), ∑ r ∈ range (cond z v o), ∑ s ∈ range (cond u v o),
    g (cond x (o + p) p) (cond y (o + q) q) (cond z (o + r) r) (cond u (o + s) s) *
      Γ (cond x (o + p) p) (cond y (o + q) q) (cond z (o + r) r) (cond u (o + s) s)
  have two : ∑ p ∈ range (o + v), ∑ q ∈ range (o + v), ∑ r ∈ range (o + v), ∑ s ∈ range (o + v), g p q r s * Γ p q r s =
      ∑ x, ∑ y, ∑ z, ∑ u, S x y z u := by
    simp only [sum_range_add, Fintype.sum_bool, S, cond_true, cond_false, sum_add_distrib]
    ac_rfl
  have Cb {k w} (h : Ch o v k w) (x : Bool) {p} (hp : p < cond x v o) : Ch o v (k + cond x 0 1) (ann (cond x (o + p) p) w) := by
    cases x
    --> hp : p < bif false then v else o
    --> ⊢ Ch o v (k + bif false then 0 else 1) ((ann (bif false then o + p else p)) w)
    · exact h.hd hp
    --> hp : p < bif true then v else o
    --> ⊢ Ch o v (k + bif true then 0 else 1) ((ann (bif true then o + p else p)) w)
    · simpa using h.p hp
  have odd (x y z u) (e : (x ^^ y ^^ z ^^ u) = true) : S x y z u = 0 :=
    rz fun p hp => rz fun q hq => rz fun r hr => rz fun s hs => mul_eq_zero_of_right _ <|
      (Cb (Cb C x hp) z hr).orth (Cb (Cb C y hq) u hs) (by clear * - e; revert e; /-> x y z u : Bool  ⊢ (x ^^ y ^^ z ^^ u) = true → ((0 + bif x then 0 else 1) + bif z then 0 else 1) = ((0 + bif y then 0 else 1) + bif u then 0 else 1) + 1 ∨ ((0 + bif y then 0 else 1) + bif u then 0 else 1) = ((0 + bif x then 0 else 1) + bif z then 0 else 1) + 1 -/ cases x <;> cases y <;> cases z <;> cases u <;> norm_num)
  have g3 (p q r s) : g p q r s = g p q s r := by rw [g2, g1, g2]
  have sw1 (x y z u) : S x y z u = S y x u z :=
    pc2 fun _ _ => pc1 fun _ _ => pc2 fun _ _ => pc1 fun _ _ => by rw [G1, g1, g3]
  have sw2 (x y z u) : S x y z u = S z u x y :=
    pc3 fun _ _ => pc3 fun _ _ => pc1 fun _ _ => pc1 fun _ _ => by rw [G2, G3, neg_neg, g2]
  have s1 : S false true false true = ∑ i ∈ range o, ∑ j ∈ range o, ∑ a ∈ range v, ∑ b ∈ range v, g i (o + a) j (o + b) * t i j a b :=
    rc fun i hi => pc2 fun j hj => rc fun a ha => rc fun b hb => congrArg _ (ovov hi (mem_range.1 hj) ha hb)
  have s2 : S true true false false = ∑ i ∈ range o, ∑ j ∈ range o, ∑ a ∈ range v, ∑ b ∈ range v,
      g i j (o + a) (o + b) * (dl i j * av a b - rg a j b i) :=
    pc3 fun i hi => pc3 fun j hj => rc fun a ha => rc fun b hb =>
      congrArg₂ _ (g2 ..) (vvoo (mem_range.1 hi) (mem_range.1 hj) ha hb)
  have s3 : S false true true false = ∑ i ∈ range o, ∑ j ∈ range o, ∑ a ∈ range v, ∑ b ∈ range v,
      g i (o + a) j (o + b) * -(dl i j * av b a - rg b j a i) :=
    rc fun i hi => pc3 fun j hj => rc fun a ha => rc fun b hb =>
      congrArg₂ _ (g3 ..) ((G2 ..).trans (congrArg _ (vvoo hi (mem_range.1 hj) hb ha)))
  have s4 : S true true true true = ∑ a ∈ range v, ∑ c ∈ range v, ∑ b ∈ range v, ∑ d ∈ range v, g (o + a) (o + c) (o + b) (o + d) *
      ((∑ i ∈ range o, ∑ j ∈ range o, t i j a b * t i j c d) / 2) :=
    rc fun a ha => rc fun c hc => rc fun b hb => rc fun d hd => by simp only [Γ, cond_true, vp, gram_pp A ha hb hc hd]
  have s5 : S false false false false = ∑ p ∈ range o, ∑ q ∈ range o, ∑ r ∈ range o, ∑ s ∈ range o, g p q r s *
      ((dl r s * dl p q - dl r q * dl p s) * N - dl r s * ao q p - dl p q * ao s r + dl r q * ao s p + dl p s * ao q r + oo s q r p) := by
    refine rc fun p (hp : p < o) => rc fun q (hq : q < o) => rc fun r (hr : r < o) => rc fun s (hs : s < o) => congrArg _ ?_
    --> p : ℕ;  hp : p < o;  q : ℕ;  hq : q < o;  r : ℕ;  hr : r < o;  s : ℕ;  hs : s < o
    --> ⊢ Γ (bif false then o + p else p) (bif false then o + q else q) (bif false then o + r else r) (bif false then o + s else s) = … + oo s q r p
    simp only [Γ, cond_false]
    --> ⊢ ((dot (o + v)) ((ann r) ((ann p) w))) ((ann s) ((ann q) w)) = …
    rw [dot_ann (lt hr), dot_ann (lt hp)]
    --> ⊢ ((dot (o + v)) w) ((cre p) ((cre r) ((ann s) ((ann q) w)))) = …
    simp only [ca, map_sub, map_smul, smul_eq_mul, ← dot_cre (lt hq), ← dot_cre (lt hs), eN, vh hp, vh hq, vh hr, vh hs,
      eao hq hp, eao hs hr, eao hs hp, eao hq hr, gram_hh A hs hq hr hp, hoo s hs q hq r hr p hp]
    --> ⊢ dl r s * (dl p q * N - ao q p) - (dl r q * (dl p s * N - ao s p) - (dl p s * ao q r - (dl p q * ao s r - (∑ a ∈ range v, ∑ b ∈ range v, t s q a b * t r p a b) / 2))) = … + (∑ a ∈ range v, ∑ b ∈ range v, t s q a b * t r p a b) / 2
    ring
  have s6 : ∑ i ∈ range o, ∑ j ∈ range o, ∑ a ∈ range v, ∑ b ∈ range v,
      g i (o + a) j (o + b) * (t i j a b - (dl i j * av b a - rg b j a i)) = S false true false true + S false true true false := by
    rw [s1, s3]; /-> ⊢ … = ∑ i ∈ range o, ∑ j ∈ range o, ∑ a ∈ range v, ∑ b ∈ range v, g i (o + a) j (o + b) * t i j a b + ∑ i ∈ range o, ∑ j ∈ range o, ∑ a ∈ range v, ∑ b ∈ range v, g i (o + a) j (o + b) * -(dl i j * av b a - rg b j a i) -/ simp only [← sum_add_distrib, ← mul_add, ← sub_eq_add_neg]
  simp only [element, hh, hg]
  --> ⊢ c * ((dot (o + v)) w) w + ∑ x ∈ range (o + v), ∑ x_1 ∈ range (o + v), h x x_1 * ((dot (o + v)) ((ann x) w)) ((ann x_1) w) + (∑ x ∈ range (o + v), ∑ x_1 ∈ range (o + v), ∑ x_2 ∈ range (o + v), ∑ x_3 ∈ range (o + v), g x x_1 x_2 x_3 * ((dot (o + v)) ((ann x_2) ((ann x) w))) ((ann x_3) ((ann x_1) w))) / 2 = …
  rw [one, eN, ← s5, ← s4, ← s2, s6]
  erw [two]
  --> ⊢ c * N + (… + …) + (∑ x, ∑ y, ∑ z, ∑ u, S x y z u) / 2 = c * N + ∑ i ∈ range o, ∑ j ∈ range o, h i j * (dl i j * N - ao j i) + ∑ a ∈ range v, ∑ b ∈ range v, h (o + a) (o + b) * av a b + S false false false false / 2 + (S false true false true + S false true true false) + S true true false false + S true true true true / 2
  clear_value S
  simp only [Fintype.sum_bool]
  rw [odd true true true false rfl, odd true true false true rfl, odd true false true true rfl, odd false true true true rfl,
    odd true false false false rfl, odd false true false false rfl, odd false false true false rfl, odd false false false true rfl,
    sw1 true false true false, sw1 true false false true, sw2 false false true true]
  --> ⊢ … + (S true true true true + 0 + (0 + S true true false false) + (0 + S false true false true + (S false true true false + 0)) + (0 + S false true true false + (S false true false true + 0) + (S true true false false + 0 + (0 + S false false false false)))) / 2 = …
  linarith

end LB.Cid
end
end

-- Module Upper
def Upper.Facts : Prop :=
  (((0 : ℝ) < Numerics.«ucnorm») ∧ (Numerics.«ucresult» < (0 : ℝ))) ∧
  True
section
/-! The upper bound. -/
noncomputable section
namespace LB
open Finset QM Numerics Real
set_option maxHeartbeats 300000

theorem nuclei_eq : nuclei = nucleiOf 4 gncharge fun a k => if k = 2 then gnz a else 0 := by
  simp [nuclei, nucleiOf, List.range_succ, gncharge, gnz]
theorem enuc_eq : nuclearRepulsion nuclei = genuc := by
  rw [nuclei_eq, nuclearRepulsion_nucleiOf, genuc]
  refine pc1 fun a _ => pc1 fun b _ => ?_
  simp [sum_range_succ, sqrt_sq_eq_abs]
theorem attraction_eq (y : Space) : (nuclei.map fun n => n.1 / ‖y - n.2‖).sum = ∑ a ∈ range 4, gncharge a / ‖y - ax (gnz a)‖ := by
  rw [nuclei_eq, sum_nucleiOf]; rfl

theorem xor_swap {a b c d : ℕ} (h : fxxor a b = fxxor c d) : fxxor b d = fxxor a c := by
  have k {a b c d : ℕ} (h : (a + b) % 2 = (c + d) % 2) : (b + d) % 2 = (a + c) % 2 := by omega
  unfold fxxor at *
  --> h : (a + b) % 2 + 2 * ((a / 2 + b / 2) % 2) = (c + d) % 2 + 2 * ((c / 2 + d / 2) % 2)
  --> ⊢ (b + d) % 2 + 2 * ((b / 2 + d / 2) % 2) = (a + c) % 2 + 2 * ((a / 2 + c / 2) % 2)
  rw [k (a := a) (c := c) (by omega), k (a := a / 2) (b := b / 2) (c := c / 2) (by omega)]

def ucT (i j a b : ℕ) : ℝ := ucu * fxdec (uct i j a b)
def ucG (p q r s : ℕ) : ℝ := if ucspin p = ucspin q ∧ ucspin r = ucspin s then
  JJ ubK (mul (ubmo (ucorb p)) (ubmo (ucorb q))) (mul (ubmo (ucorb r)) (ubmo (ucorb s))) else 0

theorem Ap.le {X x e} (h : Ap X x e) (y : ℝ) : x * y ≤ fxdec X * y + e * |y| := by
  have : |(fxdec X - x) * y| ≤ e * |y| := by rw [abs_mul]; gcongr; exact h.1
  linarith [(abs_le.1 this).1]

theorem sum_lower (f : ℕ → ℕ → ℝ) (n : ℕ) (h : ∀ i < n, ∀ j < n, f i j = f j i) (z : ∀ i < n, f i i = 0) :
    ∑ i ∈ range n, ∑ j ∈ range n, f i j = 2 * ∑ i ∈ range n, ∑ j ∈ range i, f i j := by
  induction n with
  --> h : ∀ i < 0, ∀ j < 0, f i j = f j i;  z : ∀ i < 0, f i i = 0
  --> ⊢ ∑ i ∈ range 0, ∑ j ∈ range 0, f i j = 2 * ∑ i ∈ range 0, ∑ j ∈ range i, f i j
  | zero => simp
  | succ n ih =>
    --> ih : (∀ i < n, ∀ j < n, f i j = f j i) → (∀ i < n, f i i = 0) → ∑ i ∈ range n, ∑ j ∈ range n, f i j = 2 * ∑ i ∈ range n, ∑ j ∈ range i, f i j
    --> h : ∀ i < n + 1, ∀ j < n + 1, f i j = f j i;  z : ∀ i < n + 1, f i i = 0
    --> ⊢ ∑ i ∈ range (n + 1), ∑ j ∈ range (n + 1), f i j = 2 * ∑ i ∈ range (n + 1), ∑ j ∈ range i, f i j
    simp only [sum_range_succ, sum_add_distrib]
    --> ⊢ ∑ x ∈ range n, ∑ j ∈ range n, f x j + ∑ j ∈ range n, f n j + (∑ x ∈ range n, f x n + f n n) = 2 * (∑ i ∈ range n, ∑ j ∈ range i, f i j + ∑ j ∈ range n, f n j)
    rw [ih (fun i hi j hj => h i (by omega) j (by omega)) fun i hi => z i (by omega), z n (by omega),
      rc (f := fun i => f i n) fun i hi => h i (by omega) n (by omega)]
    --> ⊢ 2 * ∑ i ∈ range n, ∑ j ∈ range i, f i j + ∑ j ∈ range n, f n j + (∑ i ∈ range n, f n i + 0) = …
    ring

variable (G : Gs.Facts) (H : Eri.Facts) (F : UbData.Facts)
include F

theorem uc_orb {p} (hp : p < 16 + ucnv) : ucorb p < ubn := (F.2.2.2.2.2.2.2.2.2.1 p hp).1
theorem uc_spin {p} (hp : p < 16 + ucnv) : ucspin p < 2 := (F.2.2.2.2.2.2.2.2.2.1 p hp).2.1
theorem uc_fact {i j a} (hi : i < 16) (hj : j < 16) (ha : a < ucnv) : uclo i j a + uccnt i j a ≤ ucnv ∧ uccnt i j a ≤ 120 ∧
    ∀ b < ucnv, uct i j a b < 47000000 ∧ (b < uclo i j a ∨ uclo i j a + uccnt i j a ≤ b → fxdec (uct i j a b) = 0) ∧
      (¬(b < uclo i j a ∨ uclo i j a + uccnt i j a ≤ b) → ucspin i + ucspin j = ucspin (16 + a) + ucspin (16 + b) ∧
        ubcl (ucorb i) (ucorb j) = ubcl (ucorb (16 + a)) (ucorb (16 + b))) := by
  obtain ⟨h1, h2, h3⟩ := F.2.2.2.2.2.2.2.2.2.2.1 i hi j hj a ha
  --> h1 : uclo i j a + uccnt i j a ≤ ucnv;  h2 : uccnt i j a ≤ 120
  --> h3 : ∀ b < ucnv, uct i j a b < 47000000 ∧ fxplus (uct i j a b) (uct j i a b) < 2 ∧ fxplus (uct i j a b) (uct i j b a) < 2 ∧ if b < uclo i j a ∨ uclo i j a + uccnt i j a ≤ b then uct i j a b < 2 else ucspin i + ucspin j = ucspin (16 + a) + ucspin (16 + b) ∧ ubcl (ucorb i) (ucorb j) = ubcl (ucorb (16 + a)) (ucorb (16 + b))
  refine ⟨h1, h2, fun b hb => ?_⟩
  --> b : ℕ;  hb : b < ucnv
  obtain ⟨h4, -, -, h5⟩ := h3 b hb
  --> h4 : uct i j a b < 47000000
  --> h5 : if b < uclo i j a ∨ uclo i j a + uccnt i j a ≤ b then uct i j a b < 2 else ucspin i + ucspin j = ucspin (16 + a) + ucspin (16 + b) ∧ ubcl (ucorb i) (ucorb j) = ubcl (ucorb (16 + a)) (ucorb (16 + b))
  exact ⟨h4, fun h => dec_small (by rwa [if_pos h] at h5), fun h => by rwa [if_neg h] at h5⟩

theorem uc_anti : Cid.Anti 16 ucnv ucT := by
  intro i hi j hj a ha b hb
  --> i : ℕ;  hi : i < 16;  j : ℕ;  hj : j < 16;  a : ℕ;  ha : a < ucnv;  b : ℕ;  hb : b < ucnv
  --> ⊢ ucT j i a b = -ucT i j a b ∧ ucT i j b a = -ucT i j a b
  obtain ⟨-, h1, h2, -⟩ := (F.2.2.2.2.2.2.2.2.2.2.1 i hi j hj a ha).2.2 b hb
  --> h1 : fxplus (uct i j a b) (uct j i a b) < 2;  h2 : fxplus (uct i j a b) (uct i j b a) < 2
  have h1 := dec_small h1
  --> h1 : fxdec (fxplus (uct i j a b) (uct j i a b)) = 0
  have h2 := dec_small h2
  --> h2 : fxdec (fxplus (uct i j a b) (uct i j b a)) = 0
  rw [dec_plus] at h1 h2
  --> h1 : fxdec (uct i j a b) + fxdec (uct j i a b) = 0
  --> h2 : fxdec (uct i j a b) + fxdec (uct i j b a) = 0
  unfold ucT
  --> ⊢ ucu * fxdec (uct j i a b) = -(ucu * fxdec (uct i j a b)) ∧ ucu * fxdec (uct i j b a) = -(ucu * fxdec (uct i j a b))
  exact ⟨by linear_combination ucu * h1, by linear_combination ucu * h2⟩

theorem uc_sum {i j a} (hi : i < 16) (hj : j < 16) (ha : a < ucnv) (f : ℕ → ℝ) :
    ∑ b ∈ range ucnv, ucT i j a b * f b = ∑ k ∈ range (uccnt i j a), ucT i j a (uclo i j a + k) * f (uclo i j a + k) :=
  sum_block _ _ (uc_fact F hi hj ha).1 fun b hb h => by simp [ucT, ((uc_fact F hi hj ha).2.2 b hb).2.1 h]

theorem uc_dot {i j a k l b} (hi : i < 16) (hj : j < 16) (ha : a < ucnv) (hk : k < 16) (hl : l < 16) (hb : b < ucnv) :
    ucu * ucu * ucdot i j a k l b = ∑ c ∈ range ucnv, ucT i j a c * ucT k l b c := by
  have h := (uc_fact F hi hj ha).1
  --> h : uclo i j a + uccnt i j a ≤ ucnv
  simp only [ucdot]
  --> ⊢ ucu * ucu * fxdec (fxsub (∑ c ∈ range (uccnt i j a), fxint (uct i j a (uclo i j a + c)) (uct k l b (uclo i j a + c))) (uccnt i j a * 562949953421312)) = …
  rw [int_dot (fun c hc => ((uc_fact F hi hj ha).2.2 _ (by omega)).1) fun c hc => ((uc_fact F hk hl hb).2.2 _ (by omega)).1,
    uc_sum F hi hj ha, mul_sum]
  --> ⊢ ∑ i_1 ∈ range (uccnt i j a), ucu * ucu * (fxdec (uct i j a (uclo i j a + i_1)) * fxdec (uct k l b (uclo i j a + i_1))) = ∑ k_1 ∈ range (uccnt i j a), ucT i j a (uclo i j a + k_1) * ucT k l b (uclo i j a + k_1)
  exact pc1 fun _ _ => by unfold ucT; /-> x✝ : x✝¹ ∈ range (uccnt i j a)  ⊢ ucu * ucu * (fxdec (uct i j a (uclo i j a + x✝¹)) * fxdec (uct k l b (uclo i j a + x✝¹))) = ucu * fxdec (uct i j a (uclo i j a + x✝¹)) * (ucu * fxdec (uct k l b (uclo i j a + x✝¹))) -/ ring

include G H

theorem uc_hao {m n} (hm : m < ubn) (hn : n < ubn) :
    form₁ (fun y => -(nuclei.map fun n => n.1 / ‖y - n.2‖).sum) (ubchi m) (ubchi n) = uchao m n := by
  have hp := add_pos (gsa_pos (gfs (ubao m))) (gsa_pos (gfs (ubao n)))
  --> hp : 0 < gsa (gfs (ubao m)) + gsa (gfs (ubao n))
  rw [form₁_eq (by fun_prop) (TF.trial _) (TF.trial _), ← kin_def]
  --> ⊢ (kin (ubchi m)) (ubchi n) + ∫ (x : Space), -(List.map (fun n => n.1 / ‖x - n.2‖) nuclei).sum * (↑(ubchi m) x * ↑(ubchi n) x) = uchao m n
  simp only [uchao, gel_ip G, ef_zero, sub_eq_add_neg (ip _ _)]
  congr 1
  --> ⊢ (kin (ubchi m)) (ubchi n) = (ip (ef (ubao m) 1)) (bf (ubao n))
  · rw [ubchi, ki_bf G]; /-> ⊢ (ip (ef (ubao m) 1)) (ubchi n) = (ip (ef (ubao m) 1)) (bf (ubao n)) -/ rfl
  simp only [← mul_f, ubchi, bf]
  linexp
  rw [mul_pf H G (F.1 _ hm).1 (F.1 _ hn).1 (gsa_pos _) (gsa_pos _)]
  simp only [attraction_eq, TF.smul_f, neg_mul, integral_neg, mul_left_comm (∑ a ∈ range 4, _) (gfn _), integral_const_mul,
    hsum, TF.sum_f, herm_f hp, ← mul_one_div (gncharge _)]
  rw [integral_sum_mul_sum _ _ _ _ fun a _ h _ => ((HermiteGaussian.weight_coulomb.comp (Onto.id.sub_const _)).mul_rapid
    (HermiteGaussian.rapid hp)).integrable]
  simp only [hermiteGauss_coulomb hp, hermiteCoulomb_eq, Matrix.cons_val, PiLp.sub_apply, ax0, ax1, ax2, sub_self, mul_sum, neg_inj]
  sumeq

theorem uc_up (R : ubRange) {p q r s} (hp : p < ubn) (hq : q < ubn) (hr : r < ubn) (hs : s < ubn) (eq : ubcl r s = ubcl p q) :
    Ap (ubX4 (256 * ubqlo (4 * ubpos p q + ubcl p q) + ubpos r s)) (ubunit * JJ ubK (mul (ubsc p) (ubsc q)) (mul (ubsc r) (ubsc s))) 426 := by
  have hk := (F.2.1 p hp q hq).1
  --> hk : ubpos p q < ubpc (ubcl p q)
  have hj := (F.2.1 r hr s hs).1
  --> hj : ubpos r s < ubpc (ubcl r s)
  obtain ⟨hi, e1, e2⟩ := ubrow F (ubcl_lt p q) hk
  --> hi : 4 * ubpos p q + ubcl p q < 4 * ubpc 0;  e1 : (4 * ubpos p q + ubcl p q) % 4 = ubcl p q
  --> e2 : (4 * ubpos p q + ubcl p q) / 4 = ubpos p q
  rw [← ubpair_eq F _ hr hs]
  --> ⊢ Ap … (ubunit * … ((mul (ubsc (ubp1 (ubcl r s) (ubpos r s)))) (ubsc (ubp2 (ubcl r s) (ubpos r s))))) 426
  rw [eq] at hj ⊢
  --> hj : ubpos r s < ubpc (ubcl p q)
  --> ⊢ Ap … (ubunit * … ((mul (ubsc (ubp1 (ubcl p q) (ubpos r s)))) (ubsc (ubp2 (ubcl p q) (ubpos r s))))) 426
  have w : ubpos r s < ubqlw (4 * ubpos p q + ubcl p q) := by rwa [ubqlw, e1, e2, if_pos hk]
  simp only [ubX4, jag (B := 256) (by omega) F.2.2.2.2.2.2.2.1 hi w, Nat.add_sub_cancel_left, if_pos w, e1, e2]
  --> ⊢ Ap (ubF4 (ubcl p q) (ubpos p q) (ubp1 (ubcl p q) (ubpos r s)) (ubp2 (ubcl p q) (ubpos r s))) … 426
  obtain ⟨-, h1, h2, h3, -⟩ := F.2.2.1 _ (ubcl_lt p q) _ hj
  --> h1 : ubp1 (ubcl p q) (ubpos r s) < ubn;  h2 : ubp2 (ubcl p q) (ubpos r s) < ubn
  --> h3 : ubcl (ubp1 (ubcl p q) (ubpos r s)) (ubp2 (ubcl p q) (ubpos r s)) = ubcl p q
  exact ubF4_spec F G H R hp hq h1 h2 h3

omit G H in
theorem uc_scale {p q r s} (hp : p < ubn) (hq : q < ubn) (hr : r < ubn) (hs : s < ubn) :
    JJ ubK (mul (ubmo p) (ubmo q)) (mul (ubmo r) (ubmo s)) =
      ubnu p * ubnu q * ubnu r * ubnu s / ubunit * (ubunit * JJ ubK (mul (ubsc p) (ubsc q)) (mul (ubsc r) (ubsc s))) := by
  have := F.2.2.2.1.1
  --> this : 0 < ubunit
  rw [ubmo_sc F hp, ubmo_sc F hq, ubmo_sc F hr, ubmo_sc F hs]; linexp; /-> ⊢ ubnu s * (ubnu r * (ubnu q * (ubnu p * …))) = ubnu p * ubnu q * ubnu r * ubnu s / ubunit * (ubunit * ((JJ ubK) ((mul (ubsc p)) (ubsc q))) ((mul (ubsc r)) (ubsc s))) -/ field_simp

theorem uc_term (R : ubRange) {p q r s} (hp : p < 16 + ucnv) (hq : q < 16 + ucnv) (hr : r < 16 + ucnv) (hs : s < 16 + ucnv) (y : ℝ) :
    ucG p q r s * y ≤ if ucmatch p q r s = 1 then ucup (ucorb p) (ucorb q) (ucorb r) (ucorb s) y else 0 := by
  have hp := uc_orb F hp
  --> hp : ucorb p < ubn
  have hq := uc_orb F hq
  --> hq : ucorb q < ubn
  have hr := uc_orb F hr
  --> hr : ucorb r < ubn
  have hs := uc_orb F hs
  --> hs : ucorb s < ubn
  unfold ucG
  --> ⊢ (if ucspin p = ucspin q ∧ ucspin r = ucspin s then ((JJ ubK) ((mul (ubmo (ucorb p))) (ubmo (ucorb q)))) ((mul (ubmo (ucorb r))) (ubmo (ucorb s))) else 0) * y ≤ …
  by_cases h : ucspin p = ucspin q ∧ ucspin r = ucspin s
  --> h : ucspin p = ucspin q ∧ ucspin r = ucspin s
  · by_cases e : ubcl (ucorb r) (ucorb s) = ubcl (ucorb p) (ucorb q)
    --> e : ubcl (ucorb r) (ucorb s) = ubcl (ucorb p) (ucorb q)
    · rw [if_pos h, if_pos (by simp [ucmatch, h, e]), uc_scale F hp hq hr hs, mul_assoc, ucup]
      --> ⊢ ubnu (ucorb p) * ubnu (ucorb q) * ubnu (ucorb r) * ubnu (ucorb s) / ubunit * (ubunit * ((JJ ubK) ((mul (ubsc (ucorb p))) (ubsc (ucorb q)))) ((mul (ubsc (ucorb r))) (ubsc (ucorb s))) * y) ≤ ubnu (ucorb p) * ubnu (ucorb q) * ubnu (ucorb r) * ubnu (ucorb s) / ubunit * (fxdec (ubX4 (256 * ubqlo (4 * ubpos (ucorb p) (ucorb q) + ubcl (ucorb p) (ucorb q)) + ubpos (ucorb r) (ucorb s))) * y + 426 * |y|)
      exact mul_le_mul_of_nonneg_left ((uc_up G H F R hp hq hr hs e).le y)
        (div_pos (mul_pos (mul_pos (mul_pos (ubnu_pos _) (ubnu_pos _)) (ubnu_pos _)) (ubnu_pos _)) F.2.2.2.1.1).le
    --> e : ¬ubcl (ucorb r) (ucorb s) = ubcl (ucorb p) (ucorb q)
    · simp [ucmatch, e, ubparity F G H hp hq hr hs (Ne.symm e)]
  --> h : ¬(ucspin p = ucspin q ∧ ucspin r = ucspin s)
  · simp [ucmatch, ← and_assoc, h]

theorem uc_rung (R : ubRange) {i j a c} (hi : i < 16) (ji : j < i) (ha : a < ucnv) (hc : c < ucnv) (sp : ucspin (16 + a) = ucspin (16 + c)) :
    ∑ b ∈ range ucnv, ucT i j a b * ∑ d ∈ range ucnv, ucT i j c d * ucG (16 + a) (16 + c) (16 + b) (16 + d) ≤
      ucu * ucu * ubnu (ucorb (16 + a)) * ubnu (ucorb (16 + c)) / ubunit * ucrung i j a c := by
  have hj : j < 16 := by omega
  obtain ⟨a1, -, a3⟩ := uc_fact F hi hj ha
  --> a1 : uclo i j a + uccnt i j a ≤ ucnv
  --> a3 : ∀ b < ucnv, uct i j a b < 47000000 ∧ (b < uclo i j a ∨ uclo i j a + uccnt i j a ≤ b → fxdec (uct i j a b) = 0) ∧ (¬(b < uclo i j a ∨ uclo i j a + uccnt i j a ≤ b) → ucspin i + ucspin j = ucspin (16 + a) + ucspin (16 + b) ∧ ubcl (ucorb i) (ucorb j) = ubcl (ucorb (16 + a)) (ucorb (16 + b)))
  obtain ⟨c1, c2, c3⟩ := uc_fact F hi hj hc
  --> c1 : uclo i j c + uccnt i j c ≤ ucnv;  c2 : uccnt i j c ≤ 120
  --> c3 : ∀ b < ucnv, uct i j c b < 47000000 ∧ (b < uclo i j c ∨ uclo i j c + uccnt i j c ≤ b → fxdec (uct i j c b) = 0) ∧ (¬(b < uclo i j c ∨ uclo i j c + uccnt i j c ≤ b) → ucspin i + ucspin j = ucspin (16 + c) + ucspin (16 + b) ∧ ubcl (ucorb i) (ucorb j) = ubcl (ucorb (16 + c)) (ucorb (16 + b)))
  have O {a} (ha : a < ucnv) := uc_orb F (p := 16 + a) (by omega)
  --> O : ∀ {a : ℕ}, a < ucnv → ucorb (16 + a) < ubn
  have S : 0 < ucsc i j c := scale_pos _ _
  have U := F.2.2.2.1.1
  --> U : 0 < ubunit
  simp only [ucrung]
  rw [uc_sum F hi hj ha, mul_sum, mul_sum]
  refine rle fun k hk => ?_
  --> k : ℕ;  hk : k < uccnt i j a  ⊢ (long)
  have hb : uclo i j a + k < ucnv := by omega
  have lab := (a3 _ hb).2.2 (by omega)
  --> lab : ucspin i + ucspin j = ucspin (16 + a) + ucspin (16 + (uclo i j a + k)) ∧ ubcl (ucorb i) (ucorb j) = ubcl (ucorb (16 + a)) (ucorb (16 + (uclo i j a + k)))
  --> ⊢ (long)
  generalize uclo i j a + k = b at hb lab
  --> b : ℕ;  hb : b < ucnv
  --> lab : ucspin i + ucspin j = ucspin (16 + a) + ucspin (16 + b) ∧ ubcl (ucorb i) (ucorb j) = ubcl (ucorb (16 + a)) (ucorb (16 + b))
  --> ⊢ … ≤ … * (ucsc i j c * if uct i j a b < 2 then 0 else ubnu (ucorb (16 + b)) * (fxdec (fxsub (∑ k ∈ range (uccnt i j c), fxterm (uccoef c i j k) (ubX4 (256 * ubqlo (4 * ucpos a c + ubcl (ucorb (16 + a)) (ucorb (16 + c))) + ucpos b (uclo i j c + k)))) (∑ k ∈ range (uccnt i j c), uccoef c i j k / 2)) * fxdec (uct i j a b) + 1600 * |fxdec (uct i j a b)|))
  split
  --> h✝ : uct i j a b < 2  ⊢ … ≤ … * (ucsc i j c * 0)
  · simp [ucT, dec_small ‹_›]
  --> h✝ : ¬uct i j a b < 2  ⊢ … ≤ … * (ucsc i j c * (ubnu (ucorb (16 + b)) * …))
  have lab2 {k} (hk : k < uccnt i j c) : ucspin (16 + b) = ucspin (16 + (uclo i j c + k)) ∧
      ubcl (ucorb (16 + b)) (ucorb (16 + (uclo i j c + k))) = ubcl (ucorb (16 + a)) (ucorb (16 + c)) := by
    have := (c3 (uclo i j c + k) (by omega)).2.2 (by omega)
    --> this : ucspin i + ucspin j = ucspin (16 + c) + ucspin (16 + (uclo i j c + k)) ∧ ubcl (ucorb i) (ucorb j) = ubcl (ucorb (16 + c)) (ucorb (16 + (uclo i j c + k)))
    clear * - this lab sp
    have e := lab.2.symm.trans this.2
    --> e : ubcl (ucorb (16 + a)) (ucorb (16 + b)) = ubcl (ucorb (16 + c)) (ucorb (16 + (uclo i j c + k)))
    refine ⟨by omega, ?_⟩
    --> ⊢ ubcl (ucorb (16 + b)) (ucorb (16 + (uclo i j c + k))) = ubcl (ucorb (16 + a)) (ucorb (16 + c))
    exact xor_swap e
  have c2' : (uccnt i j c : ℝ) ≤ 120 := by exact_mod_cast c2
  have A0 (k) (hk : k < uccnt i j c) := uc_up G H F R (O ha) (O hc) (O hb) (O (a := uclo i j c + k) (by omega)) (lab2 hk).2
  --> A0 : ∀ k < uccnt i j c, Ap (ubX4 (256 * ubqlo (4 * ubpos (ucorb (16 + a)) (ucorb (16 + c)) + ubcl (ucorb (16 + a)) (ucorb (16 + c))) + ubpos (ucorb (16 + b)) (ucorb (16 + (uclo i j c + k))))) (ubunit * ((JJ ubK) ((mul (ubsc (ucorb (16 + a)))) (ubsc (ucorb (16 + c))))) ((mul (ubsc (ucorb (16 + b)))) (ubsc (ucorb (16 + (uclo i j c + k)))))) 426
  have A1 (k) (hk : k < uccnt i j c) : uccoef c i j k = fxenc (fxone *
      (fxdec (uct i j c (uclo i j c + k)) * ubnu (ucorb (16 + (uclo i j c + k))) / ucsc i j c)) := by rw [uccoef, if_pos ⟨ji, hk⟩]
  have A2 := scale_spec (uccnt i j c) fun k => fxdec (uct i j c (uclo i j c + k)) * ubnu (ucorb (16 + (uclo i j c + k)))
  --> A2 : ∑ k ∈ range (uccnt i j c), |fxdec (uct i j c (uclo i j c + k)) * ubnu (ucorb (16 + (uclo i j c + k))) / (1.001 * ∑ k ∈ range (uccnt i j c), |fxdec (uct i j c (uclo i j c + k)) * ubnu (ucorb (16 + (uclo i j c + k)))| + 1e-9)| ≤ 0.9999
  rw [← ucsc] at A2
  --> A2 : ∑ k ∈ range (uccnt i j c), |… / ucsc i j c| ≤ 0.9999
  have A := ((Ap.lin A1 A2 A0 (by norm_num) (by norm_num)).mono (e' := 1600) (by linarith only [c2'])).le (fxdec (uct i j a b))
  clear A0 A1 A2
  simp only [ucpos]
  --> ⊢ … ≤ … * (ucsc i j c * (ubnu (ucorb (16 + b)) * (fxdec (fxsub (∑ k ∈ range (uccnt i j c), fxterm (uccoef c i j k) (ubX4 (256 * ubqlo (4 * ubpos (ucorb (16 + a)) (ucorb (16 + c)) + …) + ubpos (ucorb (16 + b)) (ucorb (16 + (uclo i j c + k)))))) …) * fxdec (uct i j a b) + 1600 * |fxdec (uct i j a b)|)))
  generalize fxdec (fxsub _ _) = Z at A ⊢
  --> Z : ℝ
  --> A : (∑ k ∈ range (uccnt i j c), fxdec (uct i j c (uclo i j c + k)) * ubnu (ucorb (16 + (uclo i j c + k))) / ucsc i j c * (ubunit * ((JJ ubK) ((mul (ubsc (ucorb (16 + a)))) (ubsc (ucorb (16 + c))))) ((mul (ubsc (ucorb (16 + b)))) (ubsc (ucorb (16 + (uclo i j c + k))))))) * fxdec (uct i j a b) ≤ Z * fxdec (uct i j a b) + 1600 * |fxdec (uct i j a b)|
  --> ⊢ … ≤ … * (ucsc i j c * (ubnu (ucorb (16 + b)) * (Z * fxdec (uct i j a b) + 1600 * |fxdec (uct i j a b)|)))
  have P : 0 ≤ ucu * ucu * (ubnu (ucorb (16 + a)) * ubnu (ucorb (16 + c)) / ubunit * ucsc i j c * ubnu (ucorb (16 + b))) :=
    mul_nonneg (mul_self_nonneg _) (mul_pos (mul_pos (div_pos (mul_pos (ubnu_pos _) (ubnu_pos _)) U) S) (ubnu_pos _)).le
  refine le_of_eq_of_le ?_ ((mul_le_mul_of_nonneg_left A P).trans_eq (by ring))
  --> ⊢ … = ucu * ucu * (ubnu (ucorb (16 + a)) * ubnu (ucorb (16 + c)) / ubunit * ucsc i j c * ubnu (ucorb (16 + b))) * ((∑ k ∈ range (uccnt i j c), fxdec (uct i j c (uclo i j c + k)) * ubnu (ucorb (16 + (uclo i j c + k))) / ucsc i j c * (ubunit * ((JJ ubK) ((mul (ubsc (ucorb (16 + a)))) (ubsc (ucorb (16 + c))))) ((mul (ubsc (ucorb (16 + b)))) (ubsc (ucorb (16 + (uclo i j c + k))))))) * fxdec (uct i j a b))
  rw [uc_sum F hi hj hc, sum_mul, mul_sum, mul_sum (range (uccnt i j c)) _ (ucu * ucu * _)]
  --> ⊢ ∑ i_1 ∈ range (uccnt i j c), ucT i j a b * (ucT i j c (uclo i j c + i_1) * ucG (16 + a) (16 + c) (16 + b) (16 + (uclo i j c + i_1))) = ∑ i_1 ∈ range (uccnt i j c), … * (fxdec (uct i j c (uclo i j c + i_1)) * ubnu (ucorb (16 + (uclo i j c + i_1))) / ucsc i j c * (ubunit * … ((mul (ubsc (ucorb (16 + b)))) (ubsc (ucorb (16 + (uclo i j c + i_1)))))) * fxdec (uct i j a b))
  refine rc fun k hk => ?_
  --> hk✝ : k✝ < uccnt i j a;  hk : k < uccnt i j c
  --> ⊢ ucT i j a b * (ucT i j c (uclo i j c + k) * ucG (16 + a) (16 + c) (16 + b) (16 + (uclo i j c + k))) = … * (fxdec (uct i j c (uclo i j c + k)) * ubnu (ucorb (16 + (uclo i j c + k))) / ucsc i j c * (ubunit * … ((mul (ubsc (ucorb (16 + b)))) (ubsc (ucorb (16 + (uclo i j c + k)))))) * fxdec (uct i j a b))
  rw [ucG, if_pos ⟨sp, (lab2 hk).1⟩, uc_scale F (O ha) (O hc) (O hb) (O (by omega)), ucT, ucT]
  generalize JJ ubK _ _ = J
  --> J : ℝ
  --> ⊢ ucu * fxdec (uct i j a b) * (ucu * fxdec (uct i j c (uclo i j c + k)) * (… * ubnu (ucorb (16 + b)) * … / ubunit * (ubunit * J))) = ucu * ucu * (ubnu (ucorb (16 + a)) * ubnu (ucorb (16 + c)) / ubunit * ucsc i j c * ubnu (ucorb (16 + b))) * (fxdec (uct i j c (uclo i j c + k)) * ubnu (ucorb (16 + (uclo i j c + k))) / ucsc i j c * (ubunit * J) * fxdec (uct i j a b))
  clear * - S U
  field_simp

omit G H F in
theorem ucbound_eq : ucbound 0 = @ite _ ubRange (by unfold ubRange; infer_instance) (ucenergy 0) 0 := by
  unfold ucbound
  rfl

theorem upper (U : Upper.Facts) : quantity ≤ ucresult := by
  have R : ubRange := by
    by_contra h
    --> h : ¬ubRange  ⊢ False
    simpa [ucresult, ucbound_eq, h] using U.1.2
  have M := F.2.2.2.2.2.2.2.2.2.1
  --> M : ∀ p < 16 + ucnv, ucorb p < ubn ∧ ucspin p < 2 ∧ (16 ≤ p ∨ ucspin p = if p < 11 then 0 else 1) ∧ ∀ q < 16 + ucnv, p = q ∨ ucspin p ≠ ucspin q ∨ ucorb p ≠ ucorb q
  have hb : CI.SpinOrbitals (16 + ucnv) ucspin fun p => (ubmo (ucorb p)).f := by
    refine ⟨fun _ _ => TF.trial _, fun p hp q hq e => ?_⟩
    --> p : ℕ;  hp : p < 16 + ucnv;  q : ℕ;  hq : q < 16 + ucnv;  e : ucspin p = ucspin q
    --> ⊢ ∫ (y : Space), ↑(ubmo (ucorb p)) y * ↑(ubmo (ucorb q)) y = if p = q then 1 else 0
    rw [← ip_def, ubmo_ortho F G (uc_orb F hp) (uc_orb F hq)]
    --> ⊢ (if ucorb p = ucorb q then 1 else 0) = if p = q then 1 else 0
    rcases (M p hp).2.2.2 q hq with h | h | h
    --> h : p = q
    · simp [h]
    --> h : ucspin p ≠ ucspin q
    · exact (h e).elim
    --> h : ucorb p ≠ ucorb q
    · rw [if_neg h, if_neg fun e => h (by rw [e])]
  have ref : Cid.ref 16 ∈ CI.sector (16 + ucnv) ucspin 11 5 := by
    have e (s) : {p ∈ range 16 | ucspin p = s} = {p ∈ range 16 | (if p < 11 then 0 else 1) = s} :=
      filter_congr fun p hp => by
        --> s p : ℕ;  hp : p ∈ range 16  ⊢ ucspin p = s ↔ (if p < 11 then 0 else 1) = s
        have := mem_range.1 hp
        --> this : p < 16
        rw [(M p (by omega)).2.2.1.resolve_left (by omega)]
    exact CI.basis_mem ⟨by simp, by simp, by rw [e]; decide, by rw [e]; /-> ⊢ #({p ∈ range 16 | (if p < 11 then 0 else 1) = 1}) = 5 -/ decide⟩
  have sec : Cid.ref 16 + Cid.dbl 16 ucnv ucT ∈ CI.sector (16 + ucnv) ucspin 11 5 := by
    refine add_mem ref (sum_mem fun i hi => sum_mem fun j hj => sum_mem fun a ha => sum_mem fun b hb => ?_)
    --> i : ℕ;  hi : i ∈ range 16;  j : ℕ;  hj : j ∈ range 16;  a : ℕ;  ha : a ∈ range ucnv;  b : ℕ
    --> hb : b ∈ range ucnv
    --> ⊢ (ucT i j a b / 4) • (CI.cre (16 + a)) ((CI.cre (16 + b)) ((CI.ann j) ((CI.ann i) (Cid.ref 16)))) ∈ CI.sector (16 + ucnv) ucspin 11 5
    rw [mem_range] at hi hj ha hb
    --> hi : i < 16;  hj : j < 16;  ha : a < ucnv;  hb : b < ucnv
    obtain ⟨-, h1, h2⟩ := (uc_fact F hi hj ha).2.2 b hb
    --> h1 : b < uclo i j a ∨ uclo i j a + uccnt i j a ≤ b → fxdec (uct i j a b) = 0
    --> h2 : ¬(b < uclo i j a ∨ uclo i j a + uccnt i j a ≤ b) → ucspin i + ucspin j = ucspin (16 + a) + ucspin (16 + b) ∧ ubcl (ucorb i) (ucorb j) = ubcl (ucorb (16 + a)) (ucorb (16 + b))
    by_cases h : b < uclo i j a ∨ uclo i j a + uccnt i j a ≤ b
    --> h : b < uclo i j a ∨ uclo i j a + uccnt i j a ≤ b
    · simp [ucT, h1 h]
    --> h : ¬(b < uclo i j a ∨ uclo i j a + uccnt i j a ≤ b)
    have key {i j} (hi : i < 16) (hj : j < 16) (e1 : ucspin (16 + a) = ucspin j) (e2 : ucspin (16 + b) = ucspin i) :
        CI.cre (16 + a) (CI.cre (16 + b) (CI.ann j (CI.ann i (Cid.ref 16)))) ∈ CI.sector (16 + ucnv) ucspin 11 5 := by
      have := CI.excite_mem (CI.excite_mem ref (by omega) e2) (by omega) e1
      --> this : (CI.cre (16 + a)) ((CI.ann j) ((CI.cre (16 + b)) ((CI.ann i) (Cid.ref 16)))) ∈ CI.sector (16 + ucnv) ucspin 11 5
      simpa [CI.ann_cre, show j ≠ 16 + b by omega] using this
    refine Submodule.smul_mem _ _ ?_
    --> ⊢ … ∈ CI.sector (16 + ucnv) ucspin 11 5
    have e := (h2 h).1
    --> e : ucspin i + ucspin j = ucspin (16 + a) + ucspin (16 + b)
    have := uc_spin F (p := i) (by omega)
    --> this : ucspin i < 2
    have := uc_spin F (p := j) (by omega)
    --> this : ucspin j < 2
    have := uc_spin F (p := 16 + a) (by omega)
    --> this : ucspin (16 + a) < 2
    have := uc_spin F (p := 16 + b) (by omega)
    --> this : ucspin (16 + b) < 2
    by_cases e1 : ucspin (16 + a) = ucspin j
    --> e1 : ucspin (16 + a) = ucspin j
    · exact key hi hj e1 (by omega)
    --> e1 : ¬ucspin (16 + a) = ucspin j
    · rw [CI.ann_ann]; /-> ⊢ (CI.cre (16 + a)) ((CI.cre (16 + b)) (-(CI.ann i) ((CI.ann j) (Cid.ref 16)))) ∈ CI.sector (16 + ucnv) ucspin 11 5 -/ simpa using key hj hi (by omega) (by omega)
  have E := elements_molecule 16 11 nuclei
  --> E : Elements (form (molecule 16 11 nuclei)) (nuclearRepulsion nuclei) (form₁ fun y => -(List.map (fun n => n.1 / ‖y - n.2‖) nuclei).sum) fun ρ σ => ∫ (y : Space) (z : Space), ρ y * σ z / ‖y - z‖
  have dl (i j) : Cid.dl i j = ucdelta i j := rfl
  obtain ⟨e1, e2⟩ := Cid.energy (uc_anti F) ucspin (nuclearRepulsion nuclei)
    (fun p q => form₁ (fun y => -(nuclei.map fun n => n.1 / ‖y - n.2‖).sum) (ubmo (ucorb p)) (ubmo (ucorb q)))
    (fun p q r s => ∫ y, ∫ z, ((ubmo (ucorb p)).f * (ubmo (ucorb q)).f) y * ((ubmo (ucorb r)).f * (ubmo (ucorb s)).f) z / ‖y - z‖)
    (g := ucG) (rg := ucring) (oo := ucoo) (av := ucav) (ao := ucao) (N := ucnorm) (fun _ _ => rfl)
    (fun p q r s => by simp only [ucG, JJ_def, ubK, coulK, mul_f, Pi.mul_apply, mul_one_div])
    (fun p q r s => by simp only [ucG, eq_comm (a := ucspin p), mul_sym (ubmo (ucorb p))])
    (fun p q r s => by unfold ucG; rw [JJ_sym]; /-> p q r s : ℕ  ⊢ (if ucspin p = ucspin q ∧ ucspin r = ucspin s then ((JJ ubK) ((mul (ubmo (ucorb r))) (ubmo (ucorb s)))) ((mul (ubmo (ucorb p))) (ubmo (ucorb q))) else 0) = if ucspin r = ucspin s ∧ ucspin p = ucspin q then ((JJ ubK) ((mul (ubmo (ucorb r))) (ubmo (ucorb s)))) ((mul (ubmo (ucorb p))) (ubmo (ucorb q))) else 0 -/ simp only [and_comm])
    (fun a ha i hi b hb j hj => by rw [ucring, mul_sum]; /-> a : ℕ;  ha : a < ucnv;  i : ℕ;  hi : i < 16;  b : ℕ;  hb : b < ucnv;  j : ℕ;  hj : j < 16  ⊢ ∑ i_1 ∈ range 16, ucu * ucu * ucdot i i_1 a j i_1 b = ∑ k ∈ range 16, ∑ c ∈ range ucnv, ucT i k a c * ucT j k b c -/ exact rc fun k hk => uc_dot F hi hk ha hj hk hb)
    (fun i hi j hj k hk l hl => by rw [ucoo, mul_sum, rc fun a ha => uc_dot F hi hj ha hk hl ha])
    (fun _ _ => rfl) (fun _ _ => rfl) rfl
  --> e1 : ((CI.dot (16 + ucnv)) (Cid.ref 16 + Cid.dbl 16 ucnv ucT)) (Cid.ref 16 + Cid.dbl 16 ucnv ucT) = ucnorm
  have N := (CI.overlap_wave (N := 16) hb rfl sec sec).trans e1
  --> N : ∫ (x : Config 16), CI.wave 16 11 (16 + ucnv) ucspin (fun p => ↑(ubmo (ucorb p))) (Cid.ref 16 + Cid.dbl 16 ucnv ucT) x * CI.wave 16 11 (16 + ucnv) ucspin (fun p => ↑(ubmo (ucorb p))) (Cid.ref 16 + Cid.dbl 16 ucnv ucT) x = ucnorm
  simp only [← sq] at N
  --> N : ∫ (x : Config 16), … ^ 2 = ucnorm
  refine (regular_molecule 16 11 nuclei).groundEnergy_le ((smoothable_pauli 11).admits (CI.trial_wave hb) CI.pauli_wave) (N ▸ U.1.1) ?_
  --> ⊢ (molecule 16 11 nuclei).energy (CI.wave 16 11 (16 + ucnv) ucspin (fun p => ↑(ubmo (ucorb p))) (Cid.ref 16 + Cid.dbl 16 ucnv ucT)) ≤ ucresult * ∫ (x : Config 16), CI.wave 16 11 (16 + ucnv) ucspin (fun p => ↑(ubmo (ucorb p))) (Cid.ref 16 + Cid.dbl 16 ucnv ucT) x ^ 2
  rw [N, ucresult, div_mul_cancel₀ _ U.1.1.ne', ucbound_eq, if_pos R, ← form_self, CI.element_wave E hb rfl sec sec, e2, ucenergy, enuc_eq]
  have one {p q} (hp : p < 16 + ucnv) (hq : q < 16 + ucnv) : (if ucspin p = ucspin q then
      form₁ (fun y => -(nuclei.map fun n => n.1 / ‖y - n.2‖).sum) (ubmo (ucorb p)) (ubmo (ucorb q)) else 0) = uch p q := by
    have f (p) : (ubmo p).f = fun x => ∑ m ∈ range ubn, ubU p m * ubchi m x := by ext; /-> x✝ : Space  ⊢ ↑(ubmo p) x✝ = ∑ m ∈ range ubn, ubU p m * ↑(ubchi m) x✝ -/ simp [ubmo]
    rw [uch, f, f, form₁_sum_sum (by fun_prop) _ _ _ _ (fun _ _ => TF.trial _) fun _ _ => TF.trial _, uchmo]
    --> ⊢ (if ucspin p = ucspin q then ∑ i ∈ range ubn, ∑ j ∈ range ubn, ubU (ucorb p) i * form₁ … ↑(ubchi i) ↑(ubchi j) * ubU (ucorb q) j else 0) = if ucspin p = ucspin q then ∑ m ∈ range ubn, ubU (ucorb p) m * uchhalf m (ucorb q) else 0
    congr 1
    --> ⊢ ∑ i ∈ range ubn, ∑ j ∈ range ubn, ubU (ucorb p) i * form₁ (fun y => -(List.map (fun n => n.1 / ‖y - n.2‖) nuclei).sum) ↑(ubchi i) ↑(ubchi j) * ubU (ucorb q) j = ∑ m ∈ range ubn, ubU (ucorb p) m * uchhalf m (ucorb q)
    refine rc fun m hm => ?_
    --> m : ℕ;  hm : m < ubn
    --> ⊢ ∑ j ∈ range ubn, ubU (ucorb p) m * form₁ … ↑(ubchi m) ↑(ubchi j) * ubU (ucorb q) j = …
    rw [uchhalf, mul_sum]
    --> ⊢ … = ∑ i ∈ range ubn, ubU (ucorb p) m * (uchao m i * ubU (ucorb q) i)
    exact rc fun n hn => by rw [uc_hao G H F hm hn, mul_assoc]
  refine add_le_add (add_le_add (add_le_add (add_le_add (add_le_add (add_le_add le_rfl ?_) ?_) ?_) ?_) ?_) ?_
  --> ⊢ ∑ i ∈ range 16, ∑ j ∈ range 16, (if ucspin i = ucspin j then form₁ (fun y => -(List.map (fun n => n.1 / ‖y - n.2‖) nuclei).sum) ↑(ubmo (ucorb i)) ↑(ubmo (ucorb j)) else 0) * (Cid.dl i j * ucnorm - ucao j i) ≤ ∑ i ∈ range 16, ∑ j ∈ range 16, uch i j * (ucdelta i j * ucnorm - ucao j i)
  · exact rle fun i hi => rle fun j hj => by rw [one (by omega) (by omega)]; /-> i : ℕ;  hi : i < 16;  j : ℕ;  hj : j < 16  ⊢ uch i j * (Cid.dl i j * ucnorm - ucao j i) ≤ uch i j * (ucdelta i j * ucnorm - ucao j i) -/ rfl
  --> ⊢ ∑ a ∈ range ucnv, ∑ b ∈ range ucnv, (if ucspin (16 + a) = ucspin (16 + b) then form₁ (fun y => -(List.map (fun n => n.1 / ‖y - n.2‖) nuclei).sum) ↑(ubmo (ucorb (16 + a))) ↑(ubmo (ucorb (16 + b))) else 0) * ucav a b ≤ ∑ a ∈ range ucnv, ∑ b ∈ range ucnv, uch (16 + a) (16 + b) * ucav a b
  · exact rle fun i hi => rle fun j hj => by rw [one (by omega) (by omega)]
  · exact div_le_div_of_nonneg_right (rle fun p hp => rle fun q hq => rle fun r hr => rle fun s hs =>
      uc_term G H F R (by omega) (by omega) (by omega) (by omega) _) zero_le_two
  --> ⊢ ∑ i ∈ range 16, ∑ j ∈ range 16, ∑ a ∈ range ucnv, ∑ b ∈ range ucnv, ucG i (16 + a) j (16 + b) * (ucT i j a b - (Cid.dl i j * ucav b a - ucring b j a i)) ≤ ∑ i ∈ range 16, ∑ j ∈ range 16, ∑ a ∈ range ucnv, ∑ b ∈ range ucnv, if ucmatch i (16 + a) j (16 + b) = 1 then ucup (ucorb i) (ucorb (16 + a)) (ucorb j) (ucorb (16 + b)) (ucu * fxdec (uct i j a b) - ucg i b j a) else 0
  · exact rle fun p hp => rle fun q hq => rle fun r hr => rle fun s hs => uc_term G H F R (by omega) (by omega) (by omega) (by omega) _
  --> ⊢ ∑ i ∈ range 16, ∑ j ∈ range 16, ∑ a ∈ range ucnv, ∑ b ∈ range ucnv, ucG i j (16 + a) (16 + b) * (Cid.dl i j * ucav a b - ucring a j b i) ≤ ∑ i ∈ range 16, ∑ j ∈ range 16, ∑ a ∈ range ucnv, ∑ b ∈ range ucnv, if ucmatch i j (16 + a) (16 + b) = 1 then ucup (ucorb i) (ucorb j) (ucorb (16 + a)) (ucorb (16 + b)) (ucg i a j b) else 0
  · exact rle fun p hp => rle fun q hq => rle fun r hr => rle fun s hs => uc_term G H F R (by omega) (by omega) (by omega) (by omega) _
  --> ⊢ (∑ a ∈ range ucnv, ∑ c ∈ range ucnv, ∑ b ∈ range ucnv, ∑ d ∈ range ucnv, ucG (16 + a) (16 + c) (16 + b) (16 + d) * ((∑ i ∈ range 16, ∑ j ∈ range 16, ucT i j a b * ucT i j c d) / 2)) / 2 ≤ (∑ a ∈ range ucnv, ∑ c ∈ range ucnv, if ucspin (16 + a) = ucspin (16 + c) then ucu * ucu * ubnu (ucorb (16 + a)) * ubnu (ucorb (16 + c)) / ubunit * ∑ i ∈ range 16, ∑ j ∈ range i, ucrung i j a c else 0) / 2
  refine div_le_div_of_nonneg_right (rle fun a ha => rle fun c hc => ?_) zero_le_two
  --> a : ℕ;  ha : a < ucnv;  c : ℕ;  hc : c < ucnv
  --> ⊢ ∑ b ∈ range ucnv, ∑ d ∈ range ucnv, ucG (16 + a) (16 + c) (16 + b) (16 + d) * ((∑ i ∈ range 16, ∑ j ∈ range 16, ucT i j a b * ucT i j c d) / 2) ≤ if ucspin (16 + a) = ucspin (16 + c) then ucu * ucu * ubnu (ucorb (16 + a)) * ubnu (ucorb (16 + c)) / ubunit * ∑ i ∈ range 16, ∑ j ∈ range i, ucrung i j a c else 0
  split
  swap
  --> h✝ : ¬ucspin (16 + a) = ucspin (16 + c)
  --> ⊢ ∑ b ∈ range ucnv, ∑ d ∈ range ucnv, ucG (16 + a) (16 + c) (16 + b) (16 + d) * ((∑ i ∈ range 16, ∑ j ∈ range 16, ucT i j a b * ucT i j c d) / 2) ≤ 0
  · simp only [ucG, if_neg (not_and_of_not_left _ ‹_›), zero_mul, sum_const_zero, le_refl]
  --> h✝ : ucspin (16 + a) = ucspin (16 + c)
  --> ⊢ ∑ b ∈ range ucnv, ∑ d ∈ range ucnv, ucG (16 + a) (16 + c) (16 + b) (16 + d) * ((∑ i ∈ range 16, ∑ j ∈ range 16, ucT i j a b * ucT i j c d) / 2) ≤ ucu * ucu * ubnu (ucorb (16 + a)) * ubnu (ucorb (16 + c)) / ubunit * ∑ i ∈ range 16, ∑ j ∈ range i, ucrung i j a c
  have A := uc_anti F
  --> A : Cid.Anti 16 ucnv ucT
  have L := sum_lower (fun i j => ∑ b ∈ range ucnv, ucT i j a b * ∑ d ∈ range ucnv, ucT i j c d * ucG (16 + a) (16 + c) (16 + b) (16 + d)) 16
    (fun i hi j hj => rc fun b hb => by
      --> i : ℕ;  hi : i < 16;  j : ℕ;  hj : j < 16;  b : ℕ;  hb : b < ucnv
      --> ⊢ ucT i j a b * ∑ d ∈ range ucnv, ucT i j c d * … = ucT j i a b * ∑ d ∈ range ucnv, ucT j i c d * ucG (16 + a) (16 + c) (16 + b) (16 + d)
      simp only [mul_sum]; /-> ⊢ ∑ i_1 ∈ range ucnv, ucT i j a b * (ucT i j c i_1 * ucG (16 + a) (16 + c) (16 + b) (16 + i_1)) = ∑ i_1 ∈ range ucnv, ucT j i a b * (ucT j i c i_1 * ucG (16 + a) (16 + c) (16 + b) (16 + i_1)) -/ exact rc fun d hd => by rw [(A i hi j hj a ha b hb).1, (A i hi j hj c hc d hd).1]; /-> d : ℕ;  hd : d < ucnv  ⊢ ucT i j a b * (ucT i j c d * ucG (16 + a) (16 + c) (16 + b) (16 + d)) = -ucT i j a b * (-ucT i j c d * ucG (16 + a) (16 + c) (16 + b) (16 + d)) -/ ring)
    fun i hi => rz fun b hb => by rw [show ucT i i a b = 0 by linarith [(A i hi i hi a ha b hb).1], zero_mul]
  --> L : ∑ i ∈ range 16, ∑ j ∈ range 16, ∑ b ∈ range ucnv, ucT i j a b * ∑ d ∈ range ucnv, ucT i j c d * ucG (16 + a) (16 + c) (16 + b) (16 + d) = 2 * ∑ i ∈ range 16, ∑ j ∈ range i, ∑ b ∈ range ucnv, ucT i j a b * ∑ d ∈ range ucnv, ucT i j c d * ucG (16 + a) (16 + c) (16 + b) (16 + d)
  refine le_of_eq_of_le (Eq.trans ?_ ((div_eq_iff two_ne_zero).2 (L.trans (mul_comm _ _)))) ?_
  --> ⊢ … = (∑ i ∈ range 16, ∑ j ∈ range 16, ∑ b ∈ range ucnv, ucT i j a b * ∑ d ∈ range ucnv, ucT i j c d * ucG (16 + a) (16 + c) (16 + b) (16 + d)) / 2
  · simp only [sum_div, mul_sum]
    --> ⊢ ∑ x ∈ range ucnv, ∑ x_1 ∈ range ucnv, ∑ x_2 ∈ range 16, ∑ i ∈ range 16, ucG (16 + a) (16 + c) (16 + x) (16 + x_1) * (ucT x_2 i a x * ucT x_2 i c x_1 / 2) = ∑ x ∈ range 16, ∑ x_1 ∈ range 16, ∑ x_2 ∈ range ucnv, ∑ i ∈ range ucnv, ucT x x_1 a x_2 * (ucT x x_1 c i * ucG (16 + a) (16 + c) (16 + x_2) (16 + i)) / 2
    refine pc3 fun _ _ => pc3 fun _ _ => pc1 fun _ _ => pc1 fun _ _ => by ring
  --> ⊢ ∑ i ∈ range 16, ∑ j ∈ range i, ∑ b ∈ range ucnv, ucT i j a b * ∑ d ∈ range ucnv, ucT i j c d * … ≤ …
  · rw [mul_sum]
    --> ⊢ … ≤ ∑ i ∈ range 16, … * ∑ j ∈ range i, ucrung i j a c
    refine rle fun i hi => ?_
    --> i : ℕ;  hi : i < 16
    --> ⊢ ∑ j ∈ range i, ∑ b ∈ range ucnv, ucT i j a b * ∑ d ∈ range ucnv, ucT i j c d * ucG (16 + a) (16 + c) (16 + b) (16 + d) ≤ ucu * ucu * ubnu (ucorb (16 + a)) * ubnu (ucorb (16 + c)) / ubunit * ∑ j ∈ range i, ucrung i j a c
    rw [mul_sum]
    --> ⊢ … ≤ ∑ i_1 ∈ range i, … * ucrung i i_1 a c
    exact rle fun j hj => uc_rung G H F R hi hj ha hc ‹_›

end LB
end
end

-- Module Car
section
/-! Inequalities between the density matrices of fermions. -/
noncomputable section
namespace LB
open Finset QM
open scoped RealInnerProductSpace
open Numerics (psd)

def dl (p q : ℕ) : ℝ := if p = q then 1 else 0
theorem dl_sym (p q) : dl p q = dl q p := by simp [dl, eq_comm]
def cnt (s : ℕ) : ℝ := spinCount 16 11 s

/-- A state, and `M` modes. Even modes have spin up. -/
structure Modes (M : ℕ) where
  Ψ : Fock
  (a c tot : ℕ → Module.End ℝ Fock)
  normal : ⟪Ψ, Ψ⟫ = 1
  adj p u w : ⟪c p u, w⟫ = ⟪u, a p w⟫
  aa p q u : a p (a q u) = -a q (a p u)
  cc p q u : c p (c q u) = -c q (c p u)
  ac {p q} : p < M → q < M → ∀ u, a p (c q u) = dl p q • u - c q (a p u)
  tot_sym s u w : ⟪tot s u, w⟫ = ⟪u, tot s w⟫
  tot_Ψ s : tot s Ψ = cnt s • Ψ
  tot_a s p u : tot s (a p u) = a p (tot s u) - dl (p % 2) s • a p u
  tot_c s p u : tot s (c p u) = c p (tot s u) + dl (p % 2) s • c p u
  le_tot s m u : m ≤ M → ∑ p ∈ range m, dl (p % 2) s * ⟪a p u, a p u⟫ ≤ ⟪u, tot s u⟫

macro "inexp" loc:(Lean.Parser.Tactic.location)? : tactic => `(tactic| simp only [sum_inner, inner_sum, real_inner_smul_left,
  real_inner_smul_right, inner_add_left, inner_add_right, inner_sub_left, inner_sub_right, inner_neg_left, inner_neg_right,
  map_sum, map_add, map_sub, map_neg, map_smul] $[$loc]?)

theorem inn_sum {ι κ : Type*} (s : Finset ι) (t : Finset κ) (c : ι → ℝ) (d : κ → ℝ) (u : ι → Fock) (v : κ → Fock) :
    ⟪∑ i ∈ s, c i • u i, ∑ j ∈ t, d j • v j⟫ = ∑ i ∈ s, ∑ j ∈ t, c i * d j * ⟪u i, v j⟫ := by
  simp only [sum_inner]; simp only [inner_sum, real_inner_smul_right]; simp only [real_inner_smul_left]; sumeq
theorem inn_sum2 (s t : Finset ℕ) (c : ℕ → ℕ → ℝ) (u : ℕ → ℕ → Fock) :
    ⟪∑ i ∈ s, ∑ j ∈ t, c i j • u i j, ∑ i ∈ s, ∑ j ∈ t, c i j • u i j⟫ =
      ∑ i ∈ s, ∑ j ∈ t, ∑ k ∈ s, ∑ l ∈ t, c i j * c k l * ⟪u i j, u k l⟫ := by
  simp only [sum_inner]; simp only [inner_sum, real_inner_smul_right]; simp only [real_inner_smul_left]; /-> ⊢ ∑ x ∈ s, ∑ x_1 ∈ t, ∑ x_2 ∈ s, ∑ x_3 ∈ t, c x_2 x_3 * (c x x_1 * ⟪u x x_1, u x_2 x_3⟫) = … -/ sumeq
theorem inn_nonneg (u : Fock) : 0 ≤ ⟪u, u⟫ := real_inner_self_nonneg
theorem inn_young {e : ℝ} (he : 0 < e) (u w : Fock) : -(2 * ⟪u, w⟫) ≤ e * ⟪u, u⟫ + ⟪w, w⟫ / e := by
  have := inn_nonneg (e • u + w)
  --> this : 0 ≤ ⟪e • u + w, e • u + w⟫
  inexp at this
  --> this : 0 ≤ e * (e * ⟪u, u⟫) + e * ⟪w, u⟫ + (e * ⟪u, w⟫ + ⟪w, w⟫)
  rw [real_inner_comm u w] at this
  --> this : 0 ≤ e * (e * ⟪u, u⟫) + e * ⟪u, w⟫ + (e * ⟪u, w⟫ + ⟪w, w⟫)
  rw [← sub_le_iff_le_add', le_div_iff₀ he]; /-> ⊢ (-(2 * ⟪u, w⟫) - e * ⟪u, u⟫) * e ≤ ⟪w, w⟫ -/ linarith
theorem inn_cs {n : ℕ} {x : ℕ → Fock} {f g : ℕ → ℝ} (hf : ∀ i < n, 0 ≤ f i) (hg : ∀ i < n, 0 ≤ g i) (h : ∀ i < n, ⟪x i, x i⟫ ≤ f i * g i) :
    ⟪∑ i ∈ range n, x i, ∑ i ∈ range n, x i⟫ ≤ (∑ i ∈ range n, f i) * ∑ i ∈ range n, g i := by
  simp only [real_inner_self_eq_norm_sq] at *
  --> h : ∀ i < n, ‖x i‖ ^ 2 ≤ f i * g i
  --> ⊢ ‖∑ i ∈ range n, x i‖ ^ 2 ≤ (∑ i ∈ range n, f i) * ∑ i ∈ range n, g i
  exact (pow_le_pow_left₀ (norm_nonneg _) (norm_sum_le _ _) 2).trans (sum_sq_le_sum_mul_sum_of_sq_le_mul _
    (fun i hi => hf i (mem_range.1 hi)) (fun i hi => hg i (mem_range.1 hi)) fun i hi => h i (mem_range.1 hi))

namespace Modes
variable {M m v : ℕ} (X : Modes M) {p q r s t u : ℕ}

def γ (p q : ℕ) : ℝ := ⟪X.a p X.Ψ, X.a q X.Ψ⟫
def Γ (p q r s : ℕ) : ℝ := ⟪X.a q (X.a p X.Ψ), X.a s (X.a r X.Ψ)⟫
def E1 (m : ℕ) (h : ℕ → ℕ → ℝ) : ℝ := ∑ p ∈ range m, ∑ q ∈ range m, h p q * X.γ p q
def E2 (m : ℕ) (W : ℕ → ℕ → ℕ → ℕ → ℝ) : ℝ := ∑ p ∈ range m, ∑ q ∈ range m, ∑ r ∈ range m, ∑ s ∈ range m, W p q r s * X.Γ p q r s

theorem γ_sym (p q) : X.γ p q = X.γ q p := real_inner_comm ..
theorem Γ_sym (p q r s) : X.Γ p q r s = X.Γ r s p q := real_inner_comm ..
theorem Γ_left (p q r s) : X.Γ p q r s = -X.Γ q p r s := by rw [Γ, Γ, X.aa q, inner_neg_left]
theorem Γ_right (p q r s) : X.Γ p q r s = -X.Γ p q s r := by rw [Γ, Γ, X.aa s, inner_neg_right]
theorem adj' (p) (v w : Fock) : ⟪v, X.c p w⟫ = ⟪X.a p v, w⟫ := by rw [real_inner_comm, X.adj, real_inner_comm]

theorem E1_add (m h g) : X.E1 m (fun p q => h p q + g p q) = X.E1 m h + X.E1 m g := by simp only [E1, add_mul, sum_add_distrib]
theorem E1_sub (m h g) : X.E1 m (fun p q => h p q - g p q) = X.E1 m h - X.E1 m g := by simp only [E1, sub_mul, sum_sub_distrib]
theorem E1_mul (m h c) : X.E1 m (fun p q => c * h p q) = c * X.E1 m h := by simp only [E1, mul_sum, mul_assoc]
theorem E1_sum {ι : Type*} (I : Finset ι) (m) (h : ι → ℕ → ℕ → ℝ) : X.E1 m (fun p q => ∑ i ∈ I, h i p q) = ∑ i ∈ I, X.E1 m (h i) := by
  simp only [E1, sum_mul]; /-> ⊢ ∑ x ∈ range m, ∑ x_1 ∈ range m, ∑ i ∈ I, h i x x_1 * X.γ x x_1 = ∑ i ∈ I, ∑ p ∈ range m, ∑ q ∈ range m, h i p q * X.γ p q -/ exact pc3 fun _ _ => rfl
theorem E2_add (m h g) : X.E2 m (fun p q r s => h p q r s + g p q r s) = X.E2 m h + X.E2 m g := by simp only [E2, add_mul, sum_add_distrib]
theorem E2_sub (m h g) : X.E2 m (fun p q r s => h p q r s - g p q r s) = X.E2 m h - X.E2 m g := by simp only [E2, sub_mul, sum_sub_distrib]
theorem E2_mul (m h c) : X.E2 m (fun p q r s => c * h p q r s) = c * X.E2 m h := by simp only [E2, mul_sum, mul_assoc]
theorem E2_sum {ι : Type*} (I : Finset ι) (m) (h : ι → ℕ → ℕ → ℕ → ℕ → ℝ) : X.E2 m (fun p q r s => ∑ i ∈ I, h i p q r s) = ∑ i ∈ I, X.E2 m (h i) := by
  simp only [E2, sum_mul]; /-> ⊢ ∑ x ∈ range m, ∑ x_1 ∈ range m, ∑ x_2 ∈ range m, ∑ x_3 ∈ range m, ∑ i ∈ I, h i x x_1 x_2 x_3 * X.Γ x x_1 x_2 x_3 = ∑ i ∈ I, ∑ p ∈ range m, ∑ q ∈ range m, ∑ r ∈ range m, ∑ s ∈ range m, h i p q r s * X.Γ p q r s -/ exact pc5 fun _ _ => rfl
theorem E1_congr {h g} (e : ∀ p < m, ∀ q < m, h p q = g p q) : X.E1 m h = X.E1 m g := rc fun p hp => rc fun q hq => by rw [e p hp q hq]
theorem E2_congr {h g} (e : ∀ p < m, ∀ q < m, ∀ r < m, ∀ s < m, h p q r s = g p q r s) : X.E2 m h = X.E2 m g :=
  rc fun p hp => rc fun q hq => rc fun r hr => rc fun s hs => by rw [e p hp q hq r hr s hs]

theorem inner_c (hp : p < M) (hq : q < M) (v w : Fock) : ⟪X.c p v, X.c q w⟫ = dl p q * ⟪v, w⟫ - ⟪X.a q v, X.a p w⟫ := by
  rw [X.adj, X.ac hp hq, inner_sub_right, real_inner_smul_right, adj']

theorem inner_cc (hp : p < M) (hq : q < M) (hr : r < M) (hs : s < M) (v w : Fock) : ⟪X.c p (X.c q v), X.c r (X.c s w)⟫ =
    (dl p r * dl q s - dl p s * dl q r) * ⟪v, w⟫ - dl p r * ⟪X.a s v, X.a q w⟫ - dl q s * ⟪X.a r v, X.a p w⟫ +
      dl p s * ⟪X.a r v, X.a q w⟫ + dl q r * ⟪X.a s v, X.a p w⟫ + ⟪X.a s (X.a r v), X.a q (X.a p w)⟫ := by
  rw [X.adj, X.adj]
  --> ⊢ ⟪v, (X.a q) ((X.a p) ((X.c r) ((X.c s) w)))⟫ = …
  simp (disch := assumption) only [X.ac, map_sub, map_smul, inner_sub_right, real_inner_smul_right, adj']
  --> ⊢ dl p r * (dl q s * ⟪v, w⟫ - ⟪(X.a s) v, (X.a q) w⟫) - (dl p s * (dl q r * ⟪v, w⟫ - ⟪(X.a r) v, (X.a q) w⟫) - (dl q r * ⟪(X.a s) v, (X.a p) w⟫ - (dl q s * ⟪(X.a r) v, (X.a p) w⟫ - …))) = (dl p r * dl q s - dl p s * dl q r) * ⟪v, w⟫ - dl p r * ⟪(X.a s) v, (X.a q) w⟫ - dl q s * ⟪(X.a r) v, (X.a p) w⟫ + dl p s * ⟪(X.a r) v, (X.a q) w⟫ + dl q r * ⟪(X.a s) v, (X.a p) w⟫ + ⟪(X.a s) ((X.a r) v), (X.a q) ((X.a p) w)⟫
  ring

theorem ann_le (hm : m ≤ M) (w : ℕ → ℝ) (x : Fock) :
    ⟪∑ p ∈ range m, w p • X.a p x, ∑ p ∈ range m, w p • X.a p x⟫ ≤ (∑ p ∈ range m, w p ^ 2) * ⟪x, x⟫ := by
  refine sub_nonneg.1 ((inn_nonneg (∑ p ∈ range m, w p • X.c p x)).trans_eq ?_)
  --> ⊢ ⟪∑ p ∈ range m, w p • (X.c p) x, ∑ p ∈ range m, w p • (X.c p) x⟫ = (∑ p ∈ range m, w p ^ 2) * ⟪x, x⟫ - …
  rw [inn_sum, inn_sum, sum_mul, ← sum_sub_distrib]
  --> ⊢ ∑ i ∈ range m, ∑ j ∈ range m, w i * w j * ⟪(X.c i) x, (X.c j) x⟫ = ∑ x_1 ∈ range m, (w x_1 ^ 2 * ⟪x, x⟫ - ∑ j ∈ range m, w x_1 * w j * ⟪(X.a x_1) x, (X.a j) x⟫)
  refine rc fun p hp => ?_
  --> p : ℕ;  hp : p < m
  --> ⊢ ∑ j ∈ range m, w p * w j * ⟪(X.c p) x, (X.c j) x⟫ = w p ^ 2 * ⟪x, x⟫ - ∑ j ∈ range m, w p * w j * ⟪(X.a p) x, (X.a j) x⟫
  rw [rc fun q hq => by rw [X.inner_c (by omega) (by omega), real_inner_comm (X.a p x), mul_sub], sum_sub_distrib]
  --> ⊢ ∑ x_1 ∈ range m, w p * w x_1 * (dl p x_1 * ⟪x, x⟫) - ∑ x_1 ∈ range m, w p * w x_1 * ⟪(X.a p) x, (X.a x_1) x⟫ = …
  simp [dl, hp, sq]

theorem Gsq (hm : m ≤ M) (L : ℕ → ℕ → ℝ) :
    ⟪∑ p ∈ range m, ∑ q ∈ range m, L p q • X.c q (X.a p X.Ψ), ∑ p ∈ range m, ∑ q ∈ range m, L p q • X.c q (X.a p X.Ψ)⟫ =
      X.E1 m (fun p r => ∑ q ∈ range m, L p q * L r q) - X.E2 m fun p s r q => L p q * L r s := by
  rw [inn_sum2, E1, E2, ← sum_sub_distrib]
  --> ⊢ ∑ i ∈ range m, ∑ j ∈ range m, ∑ k ∈ range m, ∑ l ∈ range m, L i j * L k l * ⟪(X.c j) ((X.a i) X.Ψ), (X.c l) ((X.a k) X.Ψ)⟫ = ∑ x ∈ range m, (∑ q ∈ range m, (∑ q_1 ∈ range m, L x q_1 * L q q_1) * X.γ x q - ∑ q ∈ range m, ∑ r ∈ range m, ∑ s ∈ range m, L x s * L r q * X.Γ x q r s)
  refine rc fun p hp => ?_
  --> p : ℕ;  hp : p < m
  --> ⊢ ∑ j ∈ range m, ∑ k ∈ range m, ∑ l ∈ range m, L p j * L k l * ⟪(X.c j) ((X.a p) X.Ψ), (X.c l) ((X.a k) X.Ψ)⟫ = ∑ q ∈ range m, (∑ q_1 ∈ range m, L p q_1 * L q q_1) * X.γ p q - ∑ q ∈ range m, ∑ r ∈ range m, ∑ s ∈ range m, L p s * L r q * X.Γ p q r s
  rw [rc fun q hq => rc fun r hr => rc fun s hs => by rw [X.inner_c (by omega) (by omega), mul_sub, ← γ, ← Γ]]
  --> ⊢ ∑ i ∈ range m, ∑ i_1 ∈ range m, ∑ i_2 ∈ range m, (L p i * L i_1 i_2 * (dl i i_2 * X.γ p i_1) - L p i * L i_1 i_2 * X.Γ p i_2 i_1 i) = …
  simp only [sum_sub_distrib, sum_mul]
  --> ⊢ ∑ x ∈ range m, ∑ x_1 ∈ range m, ∑ x_2 ∈ range m, L p x * L x_1 x_2 * (dl x x_2 * X.γ p x_1) - ∑ x ∈ range m, ∑ x_1 ∈ range m, ∑ x_2 ∈ range m, L p x * L x_1 x_2 * X.Γ p x_2 x_1 x = ∑ x ∈ range m, ∑ i ∈ range m, L p i * L x i * X.γ p x - …
  congr 1
  --> ⊢ ∑ x ∈ range m, ∑ x_1 ∈ range m, ∑ x_2 ∈ range m, L p x * L x_1 x_2 * (dl x x_2 * X.γ p x_1) = ∑ x ∈ range m, ∑ i ∈ range m, L p i * L x i * X.γ p x
  · exact pc2 fun r _ => rc fun q hq => by simp [dl, hq]
  --> ⊢ ∑ x ∈ range m, ∑ x_1 ∈ range m, ∑ x_2 ∈ range m, L p x * L x_1 x_2 * X.Γ p x_2 x_1 x = ∑ q ∈ range m, ∑ r ∈ range m, ∑ s ∈ range m, L p s * L r q * X.Γ p q r s
  · sumeq

theorem Gpos (hm : m ≤ M) (L : ℕ → ℕ → ℝ) (l : ℝ) :
    X.E2 m (fun p s r q => L p q * L r s) ≤ l * l + X.E1 m fun p r => 2 * (L p r * l) + ∑ q ∈ range m, L p q * L r q := by
  have := inn_nonneg (l • X.Ψ + ∑ p ∈ range m, ∑ q ∈ range m, L p q • X.c q (X.a p X.Ψ))
  --> this : 0 ≤ ⟪l • X.Ψ + ∑ p ∈ range m, ∑ q ∈ range m, L p q • (X.c q) ((X.a p) X.Ψ), l • X.Ψ + ∑ p ∈ range m, ∑ q ∈ range m, L p q • (X.c q) ((X.a p) X.Ψ)⟫
  have e : ⟪l • X.Ψ, ∑ p ∈ range m, ∑ q ∈ range m, L p q • X.c q (X.a p X.Ψ)⟫ = X.E1 m fun p r => L p r * l := by
    simp only [inner_sum]
    --> ⊢ ∑ x ∈ range m, ∑ i ∈ range m, ⟪l • X.Ψ, L x i • (X.c i) ((X.a x) X.Ψ)⟫ = X.E1 m fun p r => L p r * l
    exact pc1 fun p _ => pc1 fun q _ => by rw [γ_sym, γ]; inexp; rw [adj']; /-> p : ℕ;  x✝¹ : p ∈ range m;  q : ℕ;  x✝ : q ∈ range m  ⊢ L p q * (l * ⟪(X.a q) X.Ψ, (X.a p) X.Ψ⟫) = L p q * l * ⟪(X.a q) X.Ψ, (X.a p) X.Ψ⟫ -/ ring
  rw [real_inner_add_add_self, X.Gsq hm, e, real_inner_smul_left, real_inner_smul_right, X.normal] at this
  --> this : 0 ≤ (l * (l * 1) + 2 * X.E1 m fun p r => L p r * l) + ((X.E1 m fun p r => ∑ q ∈ range m, L p q * L r q) - X.E2 m fun p s r q => L p q * L r s)
  rw [E1_add, E1_mul]; /-> ⊢ … ≤ l * l + ((2 * X.E1 m fun p r => L p r * l) + X.E1 m fun p r => ∑ q ∈ range m, L p q * L r q) -/ linarith

theorem Qsq (hm : m ≤ M) (L : ℕ → ℕ → ℝ) :
    ⟪∑ p ∈ range m, ∑ q ∈ range m, L p q • X.c p (X.c q X.Ψ), ∑ p ∈ range m, ∑ q ∈ range m, L p q • X.c p (X.c q X.Ψ)⟫ =
      ∑ p ∈ range m, ∑ q ∈ range m, (L p q * L p q - L p q * L q p) -
        X.E1 m (fun q s => ∑ p ∈ range m, (L p q - L q p) * (L p s - L s p)) + X.E2 m fun p q r s => L p q * L r s := by
  have e {p q} (hp : p < m) (hq : q < m) : ∑ r ∈ range m, ∑ s ∈ range m, L p q * L r s * ⟪X.c p (X.c q X.Ψ), X.c r (X.c s X.Ψ)⟫ =
      (L p q * L p q - L p q * L q p) - (∑ s ∈ range m, L p q * (L p s - L s p) * X.γ q s - ∑ s ∈ range m, L p q * (L q s - L s q) * X.γ p s) +
        ∑ r ∈ range m, ∑ s ∈ range m, L p q * L r s * X.Γ p q r s := by
    rw [rc fun r hr => rc fun s hs => by
      --> r : ℕ;  hr : r < m;  s : ℕ;  hs : s < m
      --> ⊢ L p q * L r s * ⟪(X.c p) ((X.c q) X.Ψ), (X.c r) ((X.c s) X.Ψ)⟫ = ?m.248 r s
      rw [X.inner_cc (by omega) (by omega) (by omega) (by omega), X.normal, ← γ, ← γ, ← γ, ← γ, ← Γ, X.Γ_sym, X.γ_sym s q, X.γ_sym r p,
        X.γ_sym r q, X.γ_sym s p]]
    --> ⊢ ∑ i ∈ range m, ∑ i_1 ∈ range m, L p q * L i i_1 * ((dl p i * dl q i_1 - dl p i_1 * dl q i) * 1 - dl p i * X.γ q i_1 - dl q i_1 * X.γ p i + dl p i_1 * X.γ q i + dl q i * X.γ p i_1 + X.Γ p q i i_1) = …
    simp only [mul_add, mul_sub, sub_mul, sum_add_distrib, sum_sub_distrib]
    simp [dl, hp, hq]; /-> ⊢ L p q * L p q - L p q * L q p - ∑ x ∈ range m, L p q * L p x * X.γ q x - ∑ x ∈ range m, L p q * L x q * X.γ p x + ∑ x ∈ range m, L p q * L x p * X.γ q x + ∑ x ∈ range m, L p q * L q x * X.γ p x = L p q * L p q - L p q * L q p - (∑ x ∈ range m, L p q * L p x * X.γ q x - ∑ x ∈ range m, L p q * L x p * X.γ q x - (∑ x ∈ range m, L p q * L q x * X.γ p x - ∑ x ∈ range m, L p q * L x q * X.γ p x)) -/ ring
  rw [inn_sum2, rc fun p hp => rc fun q hq => e hp hq]
  --> ⊢ ∑ i ∈ range m, ∑ i_1 ∈ range m, (L i i_1 * L i i_1 - L i i_1 * L i_1 i - (∑ s ∈ range m, L i i_1 * (L i s - L s i) * X.γ i_1 s - ∑ s ∈ range m, L i i_1 * (L i_1 s - L s i_1) * X.γ i s) + ∑ r ∈ range m, ∑ s ∈ range m, L i i_1 * L r s * X.Γ i i_1 r s) = …
  simp only [sum_add_distrib]
  --> ⊢ ∑ x ∈ range m, ∑ x_1 ∈ range m, (L x x_1 * L x x_1 - L x x_1 * L x_1 x - (∑ s ∈ range m, L x x_1 * (L x s - L s x) * X.γ x_1 s - ∑ s ∈ range m, L x x_1 * (L x_1 s - L s x_1) * X.γ x s)) + ∑ x ∈ range m, ∑ x_1 ∈ range m, ∑ r ∈ range m, ∑ s ∈ range m, L x x_1 * L r s * X.Γ x x_1 r s = …
  congr 1
  --> ⊢ ∑ x ∈ range m, ∑ x_1 ∈ range m, (L x x_1 * L x x_1 - L x x_1 * L x_1 x - (∑ s ∈ range m, L x x_1 * (L x s - L s x) * X.γ x_1 s - ∑ s ∈ range m, L x x_1 * (L x_1 s - L s x_1) * X.γ x s)) = ∑ p ∈ range m, ∑ q ∈ range m, (L p q * L p q - L p q * L q p) - X.E1 m fun q s => ∑ p ∈ range m, (L p q - L q p) * (L p s - L s p)
  simp only [sum_sub_distrib, E1, sum_mul, sub_mul]
  congr 2 <;> sumeq

theorem T2 (hp : p < M) (hq : q < M) (hr : r < M) (hs : s < M) (ht : t < M) (hu : u < M) :
    ⟪X.c r (X.a q (X.a p X.Ψ)), X.c u (X.a t (X.a s X.Ψ))⟫ + ⟪X.c p (X.c q (X.a r X.Ψ)), X.c s (X.c t (X.a u X.Ψ))⟫ =
    dl r u * X.Γ p q s t + (dl p s * dl q t - dl p t * dl q s) * X.γ r u - dl p s * X.Γ r t u q -
      dl q t * X.Γ r s u p + dl p t * X.Γ r s u q + dl q s * X.Γ r t u p := by
  rw [X.inner_cc hp hq hs ht, X.inner_c hr hu, real_inner_comm (X.a r _) (X.a u _), X.aa u q, X.aa u p, X.aa r t, X.aa r s]
  simp only [γ, Γ, map_neg, neg_neg]
  ring

/-- A cubic operator and its adjoint. -/
theorem T2bound (hm : m ≤ M) (T : ℕ → ℕ → ℕ → ℝ) (anti : ∀ p < m, ∀ q < m, ∀ r < m, T q p r = -T p q r) (l l' : ℕ → ℝ) (w : Fock) :
    -(2 * (∑ p ∈ range m, ∑ q ∈ range m, ∑ r ∈ range m, T p q r * ⟪X.a r w, X.a q (X.a p X.Ψ)⟫ + ∑ k ∈ range m, l k * ⟪w, X.a k X.Ψ⟫)) ≤
      ⟪w, w⟫ + ∑ k ∈ range m, l' k * l' k +
      X.E1 m (fun r u => 2 * ∑ q ∈ range m, ∑ p ∈ range m, T p q r * T p q u + (l r * l u - l' r * l' u) + 4 * ∑ k ∈ range m, T k u r * l' k) +
      X.E2 m fun p q r s => ∑ k ∈ range m, T p q k * T r s k - 4 * ∑ k ∈ range m, T k s p * T k q r + 2 * (T r s q * (l p - l' p)) := by
  let τ := ∑ p ∈ range m, ∑ q ∈ range m, ∑ r ∈ range m, T p q r • X.c r (X.a q (X.a p X.Ψ))
  let σ := ∑ p ∈ range m, ∑ q ∈ range m, ∑ r ∈ range m, T p q r • X.c p (X.c q (X.a r X.Ψ))
  let x := ∑ k ∈ range m, l k • X.a k X.Ψ
  let y := ∑ k ∈ range m, l' k • X.c k X.Ψ
  have flip (f : ℕ → ℕ → ℕ → ℝ) : ∑ p ∈ range m, ∑ q ∈ range m, ∑ r ∈ range m, T p q r * f q p r =
      -∑ p ∈ range m, ∑ q ∈ range m, ∑ r ∈ range m, T p q r * f p q r := by
    rw [sum_comm]; simp only [← sum_neg_distrib]
    --> ⊢ ∑ y ∈ range m, ∑ x ∈ range m, ∑ r ∈ range m, T x y r * f y x r = ∑ x ∈ range m, ∑ x_1 ∈ range m, ∑ x_2 ∈ range m, -(T x x_1 x_2 * f x x_1 x_2)
    exact rc fun p hp => rc fun q hq => rc fun r hr => by rw [anti p hp q hq r hr, neg_mul]
  have e1 : ⟪τ, τ⟫ + ⟪σ, σ⟫ = X.E2 m (fun p q r s => ∑ k ∈ range m, T p q k * T r s k) +
      2 * X.E1 m (fun r u => ∑ q ∈ range m, ∑ p ∈ range m, T p q r * T p q u) - 4 * X.E2 m fun p q r s => ∑ k ∈ range m, T k s p * T k q r := by
    let f (p q r) := ∑ t ∈ range m, ∑ u ∈ range m, T p t u * X.Γ r t u q
    have e {p q r} (hp : p < m) (hq : q < m) (hr : r < m) : ⟪X.c r (X.a q (X.a p X.Ψ)), τ⟫ + ⟪X.c p (X.c q (X.a r X.Ψ)), σ⟫ =
        ∑ s ∈ range m, ∑ t ∈ range m, T s t r * X.Γ p q s t + 2 * ∑ u ∈ range m, T p q u * X.γ r u - 2 * f p q r + 2 * f q p r := by
      simp only [τ, σ, inner_sum, real_inner_smul_right, ← sum_add_distrib, ← mul_add]
      --> ⊢ ∑ x ∈ range m, ∑ x_1 ∈ range m, ∑ x_2 ∈ range m, T x x_1 x_2 * (⟪(X.c r) ((X.a q) ((X.a p) X.Ψ)), (X.c x_2) ((X.a x_1) ((X.a x) X.Ψ))⟫ + ⟪(X.c p) ((X.c q) ((X.a r) X.Ψ)), (X.c x) ((X.c x_1) ((X.a x_2) X.Ψ))⟫) = …
      rw [rc fun s hs => rc fun t ht => rc fun u hu => by rw [X.T2 (by omega) (by omega) (by omega) (by omega) (by omega) (by omega)]]
      --> ⊢ ∑ i ∈ range m, ∑ i_1 ∈ range m, ∑ i_2 ∈ range m, T i i_1 i_2 * (dl r i_2 * X.Γ p q i i_1 + (dl p i * dl q i_1 - dl p i_1 * dl q i) * X.γ r i_2 - dl p i * X.Γ r i_1 i_2 q - dl q i_1 * X.Γ r i i_2 p + dl p i_1 * X.Γ r i i_2 q + dl q i * X.Γ r i_1 i_2 p) = …
      have a1 : ∑ u ∈ range m, T q p u * X.γ r u = -∑ u ∈ range m, T p q u * X.γ r u := by
        rw [← sum_neg_distrib]; /-> ⊢ ∑ u ∈ range m, T q p u * X.γ r u = ∑ x ∈ range m, -(T p q x * X.γ r x) -/ exact rc fun u hu => by rw [anti p hp q hq u hu, neg_mul]
      have a2 {p} (hp : p < m) (q) : ∑ t ∈ range m, ∑ u ∈ range m, T t p u * X.Γ r t u q = -f p q r := by
        simp only [f, ← sum_neg_distrib]; /-> ⊢ … = ∑ x ∈ range m, ∑ x_1 ∈ range m, -(T p x x_1 * X.Γ r x x_1 q) -/ exact rc fun t ht => rc fun u hu => by rw [anti p hp t ht u hu, neg_mul]
      simp only [mul_add, mul_sub, sub_mul, sum_add_distrib, sum_sub_distrib]
      simp [dl, hp, hq, hr, a1, a2 hp, a2 hq]
      --> ⊢ ∑ x ∈ range m, ∑ x_1 ∈ range m, T x x_1 r * X.Γ p q x x_1 + (∑ x ∈ range m, T p q x * X.γ r x + ∑ u ∈ range m, T p q u * X.γ r u) - ∑ x ∈ range m, ∑ x_1 ∈ range m, T p x x_1 * X.Γ r x x_1 q + f q p r + -f p q r + ∑ x ∈ range m, ∑ x_1 ∈ range m, T q x x_1 * X.Γ r x x_1 p = …
      simp only [f]; /-> ⊢ … + ∑ t ∈ range m, ∑ u ∈ range m, T q t u * X.Γ r t u p + -∑ t ∈ range m, ∑ u ∈ range m, T p t u * X.Γ r t u q + … = … - 2 * ∑ t ∈ range m, ∑ u ∈ range m, T p t u * X.Γ r t u q + 2 * ∑ t ∈ range m, ∑ u ∈ range m, T q t u * X.Γ r t u p -/ ring
    have : ⟪τ, τ⟫ + ⟪σ, σ⟫ = ∑ p ∈ range m, ∑ q ∈ range m, ∑ r ∈ range m,
        T p q r * (⟪X.c r (X.a q (X.a p X.Ψ)), τ⟫ + ⟪X.c p (X.c q (X.a r X.Ψ)), σ⟫) := by
      simp only [mul_add, sum_add_distrib, ← real_inner_smul_left, ← sum_inner]; /-> ⊢ ⟪τ, τ⟫ + ⟪σ, σ⟫ = ⟪∑ i ∈ range m, ∑ i_1 ∈ range m, ∑ i_2 ∈ range m, T i i_1 i_2 • (X.c i_2) ((X.a i_1) ((X.a i) X.Ψ)), τ⟫ + ⟪∑ i ∈ range m, ∑ i_1 ∈ range m, ∑ i_2 ∈ range m, T i i_1 i_2 • (X.c i) ((X.c i_1) ((X.a i_2) X.Ψ)), σ⟫ -/ rfl
    rw [this, rc fun p hp => rc fun q hq => rc fun r hr => by rw [e hp hq hr]]
    --> ⊢ ∑ i ∈ range m, ∑ i_1 ∈ range m, ∑ i_2 ∈ range m, T i i_1 i_2 * (∑ s ∈ range m, ∑ t ∈ range m, T s t i_2 * X.Γ i i_1 s t + 2 * ∑ u ∈ range m, T i i_1 u * X.γ i_2 u - 2 * f i i_1 i_2 + 2 * f i_1 i i_2) = …
    simp only [mul_add, mul_sub, sum_add_distrib, sum_sub_distrib, mul_left_comm (T _ _ _) 2, ← mul_sum _ _ (2 : ℝ)]
    --> ⊢ ∑ x ∈ range m, ∑ x_1 ∈ range m, ∑ x_2 ∈ range m, T x x_1 x_2 * ∑ s ∈ range m, ∑ t ∈ range m, T s t x_2 * X.Γ x x_1 s t + 2 * ∑ i ∈ range m, ∑ i_1 ∈ range m, ∑ i_2 ∈ range m, T i i_1 i_2 * … - 2 * ∑ i ∈ range m, ∑ i_1 ∈ range m, ∑ i_2 ∈ range m, T i i_1 i_2 * f i i_1 i_2 + 2 * ∑ i ∈ range m, ∑ i_1 ∈ range m, ∑ i_2 ∈ range m, T i i_1 i_2 * f i_1 i i_2 = …
    rw [flip f, show ∀ a b : ℝ, a - 2 * b + 2 * -b = a - 4 * b from fun _ _ => by ring]
    congr 2
    --> ⊢ … = X.E2 m …
    · simp only [E2, mul_sum, sum_mul]
      --> ⊢ ∑ x ∈ range m, ∑ x_1 ∈ range m, ∑ x_2 ∈ range m, ∑ x_3 ∈ range m, ∑ i ∈ range m, T x x_1 x_2 * (T x_3 i x_2 * X.Γ x x_1 x_3 i) = ∑ x ∈ range m, ∑ x_1 ∈ range m, ∑ x_2 ∈ range m, ∑ x_3 ∈ range m, ∑ i ∈ range m, T x x_1 i * T x_2 x_3 i * X.Γ x x_1 x_2 x_3
      exact pc1 fun _ _ => pc1 fun _ _ => pc2 fun _ _ => pc2 fun _ _ => pc1 fun _ _ => by ring
    --> ⊢ 2 * ∑ i ∈ range m, ∑ i_1 ∈ range m, ∑ i_2 ∈ range m, T i i_1 i_2 * ∑ u ∈ range m, T i i_1 u * X.γ i_2 u = 2 * X.E1 m fun r u => ∑ q ∈ range m, ∑ p ∈ range m, T p q r * T p q u
    · congr 1; simp only [E1, mul_sum, sum_mul]
      --> ⊢ ∑ x ∈ range m, ∑ x_1 ∈ range m, ∑ x_2 ∈ range m, ∑ i ∈ range m, T x x_1 x_2 * (T x x_1 i * X.γ x_2 i) = ∑ x ∈ range m, ∑ x_1 ∈ range m, ∑ x_2 ∈ range m, ∑ i ∈ range m, T i x_2 x * T i x_2 x_1 * X.γ x x_1
      exact pc3 fun _ _ => pc3 fun _ _ => pc2 fun _ _ => pc1 fun _ _ => by ring
    --> ⊢ ∑ i ∈ range m, ∑ i_1 ∈ range m, ∑ i_2 ∈ range m, T i i_1 i_2 * f i i_1 i_2 = X.E2 m fun p q r s => ∑ k ∈ range m, T k s p * T k q r
    · simp only [E2, f, mul_sum, sum_mul]
      --> ⊢ ∑ x ∈ range m, ∑ x_1 ∈ range m, ∑ x_2 ∈ range m, ∑ x_3 ∈ range m, ∑ i ∈ range m, T x x_1 x_2 * (T x x_3 i * X.Γ x_2 x_3 i x_1) = ∑ x ∈ range m, ∑ x_1 ∈ range m, ∑ x_2 ∈ range m, ∑ x_3 ∈ range m, ∑ i ∈ range m, T i x_3 x * T i x_1 x_2 * X.Γ x x_1 x_2 x_3
      exact pc3 fun _ _ => pc3 fun _ _ => pc3 fun _ _ => pc2 fun _ _ => pc1 fun _ _ => by ring
  have lin (l : ℕ → ℝ) : ∑ p ∈ range m, ∑ q ∈ range m, ∑ r ∈ range m, T p q r * ∑ k ∈ range m, l k * X.Γ k r p q =
      X.E2 m fun p q r s => T r s q * l p := by
    simp only [E2, mul_sum]
    --> ⊢ ∑ x ∈ range m, ∑ x_1 ∈ range m, ∑ x_2 ∈ range m, ∑ i ∈ range m, T x x_1 x_2 * (l i * X.Γ i x_2 x x_1) = ∑ x ∈ range m, ∑ x_1 ∈ range m, ∑ x_2 ∈ range m, ∑ x_3 ∈ range m, T x_2 x_3 x_1 * l x * X.Γ x x_1 x_2 x_3
    exact pc4 fun _ _ => pc3 fun _ _ => pc1 fun _ _ => pc1 fun _ _ => by ring
  have e2 : ⟪x, τ⟫ = X.E2 m fun p q r s => T r s q * l p := by
    rw [← lin]
    --> ⊢ ⟪x, τ⟫ = ∑ p ∈ range m, ∑ q ∈ range m, ∑ r ∈ range m, T p q r * ∑ k ∈ range m, l k * X.Γ k r p q
    simp only [τ, inner_sum, real_inner_smul_right]
    --> ⊢ ∑ x_1 ∈ range m, ∑ x_2 ∈ range m, ∑ x_3 ∈ range m, T x_1 x_2 x_3 * ⟪x, (X.c x_3) ((X.a x_2) ((X.a x_1) X.Ψ))⟫ = …
    simp only [x, sum_inner, real_inner_smul_left]
    --> ⊢ ∑ x ∈ range m, ∑ x_1 ∈ range m, ∑ x_2 ∈ range m, T x x_1 x_2 * ∑ x_3 ∈ range m, l x_3 * ⟪(X.a x_3) X.Ψ, (X.c x_2) ((X.a x_1) ((X.a x) X.Ψ))⟫ = …
    simp only [adj', Γ]
  have e3 : ⟪σ, y⟫ = 2 * X.E1 m (fun r u => ∑ k ∈ range m, T k u r * l' k) - X.E2 m fun p q r s => T r s q * l' p := by
    have e {p q} (r) (hp : p < m) (hq : q < m) : ⟪X.c p (X.c q (X.a r X.Ψ)), y⟫ =
        l' p * X.γ r q - l' q * X.γ r p - ∑ k ∈ range m, l' k * X.Γ k r p q := by
      simp only [y, inner_sum, real_inner_smul_right]
      --> ⊢ ∑ x ∈ range m, l' x * ⟪(X.c p) ((X.c q) ((X.a r) X.Ψ)), (X.c x) X.Ψ⟫ = …
      rw [rc (g := fun k => l' k * (dl p k * X.γ r q) - l' k * (dl q k * X.γ r p) - l' k * X.Γ k r p q) fun k hk => ?_]
      --> ⊢ ∑ i ∈ range m, (l' i * (dl p i * X.γ r q) - l' i * (dl q i * X.γ r p) - l' i * X.Γ i r p q) = …
      · simp [dl, hp, hq]
      --> k : ℕ;  hk : k < m
      --> ⊢ l' k * ⟪(X.c p) ((X.c q) ((X.a r) X.Ψ)), (X.c k) X.Ψ⟫ = l' k * (dl p k * X.γ r q) - l' k * (dl q k * X.γ r p) - l' k * X.Γ k r p q
      rw [X.adj, X.adj, X.Γ_left]
      --> ⊢ l' k * ⟪(X.a r) X.Ψ, (X.a q) ((X.a p) ((X.c k) X.Ψ))⟫ = … - l' k * -X.Γ r k p q
      simp (disch := omega) only [X.ac, map_sub, map_smul, inner_sub_right, real_inner_smul_right, adj', γ, Γ]; /-> ⊢ l' k * (dl p k * ⟪(X.a r) X.Ψ, (X.a q) X.Ψ⟫ - (dl q k * ⟪(X.a r) X.Ψ, (X.a p) X.Ψ⟫ - ⟪(X.a k) ((X.a r) X.Ψ), (X.a q) ((X.a p) X.Ψ)⟫)) = l' k * (dl p k * ⟪(X.a r) X.Ψ, (X.a q) X.Ψ⟫) - l' k * (dl q k * ⟪(X.a r) X.Ψ, (X.a p) X.Ψ⟫) - l' k * -⟪(X.a k) ((X.a r) X.Ψ), (X.a q) ((X.a p) X.Ψ)⟫ -/ ring
    simp only [σ, sum_inner, real_inner_smul_left]
    --> ⊢ ∑ x ∈ range m, ∑ x_1 ∈ range m, ∑ x_2 ∈ range m, T x x_1 x_2 * ⟪(X.c x) ((X.c x_1) ((X.a x_2) X.Ψ)), y⟫ = …
    rw [rc fun p hp => rc fun q hq => rc fun r hr => by rw [e r hp hq]]
    --> ⊢ ∑ i ∈ range m, ∑ i_1 ∈ range m, ∑ i_2 ∈ range m, T i i_1 i_2 * (l' i * X.γ i_2 i_1 - l' i_1 * X.γ i_2 i - ∑ k ∈ range m, l' k * X.Γ k i_2 i i_1) = …
    simp only [mul_sub, sum_sub_distrib]
    --> ⊢ ∑ x ∈ range m, ∑ x_1 ∈ range m, ∑ x_2 ∈ range m, T x x_1 x_2 * (l' x * X.γ x_2 x_1) - ∑ x ∈ range m, ∑ x_1 ∈ range m, ∑ x_2 ∈ range m, T x x_1 x_2 * (l' x_1 * X.γ x_2 x) - ∑ x ∈ range m, ∑ x_1 ∈ range m, ∑ x_2 ∈ range m, T x x_1 x_2 * ∑ k ∈ range m, l' k * X.Γ k x_2 x x_1 = …
    rw [lin, flip fun p q r => l' p * X.γ r q, sub_neg_eq_add, ← two_mul]
    --> ⊢ (2 * … - …) = (2 * X.E1 m fun r u => ∑ k ∈ range m, T k u r * l' k) - X.E2 m fun p q r s => T r s q * l' p
    congr 2; simp only [E1, sum_mul]; /-> ⊢ … = ∑ x ∈ range m, ∑ x_1 ∈ range m, ∑ i ∈ range m, T i x_1 x * l' i * X.γ x x_1 -/ sumeq
  have e4 : ⟪x, x⟫ = X.E1 m fun r u => l r * l u := inn_sum ..
  have e5 : ⟪y, y⟫ = ∑ k ∈ range m, l' k * l' k - X.E1 m fun r u => l' r * l' u := by
    rw [inn_sum, E1, ← sum_sub_distrib]
    --> ⊢ ∑ i ∈ range m, ∑ j ∈ range m, l' i * l' j * ⟪(X.c i) X.Ψ, (X.c j) X.Ψ⟫ = ∑ x ∈ range m, (l' x * l' x - ∑ q ∈ range m, l' x * l' q * X.γ x q)
    refine rc fun p hp => ?_
    --> p : ℕ;  hp : p < m
    --> ⊢ ∑ j ∈ range m, l' p * l' j * ⟪(X.c p) X.Ψ, (X.c j) X.Ψ⟫ = l' p * l' p - ∑ q ∈ range m, l' p * l' q * X.γ p q
    rw [rc fun q hq => by rw [X.inner_c (by omega) (by omega), X.normal, ← γ, X.γ_sym, mul_sub], sum_sub_distrib]
    --> ⊢ ∑ x ∈ range m, l' p * l' x * (dl p x * 1) - ∑ x ∈ range m, l' p * l' x * X.γ p x = …
    simp [dl, hp]
  have e6 : ⟪w, τ + x⟫ = ∑ p ∈ range m, ∑ q ∈ range m, ∑ r ∈ range m, T p q r * ⟪X.a r w, X.a q (X.a p X.Ψ)⟫ +
      ∑ k ∈ range m, l k * ⟪w, X.a k X.Ψ⟫ := by simp only [τ, x, inner_add_right, inner_sum, real_inner_smul_right, adj']
  have h1 := inn_young one_pos w (τ + x)
  --> h1 : -(2 * ⟪w, τ + x⟫) ≤ 1 * ⟪w, w⟫ + ⟪τ + x, τ + x⟫ / 1
  have h2 := inn_nonneg (σ + y)
  --> h2 : 0 ≤ ⟪σ + y, σ + y⟫
  rw [real_inner_add_add_self] at h1 h2
  --> h1 : -(2 * ⟪w, τ + x⟫) ≤ 1 * ⟪w, w⟫ + (⟪τ, τ⟫ + 2 * ⟪τ, x⟫ + ⟪x, x⟫) / 1
  --> h2 : 0 ≤ ⟪σ, σ⟫ + 2 * ⟪σ, y⟫ + ⟪y, y⟫
  rw [real_inner_comm x τ] at h1
  --> h1 : -(2 * ⟪w, τ + x⟫) ≤ 1 * ⟪w, w⟫ + (⟪τ, τ⟫ + 2 * ⟪x, τ⟫ + ⟪x, x⟫) / 1
  rw [← e6]
  --> ⊢ -(2 * ⟪w, τ + x⟫) ≤ …
  simp only [E1_add, E1_sub, E2_add, E2_sub, X.E1_mul _ _ 2, X.E1_mul _ _ 4, X.E2_mul _ _ 2, X.E2_mul _ _ 4, mul_sub (T _ _ _)]
  linarith

theorem yang (hm : m ≤ M) (T : ℕ → ℕ → ℝ) (b : ℕ) :
    ⟪X.a b (∑ p ∈ range m, ∑ q ∈ range m, T p q • X.a q (X.a p X.Ψ)), X.a b (∑ p ∈ range m, ∑ q ∈ range m, T p q • X.a q (X.a p X.Ψ))⟫ ≤
      (∑ p ∈ range m, ∑ q ∈ range m, T p q ^ 2) * (15 * X.γ b b) := by
  have e (p q) : X.a b (X.a q (X.a p X.Ψ)) = X.a q (X.a p (X.a b X.Ψ)) := by rw [X.aa b, X.aa b]; /-> ⊢ -(X.a q) (-(X.a p) ((X.a b) X.Ψ)) = (X.a q) ((X.a p) ((X.a b) X.Ψ)) -/ simp
  simp only [map_sum, map_smul, e]
  --> ⊢ ⟪∑ x ∈ range m, ∑ x_1 ∈ range m, T x x_1 • (X.a x_1) ((X.a x) ((X.a b) X.Ψ)), ∑ x ∈ range m, ∑ x_1 ∈ range m, T x x_1 • (X.a x_1) ((X.a x) ((X.a b) X.Ψ))⟫ ≤ …
  refine (inn_cs (fun _ _ => by positivity) (fun _ _ => inn_nonneg _) fun p _ => X.ann_le hm (T p) _).trans
    (mul_le_mul_of_nonneg_left ?_ (by positivity))
  --> ⊢ ∑ i ∈ range m, ⟪(X.a i) ((X.a b) X.Ψ), (X.a i) ((X.a b) X.Ψ)⟫ ≤ 15 * X.γ b b
  have d (p : ℕ) : dl (p % 2) 0 + dl (p % 2) 1 = 1 := by rcases Nat.mod_two_eq_zero_or_one p with h | h <;> simp [dl, h]
  have := add_le_add (X.le_tot 0 m (X.a b X.Ψ) hm) (X.le_tot 1 m (X.a b X.Ψ) hm)
  --> this : ∑ p ∈ range m, dl (p % 2) 0 * ⟪(X.a p) ((X.a b) X.Ψ), (X.a p) ((X.a b) X.Ψ)⟫ + ∑ p ∈ range m, dl (p % 2) 1 * ⟪(X.a p) ((X.a b) X.Ψ), (X.a p) ((X.a b) X.Ψ)⟫ ≤ ⟪(X.a b) X.Ψ, (X.tot 0) ((X.a b) X.Ψ)⟫ + ⟪(X.a b) X.Ψ, (X.tot 1) ((X.a b) X.Ψ)⟫
  simp only [← sum_add_distrib, ← add_mul, d, one_mul, X.tot_a, X.tot_Ψ, map_smul, ← sub_smul, real_inner_smul_right] at this
  --> this : ∑ x ∈ range m, ⟪(X.a x) ((X.a b) X.Ψ), (X.a x) ((X.a b) X.Ψ)⟫ ≤ (cnt 0 - dl (b % 2) 0 + (cnt 1 - dl (b % 2) 1)) * ⟪(X.a b) X.Ψ, (X.a b) X.Ψ⟫
  refine this.trans_eq (congrArg (· * X.γ b b) ?_)
  --> ⊢ cnt 0 - dl (b % 2) 0 + (cnt 1 - dl (b % 2) 1) = 15
  have := d b
  --> this : dl (b % 2) 0 + dl (b % 2) 1 = 1
  norm_num [cnt, spinCount]; /-> ⊢ 11 - dl (b % 2) 0 + (5 - dl (b % 2) 1) = 15 -/ linarith

/-- Pairs that go to two of the outer modes. -/
theorem VVbound (hm : m + v ≤ M) (T : ℕ → ℕ → ℕ → ℕ → ℝ) (anti : ∀ a < v, ∀ b < v, ∀ p < m, ∀ q < m, T b a p q = -T a b p q)
    {e w : ℕ → ℝ} {κ : ℕ → ℕ → ℝ} (he : ∀ a < v, 0 < e a) (hw : ∀ a < v, 0 < w a) (hκ : ∀ a < v, ∀ b < v, 1 / (2 * (e a + e b)) ≤ κ a b) :
    -∑ a ∈ range v, ∑ b ∈ range v, ∑ p ∈ range m, ∑ q ∈ range m, T a b p q * X.Γ (m + a) (m + b) p q ≤
      ∑ a ∈ range v, e a * X.γ (m + a) (m + a) + X.E2 m (fun p q r s => ∑ a ∈ range v, ∑ b ∈ range v, κ a b * (T a b p q * T a b r s)) +
      (∑ a ∈ range v, ∑ b ∈ range v, 15 * e a / ((e a + e b) ^ 2 * w b) * ∑ p ∈ range m, ∑ q ∈ range m, T a b p q ^ 2) *
        ∑ a ∈ range v, w a * X.γ (m + a) (m + a) := by
  let Φ (a b) := ∑ p ∈ range m, ∑ q ∈ range m, T a b p q • X.a q (X.a p X.Ψ)
  let g (a b) := ∑ p ∈ range m, ∑ q ∈ range m, T a b p q * X.Γ (m + a) (m + b) p q
  let n (a b) := X.E2 m fun p q r s => T a b p q * T a b r s
  have hn (a b) : ⟪Φ a b, Φ a b⟫ = n a b := inn_sum2 ..
  have hg (a b) : ⟪X.a (m + b) (X.a (m + a) X.Ψ), Φ a b⟫ = g a b := by simp only [Φ, g, inner_sum, real_inner_smul_right, Γ]
  have Y (a b c) : ⟪X.a c (Φ a b), X.a c (Φ a b)⟫ ≤ _ := X.yang (by omega) (T a b) c
  --> Y : ∀ (a b c : ℕ), ⟪(X.a c) (Φ a b), (X.a c) (Φ a b)⟫ ≤ (∑ p ∈ range m, ∑ q ∈ range m, T a b p q ^ 2) * (15 * X.γ c c)
  have gs {a b} (ha : a < v) (hb : b < v) : g b a = g a b :=
    rc fun p hp => rc fun q hq => by rw [anti a ha b hb p hp q hq, X.Γ_left]; /-> a b : ℕ;  ha : a < v;  hb : b < v;  p : ℕ;  hp : p < m;  q : ℕ;  hq : q < m  ⊢ -T a b p q * -X.Γ (m + a) (m + b) p q = T a b p q * X.Γ (m + a) (m + b) p q -/ ring
  have ns {a b} (ha : a < v) (hb : b < v) : n b a = n a b :=
    X.E2_congr fun p hp q hq r hr s hs => by rw [anti a ha b hb p hp q hq, anti a ha b hb r hr s hs]; /-> a b : ℕ;  ha : a < v;  hb : b < v;  p : ℕ;  hp : p < m;  q : ℕ;  hq : q < m;  r : ℕ;  hr : r < m;  s : ℕ;  hs : s < m  ⊢ -T a b p q * -T a b r s = T a b p q * T a b r s -/ ring
  simp only [E2_sum, X.E2_mul _ _ (κ _ _)]
  --> ⊢ … ≤ (… + ∑ x ∈ range v, ∑ x_1 ∈ range v, κ x x_1 * X.E2 m fun p q r s => T x x_1 p q * T x x_1 r s) + …
  change -∑ a ∈ range v, ∑ b ∈ range v, g a b ≤ _ + ∑ a ∈ range v, ∑ b ∈ range v, κ a b * n a b + _
  --> ⊢ -∑ a ∈ range v, ∑ b ∈ range v, g a b ≤ … + ∑ a ∈ range v, ∑ b ∈ range v, κ a b * n a b + …
  clear_value Φ g n
  have N (x : ℕ → Fock) : ⟪∑ b ∈ range v, X.c (m + b) (x b), ∑ b ∈ range v, X.c (m + b) (x b)⟫ ≤
      ∑ b ∈ range v, (⟪x b, x b⟫ + ∑ c ∈ range v, w c / w b * ⟪X.a (m + c) (x b), X.a (m + c) (x b)⟫) := by
    have h := rle (n := v) fun b hb => rle (n := v) fun c hc => (inn_young (div_pos (hw c hc) (hw b hb))
      (X.a (m + c) (x b)) (X.a (m + b) (x c))).trans_eq (by rw [div_eq_inv_mul _ (w c / w b), inv_div])
    --> h : ∑ i ∈ range v, ∑ i_1 ∈ range v, -(2 * ⟪(X.a (m + i_1)) (x i), (X.a (m + i)) (x i_1)⟫) ≤ ∑ i ∈ range v, ∑ i_1 ∈ range v, (w i_1 / w i * ⟪(X.a (m + i_1)) (x i), (X.a (m + i_1)) (x i)⟫ + w i / w i_1 * ⟪(X.a (m + i)) (x i_1), (X.a (m + i)) (x i_1)⟫)
    simp only [sum_add_distrib, sum_neg_distrib, ← mul_sum] at h
    --> h : -(2 * ∑ i ∈ range v, ∑ i_1 ∈ range v, …) ≤ ∑ x_1 ∈ range v, ∑ x_2 ∈ range v, w x_2 / w x_1 * ⟪(X.a (m + x_2)) (x x_1), (X.a (m + x_2)) (x x_1)⟫ + ∑ x_1 ∈ range v, ∑ x_2 ∈ range v, w x_1 / w x_2 * ⟪(X.a (m + x_1)) (x x_2), (X.a (m + x_1)) (x x_2)⟫
    rw [sum_comm (f := fun b c => w b / w c * _)] at h
    --> h : … ≤ … + ∑ y ∈ range v, ∑ x_1 ∈ range v, w x_1 / w y * ⟪(X.a (m + x_1)) (x y), (X.a (m + x_1)) (x y)⟫
    rw [sum_inner, rc (g := fun b => ⟪x b, x b⟫ - ∑ c ∈ range v, ⟪X.a (m + c) (x b), X.a (m + b) (x c)⟫) fun b hb => ?_]
    --> ⊢ ∑ i ∈ range v, (⟪x i, x i⟫ - ∑ c ∈ range v, ⟪(X.a (m + c)) (x i), (X.a (m + i)) (x c)⟫) ≤ …
    · simp only [sum_add_distrib, sum_sub_distrib]; /-> ⊢ ∑ x_1 ∈ range v, ⟪x x_1, x x_1⟫ - ∑ x_1 ∈ range v, ∑ c ∈ range v, ⟪(X.a (m + c)) (x x_1), (X.a (m + x_1)) (x c)⟫ ≤ ∑ x_1 ∈ range v, ⟪x x_1, x x_1⟫ + ∑ x_1 ∈ range v, ∑ c ∈ range v, w c / w x_1 * ⟪(X.a (m + c)) (x x_1), (X.a (m + c)) (x x_1)⟫ -/ linarith
    --> b : ℕ;  hb : b < v
    --> ⊢ ⟪(X.c (m + b)) (x b), ∑ b ∈ range v, (X.c (m + b)) (x b)⟫ = ⟪x b, x b⟫ - ∑ c ∈ range v, ⟪(X.a (m + c)) (x b), (X.a (m + b)) (x c)⟫
    rw [inner_sum, rc fun c hc => X.inner_c (by omega) (by omega) _ _, sum_sub_distrib]
    --> ⊢ ∑ x_1 ∈ range v, dl (m + b) (m + x_1) * ⟪x b, x x_1⟫ - ∑ x_1 ∈ range v, ⟪(X.a (m + x_1)) (x b), (X.a (m + b)) (x x_1)⟫ = …
    simp [dl, hb]
  have one (a) (ha : a < v) : -(2 * ∑ b ∈ range v, e a / (e a + e b) * g a b) ≤ e a * X.γ (m + a) (m + a) +
      ∑ b ∈ range v, (e a / (e a + e b) ^ 2 * n a b + (15 * e a / ((e a + e b) ^ 2 * w b) * ∑ p ∈ range m, ∑ q ∈ range m, T a b p q ^ 2) *
        ∑ a ∈ range v, w a * X.γ (m + a) (m + a)) := by
    have pa := he a ha
    --> pa : 0 < e a
    refine le_of_eq_of_le ?_ ((inn_young pa (X.a (m + a) X.Ψ) (∑ b ∈ range v, X.c (m + b) ((e a / (e a + e b)) • Φ a b))).trans
      (add_le_add le_rfl ((div_le_div_of_nonneg_right (N _) pa.le).trans ?_)))
    --> ⊢ … = -(2 * ⟪(X.a (m + a)) X.Ψ, ∑ b ∈ range v, (X.c (m + b)) ((e a / (e a + e b)) • Φ a b)⟫)
    · simp only [inner_sum, adj', real_inner_smul_right, hg]
    --> ⊢ (∑ b ∈ range v, (⟪(e a / (e a + e b)) • Φ a b, (e a / (e a + e b)) • Φ a b⟫ + ∑ c ∈ range v, w c / w b * ⟪(X.a (m + c)) ((e a / (e a + e b)) • Φ a b), (X.a (m + c)) ((e a / (e a + e b)) • Φ a b)⟫)) / e a ≤ …
    rw [sum_div]
    --> ⊢ ∑ i ∈ range v, (⟪(e a / (e a + e i)) • Φ a i, (e a / (e a + e i)) • Φ a i⟫ + ∑ c ∈ range v, w c / w i * ⟪(X.a (m + c)) ((e a / (e a + e i)) • Φ a i), (X.a (m + c)) ((e a / (e a + e i)) • Φ a i)⟫) / e a ≤ …
    refine rle fun b hb => ?_
    --> b : ℕ;  hb : b < v
    --> ⊢ (⟪(e a / (e a + e b)) • Φ a b, (e a / (e a + e b)) • Φ a b⟫ + ∑ c ∈ range v, w c / w b * ⟪(X.a (m + c)) ((e a / (e a + e b)) • Φ a b), (X.a (m + c)) ((e a / (e a + e b)) • Φ a b)⟫) / e a ≤ e a / (e a + e b) ^ 2 * n a b + …
    have pb := he b hb
    --> pb : 0 < e b
    have wb := hw b hb
    --> wb : 0 < w b
    simp only [map_smul, real_inner_smul_left, real_inner_smul_right, hn]
    --> ⊢ (e a / (e a + e b) * (e a / (e a + e b) * n a b) + ∑ x ∈ range v, w x / w b * (e a / (e a + e b) * (e a / (e a + e b) * ⟪(X.a (m + x)) (Φ a b), (X.a (m + x)) (Φ a b)⟫))) / e a ≤ …
    rw [add_div, sum_div, mul_sum (range v)]
    --> ⊢ … / e a + ∑ i ∈ range v, w i / w b * (e a / (e a + e b) * (e a / (e a + e b) * ⟪(X.a (m + i)) (Φ a b), (X.a (m + i)) (Φ a b)⟫)) / e a ≤ e a / (e a + e b) ^ 2 * n a b + ∑ i ∈ range v, … * (w i * X.γ (m + i) (m + i))
    refine add_le_add (le_of_eq (by field_simp)) (rle fun c hc => ?_)
    --> c : ℕ;  hc : c < v
    --> ⊢ w c / w b * (e a / (e a + e b) * (e a / (e a + e b) * ⟪(X.a (m + c)) (Φ a b), (X.a (m + c)) (Φ a b)⟫)) / e a ≤ … * (w c * X.γ (m + c) (m + c))
    have wc := hw c hc
    --> wc : 0 < w c
    grw [Y]
    --> ⊢ w c / w b * (e a / (e a + e b) * (e a / (e a + e b) * ((∑ p ∈ range m, ∑ q ∈ range m, T a b p q ^ 2) * (15 * X.γ (m + c) (m + c))))) / e a ≤ …
    exact le_of_eq (by field_simp)
  have half (f k : ℕ → ℕ → ℝ) (h : ∀ a < v, ∀ b < v, f a b + f b a = k a b) :
      2 * ∑ a ∈ range v, ∑ b ∈ range v, f a b = ∑ a ∈ range v, ∑ b ∈ range v, k a b := by
    rw [← rc fun a ha => rc fun b hb => h a ha b hb]
    --> ⊢ 2 * ∑ a ∈ range v, ∑ b ∈ range v, f a b = ∑ i ∈ range v, ∑ i_1 ∈ range v, (f i i_1 + f i_1 i)
    simp only [sum_add_distrib]; rw [sum_comm (f := fun a b => f b a)]; /-> ⊢ … = ∑ a ∈ range v, ∑ b ∈ range v, f a b + ∑ y ∈ range v, ∑ x ∈ range v, f y x -/ ring
  have h1 := half (fun a b => e a / (e a + e b) * g a b) g fun a ha b hb => by
    --> a : ℕ;  ha : a < v;  b : ℕ;  hb : b < v
    --> ⊢ e a / (e a + e b) * g a b + e b / (e b + e a) * g b a = g a b
    have := he a ha; have := he b hb; simp only [gs ha hb]; field_simp; /-> this✝ : 0 < e a;  this : 0 < e b  ⊢ g a b * (e a * (e b + e a) + e b * (e a + e b)) = (e a + e b) * g a b * (e b + e a) -/ ring
  --> h1 : 2 * ∑ a ∈ range v, ∑ b ∈ range v, e a / (e a + e b) * g a b = ∑ a ∈ range v, ∑ b ∈ range v, g a b
  have h2 := half (fun a b => e a / (e a + e b) ^ 2 * n a b) (fun a b => 2 * (1 / (2 * (e a + e b)) * n a b)) fun a ha b hb => by
    --> a : ℕ;  ha : a < v;  b : ℕ;  hb : b < v
    --> ⊢ e a / (e a + e b) ^ 2 * n a b + e b / (e b + e a) ^ 2 * n b a = 2 * (1 / (2 * (e a + e b)) * n a b)
    have := he a ha; have := he b hb; simp only [ns ha hb]; field_simp; /-> this✝ : 0 < e a;  this : 0 < e b  ⊢ n a b * (e a * (e b + e a) ^ 2 + e b * (e a + e b) ^ 2) = (e a + e b) * n a b * (e b + e a) ^ 2 -/ ring
  --> h2 : 2 * ∑ a ∈ range v, ∑ b ∈ range v, e a / (e a + e b) ^ 2 * n a b = ∑ a ∈ range v, ∑ b ∈ range v, 2 * (1 / (2 * (e a + e b)) * n a b)
  have h3 := rle (n := v) fun a ha => rle (n := v) fun b hb => mul_le_mul_of_nonneg_right (hκ a ha b hb) (hn a b ▸ inn_nonneg _)
  --> h3 : ∑ i ∈ range v, ∑ i_1 ∈ range v, 1 / (2 * (e i + e i_1)) * n i i_1 ≤ ∑ i ∈ range v, ∑ i_1 ∈ range v, κ i i_1 * n i i_1
  have h4 := rle one
  --> h4 : ∑ i ∈ range v, -(2 * ∑ b ∈ range v, e i / (e i + e b) * g i b) ≤ ∑ i ∈ range v, (e i * X.γ (m + i) (m + i) + ∑ b ∈ range v, (e i / (e i + e b) ^ 2 * n i b + (15 * e i / ((e i + e b) ^ 2 * w b) * ∑ p ∈ range m, ∑ q ∈ range m, T i b p q ^ 2) * ∑ a ∈ range v, w a * X.γ (m + a) (m + a)))
  simp only [sum_add_distrib, sum_neg_distrib, ← mul_sum _ _ (2 : ℝ), ← sum_mul] at h2 h4
  --> h2 : … = 2 * ∑ i ∈ range v, ∑ i_1 ∈ range v, 1 / (2 * (e i + e i_1)) * n i i_1
  --> h4 : -(2 * ∑ i ∈ range v, …) ≤ ∑ x ∈ range v, e x * X.γ (m + x) (m + x) + (∑ x ∈ range v, ∑ x_1 ∈ range v, e x / (e x + e x_1) ^ 2 * n x x_1 + (∑ i ∈ range v, ∑ i_1 ∈ range v, 15 * e i / ((e i + e i_1) ^ 2 * w i_1) * ∑ p ∈ range m, ∑ q ∈ range m, T i i_1 p q ^ 2) * …)
  linarith

/-- One pair, whose holes pay. -/
theorem holeBound (hm : m + v ≤ M) (hp : p < m) (hq : q < m) (T : ℕ → ℕ → ℝ) (z : ∀ a < v, T a p = 0 ∧ T a q = 0)
    {d : ℝ} {w : ℕ → ℝ} (hd : 0 < d) (hw : ∀ a < v, 0 < w a) :
    -(2 * ∑ a ∈ range v, ∑ r ∈ range (m + v), T a r * X.Γ (m + a) r p q) ≤
      d * (1 - dl p q - X.γ q q - X.γ p p + 2 * dl p q * X.γ p q + X.Γ p q p q) +
      (∑ a ∈ range v, ∑ r ∈ range (m + v), T a r * (T a r - if r < m then 0 else T (r - m) (m + a)) +
        (∑ a ∈ range v, (∑ r ∈ range (m + v), T a r ^ 2) / w a) * ∑ a ∈ range v, w a * X.γ (m + a) (m + a)) / d := by
  let L (x r : ℕ) := if x < m then 0 else T (x - m) r
  have ex {V : Type} [AddCommMonoid V] (f : ℝ → ℕ → ℕ → V) (h : ∀ x r, f 0 x r = 0) :
      ∑ x ∈ range (m + v), ∑ r ∈ range (m + v), f (L x r) x r = ∑ a ∈ range v, ∑ r ∈ range (m + v), f (T a r) (m + a) r := by
    rw [sum_range_add, rz fun x hx => by simp [L, hx, h]]; /-> ⊢ 0 + ∑ x ∈ range v, ∑ r ∈ range (m + v), f (L (m + x) r) (m + x) r = … -/ simp [L]
  refine le_of_eq_of_le ?_ ((inn_young hd (X.c p (X.c q X.Ψ))
    (∑ x ∈ range (m + v), ∑ r ∈ range (m + v), L x r • X.c x (X.c r X.Ψ))).trans (add_le_add (le_of_eq ?_) (div_le_div_of_nonneg_right ?_ hd.le)))
  --> ⊢ … = -(2 * ⟪(X.c p) ((X.c q) X.Ψ), ∑ x ∈ range (m + v), ∑ r ∈ range (m + v), L x r • (X.c x) ((X.c r) X.Ψ)⟫)
  · rw [ex (fun l x r => l • X.c x (X.c r X.Ψ)) (by simp)]
    --> ⊢ … = -(2 * ⟪(X.c p) ((X.c q) X.Ψ), ∑ a ∈ range v, ∑ r ∈ range (m + v), T a r • (X.c (m + a)) ((X.c r) X.Ψ)⟫)
    simp only [inner_sum, real_inner_smul_right]
    --> ⊢ … = -(2 * ∑ x ∈ range v, ∑ x_1 ∈ range (m + v), T x x_1 * ⟪(X.c p) ((X.c q) X.Ψ), (X.c (m + x)) ((X.c x_1) X.Ψ)⟫)
    congr 2
    --> ⊢ ∑ a ∈ range v, ∑ r ∈ range (m + v), T a r * X.Γ (m + a) r p q = ∑ x ∈ range v, ∑ x_1 ∈ range (m + v), T x x_1 * ⟪(X.c p) ((X.c q) X.Ψ), (X.c (m + x)) ((X.c x_1) X.Ψ)⟫
    refine rc fun a ha => rc fun r hr => ?_
    --> a : ℕ;  ha : a < v;  r : ℕ;  hr : r < m + v
    --> ⊢ T a r * X.Γ (m + a) r p q = T a r * ⟪(X.c p) ((X.c q) X.Ψ), (X.c (m + a)) ((X.c r) X.Ψ)⟫
    by_cases h1 : p = r
    --> h1 : p = r
    · simp [← h1, z a ha]
    --> h1 : ¬p = r
    by_cases h2 : q = r
    --> h2 : q = r
    · simp [← h2, z a ha]
    --> h2 : ¬q = r
    rw [X.inner_cc (by omega) (by omega) (by omega) (by omega)]
    --> ⊢ T a r * X.Γ (m + a) r p q = T a r * ((dl p (m + a) * dl q r - dl p r * dl q (m + a)) * ⟪X.Ψ, X.Ψ⟫ - dl p (m + a) * ⟪(X.a r) X.Ψ, (X.a q) X.Ψ⟫ - dl q r * ⟪(X.a (m + a)) X.Ψ, (X.a p) X.Ψ⟫ + dl p r * ⟪(X.a (m + a)) X.Ψ, (X.a q) X.Ψ⟫ + dl q (m + a) * ⟪(X.a r) X.Ψ, (X.a p) X.Ψ⟫ + ⟪(X.a r) ((X.a (m + a)) X.Ψ), (X.a q) ((X.a p) X.Ψ)⟫)
    simp [dl, h1, h2, show p ≠ m + a by omega, show q ≠ m + a by omega, Γ]
  --> ⊢ d * ⟪(X.c p) ((X.c q) X.Ψ), (X.c p) ((X.c q) X.Ψ)⟫ = …
  · rw [X.inner_cc (by omega) (by omega) (by omega) (by omega), X.normal, ← γ, ← γ, ← γ, ← γ, ← Γ]
    --> ⊢ d * ((dl p p * dl q q - dl p q * dl q p) * 1 - dl p p * X.γ q q - dl q q * X.γ p p + dl p q * X.γ p q + dl q p * X.γ q p + X.Γ p q p q) = …
    congr 1
    --> ⊢ … + X.Γ p q p q = … + X.Γ p q p q
    by_cases h : p = q
    --> h : p = q
    · simp [dl, h]; /-> ⊢ -X.γ q q - X.γ q q + 2 * X.γ q q = 0 -/ ring
    --> h : ¬p = q
    · simp [dl, h, Ne.symm h]
  --> ⊢ ⟪∑ x ∈ range (m + v), ∑ r ∈ range (m + v), L x r • (X.c x) ((X.c r) X.Ψ), ∑ x ∈ range (m + v), ∑ r ∈ range (m + v), L x r • (X.c x) ((X.c r) X.Ψ)⟫ ≤ … + …
  rw [X.Qsq hm]
  --> ⊢ ((∑ p ∈ range (m + v), ∑ q ∈ range (m + v), (L p q * L p q - L p q * L q p) - X.E1 (m + v) fun q s => ∑ p ∈ range (m + v), (L p q - L q p) * (L p s - L s p)) + X.E2 (m + v) fun p q r s => L p q * L r s) ≤ …
  refine add_le_add ((sub_le_self _ ?_).trans_eq ?_) ?_
  --> ⊢ 0 ≤ X.E1 (m + v) fun q s => ∑ p ∈ range (m + v), (L p q - L q p) * (L p s - L s p)
  · rw [E1_sum]
    --> ⊢ 0 ≤ ∑ i ∈ range (m + v), X.E1 (m + v) fun q s => (L i q - L q i) * (L i s - L s i)
    exact sum_nonneg fun x _ => (inn_nonneg (∑ r ∈ range (m + v), (L x r - L r x) • X.a r X.Ψ)).trans_eq (inn_sum ..)
  --> ⊢ ∑ p ∈ range (m + v), ∑ q ∈ range (m + v), (L p q * L p q - L p q * L q p) = ∑ a ∈ range v, ∑ r ∈ range (m + v), T a r * (T a r - if r < m then 0 else T (r - m) (m + a))
  · simp only [← mul_sub]; /-> ⊢ ∑ x ∈ range (m + v), ∑ x_1 ∈ range (m + v), L x x_1 * (L x x_1 - L x_1 x) = … -/ exact ex (fun l x r => l * (l - L r x)) (by simp)
  --> ⊢ (X.E2 (m + v) fun p q r s => L p q * L r s) ≤ …
  · refine (inn_sum2 _ _ L fun x r => X.a r (X.a x X.Ψ)).symm.trans_le ?_
    --> ⊢ ⟪∑ i ∈ range (m + v), ∑ j ∈ range (m + v), L i j • (X.a j) ((X.a i) X.Ψ), ∑ i ∈ range (m + v), ∑ j ∈ range (m + v), L i j • (X.a j) ((X.a i) X.Ψ)⟫ ≤ …
    rw [ex (fun l x r => l • X.a r (X.a x X.Ψ)) (by simp)]
    --> ⊢ ⟪∑ a ∈ range v, ∑ r ∈ range (m + v), T a r • (X.a r) ((X.a (m + a)) X.Ψ), ∑ a ∈ range v, ∑ r ∈ range (m + v), T a r • (X.a r) ((X.a (m + a)) X.Ψ)⟫ ≤ …
    refine inn_cs (fun a ha => div_nonneg (by positivity) (hw a ha).le) (fun a ha => mul_nonneg (hw a ha).le (inn_nonneg _))
      fun a ha => (X.ann_le hm _ _).trans_eq ?_
    --> a : ℕ;  ha : a < v
    --> ⊢ (∑ p ∈ range (m + v), T a p ^ 2) * ⟪(X.a (m + a)) X.Ψ, (X.a (m + a)) X.Ψ⟫ = … * (w a * X.γ (m + a) (m + a))
    have := hw a ha
    --> this : 0 < w a
    rw [γ]; /-> ⊢ … = … * (w a * ⟪(X.a (m + a)) X.Ψ, (X.a (m + a)) X.Ψ⟫) -/ field_simp

/-- The number of electrons of spin `s` outside the first `m` modes. -/
def out (s m : ℕ) : Module.End ℝ Fock := X.tot s - ∑ r ∈ range m, dl (r % 2) s • (X.c r ∘ₗ X.a r)
theorem out_eq (s m x y) : ⟪x, X.out s m y⟫ = ⟪x, X.tot s y⟫ - ∑ r ∈ range m, dl (r % 2) s * ⟪X.a r x, X.a r y⟫ := by
  simp [out, inner_sub_right, inner_sum, real_inner_smul_right, adj']
theorem out_sym (s m x y) : ⟪x, X.out s m y⟫ = ⟪y, X.out s m x⟫ := by
  rw [out_eq, out_eq, ← X.tot_sym, real_inner_comm]; /-> ⊢ ⟪y, (X.tot s) x⟫ - ∑ r ∈ range m, dl (r % 2) s * ⟪(X.a r) x, (X.a r) y⟫ = ⟪y, (X.tot s) x⟫ - ∑ r ∈ range m, dl (r % 2) s * ⟪(X.a r) y, (X.a r) x⟫ -/ simp only [real_inner_comm (X.a _ y)]
theorem out_nonneg (hm : m ≤ M) (s x) : 0 ≤ ⟪x, X.out s m x⟫ := by rw [out_eq]; /-> ⊢ 0 ≤ ⟪x, (X.tot s) x⟫ - ∑ r ∈ range m, dl (r % 2) s * ⟪(X.a r) x, (X.a r) x⟫ -/ exact sub_nonneg.2 (X.le_tot s m x hm)
theorem out_psd (hm : m ≤ M) (s) {n Y} (h : psd n Y) (x : ℕ → Fock) : 0 ≤ ∑ i ∈ range n, ∑ j ∈ range n, Y i j * ⟪x i, X.out s m (x j)⟫ :=
  psd_trace h (fun c => (X.out_nonneg hm s (∑ i ∈ range n, c i • x i)).trans_eq (by simp only [map_sum, map_smul, inn_sum]; /-> ⊢ ∑ i ∈ range n, ∑ j ∈ range n, c i * c j * ⟪x i, (X.out s m) (x j)⟫ = ∑ i ∈ range n, ∑ j ∈ range n, c i * ⟪x i, (X.out s m) (x j)⟫ * c j -/ sumeq))
    fun _ _ _ _ => X.out_sym ..
theorem out_Ψ (s m) : ⟪X.Ψ, X.out s m X.Ψ⟫ = cnt s - ∑ r ∈ range m, dl (r % 2) s * X.γ r r := by
  rw [out_eq, X.tot_Ψ, real_inner_smul_right, X.normal, mul_one]; /-> ⊢ cnt s - ∑ r ∈ range m, dl (r % 2) s * ⟪(X.a r) X.Ψ, (X.a r) X.Ψ⟫ = … -/ rfl

theorem out_c (hm : m ≤ M) (hp : p < M) (s x) :
    X.out s m (X.c p x) = X.c p (X.out s m x) + (if p < m then 0 else dl (p % 2) s) • X.c p x := by
  simp only [out, LinearMap.sub_apply, LinearMap.sum_apply, LinearMap.smul_apply, LinearMap.comp_apply, X.tot_c, map_sub, map_sum, map_smul]
  --> ⊢ (X.c p) ((X.tot s) x) + dl (p % 2) s • (X.c p) x - ∑ x_1 ∈ range m, dl (x_1 % 2) s • (X.c x_1) ((X.a x_1) ((X.c p) x)) = (X.c p) ((X.tot s) x) - ∑ x_1 ∈ range m, dl (x_1 % 2) s • (X.c p) ((X.c x_1) ((X.a x_1) x)) + …
  rw [rc (g := fun r => (if r = p then dl (p % 2) s • X.c p x else 0) + dl (r % 2) s • X.c p (X.c r (X.a r x))) fun r hr => ?_, sum_add_distrib]
  --> ⊢ … - ((∑ x_1 ∈ range m, if x_1 = p then dl (p % 2) s • (X.c p) x else 0) + …) = (X.c p) ((X.tot s) x) - ∑ x_1 ∈ range m, dl (x_1 % 2) s • (X.c p) ((X.c x_1) ((X.a x_1) x)) + …
  · by_cases h : p < m <;> simp [h] <;> abel
  --> r : ℕ;  hr : r < m
  --> ⊢ dl (r % 2) s • (X.c r) ((X.a r) ((X.c p) x)) = (if r = p then dl (p % 2) s • (X.c p) x else 0) + dl (r % 2) s • (X.c p) ((X.c r) ((X.a r) x))
  rw [X.ac (by omega) hp, map_sub, X.cc r p]
  --> ⊢ dl (r % 2) s • ((X.c r) (dl r p • x) - -(X.c p) ((X.c r) ((X.a r) x))) = …
  by_cases h : r = p <;> simp [h, show dl r p = if r = p then 1 else 0 from rfl, show dl p p = 1 from if_pos rfl]

theorem out_a_le (hm : m ≤ M) (hp : p < M) (s x) : ⟪X.a p x, X.out s m (X.a p x)⟫ ≤ ⟪x, X.out s m x⟫ := by
  have z : X.a p (X.a p x) = 0 := by
    have := X.aa p p x
    --> this : (X.a p) ((X.a p) x) = -(X.a p) ((X.a p) x)
    rw [eq_neg_iff_add_eq_zero, ← two_smul ℝ] at this
    --> this : 2 • (X.a p) ((X.a p) x) = 0
    simpa using this
  have h := X.out_nonneg hm s (x - X.c p (X.a p x))
  --> h : 0 ≤ ⟪x - (X.c p) ((X.a p) x), (X.out s m) (x - (X.c p) ((X.a p) x))⟫
  simp only [map_sub, inner_sub_left, inner_sub_right] at h
  --> h : 0 ≤ ⟪x, (X.out s m) x⟫ - ⟪(X.c p) ((X.a p) x), (X.out s m) x⟫ - (⟪x, (X.out s m) ((X.c p) ((X.a p) x))⟫ - ⟪(X.c p) ((X.a p) x), (X.out s m) ((X.c p) ((X.a p) x))⟫)
  rw [X.out_sym s m (X.c p _) x] at h
  --> h : 0 ≤ ⟪x, (X.out s m) x⟫ - … - (⟪x, (X.out s m) ((X.c p) ((X.a p) x))⟫ - …)
  simp only [X.out_c hm hp, inner_add_right, real_inner_smul_right, adj', X.ac hp hp, z, map_zero, sub_zero,
    show dl p p = 1 from if_pos rfl, one_smul] at h
  --> h : 0 ≤ ⟪x, (X.out s m) x⟫ - (⟪(X.a p) x, (X.out s m) ((X.a p) x)⟫ + (if p < m then 0 else dl (p % 2) s) * ⟪(X.a p) x, (X.a p) x⟫) - (⟪(X.a p) x, (X.out s m) ((X.a p) x)⟫ + (if p < m then 0 else dl (p % 2) s) * ⟪(X.a p) x, (X.a p) x⟫ - (⟪(X.a p) x, (X.out s m) ((X.a p) x)⟫ + (if p < m then 0 else dl (p % 2) s) * ⟪(X.a p) x, (X.a p) x⟫))
  have : 0 ≤ (if p < m then 0 else dl (p % 2) s) * ⟪X.a p x, X.a p x⟫ := mul_nonneg (by unfold dl; positivity) (inn_nonneg _)
  linarith

theorem contraction (hm : m ≤ M) (b : ℕ) {Y Z} (hY : psd m Y) (hZ : psd m Z) :
    X.E2 m (fun p q r s => if q = s ∧ q % 2 = b then Y p r - Z r p else 0) ≤ (∑ p ∈ range m, Z p p) * cnt b +
      X.E1 m fun p q => (Y p q - Z q p) * (cnt b - dl (q % 2) b) - if p = q then (∑ p ∈ range m, Z p p) * dl (p % 2) b else 0 := by
  have h1 := X.out_psd hm b hY fun p => X.a p X.Ψ
  --> h1 : 0 ≤ ∑ i ∈ range m, ∑ j ∈ range m, Y i j * ⟪(X.a i) X.Ψ, (X.out b m) ((X.a j) X.Ψ)⟫
  have h2 := X.out_psd hm b hZ fun p => X.c p X.Ψ
  --> h2 : 0 ≤ ∑ i ∈ range m, ∑ j ∈ range m, Z i j * ⟪(X.c i) X.Ψ, (X.out b m) ((X.c j) X.Ψ)⟫
  rw [rc (g := fun p => Z p p * ⟪X.Ψ, X.out b m X.Ψ⟫ - ∑ q ∈ range m, Z p q * ⟪X.a q X.Ψ, X.out b m (X.a p X.Ψ)⟫) fun p hp => ?_] at h2
  swap
  --> p : ℕ;  hp : p < m
  --> ⊢ ∑ j ∈ range m, Z p j * ⟪(X.c p) X.Ψ, (X.out b m) ((X.c j) X.Ψ)⟫ = Z p p * ⟪X.Ψ, (X.out b m) X.Ψ⟫ - ∑ q ∈ range m, Z p q * ⟪(X.a q) X.Ψ, (X.out b m) ((X.a p) X.Ψ)⟫
  · rw [rc (g := fun q => Z p q * (dl p q * ⟪X.Ψ, X.out b m X.Ψ⟫) - Z p q * ⟪X.a q X.Ψ, X.out b m (X.a p X.Ψ)⟫) fun q hq => ?_]
    --> ⊢ ∑ i ∈ range m, (Z p i * (dl p i * ⟪X.Ψ, (X.out b m) X.Ψ⟫) - Z p i * ⟪(X.a i) X.Ψ, (X.out b m) ((X.a p) X.Ψ)⟫) = …
    · simp [dl, hp]
    --> q : ℕ;  hq : q < m
    --> ⊢ Z p q * ⟪(X.c p) X.Ψ, (X.out b m) ((X.c q) X.Ψ)⟫ = Z p q * (dl p q * ⟪X.Ψ, (X.out b m) X.Ψ⟫) - …
    rw [X.out_c hm (by omega), if_pos hq, zero_smul, add_zero, X.inner_c (by omega) (by omega), mul_sub]
    --> ⊢ … - Z p q * ⟪(X.a q) X.Ψ, (X.a p) ((X.out b m) X.Ψ)⟫ = Z p q * (dl p q * ⟪X.Ψ, (X.out b m) X.Ψ⟫) - …
    congr 2
    --> ⊢ ⟪(X.a q) X.Ψ, (X.a p) ((X.out b m) X.Ψ)⟫ = ⟪(X.a q) X.Ψ, (X.out b m) ((X.a p) X.Ψ)⟫
    rw [← X.adj, X.out_sym, X.out_c hm (by omega), if_pos hp, zero_smul, add_zero, adj', X.out_sym]
  --> h2 : 0 ≤ ∑ i ∈ range m, (Z i i * ⟪X.Ψ, (X.out b m) X.Ψ⟫ - ∑ q ∈ range m, Z i q * ⟪(X.a q) X.Ψ, (X.out b m) ((X.a i) X.Ψ)⟫)
  rw [sum_sub_distrib, ← sum_mul, sum_comm, out_Ψ] at h2
  --> h2 : 0 ≤ (∑ i ∈ range m, Z i i) * (cnt b - ∑ r ∈ range m, dl (r % 2) b * X.γ r r) - ∑ y ∈ range m, ∑ x ∈ range m, Z x y * ⟪(X.a y) X.Ψ, (X.out b m) ((X.a x) X.Ψ)⟫
  generalize ∑ p ∈ range m, Z p p = tr at *
  --> tr : ℝ;  h2 : 0 ≤ tr * … - …
  --> ⊢ … ≤ tr * cnt b + X.E1 m fun p q => … - if p = q then tr * dl (p % 2) b else 0
  have e1 : X.E1 m (fun p q => if p = q then tr * dl (p % 2) b else 0) = tr * ∑ r ∈ range m, dl (r % 2) b * X.γ r r := by
    rw [mul_sum]; /-> ⊢ (X.E1 m fun p q => if p = q then tr * dl (p % 2) b else 0) = ∑ i ∈ range m, tr * (dl (i % 2) b * X.γ i i) -/ exact rc fun p hp => by simp [hp, mul_assoc]
  have e2 : X.E1 m (fun p q => (Y p q - Z q p) * (cnt b - dl (q % 2) b)) - X.E2 m (fun p q r s => if q = s ∧ q % 2 = b then Y p r - Z r p else 0) =
      ∑ p ∈ range m, ∑ q ∈ range m, (Y p q - Z q p) * ⟪X.a p X.Ψ, X.out b m (X.a q X.Ψ)⟫ := by
    simp only [out_eq, X.tot_a, X.tot_Ψ, map_smul, ← sub_smul, real_inner_smul_right, mul_sub _ (_ * _), sum_sub_distrib]
    --> ⊢ … = ∑ x ∈ range m, ∑ x_1 ∈ range m, (Y x x_1 - Z x_1 x) * ((cnt b - dl (x_1 % 2) b) * ⟪(X.a x) X.Ψ, (X.a x_1) X.Ψ⟫) - ∑ x ∈ range m, ∑ x_1 ∈ range m, (Y x x_1 - Z x_1 x) * ∑ r ∈ range m, dl (r % 2) b * ⟪(X.a r) ((X.a x) X.Ψ), (X.a r) ((X.a x_1) X.Ψ)⟫
    congr 1
    --> ⊢ (X.E1 m fun p q => (Y p q - Z q p) * (cnt b - dl (q % 2) b)) = ∑ x ∈ range m, ∑ x_1 ∈ range m, (Y x x_1 - Z x_1 x) * ((cnt b - dl (x_1 % 2) b) * ⟪(X.a x) X.Ψ, (X.a x_1) X.Ψ⟫)
    · simp only [E1, γ, mul_assoc]
    --> ⊢ (X.E2 m …) = …
    · simp only [mul_sum]
      --> ⊢ … = ∑ x ∈ range m, ∑ x_1 ∈ range m, ∑ i ∈ range m, (Y x x_1 - Z x_1 x) * (dl (i % 2) b * ⟪(X.a i) ((X.a x) X.Ψ), (X.a i) ((X.a x_1) X.Ψ)⟫)
      exact pc1 fun p _ => pc2 fun r _ => rc fun q hq => by by_cases h : q % 2 = b <;> simp [h, hq, dl, Γ]
  rw [E1_sub, e1]
  --> ⊢ … ≤ tr * cnt b + ((X.E1 m fun p q => …) - tr * ∑ r ∈ range m, dl (r % 2) b * X.γ r r)
  simp only [sub_mul _ _ ⟪_, _⟫, sum_sub_distrib] at e2
  --> e2 : … = ∑ x ∈ range m, ∑ x_1 ∈ range m, Y x x_1 * ⟪(X.a x) X.Ψ, (X.out b m) ((X.a x_1) X.Ψ)⟫ - ∑ x ∈ range m, ∑ x_1 ∈ range m, Z x_1 x * ⟪(X.a x) X.Ψ, (X.out b m) ((X.a x_1) X.Ψ)⟫
  linarith

theorem integrality (hm : m ≤ M) (b : ℕ) : 0 ≤ cnt b * (cnt b - 1) - X.E1 m (fun p q => if p = q then 2 * (cnt b - 1) * dl (p % 2) b else 0) +
    X.E2 m fun p q r s => if p = r ∧ q = s then dl (p % 2) b * dl (q % 2) b else 0 := by
  have key (m) (hm : m ≤ M) : ∀ (k : ℤ) x, 0 ≤ k * (k - 1) * ⟪x, x⟫ - 2 * (k - 1) * ∑ p ∈ range m, dl (p % 2) b * ⟪X.a p x, X.a p x⟫ +
      ∑ p ∈ range m, ∑ q ∈ range m, dl (p % 2) b * dl (q % 2) b * ⟪X.a q (X.a p x), X.a q (X.a p x)⟫ := by
    induction m with
    | zero =>
      --> hm : 0 ≤ M
      --> ⊢ ∀ (k : ℤ) (x : Fock), 0 ≤ ↑k * (↑k - 1) * ⟪x, x⟫ - 2 * (↑k - 1) * ∑ p ∈ range 0, … + ∑ p ∈ range 0, ∑ q ∈ range 0, …
      intro k x
      --> k : ℤ;  x : Fock
      have : (0 : ℝ) ≤ k * (k - 1) := by exact_mod_cast (by rcases le_or_gt k 0 with h | h <;> nlinarith : 0 ≤ k * (k - 1))
      simpa using mul_nonneg this (inn_nonneg x)
    | succ m ih =>
      --> ih : m ≤ M → ∀ (k : ℤ) (x : Fock), 0 ≤ ↑k * (↑k - 1) * ⟪x, x⟫ - 2 * (↑k - 1) * ∑ p ∈ range m, dl (p % 2) b * ⟪(X.a p) x, (X.a p) x⟫ + ∑ p ∈ range m, ∑ q ∈ range m, dl (p % 2) b * dl (q % 2) b * ⟪(X.a q) ((X.a p) x), (X.a q) ((X.a p) x)⟫
      --> hm : m + 1 ≤ M
      --> ⊢ ∀ (k : ℤ) (x : Fock), 0 ≤ ↑k * (↑k - 1) * ⟪x, x⟫ - 2 * (↑k - 1) * ∑ p ∈ range (m + 1), … + ∑ p ∈ range (m + 1), ∑ q ∈ range (m + 1), …
      intro k x
      --> k : ℤ;  x : Fock
      have ih := ih (by omega)
      --> ih : ∀ (k : ℤ) (x : Fock), 0 ≤ ↑k * (↑k - 1) * ⟪x, x⟫ - 2 * (↑k - 1) * ∑ p ∈ range m, dl (p % 2) b * ⟪(X.a p) x, (X.a p) x⟫ + ∑ p ∈ range m, ∑ q ∈ range m, dl (p % 2) b * dl (q % 2) b * ⟪(X.a q) ((X.a p) x), (X.a q) ((X.a p) x)⟫
      by_cases h : m % 2 = b
      swap
      --> h : ¬m % 2 = b
      · simpa only [sum_range_succ, show dl (m % 2) b = 0 from if_neg h, zero_mul, mul_zero, add_zero, sum_const_zero] using ih k x
      --> h : m % 2 = b
      have z : X.a m (X.a m x) = 0 := by
        have := X.aa m m x
        --> this : (X.a m) ((X.a m) x) = -(X.a m) ((X.a m) x)
        rw [eq_neg_iff_add_eq_zero, ← two_smul ℝ] at this
        --> this : 2 • (X.a m) ((X.a m) x) = 0
        simpa using this
      have ac {p} (hp : p < m) (y) : X.a p (X.c m y) = -X.c m (X.a p y) := by rw [X.ac (by omega) hm]; /-> ⊢ dl p m • y - (X.c m) ((X.a p) y) = -(X.c m) ((X.a p) y) -/ simp [dl, hp.ne]
      have cc (y) : ⟪X.c m y, X.c m y⟫ = ⟪y, y⟫ - ⟪X.a m y, X.a m y⟫ := by rw [X.inner_c hm hm, show dl m m = 1 from if_pos rfl, one_mul]
      have h1 := ih (k - 1) (X.a m x)
      --> h1 : 0 ≤ ↑(k - 1) * (↑(k - 1) - 1) * ⟪(X.a m) x, (X.a m) x⟫ - 2 * (↑(k - 1) - 1) * ∑ p ∈ range m, dl (p % 2) b * ⟪(X.a p) ((X.a m) x), (X.a p) ((X.a m) x)⟫ + ∑ p ∈ range m, ∑ q ∈ range m, dl (p % 2) b * dl (q % 2) b * ⟪(X.a q) ((X.a p) ((X.a m) x)), (X.a q) ((X.a p) ((X.a m) x))⟫
      have h2 := ih k (X.c m x)
      --> h2 : 0 ≤ ↑k * (↑k - 1) * ⟪(X.c m) x, (X.c m) x⟫ - 2 * (↑k - 1) * ∑ p ∈ range m, dl (p % 2) b * ⟪(X.a p) ((X.c m) x), (X.a p) ((X.c m) x)⟫ + ∑ p ∈ range m, ∑ q ∈ range m, dl (p % 2) b * dl (q % 2) b * ⟪(X.a q) ((X.a p) ((X.c m) x)), (X.a q) ((X.a p) ((X.c m) x))⟫
      rw [rc (n := m) fun p hp => by rw [ac hp, inner_neg_neg, cc, X.aa m, inner_neg_neg],
        rc (f := fun p => ∑ q ∈ range m, _) fun p hp => rc fun q hq => by
          --> h2 : 0 ≤ … - 2 * (↑k - 1) * ∑ i ∈ range m, dl (i % 2) b * (⟪(X.a i) x, (X.a i) x⟫ - ⟪(X.a i) ((X.a m) x), (X.a i) ((X.a m) x)⟫) + …
          --> p : ℕ;  hp : p < m;  q : ℕ;  hq : q < m
          --> ⊢ dl (p % 2) b * dl (q % 2) b * ⟪(X.a q) ((X.a p) ((X.c m) x)), (X.a q) ((X.a p) ((X.c m) x))⟫ = ?m.535 p q
          rw [ac hp, map_neg, inner_neg_neg, ac hq, inner_neg_neg, cc, X.aa m, inner_neg_neg, X.aa m, map_neg, inner_neg_neg], cc] at h2
      --> h2 : 0 ≤ ↑k * (↑k - 1) * (⟪x, x⟫ - ⟪(X.a m) x, (X.a m) x⟫) - 2 * (↑k - 1) * ∑ i ∈ range m, dl (i % 2) b * (⟪(X.a i) x, (X.a i) x⟫ - ⟪(X.a i) ((X.a m) x), (X.a i) ((X.a m) x)⟫) + ∑ i ∈ range m, ∑ i_1 ∈ range m, dl (i % 2) b * dl (i_1 % 2) b * (⟪(X.a i_1) ((X.a i) x), (X.a i_1) ((X.a i) x)⟫ - ⟪(X.a i_1) ((X.a i) ((X.a m) x)), (X.a i_1) ((X.a i) ((X.a m) x))⟫)
      have sw (p) : ⟪X.a m (X.a p x), X.a m (X.a p x)⟫ = ⟪X.a p (X.a m x), X.a p (X.a m x)⟫ := by rw [X.aa m, inner_neg_neg]
      simp only [sum_range_succ, show dl (m % 2) b = 1 from if_pos h, one_mul, mul_one, sum_add_distrib, z, inner_zero_left]
      --> ⊢ 0 ≤ ↑k * (↑k - 1) * ⟪x, x⟫ - 2 * (↑k - 1) * (∑ p ∈ range m, … + ⟪(X.a m) x, (X.a m) x⟫) + (∑ x_1 ∈ range m, ∑ q ∈ range m, dl (x_1 % 2) b * dl (q % 2) b * ⟪(X.a q) ((X.a x_1) x), (X.a q) ((X.a x_1) x)⟫ + ∑ x_1 ∈ range m, dl (x_1 % 2) b * ⟪(X.a x_1) ((X.a m) x), (X.a x_1) ((X.a m) x)⟫ + (∑ x_1 ∈ range m, dl (x_1 % 2) b * ⟪(X.a m) ((X.a x_1) x), (X.a m) ((X.a x_1) x)⟫ + 0))
      rw [rc (f := fun p => dl (p % 2) b * ⟪X.a m (X.a p x), X.a m (X.a p x)⟫) fun p _ => by rw [sw]]
      --> ⊢ 0 ≤ … + (… + (∑ i ∈ range m, dl (i % 2) b * ⟪(X.a i) ((X.a m) x), (X.a i) ((X.a m) x)⟫ + 0))
      simp only [mul_sub (dl _ _), mul_sub (dl _ _ * dl _ _), sum_sub_distrib] at h2
      push_cast at h1
      --> h1 : 0 ≤ (↑k - 1) * (↑k - 1 - 1) * ⟪(X.a m) x, (X.a m) x⟫ - 2 * (↑k - 1 - 1) * … + …
      linarith
  refine (key m hm (spinCount 16 11 b) X.Ψ).trans_eq ?_
  --> ⊢ ↑↑(spinCount 16 11 b) * (↑↑(spinCount 16 11 b) - 1) * ⟪X.Ψ, X.Ψ⟫ - 2 * (↑↑(spinCount 16 11 b) - 1) * ∑ p ∈ range m, dl (p % 2) b * ⟪(X.a p) X.Ψ, (X.a p) X.Ψ⟫ + ∑ p ∈ range m, ∑ q ∈ range m, dl (p % 2) b * dl (q % 2) b * ⟪(X.a q) ((X.a p) X.Ψ), (X.a q) ((X.a p) X.Ψ)⟫ = …
  rw [X.normal, mul_one, Int.cast_natCast, mul_sum]
  --> ⊢ ↑(spinCount 16 11 b) * (↑(spinCount 16 11 b) - 1) - ∑ i ∈ range m, 2 * (↑(spinCount 16 11 b) - 1) * (dl (i % 2) b * ⟪(X.a i) X.Ψ, (X.a i) X.Ψ⟫) + … = …
  congr 1
  --> ⊢ … = cnt b * (cnt b - 1) - …
  · congr 1; /-> ⊢ ∑ i ∈ range m, 2 * (↑(spinCount 16 11 b) - 1) * (dl (i % 2) b * ⟪(X.a i) X.Ψ, (X.a i) X.Ψ⟫) = X.E1 m fun p q => if p = q then 2 * (cnt b - 1) * dl (p % 2) b else 0 -/ exact rc fun p hp => by simp [hp, γ, cnt, mul_assoc]
  --> ⊢ ∑ p ∈ range m, ∑ q ∈ range m, dl (p % 2) b * dl (q % 2) b * ⟪(X.a q) ((X.a p) X.Ψ), (X.a q) ((X.a p) X.Ψ)⟫ = X.E2 m fun p q r s => if p = r ∧ q = s then dl (p % 2) b * dl (q % 2) b else 0
  · exact rc fun p hp => rc fun q hq => by simp [hp, hq, ite_and, Γ]

end Modes
end LB
end
end

-- Module State
section
/-! From a wave function to Fock space, and back. -/
noncomputable section
namespace LB
open Finset QM QM.Fock
open scoped RealInnerProductSpace

structure St where
  ψ : Config 16 → ℝ
  test : Test ψ
  pauli : Pauli 11 ψ
  normal : ∫ x, ψ x ^ 2 = 1

def opLin (D : (Space → ℝ) → Module.End ℝ Fock) (h : ∀ (u : Bool → TF) (c : Bool → ℝ) Φ,
    D (fun y => ∑ a, c a * u a y) Φ = ∑ a, c a • D (u a) Φ) : TF →ₗ[ℝ] Module.End ℝ Fock where
  toFun u := D u
  map_add' u v := LinearMap.ext fun Φ => by
    --> ⊢ (D ↑(u + v)) Φ = (D ↑u + D ↑v) Φ
    rw [show (u + v).f = fun y => u y + v y from rfl]; /-> ⊢ (D fun y => ↑u y + ↑v y) Φ = (D ↑u + D ↑v) Φ -/ simpa using h (cond · u v) (fun _ => 1) Φ
  map_smul' c u := LinearMap.ext fun Φ => by
    --> ⊢ (D ↑(c • u)) Φ = ((RingHom.id ℝ) c • D ↑u) Φ
    rw [show (c • u).f = fun y => c * u y from rfl]; /-> ⊢ (D fun y => c * ↑u y) Φ = ((RingHom.id ℝ) c • D ↑u) Φ -/ simpa using h (fun _ => u) (cond · c 0) Φ

def an (s : ℕ) : TF →ₗ[ℝ] Module.End ℝ Fock := opLin (destroy s) fun u c Φ => destroy_sum s Φ (fun a _ => (u a).rapid) c
def cr (s : ℕ) : TF →ₗ[ℝ] Module.End ℝ Fock := opLin (create s) fun u c Φ => create_sum s Φ (fun a _ => (u a).rapid) c
def tot (s : ℕ) : Module.End ℝ Fock := number s fun _ => 1
def num (s : ℕ) (g : TF) : Module.End ℝ Fock := number s g

theorem cr_adj (s u x y) : ⟪cr s u x, y⟫ = ⟪x, an s u y⟫ := inner_create ..
theorem cr_adj' (s u x y) : ⟪x, cr s u y⟫ = ⟪an s u x, y⟫ := (inner_destroy ..).symm
theorem an_an (s t u v x) : an s u (an t v x) = -an t v (an s u x) := destroy_destroy ..
theorem an_cr (s t u v x) : an s u (cr t v x) = (if s = t then ip u v else 0) • x - cr t v (an s u x) := by
  rw [ip_def]; /-> ⊢ ((an s) u) (((cr t) v) x) = (if s = t then ∫ (x : Space), ↑u x * ↑v x else 0) • x - ((cr t) v) (((an s) u) x) -/ exact destroy_create _ _ _ u.rapid v.rapid
theorem num_sym (s g x y) : ⟪num s g x, y⟫ = ⟪x, num s g y⟫ := inner_number _ _ _ g.measurable g.bounded.choose_spec
theorem num_an (s t g u x) : num s g (an t u x) = an t u (num s g x) - if t = s then an t (mul g u) x else 0 := by
  have := number_destroy s t x u.rapid g.measurable g.bounded.choose_spec
  --> this : (number s ↑g) ((destroy t ↑u) x) = (destroy t ↑u) ((number s ↑g) x) - if t = s then (destroy t fun y => ↑g y * ↑u y) x else 0
  simp only [← mul_f] at this
  --> this : (number s ↑g) ((destroy t ↑u) x) = (destroy t ↑u) ((number s ↑g) x) - if t = s then (destroy t fun y => ↑((mul g) u) y) x else 0
  exact this

open FockSpace in
theorem an_le_tot {ι : Type} (I : Finset ι) (e : ι → TF) (h : ∀ c : ι → ℝ, ip (∑ i ∈ I, c i • e i) (∑ i ∈ I, c i • e i) ≤ ∑ i ∈ I, c i ^ 2)
    (s : ℕ) (x : Fock) : ∑ i ∈ I, ⟪an s (e i) x, an s (e i) x⟫ ≤ ⟪x, tot s x⟫ := by
  have T (i) := tame_orbital ⟨s, 0⟩ (e i).rapid
  --> T : ∀ (i : ι), Tame (tag { spin := s, copy := 0 } ↑(e i))
  have B := (Bounded.const (X := Space) 1).onSpin s
  --> B : Bounded (onSpin s fun x => 1)
  refine sum_remove_le x (fun i _ => T i) B fun w hw => le_of_eq_of_le (pc1 fun i _ => ?_)
    ((bessel_of_gram_le I (fun i _ => (memLp_two_iff_integrable_sq (T i).2.1).2 ?_) (fun c => le_of_eq_of_le ?_ (h c))
      ((memLp_two_iff_integrable_sq (B.mul_tame hw).2.1).2 ?_)).trans_eq ?_)
  --> w : Label × Space → ℝ;  hw : Tame w;  i : ι;  x✝ : i ∈ I
  --> ⊢ (∫ (y : Label × Space), tag { spin := s, copy := 0 } (↑(e i)) y * w y) ^ 2 = (∫ (x : Label × Space), tag { spin := s, copy := 0 } (↑(e i)) x * (onSpin s (fun x => 1) x * w x)) ^ 2
  · congr 2; ext z
    --> z : Label × Space
    --> ⊢ tag { spin := s, copy := 0 } (↑(e i)) z * w z = tag { spin := s, copy := 0 } (↑(e i)) z * (onSpin s (fun x => 1) z * w z)
    by_cases h : z.1 = ⟨s, 0⟩ <;> simp [tag, onSpin, h]
  --> w : Label × Space → ℝ;  hw : Tame w;  i : ι;  x✝ : i ∈ I
  --> ⊢ Integrable (fun x => tag { spin := s, copy := 0 } (↑(e i)) x ^ 2) volume
  · simpa only [sq] using ((T i).mul (T i).1).2
  --> w : Label × Space → ℝ;  hw : Tame w;  c : ι → ℝ
  --> ⊢ ∑ i ∈ I, ∑ j ∈ I, (c i * ∫ (x : Label × Space), tag { spin := s, copy := 0 } (↑(e i)) x * tag { spin := s, copy := 0 } (↑(e j)) x) * c j = (ip (∑ i ∈ I, c i • e i)) (∑ i ∈ I, c i • e i)
  · rw [bil_sum]; simp only [integral_tag (volume_label _), ip_def]; /-> ⊢ ∑ x ∈ I, ∑ x_1 ∈ I, (c x * ∫ (y : Space), ↑(e x) y * tag { spin := s, copy := 0 } ↑(e x_1) ({ spin := s, copy := 0 }, y)) * c x_1 = ∑ i ∈ I, ∑ j ∈ I, (c i * ∫ (x : Space), ↑(e i) x * ↑(e j) x) * c j -/ simp [tag]
  --> w : Label × Space → ℝ;  hw : Tame w
  --> ⊢ Integrable (fun x => (onSpin s (fun x => 1) x * w x) ^ 2) volume
  · simpa only [sq] using ((B.mul_tame hw).mul (B.mul_tame hw).1).2
  --> w : Label × Space → ℝ;  hw : Tame w
  --> ⊢ ∫ (x : Label × Space), (onSpin s (fun x => 1) x * w x) ^ 2 = ∫ (y : Label × Space), onSpin s (fun x => 1) y * w y * w y
  · simp +contextual [onSpin, sq]

/-- The first `n` functions are orthonormal. -/
def Ortho (n : ℕ) (φ : ℕ → TF) : Prop := ∀ p < n, ∀ q < n, ip (φ p) (φ q) = if p = q then 1 else 0
theorem Ortho.gram {n φ} (h : Ortho n φ) (c d : ℕ → ℝ) : ip (∑ i ∈ range n, c i • φ i) (∑ i ∈ range n, d i • φ i) = ∑ i ∈ range n, c i * d i := by
  rw [bil_sum]; /-> ⊢ ∑ i ∈ range n, ∑ j ∈ range n, c i * (ip (φ i)) (φ j) * d j = ∑ i ∈ range n, c i * d i -/ exact rc fun i hi => by rw [rc fun j hj => by rw [h i hi j hj]]; /-> i : ℕ;  hi : i < n  ⊢ ∑ i_1 ∈ range n, (c i * if i = i_1 then 1 else 0) * d i_1 = c i * d i -/ simp [hi]
theorem Ortho.bessel {n φ} (h : Ortho n φ) (u : TF) : ∑ i ∈ range n, ip (φ i) u ^ 2 ≤ ip u u :=
  sub_nonneg.1 ((ip_nonneg _).trans (bessel_form ip ip_sym (psd_congr (A := fun _ _ => 0) (fun x => by simp)
    fun i hi j hj => by rw [h i hi j hj, sub_self]) u))

theorem sum_modes {M : Type*} [AddCommMonoid M] (n : ℕ) (f : ℕ → M) : ∑ p ∈ range (2 * n), f p = ∑ s ∈ range 2, ∑ p ∈ range n, f (2 * p + s) := by
  rw [sum_comm, ← sum_range_div_mod, mul_comm]; simp only [Nat.div_add_mod]
theorem sum_spin {s} (hs : s < 2) (n : ℕ) (f : ℕ → ℝ) : ∑ p ∈ range (2 * n), dl (p % 2) s * f p = ∑ p ∈ range n, f (2 * p + s) := by
  rw [sum_modes]; /-> ⊢ ∑ s_1 ∈ range 2, ∑ p ∈ range n, dl ((2 * p + s_1) % 2) s * f (2 * p + s_1) = ∑ p ∈ range n, f (2 * p + s) -/ interval_cases s <;> simp [sum_range_succ, dl]

def rapidSub : Submodule ℝ (Config 2 → ℝ) where
  carrier := {f | Rapid f}
  add_mem' hf hg := Rapid.add hf hg
  zero_mem' := Rapid.zero
  smul_mem' c _ hf := Rapid.const_mul hf c
/-- Functions of two particles. -/
def PF : Type := rapidSub
instance : AddCommGroup PF := rapidSub.addCommGroup
instance : Module ℝ PF := rapidSub.module
@[coe] def PF.f (u : PF) : Config 2 → ℝ := Subtype.val u
instance : CoeFun PF fun _ => Config 2 → ℝ := ⟨PF.f⟩
def PF.of (f : Config 2 → ℝ) (h : Rapid f) : PF := ⟨f, h⟩
@[simp] theorem PF.of_f (f h) : (PF.of f h).f = f := rfl
@[fun_prop] theorem PF.rapid (u : PF) : Rapid u.f := Subtype.prop u
@[fun_prop] theorem PF.slow (u : PF) : Slow u.f := u.rapid.slow
@[ext] theorem PF.ext {u v : PF} (h : ∀ x, u x = v x) : u = v := Subtype.ext (funext h)
@[simp] theorem PF.add_f (u v : PF) (x) : (u + v) x = u x + v x := rfl
@[simp] theorem PF.smul_f (u : PF) (x) (c : ℝ) : (c • u) x = c * u x := rfl

def tens : TF →ₗ[ℝ] TF →ₗ[ℝ] PF := LinearMap.mk₂ ℝ (fun u v => .of (fun y => u (y 0) * v (y 1)) (u.rapid.pair v.rapid))
  (by intros; ext; simp [add_mul]) (by intros; ext; simp [mul_assoc]) (by intros; ext; simp [mul_add]) (by intros; ext; /-> c✝ : ℝ;  m✝ n✝ : TF;  x✝ : Config 2  ⊢ ↑(PF.of (fun y => ↑m✝ (y 0) * ↑(c✝ • n✝) (y 1)) ⋯) x✝ = ↑(c✝ • PF.of (fun y => ↑m✝ (y 0) * ↑n✝ (y 1)) ⋯) x✝ -/ simp [mul_left_comm])
theorem tens_f (u v : TF) : (tens u v).f = fun y => u (y 0) * v (y 1) := rfl
theorem Ker.pair (K : Ker) : Weight fun y : Config 2 => K.K (y 0 - y 1) := K.w.comp (Onto.pair 0 1)
def OM (K : Ker) : PF →ₗ[ℝ] PF →ₗ[ℝ] ℝ :=
  symLin (fun u v => ∫ y, K.K (y 0 - y 1) * (u y * v y)) (fun u v => by simp only [mul_comm (u _)])
    (fun u v w => by
      --> ⊢ ∫ (y : Config 2), K.K (y 0 - y 1) * (↑(u + v) y * ↑w y) = (∫ (y : Config 2), K.K (y 0 - y 1) * (↑u y * ↑w y)) + ∫ (y : Config 2), K.K (y 0 - y 1) * (↑v y * ↑w y)
      simp only [PF.add_f, add_mul, mul_add]
      --> ⊢ ∫ (y : Config 2), K.K (y 0 - y 1) * (↑u y * ↑w y) + K.K (y 0 - y 1) * (↑v y * ↑w y) = …
      exact integral_add (K.pair.mul_rapid (u.rapid.mul_slow w.slow)).integrable (K.pair.mul_rapid (v.rapid.mul_slow w.slow)).integrable)
    fun c u v => by simp [mul_assoc, mul_left_comm _ c, integral_const_mul]
theorem OM_def (K u v) : OM K u v = ∫ y, K.K (y 0 - y 1) * (u y * v y) := rfl
theorem OM_sym (K u v) : OM K u v = OM K v u := by simp only [OM_def, mul_comm (u _)]
theorem JJ_config (K : Ker) (u v : TF) : JJ K u v = ∫ y : Config 2, K.K (y 0 - y 1) * (u (y 0) * v (y 1)) := by
  rw [(integral_two_particles (K.pair.mul_rapid (u.rapid.pair v.rapid)).integrable).1, JJ_def]
  --> ⊢ ∫ (x : Space) (y : Space), ↑u x * ↑v y * K.K (x - y) = ∫ (y : Space) (z : Space), K.K (![y, z] 0 - ![y, z] 1) * (↑u (![y, z] 0) * ↑v (![y, z] 1))
  simp only [Matrix.cons_val, mul_comm (K.K _)]
theorem OM_tens (K a b c d) : OM K (tens a b) (tens c d) = JJ K (mul a c) (mul b d) := by
  simp only [JJ_config, OM_def, tens_f, mul_f, mul_mul_mul_comm (a _) (b _)]
def oneK : Ker := ⟨fun _ => 1, .const 1, fun _ _ => rfl⟩

namespace St
variable (S : St)
def Ψ : Fock := embed 11 S.ψ

def modes {n φ} (h : Ortho n φ) : Modes (2 * n) where
  Ψ := S.Ψ
  a p := an (p % 2) (φ (p / 2))
  c p := cr (p % 2) (φ (p / 2))
  tot := tot
  normal := by simpa only [Ψ, inner_embed S.pauli S.test.rapid S.test.rapid, sq] using S.normal
  adj _ _ _ := cr_adj ..
  aa _ _ _ := an_an ..
  cc _ _ _ := create_create ..
  ac {p q} hp hq u := by
    --> ⊢ ((an (p % 2)) (φ (p / 2))) (((cr (q % 2)) (φ (q / 2))) u) = dl p q • u - ((cr (q % 2)) (φ (q / 2))) (((an (p % 2)) (φ (p / 2))) u)
    rw [an_cr, h _ (by omega) _ (by omega), ← ite_and, dl]
    --> ⊢ (if p % 2 = q % 2 ∧ p / 2 = q / 2 then 1 else 0) • u - … = (if p = q then 1 else 0) • u - ((cr (q % 2)) (φ (q / 2))) (((an (p % 2)) (φ (p / 2))) u)
    congr 3; apply propext; /-> ⊢ p % 2 = q % 2 ∧ p / 2 = q / 2 ↔ p = q -/ omega
  tot_sym s u w := inner_number _ _ _ measurable_const fun _ => le_refl |(1 : ℝ)|
  tot_Ψ s := by
    --> ⊢ (tot s) S.Ψ = cnt s • S.Ψ
    simp [tot, Ψ, cnt, number_embed s S.test.rapid measurable_const fun _ => le_refl |(1 : ℝ)|, card_spin (show 11 ≤ 16 by omega),
      embed_smul S.test.rapid]
  tot_a s p u := (number_destroy s _ u (TF.rapid _) measurable_const fun _ => le_refl |(1 : ℝ)|).trans (by
    --> ⊢ ((destroy (p % 2) ↑(φ (p / 2))) ((number s fun x => 1) u) - if p % 2 = s then (destroy (p % 2) fun y => 1 * ↑(φ (p / 2)) y) u else 0) = ((an (p % 2)) (φ (p / 2))) ((tot s) u) - dl (p % 2) s • ((an (p % 2)) (φ (p / 2))) u
    simp only [dl, one_mul, ite_smul, one_smul, zero_smul]; /-> ⊢ (… - if p % 2 = s then (destroy (p % 2) fun y => ↑(φ (p / 2)) y) u else 0) = … - if p % 2 = s then ((an (p % 2)) (φ (p / 2))) u else 0 -/ rfl)
  tot_c s p u := (number_create s _ u (TF.rapid _) measurable_const fun _ => le_refl |(1 : ℝ)|).trans (by
    --> ⊢ ((create (p % 2) ↑(φ (p / 2))) ((number s fun x => 1) u) + if p % 2 = s then (create (p % 2) fun y => 1 * ↑(φ (p / 2)) y) u else 0) = ((cr (p % 2)) (φ (p / 2))) ((tot s) u) + dl (p % 2) s • ((cr (p % 2)) (φ (p / 2))) u
    simp only [dl, one_mul, ite_smul, one_smul, zero_smul]; /-> ⊢ (… + if p % 2 = s then (create (p % 2) fun y => ↑(φ (p / 2)) y) u else 0) = … + if p % 2 = s then ((cr (p % 2)) (φ (p / 2))) u else 0 -/ rfl)
  le_tot s m u hm := by
    --> ⊢ ∑ p ∈ range m, dl (p % 2) s * ⟪((an (p % 2)) (φ (p / 2))) u, ((an (p % 2)) (φ (p / 2))) u⟫ ≤ ⟪u, (tot s) u⟫
    refine (sum_le_sum_of_subset_of_nonneg (range_subset_range.2 hm) fun _ _ _ => mul_nonneg (by unfold dl; positivity) (inn_nonneg _)).trans
      (le_trans ?_ (an_le_tot (range n) φ (fun c => by simp only [h.gram, sq, le_refl]) s u))
    --> ⊢ ∑ i ∈ range (2 * n), dl (i % 2) s * ⟪((an (i % 2)) (φ (i / 2))) u, ((an (i % 2)) (φ (i / 2))) u⟫ ≤ ∑ i ∈ range n, ⟪((an s) (φ i)) u, ((an s) (φ i)) u⟫
    by_cases hs : s < 2
    --> hs : s < 2
    · rw [sum_spin hs]; /-> ⊢ ∑ p ∈ range n, ⟪((an ((2 * p + s) % 2)) (φ ((2 * p + s) / 2))) u, ((an ((2 * p + s) % 2)) (φ ((2 * p + s) / 2))) u⟫ ≤ … -/ exact rle fun p _ => by rw [show (2 * p + s) % 2 = s by omega, show (2 * p + s) / 2 = p by omega]
    --> hs : ¬s < 2
    · rw [rz fun p _ => by simp [dl, show p % 2 ≠ s by omega]]; /-> ⊢ 0 ≤ ∑ i ∈ range n, ⟪((an s) (φ i)) u, ((an s) (φ i)) u⟫ -/ exact sum_nonneg fun _ _ => inn_nonneg _

theorem modes_a {n φ} (h : Ortho n φ) {s} (hs : s < 2) (p) : (S.modes h).a (2 * p + s) = an s (φ p) := by
  simp only [modes, show (2 * p + s) % 2 = s by omega, show (2 * p + s) / 2 = p by omega]
theorem modes_Ψ {n φ} (h : Ortho n φ) : (S.modes h).Ψ = S.Ψ := rfl
theorem modes_tot {n φ} (h : Ortho n φ) : (S.modes h).tot = tot := rfl

/-- The functional `q` of one particle, summed over the electrons of spin `s`, has the mean `Q`. -/
def L1 (s : ℕ) (q : TF → ℝ) (Q : ℝ) : Prop :=
  (∀ i, Integrable (fun x => q (.of _ ((Slice.one i).test S.test x).trial)) (Slice.one i).rest) ∧
    ∑ i with spin 11 i = s, ∫ x, q (.of _ ((Slice.one i).test S.test x).trial) ∂(Slice.one i).rest = Q

section
variable {S} {s : ℕ} {q r : TF → ℝ} {Q R : ℝ}
theorem L1.add (h : S.L1 s q Q) (g : S.L1 s r R) : S.L1 s (fun u => q u + r u) (Q + R) :=
  ⟨fun i => (h.1 i).add (g.1 i), by simp only [integral_add (h.1 _) (g.1 _), sum_add_distrib, h.2, g.2]⟩
theorem L1.sub (h : S.L1 s q Q) (g : S.L1 s r R) : S.L1 s (fun u => q u - r u) (Q - R) :=
  ⟨fun i => (h.1 i).sub (g.1 i), by simp only [integral_sub (h.1 _) (g.1 _), sum_sub_distrib, h.2, g.2]⟩
theorem L1.mul (h : S.L1 s q Q) (c : ℝ) : S.L1 s (fun u => c * q u) (c * Q) :=
  ⟨fun i => (h.1 i).const_mul c, by simp only [integral_const_mul, ← mul_sum, h.2]⟩
theorem L1.sum {ι : Type*} (I : Finset ι) {q : ι → TF → ℝ} {Q : ι → ℝ} (h : ∀ i, S.L1 s (q i) (Q i)) :
    S.L1 s (fun u => ∑ i ∈ I, q i u) (∑ i ∈ I, Q i) :=
  ⟨fun i => integrable_finsetSum _ fun a _ => (h a).1 i, by
    --> ⊢ ∑ i with spin 11 i = s, ∫ (x : Config 16), (fun u => ∑ i ∈ I, q i u) (TF.of (fun y => S.ψ ((Slice.one i).put x y)) ⋯) ∂(Slice.one i).rest = ∑ i ∈ I, Q i
    rw [pc1 fun i _ => integral_finsetSum _ fun a _ => (h a).1 i]; /-> ⊢ ∑ x with spin 11 x = s, ∑ i ∈ I, ∫ (a : Config 16), q i (TF.of (fun y => S.ψ ((Slice.one x).put a y)) ⋯) ∂(Slice.one x).rest = ∑ i ∈ I, Q i -/ exact pc2 fun a _ => (h a).2⟩
theorem L1.le (h : S.L1 s q Q) (g : S.L1 s r R) (le : ∀ u : TF, Test u.f → q u ≤ r u) : Q ≤ R := by
  rw [← h.2, ← g.2]
  --> ⊢ ∑ i with spin 11 i = s, ∫ (x : Config 16), q (TF.of (fun y => S.ψ ((Slice.one i).put x y)) ⋯) ∂(Slice.one i).rest ≤ ∑ i with spin 11 i = s, ∫ (x : Config 16), r (TF.of (fun y => S.ψ ((Slice.one i).put x y)) ⋯) ∂(Slice.one i).rest
  exact sum_le_sum fun i _ => integral_mono (h.1 i) (g.1 i) fun x => le _ ((Slice.one i).test S.test x)
theorem L1.congr (h : S.L1 s q Q) (e : ∀ u, r u = q u) : S.L1 s r Q := funext e ▸ h
theorem L1.of {p : (Space → ℝ) → ℝ} {P : Fin 16 → ℝ} (h : ∀ i, (Slice.one i).Lifts S.ψ p (P i)) (e : ∀ u, q u = p u) :
    S.L1 s q (∑ i with spin 11 i = s, P i) := L1.congr (q := fun u => p u) ⟨fun i => (h i).1, pc1 fun i _ => (h i).2⟩ e
end

def Kin (s : ℕ) : ℝ := ∑ i with spin 11 i = s, (∫ x, gradSqOf i S.ψ x) / 2
def Pot (s : ℕ) (V : Space → ℝ) : ℝ := ∑ i with spin 11 i = s, ∫ x, V (x i) * S.ψ x ^ 2
theorem l_norm (s) : S.L1 s (fun u => ip u u) (cnt s) := by
  simpa [S.normal, cnt, card_spin (show 11 ≤ 16 by omega)] using
    L1.of (S := S) (s := s) (q := fun u => ip u u) (fun i => (Slice.one i).lifts_sq S.test.rapid) fun u => by simp only [ip_def, sq]
theorem l_kin (s) : S.L1 s (fun u => kin u u) (S.Kin s) := by
  simpa only [one_mul, Kin] using L1.of (S := S) (s := s) (q := fun u => kin u u) (fun i => (lifts_gradSq S.test i (.const 1)).div_const 2)
    fun u => by simp only [kin_self, one_mul]
theorem l_pot (s) {V} (h : Weight V) : S.L1 s (fun u => ∫ y, V y * u y ^ 2) (S.Pot s V) :=
  L1.of (fun i => (Slice.one i).lifts_mean S.test.rapid h) fun _ => rfl
theorem l_rank (s) (f g : TF) : S.L1 s (fun u => ip f u * ip g u) ⟪an s f S.Ψ, an s g S.Ψ⟫ := by
  rw [show ⟪an s f S.Ψ, an s g S.Ψ⟫ = _ from inner_destroy₁ s S.pauli S.test.rapid f.rapid g.rapid]
  --> ⊢ S.L1 s (fun u => (ip f) u * (ip g) u) (spinRdm₁ 11 S.ψ s ↑f ↑g)
  simpa [spinRdm₁] using L1.of (S := S) (s := s) (q := fun u => ip f u * ip g u)
    (fun i => (Slice.one i).lifts_overlaps S.test.rapid f.weight g.weight) fun u => by simp only [ip_def]

/-- The uncertainty relation, for the sum of `g` over the electrons and an antisymmetric one-body operator. -/
theorem uncertainty {n φ} (h : Ortho n φ) {m} (hm : m ≤ 2 * n) (g : TF) (c : ℝ) (L : ℕ → ℕ → ℝ) (anti : ∀ p < m, ∀ q < m, L q p = -L p q) :
    2 * ∑ p ∈ range m, ∑ q ∈ range m, L p q * ⟪an (q % 2) (mul g (φ (q / 2))) S.Ψ, (S.modes h).a p S.Ψ⟫ -
      ((S.modes h).E1 m (fun p r => ∑ q ∈ range m, L p q * L r q) - (S.modes h).E2 m fun p s r q => L p q * L r s) ≤
      ∫ x, (∑ i, g (x i) - c) ^ 2 * S.ψ x ^ 2 := by
  have R := S.test.rapid
  --> R : Rapid S.ψ
  let X := S.modes h
  let D := num 0 g + num 1 g - c • 1
  have sym (x y) : ⟪D x, y⟫ = ⟪x, D y⟫ := by
    simp only [D, LinearMap.sub_apply, LinearMap.add_apply, LinearMap.smul_apply, Module.End.one_apply]; inexp; /-> ⊢ ⟪(num 0 g) x, y⟫ + ⟪(num 1 g) x, y⟫ - c * ⟪x, y⟫ = ⟪x, (num 0 g) y⟫ + ⟪x, (num 1 g) y⟫ - c * ⟪x, y⟫ -/ simp only [num_sym]
  have comm (p x) : X.a p (D x) = D (X.a p x) + an (p % 2) (mul g (φ (p / 2))) x := by
    rcases Nat.mod_two_eq_zero_or_one p with e | e <;> simp [D, X, modes, e, num_an] <;> abel
  have norm : ⟪D S.Ψ, D S.Ψ⟫ = ∫ x, (∑ i, g (x i) - c) ^ 2 * S.ψ x ^ 2 := by
    have e (s) : num s g S.Ψ = _ := number_embed s R g.measurable g.bounded.choose_spec
    --> e : ∀ (s : ℕ), (num s g) S.Ψ = embed 11 fun x => (∑ i with spin 11 i = s, ↑g (x i)) * S.ψ x
    have sl (s) : Slow fun x : Config 16 => ∑ i with spin 11 i = s, g (x i) := Slow.sum _ fun i _ => g.slow.comp (Tempered.apply i)
    have e2 (s t) : num t g (num s g S.Ψ) = _ := (congrArg _ (e s)).trans (number_embed t (R.slow_mul (sl s)) g.measurable g.bounded.choose_spec)
    --> e2 : ∀ (s t : ℕ), (num t g) ((num s g) S.Ψ) = embed 11 fun x => (∑ i with spin 11 i = t, ↑g (x i)) * ((∑ i with spin 11 i = s, ↑g (x i)) * S.ψ x)
    have I {f} (hf : Rapid f) : ⟪S.Ψ, embed 11 f⟫ = _ := inner_embed S.pauli R hf
    --> I : ∀ {f : Config 16 → ℝ}, Rapid f → ⟪S.Ψ, embed 11 f⟫ = ∫ (x : Config 16), S.ψ x * f x
    rw [sym]
    --> ⊢ ⟪S.Ψ, D (D S.Ψ)⟫ = ∫ (x : Config 16), (∑ i, ↑g (x i) - c) ^ 2 * S.ψ x ^ 2
    simp only [D, LinearMap.sub_apply, LinearMap.add_apply, LinearMap.smul_apply, Module.End.one_apply]
    --> ⊢ ⟪S.Ψ, (num 0 g) ((num 0 g) S.Ψ + (num 1 g) S.Ψ - c • S.Ψ) + (num 1 g) ((num 0 g) S.Ψ + (num 1 g) S.Ψ - c • S.Ψ) - c • ((num 0 g) S.Ψ + (num 1 g) S.Ψ - c • S.Ψ)⟫ = …
    inexp
    --> ⊢ ⟪S.Ψ, (num 0 g) ((num 0 g) S.Ψ)⟫ + ⟪S.Ψ, (num 0 g) ((num 1 g) S.Ψ)⟫ - c * ⟪S.Ψ, (num 0 g) S.Ψ⟫ + (⟪S.Ψ, (num 1 g) ((num 0 g) S.Ψ)⟫ + ⟪S.Ψ, (num 1 g) ((num 1 g) S.Ψ)⟫ - c * ⟪S.Ψ, (num 1 g) S.Ψ⟫) - c * (⟪S.Ψ, (num 0 g) S.Ψ⟫ + ⟪S.Ψ, (num 1 g) S.Ψ⟫ - c * ⟪S.Ψ, S.Ψ⟫) = …
    simp only [e2]
    simp only [e, I (R.slow_mul (sl _)), I ((R.slow_mul (sl _)).slow_mul (sl _)), show ⟪S.Ψ, S.Ψ⟫ = _ from I R,
      sum_by_spin 11 fun i : Fin 16 => g ((_ : Config 16) i), sum_range_succ, sum_range_zero]
    have s0 := sl 0
    --> s0 : Slow fun x => ∑ i with spin 11 i = 0, ↑g (x i)  ⊢ (long)
    have s1 := sl 1
    --> s1 : Slow fun x => ∑ i with spin 11 i = 1, ↑g (x i)  ⊢ (long)
    have := R.slow
    --> this : Slow S.ψ  ⊢ (long)
    simp only [← integral_const_mul]
    simp (disch := fun_prop) only [← integral_add, ← integral_sub, ← integral_const_mul]
    congr 1; ext x; /-> x : Config 16  ⊢ (long) -/ ring
  have y := inn_young one_pos (D S.Ψ) (-∑ p ∈ range m, ∑ q ∈ range m, L p q • X.c q (X.a p X.Ψ))
  --> y : -(2 * ⟪D S.Ψ, -∑ p ∈ range m, ∑ q ∈ range m, L p q • (X.c q) ((X.a p) X.Ψ)⟫) ≤ 1 * ⟪D S.Ψ, D S.Ψ⟫ + ⟪-∑ p ∈ range m, ∑ q ∈ range m, L p q • (X.c q) ((X.a p) X.Ψ), -∑ p ∈ range m, ∑ q ∈ range m, L p q • (X.c q) ((X.a p) X.Ψ)⟫ / 1
  rw [inner_neg_neg, X.Gsq hm, norm, inner_neg_right] at y
  --> y : -(2 * -⟪D S.Ψ, …⟫) ≤ (1 * ∫ (x : Config 16), (∑ i, ↑g (x i) - c) ^ 2 * S.ψ x ^ 2) + ((X.E1 m fun p r => ∑ q ∈ range m, L p q * L r q) - X.E2 m fun p s r q => L p q * L r s) / 1
  have z : ∑ p ∈ range m, ∑ q ∈ range m, L p q * ⟪D (X.a q S.Ψ), X.a p X.Ψ⟫ = 0 := by
    rw [← CharZero.eq_neg_self_iff]
    --> ⊢ … = -∑ p ∈ range m, ∑ q ∈ range m, L p q * ⟪D ((X.a q) S.Ψ), (X.a p) X.Ψ⟫
    simp only [← sum_neg_distrib]
    --> ⊢ … = ∑ x ∈ range m, ∑ x_1 ∈ range m, -(L x x_1 * ⟪D ((X.a x_1) S.Ψ), (X.a x) X.Ψ⟫)
    exact pc2 fun q hq => rc fun p hp => by rw [anti p hp q (mem_range.1 hq), sym, real_inner_comm, neg_mul, neg_neg]; /-> q : ℕ;  hq : q ∈ range m;  p : ℕ;  hp : p < m  ⊢ L p q * ⟪D ((X.a p) X.Ψ), (X.a q) S.Ψ⟫ = L p q * ⟪D ((X.a p) S.Ψ), (X.a q) X.Ψ⟫ -/ rfl
  simp only [inner_sum, real_inner_smul_right, X.adj', comm, inner_add_left, mul_add, sum_add_distrib, z] at y
  --> y : -(2 * -(0 + ∑ x ∈ range m, ∑ x_1 ∈ range m, L x x_1 * ⟪((an (x_1 % 2)) ((mul g) (φ (x_1 / 2)))) S.Ψ, (X.a x) X.Ψ⟫)) ≤ …
  simp only [X, modes_Ψ] at y
  --> y : -(2 * -(0 + ∑ x ∈ range m, ∑ x_1 ∈ range m, L x x_1 * ⟪…, ((S.modes h).a x) S.Ψ⟫)) ≤ … + (((S.modes h).E1 m …) - (S.modes h).E2 m fun p s r q => L p q * L r s) / 1
  linarith

def pairs (s t : ℕ) (F : Fin 16 → Fin 16 → ℝ) : ℝ := ∑ i with spin 11 i = s, ∑ j with spin 11 j = t ∧ j ≠ i, F i j

/-- The two-body density matrix applied to `f`. -/
def rep (s t : ℕ) (f : PF) (y : Config 2) : ℝ :=
  pairs s t fun i j => ∫ x, f ![x i, x j] * S.ψ x * S.ψ (Function.update (Function.update x i (y 0)) j (y 1))

theorem joint (f : PF) {i j : Fin 16} (ne : j ≠ i) : Integrable (fun p : Config 16 × Config 2 =>
    f ![p.1 i, p.1 j] * S.ψ p.1 * S.ψ (Function.update (Function.update p.1 i (p.2 0)) j (p.2 1))) (volume.prod volume) := by
  obtain ⟨k, hk⟩ := Growth.integrable_power (volume : Measure (Config 2))
  --> k : ℕ;  hk : Integrable (fun x => ((1 + ‖x‖) ^ k)⁻¹) volume
  obtain ⟨C, hC⟩ := S.test.rapid.decay k
  --> C : ℝ;  hC : ∀ (x : Config 16), (1 + ‖x‖) ^ k * |S.ψ x| ≤ C
  have m := S.test.measurable
  --> m : Measurable S.ψ
  have T := ((FockSpace.tame f.rapid).1.comp (e := fun x : Config 16 => ![x i, x j]) (by fun_prop)).mul_tame (FockSpace.tame S.test.rapid)
  --> T : FockSpace.Tame fun x => ↑f ![x i, x j] * S.ψ x
  refine (T.2.norm.mul_prod (hk.mul_const C)).mono' ((T.1.1.comp measurable_fst).mul (m.comp (by fun_prop))).aestronglyMeasurable (.of_forall fun p => ?_)
  --> p : Config 16 × Config 2  ⊢ ‖…‖ ≤ ‖↑f ![p.1 i, p.1 j] * S.ψ p.1‖ * (((1 + ‖p.2‖) ^ k)⁻¹ * C)
  rw [norm_mul (_ * _)]
  --> ⊢ ‖↑f ![p.1 i, p.1 j] * S.ψ p.1‖ * ‖…‖ ≤ …
  gcongr
  --> ⊢ ‖S.ψ (Function.update (Function.update p.1 i (p.2 0)) j (p.2 1))‖ ≤ ((1 + ‖p.2‖) ^ k)⁻¹ * C
  rw [le_inv_mul_iff₀ (by positivity)]
  --> ⊢ (1 + ‖p.2‖) ^ k * ‖S.ψ (Function.update (Function.update p.1 i (p.2 0)) j (p.2 1))‖ ≤ C
  refine le_trans ?_ (hC (Function.update (Function.update p.1 i (p.2 0)) j (p.2 1)))
  --> ⊢ … ≤ (1 + ‖Function.update (Function.update p.1 i (p.2 0)) j (p.2 1)‖) ^ k * |S.ψ (Function.update (Function.update p.1 i (p.2 0)) j (p.2 1))|
  rw [Real.norm_eq_abs]
  --> ⊢ (1 + ‖p.2‖) ^ k * … ≤ (1 + ‖Function.update (Function.update p.1 i (p.2 0)) j (p.2 1)‖) ^ k * |S.ψ (Function.update (Function.update p.1 i (p.2 0)) j (p.2 1))|
  gcongr
  --> ⊢ ‖p.2‖ ≤ ‖Function.update (Function.update p.1 i (p.2 0)) j (p.2 1)‖
  refine (pi_norm_le_iff_of_nonneg (norm_nonneg _)).2 (Fin.forall_fin_two.2 ⟨le_of_eq_of_le ?_ (norm_le_pi_norm _ i), le_of_eq_of_le ?_ (norm_le_pi_norm _ j)⟩) <;>
    simp [ne.symm]

theorem rep_integrable (s t f) : Integrable (S.rep s t f) := by
  unfold rep pairs
  --> ⊢ Integrable (fun y => ∑ i with spin 11 i = s, ∑ j with spin 11 j = t ∧ j ≠ i, (fun i j => ∫ (x : Config 16), ↑f ![x i, x j] * S.ψ x * S.ψ (Function.update (Function.update x i (y 0)) j (y 1))) i j) volume
  refine integrable_finsetSum _ fun i _ => integrable_finsetSum _ fun j hj => ?_
  --> i : Fin 16;  x✝ : i ∈ {i | spin 11 i = s};  j : Fin 16;  hj : j ∈ {j | spin 11 j = t ∧ j ≠ i}
  --> ⊢ Integrable (fun y => …) volume
  exact (S.joint f (mem_filter.1 hj).2.2).integral_prod_right

theorem bounded_mul {X : Type} [MeasureSpace X] {g f : X → ℝ} (hg : FockSpace.Bounded g) (hf : Integrable f) : Integrable fun y => g y * f y :=
  hf.bdd_mul hg.1.aestronglyMeasurable (.of_forall hg.2.choose_spec)

def R2 (s t : ℕ) (f : PF) : PF →ₗ[ℝ] ℝ where
  toFun g := ∫ y, g y * S.rep s t f y
  map_add' u v := by
    --> ⊢ ∫ (y : Config 2), ↑(u + v) y * S.rep s t f y = (∫ (y : Config 2), ↑u y * S.rep s t f y) + ∫ (y : Config 2), ↑v y * S.rep s t f y
    simp only [PF.add_f, add_mul]
    --> ⊢ ∫ (y : Config 2), ↑u y * S.rep s t f y + ↑v y * S.rep s t f y = …
    exact integral_add (bounded_mul (FockSpace.tame u.rapid).1 (S.rep_integrable ..)) (bounded_mul (FockSpace.tame v.rapid).1 (S.rep_integrable ..))
  map_smul' c u := by simp [mul_assoc, integral_const_mul]
theorem R2_def (s t f g) : S.R2 s t f g = ∫ y, g y * S.rep s t f y := rfl

theorem R2_eq (s t f g) : S.R2 s t f g = pairs s t fun i j => rdm₂ S.ψ i j f g := by
  have B := (FockSpace.tame g.rapid).1
  --> B : FockSpace.Bounded ↑g
  have I {i j} (ne : j ≠ i) := bounded_mul B (S.joint f ne).integral_prod_right
  --> I : ∀ {i j : Fin 16}, j ≠ i → Integrable (fun y => ↑g y * ∫ (x : Config 16), ↑f ![(x, y).1 i, (x, y).1 j] * S.ψ (x, y).1 * S.ψ (Function.update (Function.update (x, y).1 i ((x, y).2 0)) j ((x, y).2 1))) volume
  simp only [R2_def, rep, pairs, mul_sum]
  --> ⊢ ∫ (y : Config 2), ∑ x with spin 11 x = s, ∑ i with spin 11 i = t ∧ i ≠ x, ↑g y * ∫ (x_1 : Config 16), ↑f ![x_1 x, x_1 i] * S.ψ x_1 * S.ψ (Function.update (Function.update x_1 x (y 0)) i (y 1)) = ∑ x with spin 11 x = s, ∑ x_1 with spin 11 x_1 = t ∧ x_1 ≠ x, rdm₂ S.ψ x x_1 ↑f ↑g
  rw [integral_finsetSum _ fun i _ => integrable_finsetSum _ fun j hj => I (mem_filter.1 hj).2.2]
  --> ⊢ ∑ i with spin 11 i = s, ∫ (a : Config 2), ∑ i_1 with spin 11 i_1 = t ∧ i_1 ≠ i, ↑g a * ∫ (x : Config 16), ↑f ![(x, a).1 i, (x, a).1 i_1] * S.ψ (x, a).1 * S.ψ (Function.update (Function.update (x, a).1 i ((x, a).2 0)) i_1 ((x, a).2 1)) = …
  refine pc1 fun i _ => (integral_finsetSum _ fun j hj => I (mem_filter.1 hj).2.2).trans (pc1 fun j hj => ?_)
  --> i : Fin 16;  x✝ : i ∈ {i | spin 11 i = s};  j : Fin 16;  hj : j ∈ {j | spin 11 j = t ∧ j ≠ i}
  --> ⊢ ∫ (a : Config 2), ↑g a * ∫ (x : Config 16), ↑f ![(x, a).1 i, (x, a).1 j] * S.ψ (x, a).1 * S.ψ (Function.update … j ((x, a).2 1)) = rdm₂ S.ψ i j ↑f ↑g
  simp only [rdm₂, ← integral_const_mul]
  --> ⊢ ∫ (a : Config 2) (a_1 : Config 16), ↑g a * (↑f ![a_1 i, a_1 j] * S.ψ a_1 * S.ψ (Function.update (Function.update a_1 i (a 0)) j (a 1))) = ∫ (x : Config 16) (a : Config 2), ↑f ![x i, x j] * S.ψ x * (↑g a * S.ψ (Function.update (Function.update x i (a 0)) j (a 1)))
  simp only [← mul_left_comm (g _)]
  --> ⊢ … = ∫ (x : Config 16) (a : Config 2), ↑g a * (↑f ![x i, x j] * S.ψ x * …)
  refine (integral_integral_swap ?_).symm
  --> ⊢ Integrable (Function.uncurry fun a a_1 => ↑g a_1 * (↑f ![a i, a j] * S.ψ a * S.ψ (Function.update (Function.update a i (a_1 0)) j (a_1 1)))) (volume.prod volume)
  exact bounded_mul (B.comp measurable_snd) (S.joint f (mem_filter.1 hj).2.2)

theorem R2_tens (s t a b c d) : S.R2 s t (tens a b) (tens c d) = ⟪an t d (an s c S.Ψ), an t b (an s a S.Ψ)⟫ := by
  rw [R2_eq, real_inner_comm]
  --> ⊢ (pairs s t fun i j => rdm₂ S.ψ i j ↑((tens a) b) ↑((tens c) d)) = ⟪((an t) b) (((an s) a) S.Ψ), ((an t) d) (((an s) c) S.Ψ)⟫
  exact (inner_destroy₂ s t S.pauli S.test.rapid a.rapid b.rapid c.rapid d.rapid).symm

/-- Bazley's inner projection. -/
theorem bazley (s t : ℕ) (V W : Ker) (h : ∀ x ≠ 0, 0 < W.K x ∧ 1 ≤ W.K x * V.K x) {ι : Type} (I : Finset ι) (f g : ι → PF) (M : ι → ι → ℝ)
    (hM : ∀ c : ι → ℝ, OM W (∑ i ∈ I, c i • g i) (∑ i ∈ I, c i • g i) ≤ ∑ i ∈ I, ∑ j ∈ I, M i j * (c i * c j)) :
    2 * ∑ a ∈ I, S.R2 s t (f a) (g a) - ∑ a ∈ I, ∑ b ∈ I, M a b * S.R2 s t (f a) (f b) ≤
      pairs s t fun i j => ∫ x, V.K (x i - x j) * S.ψ x ^ 2 := by
  have R := S.test.rapid
  --> R : Rapid S.ψ
  trans pairs s t fun i j => 2 * ∑ a ∈ I, rdm₂ S.ψ i j (f a) (g a) - ∑ a ∈ I, ∑ b ∈ I, M a b * rdm₂ S.ψ i j (f a) (f b)
  --> ⊢ … ≤ pairs s t fun i j => 2 * ∑ a ∈ I, rdm₂ S.ψ i j ↑(f a) ↑(g a) - ∑ a ∈ I, ∑ b ∈ I, M a b * rdm₂ S.ψ i j ↑(f a) ↑(f b)
  · simp only [R2_eq, pairs, sum_sub_distrib, mul_sum]
    exact (congrArg₂ _ (pc2 fun _ _ => sum_comm) (pc3 fun _ _ => pc3 fun _ _ => rfl)).le
  --> ⊢ (pairs s t fun i j => 2 * ∑ a ∈ I, rdm₂ S.ψ i j ↑(f a) ↑(g a) - ∑ a ∈ I, ∑ b ∈ I, M a b * rdm₂ S.ψ i j ↑(f a) ↑(f b)) ≤ …
  refine sum_le_sum fun i _ => sum_le_sum fun j hj => ?_
  --> i : Fin 16;  x✝ : i ∈ {i | spin 11 i = s};  j : Fin 16;  hj : j ∈ {j | spin 11 j = t ∧ j ≠ i}
  --> ⊢ (fun i j => …) i j ≤ (fun i j => …) i j
  have he := Slice.injective_pair (mem_filter.1 hj).2.2.symm
  --> he : Function.Injective ![i, j]
  have key (u : PF) : 2 * ∑ a ∈ I, (∫ y, f a y * u y) * (∫ y, g a y * u y) - ∑ a ∈ I, ∑ b ∈ I, M a b * ((∫ y, f a y * u y) * ∫ y, f b y * u y) ≤
      ∫ y, V.K (y 0 - y 1) * u y ^ 2 := by
    have J (K : Ker) (u v : PF) := (K.pair.mul_rapid (u.rapid.mul_slow v.slow)).integrable
    --> J : ∀ (K : Ker) (u v : PF), Integrable (fun x => K.K (x 0 - x 1) * (↑u x * ↑v x)) volume
    have pt (w : PF) : 2 * OM oneK w u - OM W w w ≤ OM V u u := by
      simp only [OM_def]
      --> ⊢ (2 * ∫ (y : Config 2), oneK.K (y 0 - y 1) * (↑w y * ↑u y)) - ∫ (y : Config 2), W.K (y 0 - y 1) * (↑w y * ↑w y) ≤ ∫ (y : Config 2), V.K (y 0 - y 1) * (↑u y * ↑u y)
      rw [← integral_const_mul, ← integral_sub ((J ..).const_mul 2) (J ..)]
      --> ⊢ ∫ (a : Config 2), 2 * (oneK.K (a 0 - a 1) * (↑w a * ↑u a)) - W.K (a 0 - a 1) * (↑w a * ↑w a) ≤ …
      refine integral_mono_ae (((J ..).const_mul 2).sub (J ..)) (J ..) (ae_distinct.mono fun y hy => ?_)
      --> y : Config 2;  hy : ∀ (i j : Fin 2), i ≠ j → y i ≠ y j
      --> ⊢ (fun a => …) y ≤ (fun y => V.K (y 0 - y 1) * (↑u y * ↑u y)) y
      obtain ⟨p, q⟩ := h (y 0 - y 1) (sub_ne_zero.2 (hy 0 1 (by decide)))
      --> p : 0 < W.K (y 0 - y 1);  q : 1 ≤ W.K (y 0 - y 1) * V.K (y 0 - y 1)
      refine le_of_mul_le_mul_left ?_ p
      --> ⊢ W.K (y 0 - y 1) * … ≤ W.K (y 0 - y 1) * …
      simp only [oneK]
      --> ⊢ W.K (y 0 - y 1) * (2 * (1 * (↑w y * ↑u y)) - W.K (y 0 - y 1) * (↑w y * ↑w y)) ≤ W.K (y 0 - y 1) * (V.K (y 0 - y 1) * (↑u y * ↑u y))
      nlinarith only [sq_nonneg (u y - W.K (y 0 - y 1) * w y), mul_le_mul_of_nonneg_right q (mul_self_nonneg (u y))]
    have := (sub_le_sub_left (hM fun a => ∫ y, f a y * u y) _).trans (pt _)
    --> this : 2 * ((OM oneK) (∑ i ∈ I, (∫ (y : Config 2), ↑(f i) y * ↑u y) • g i)) u - ∑ i ∈ I, ∑ j ∈ I, M i j * ((∫ (y : Config 2), ↑(f i) y * ↑u y) * ∫ (y : Config 2), ↑(f j) y * ↑u y) ≤ ((OM V) u) u
    linexp at this
    --> this : 2 * ∑ x ∈ I, (∫ (y : Config 2), ↑(f x) y * ↑u y) * ((OM oneK) (g x)) u - … ≤ ((OM V) u) u
    simpa only [OM_def, oneK, one_mul, sq] using this
  simpa [Slice.pair_get] using (((Slice.Lifts.sum I fun a _ => (Slice.several _ he).lifts_overlaps R (f a).slow.weight (g a).slow.weight).const_mul 2).sub
    (Slice.lifts_matrix (t := I) R (fun a _ => (f a).slow.weight) M)).le (Slice.lifts_mean _ R V.pair)
      fun x => key (.of _ ((Slice.several _ he).test S.test x).rapid)

theorem pairs_total (F : Fin 16 → Fin 16 → ℝ) (h : ∀ i j, F i j = F j i) :
    2 * ∑ i, ∑ j ∈ Iio i, F i j = pairs 0 0 F + 2 * pairs 0 1 F + pairs 1 1 F := by
  have a : ∑ i, ∑ j ∈ Iio i, (F i j + F j i) = ∑ s ∈ range 2, ∑ t ∈ range 2, pairs s t F := sum_pairs_by_spin 11 F
  have b : pairs 1 0 F = pairs 0 1 F := (sum_comm' (by simp only [mem_filter_univ]; tauto)).trans (pc1 fun _ _ => pc1 fun _ _ => h _ _)
  have c : ∑ i, ∑ j ∈ Iio i, F j i = ∑ i, ∑ j ∈ Iio i, F i j := pc1 fun _ _ => pc1 fun _ _ => h _ _
  simp only [sum_add_distrib, sum_range_succ, sum_range_zero] at a
  --> a : ∑ x, ∑ x_1 < x, F x x_1 + ∑ x, ∑ x_1 < x, F x_1 x = 0 + 0 + 0 + (0 + pairs 0 0 F + pairs 1 0 F) + (0 + pairs 0 1 F + pairs 1 1 F)
  linarith

end St
attribute [irreducible] an cr OM tens St.R2
end LB
end
end

-- Module Tail
section
/-! Pairs that leave the basis pay with their kinetic energy. -/
noncomputable section
namespace LB
open Finset QM Real Filter Topology
open scoped RealInnerProductSpace
open QM.FockSpace (Bounded)

theorem ki_win {b : ℝ} (hb : 0 < b) (x : Space) : ∃ w, KI (win b x) w ∧ ∀ y, w y = (3 * b - 2 * b ^ 2 * ‖y - x‖ ^ 2) * exp (-b * ‖y - x‖ ^ 2) := by
  have e : (win b x).f = gto b x 0 := by ext y; /-> y : Space  ⊢ ↑(win b x) y = gto b x 0 y -/ simp [win_f hb, gto]
  refine ⟨(-1 / 2 : ℝ) • .of _ (trial_lap_gto (A := x) (l := 0) hb), KI.of_lap (fun k => e ▸ trial_pd_gto hb k) fun y => ?_, fun y => ?_⟩
  --> y : Space  ⊢ ↑((-1 / 2) • TF.of (lap (gto b x 0)) ⋯) y = -lap (↑(win b x)) y / 2
  · simp [e]; /-> ⊢ -1 / 2 * lap (gto b x 0) y = -lap (gto b x 0) y / 2 -/ ring
  --> y : Space
  --> ⊢ ↑((-1 / 2) • TF.of (lap (gto b x 0)) ⋯) y = (3 * b - 2 * b ^ 2 * ‖y - x‖ ^ 2) * rexp (-b * ‖y - x‖ ^ 2)
  · simp [lap_gto, gto, Fin.sum_univ_three, Fin.prod_univ_three, nsq]; ring

theorem swap_interval {F : ℝ → Space → ℝ} (hF : Continuous (Function.uncurry F)) {μ C : ℝ} (hμ : 0 ≤ μ)
    (hC : ∀ t ∈ Set.Ioc 0 μ, ∀ y, |F t y| ≤ C) (w : TF) : ∫ y, (∫ t in (0 : ℝ)..μ, F t y) * w y = ∫ t in Set.Ioc 0 μ, ∫ y, F t y * w y := by
  simp only [intervalIntegral.integral_of_le hμ, ← integral_mul_const]
  --> ⊢ ∫ (y : Space), ∫ (a : ℝ) in Set.Ioc 0 μ, F a y * ↑w y ∂volume = …
  refine (integral_integral_swap ?_).symm
  --> ⊢ Integrable (Function.uncurry fun a y => F a y * ↑w y) ((volume.restrict (Set.Ioc 0 μ)).prod volume)
  exact (w.integrable.comp_snd (volume.restrict (Set.Ioc 0 μ))).bdd_mul (c := C) hF.aestronglyMeasurable
    ((Measure.quasiMeasurePreserving_fst.ae (ae_restrict_mem measurableSet_Ioc)).mono fun p hp => hC _ hp _)

/-- The Coulomb kernel inverts the kinetic energy. -/
theorem newton {w T : TF} (h : KI w T) (x : Space) : ∫ y, 1 / ‖y - x‖ * T y = 2 * π * w x := by
  have away : ∀ᵐ y : Space, 0 < ‖y - x‖ := (Measure.ae_ne volume x).mono fun y => norm_sub_pos_iff.2
  have cw := w.continuous
  --> cw : Continuous ↑w
  have cT := T.continuous
  --> cT : Continuous ↑T
  have l1 : Tendsto (fun μ => ∫ y, softCoulomb μ ‖y - x‖ * T y) atTop (𝓝 (∫ y, 1 / ‖y - x‖ * T y)) := by
    refine tendsto_integral_filter_of_dominated_convergence (fun y => 1 / ‖y - x‖ * |T y|)
      (.of_forall fun μ => Continuous.aestronglyMeasurable (by fun_prop)) ((eventually_ge_atTop 0).mono fun μ hμ => away.mono fun y hy => ?_)
      ((HermiteGaussian.weight_coulomb.comp (Onto.id.sub_const x)).mul_rapid T.rapid.abs).integrable
      (away.mono fun y hy => (tendsto_softCoulomb hy).mul_const _)
    --> μ : ℝ;  hμ : 0 ≤ μ;  y : Space;  hy : 0 < ‖y - x‖
    --> ⊢ ‖softCoulomb μ ‖y - x‖ * ↑T y‖ ≤ 1 / ‖y - x‖ * |↑T y|
    rw [norm_mul, norm_of_nonneg (softCoulomb_nonneg hμ _), norm_eq_abs]
    --> ⊢ softCoulomb μ ‖y - x‖ * |↑T y| ≤ 1 / ‖y - x‖ * |↑T y|
    gcongr; /-> ⊢ softCoulomb μ ‖y - x‖ ≤ 1 / ‖y - x‖ -/ exact softCoulomb_le μ hy
  obtain ⟨C, hC⟩ := w.bounded
  --> C : ℝ;  hC : ∀ (x : Space), |↑w x| ≤ C
  have l2 : Tendsto (fun μ : ℝ => ∫ z, win 1 0 z * w (x + μ⁻¹ • z)) atTop (𝓝 (∫ z, win 1 0 z * w x)) := by
    refine tendsto_integral_filter_of_dominated_convergence (fun z => ‖win 1 0 z‖ * C)
      (.of_forall fun μ => Continuous.aestronglyMeasurable (by fun_prop)) (.of_forall fun μ => .of_forall fun z => ?_)
      ((TF.integrable _).norm.mul_const _) (.of_forall fun z => ((cw.tendsto x).comp ?_).const_mul _)
    --> μ : ℝ;  z : Space  ⊢ ‖↑(win 1 0) z * ↑w (x + μ⁻¹ • z)‖ ≤ ‖↑(win 1 0) z‖ * C
    · rw [norm_mul]; gcongr; /-> ⊢ ‖↑w (x + μ⁻¹ • z)‖ ≤ C -/ exact hC _
    --> z : Space  ⊢ Tendsto (fun n => x + n⁻¹ • z) atTop (𝓝 x)
    · simpa using ((tendsto_inv_atTop_zero (𝕜 := ℝ)).smul_const z).const_add x
  refine (tendsto_nhds_unique l1 ((l2.const_mul (2 / √π)).congr' ((eventually_gt_atTop 0).mono fun μ hμ => ?_))).trans ?_
  swap
  --> ⊢ 2 / √π * ∫ (z : Space), ↑(win 1 0) z * ↑w x = 2 * π * ↑w x
  · simp only [integral_mul_const, win_f one_pos, sub_zero, HermiteGaussian.exp_norm_sq]
    --> ⊢ 2 / √π * ((∫ (a : Space), ∏ x, rexp (-1 * a.ofLp x ^ 2)) * ↑w x) = 2 * π * ↑w x
    rw [HermiteGaussian.integral_prod_coord fun _ t => exp (-1 * t ^ 2), integral_gaussian]
    --> ⊢ 2 / √π * ((∏ k, √(π / 1)) * ↑w x) = 2 * π * ↑w x
    simp only [div_one, prod_const, card_univ, Fintype.card_fin]
    --> ⊢ 2 / √π * (√π ^ 3 * ↑w x) = 2 * π * ↑w x
    field_simp; rw [sq_sqrt pi_pos.le]; /-> ⊢ π * ↑w x = ↑w x * π -/ try ring
  --> μ : ℝ;  hμ : 0 < μ
  --> ⊢ 2 / √π * ∫ (z : Space), ↑(win 1 0) z * ↑w (x + μ⁻¹ • z) = (fun μ => ∫ (y : Space), softCoulomb μ ‖y - x‖ * ↑T y) μ
  simp only [softCoulomb, mul_assoc (2 / √π), integral_const_mul]
  --> ⊢ … = 2 / √π * ∫ (a : Space), (∫ (t : ℝ) in 0..μ, rexp (-t ^ 2 * ‖a - x‖ ^ 2)) * ↑T a
  congr 1
  --> ⊢ ∫ (z : Space), ↑(win 1 0) z * ↑w (x + μ⁻¹ • z) = ∫ (a : Space), (∫ (t : ℝ) in 0..μ, rexp (-t ^ 2 * ‖a - x‖ ^ 2)) * ↑T a
  have ex (t : ℝ) (y : Space) : 0 < exp (-t ^ 2 * ‖y - x‖ ^ 2) ∧ (1 + t ^ 2 * ‖y - x‖ ^ 2) * exp (-t ^ 2 * ‖y - x‖ ^ 2) ≤ 1 ∧
      0 ≤ t ^ 2 * ‖y - x‖ ^ 2 * exp (-t ^ 2 * ‖y - x‖ ^ 2) :=
    ⟨exp_pos _, by rw [neg_mul, exp_neg, mul_inv_le_iff₀ (exp_pos _)]; linarith [add_one_le_exp (t ^ 2 * ‖y - x‖ ^ 2)], by positivity⟩
  rw [swap_interval (C := 1) (by fun_prop) hμ.le (fun t _ y => by rw [abs_exp]; linarith [ex t y]) T,
    setIntegral_congr_fun (g := fun t => ∫ y, (3 * t ^ 2 - 2 * (t ^ 2) ^ 2 * ‖y - x‖ ^ 2) * exp (-t ^ 2 * ‖y - x‖ ^ 2) * w y) measurableSet_Ioc,
    ← swap_interval (C := μ ^ 2 * 3) (by fun_prop) hμ.le]
  --> ⊢ … = ∫ (y : Space), (∫ (t : ℝ) in 0..μ, (3 * t ^ 2 - 2 * (t ^ 2) ^ 2 * ‖y - x‖ ^ 2) * rexp (-t ^ 2 * ‖y - x‖ ^ 2)) * ↑w y
  · have e (y : Space) : ∫ t in (0 : ℝ)..μ, (3 * t ^ 2 - 2 * (t ^ 2) ^ 2 * ‖y - x‖ ^ 2) * exp (-t ^ 2 * ‖y - x‖ ^ 2) =
        μ ^ 3 * exp (-μ ^ 2 * ‖y - x‖ ^ 2) :=
      (intervalIntegral.integral_eq_sub_of_hasDerivAt (f := fun t => t ^ 3 * exp (-t ^ 2 * ‖y - x‖ ^ 2))
        (fun t _ => ((hasDerivAt_pow 3 t).mul (((hasDerivAt_pow 2 t).neg).mul_const _).exp).congr_deriv (by simp; /-> y : Space;  t : ℝ;  x✝ : t ∈ Set.uIcc 0 μ  ⊢ 3 * t ^ 2 * rexp (-(t ^ 2 * ‖y - x‖ ^ 2)) + -(t ^ 3 * (rexp (-(t ^ 2 * ‖y - x‖ ^ 2)) * (2 * t * ‖y - x‖ ^ 2))) = … * rexp (-(t ^ 2 * ‖y - x‖ ^ 2)) -/ ring))
        (Continuous.intervalIntegrable (by fun_prop) _ _)).trans (by simp)
    have s := Measure.integral_comp_inv_smul_of_nonneg volume (fun z : Space => exp (-μ ^ 2 * ‖z‖ ^ 2) * w (x + z)) hμ.le
    --> s : ∫ (x_1 : Space), rexp (-μ ^ 2 * ‖μ⁻¹ • x_1‖ ^ 2) * ↑w (x + μ⁻¹ • x_1) = μ ^ Module.finrank ℝ Space • ∫ (x_1 : Space), rexp (-μ ^ 2 * ‖x_1‖ ^ 2) * ↑w (x + x_1)
    simp only [e, mul_assoc (μ ^ 3), integral_const_mul]
    --> ⊢ ∫ (z : Space), ↑(win 1 0) z * ↑w (x + μ⁻¹ • z) = μ ^ 3 * ∫ (a : Space), rexp (-μ ^ 2 * ‖a - x‖ ^ 2) * ↑w a
    rw [← integral_add_left_eq_self (fun y => exp (-μ ^ 2 * ‖y - x‖ ^ 2) * w y) x]
    --> ⊢ … = μ ^ 3 * ∫ (x_1 : Space), rexp (-μ ^ 2 * ‖x + x_1 - x‖ ^ 2) * ↑w (x + x_1) ∂volume
    simpa [win_f one_pos, norm_smul, mul_pow, hμ.ne'] using s
  --> ⊢ ∀ t ∈ Set.Ioc 0 μ, ∀ (y : Space), |(3 * t ^ 2 - 2 * (t ^ 2) ^ 2 * ‖y - x‖ ^ 2) * rexp (-t ^ 2 * ‖y - x‖ ^ 2)| ≤ μ ^ 2 * 3
  · intro t ht y
    --> t : ℝ;  ht : t ∈ Set.Ioc 0 μ;  y : Space
    rw [show (3 * t ^ 2 - 2 * (t ^ 2) ^ 2 * ‖y - x‖ ^ 2) * exp (-t ^ 2 * ‖y - x‖ ^ 2) =
      t ^ 2 * ((3 - 2 * t ^ 2 * ‖y - x‖ ^ 2) * exp (-t ^ 2 * ‖y - x‖ ^ 2)) by ring, abs_mul, abs_sq]
    --> ⊢ t ^ 2 * |(3 - 2 * t ^ 2 * ‖y - x‖ ^ 2) * rexp (-t ^ 2 * ‖y - x‖ ^ 2)| ≤ μ ^ 2 * 3
    exact mul_le_mul (pow_le_pow_left₀ ht.1.le ht.2 2) (abs_le.2 ⟨by linarith [ex t y], by linarith [ex t y]⟩) (abs_nonneg _) (sq_nonneg _)
  --> ⊢ Set.EqOn (fun t => ∫ (y : Space), rexp (-t ^ 2 * ‖y - x‖ ^ 2) * ↑T y) (fun t => ∫ (y : Space), (3 * t ^ 2 - 2 * (t ^ 2) ^ 2 * ‖y - x‖ ^ 2) * rexp (-t ^ 2 * ‖y - x‖ ^ 2) * ↑w y) (Set.Ioc 0 μ)
  · intro t ht
    --> t : ℝ;  ht : t ∈ Set.Ioc 0 μ
    --> ⊢ (fun t => ∫ (y : Space), rexp (-t ^ 2 * ‖y - x‖ ^ 2) * ↑T y) t = (fun t => ∫ (y : Space), (3 * t ^ 2 - 2 * (t ^ 2) ^ 2 * ‖y - x‖ ^ 2) * rexp (-t ^ 2 * ‖y - x‖ ^ 2) * ↑w y) t
    obtain ⟨u, k, e⟩ := ki_win (pow_pos ht.1 2) x
    --> u : TF;  k : KI (win (t ^ 2) x) u
    --> e : ∀ (y : Space), ↑u y = (3 * t ^ 2 - 2 * (t ^ 2) ^ 2 * ‖y - x‖ ^ 2) * rexp (-t ^ 2 * ‖y - x‖ ^ 2)
    simp only [← e]
    --> ⊢ ∫ (y : Space), rexp (-t ^ 2 * ‖y - x‖ ^ 2) * ↑T y = ∫ (y : Space), ↑u y * ↑w y
    simp only [← win_f (pow_pos ht.1 2), ← ip_def]
    --> ⊢ (ip (win (t ^ 2) x)) T = (ip u) w
    rw [ip_sym, ← h, ← k, kin_sym]

theorem coul_nonneg (r : TF) : 0 ≤ JJ coulK r r := by
  simpa only [JJ_def, coulK, mul_one_div, sum_singleton, one_mul, mul_one] using
    (posKernel_coulomb (u := fun _ : Unit => r.f) fun _ => r.rapid).sum_nonneg {()} (fun _ => 1) id

theorem coul_bound {w T : TF} (h : KI w T) {θ : ℝ} (hθ : 0 < θ) (r : TF) : 2 * ip r w - JJ coulK r r / (2 * π * θ) ≤ θ * kin w w := by
  have e (r : TF) : JJ coulK r T = 2 * π * ip r w := by
    rw [JJ_def, ip_def, ← integral_const_mul]
    --> ⊢ ∫ (x : Space) (y : Space), ↑r x * ↑T y * coulK.K (x - y) = ∫ (a : Space), 2 * π * (↑r a * ↑w a)
    congr 1; ext x
    --> x : Space  ⊢ ∫ (y : Space), ↑r x * ↑T y * coulK.K (x - y) = 2 * π * (↑r x * ↑w x)
    rw [mul_left_comm, ← newton h, ← integral_const_mul]
    --> ⊢ ∫ (y : Space), ↑r x * ↑T y * coulK.K (x - y) = ∫ (a : Space), ↑r x * (1 / ‖a - x‖ * ↑T a)
    congr 1; ext y
    --> y : Space  ⊢ ↑r x * ↑T y * coulK.K (x - y) = ↑r x * (1 / ‖y - x‖ * ↑T y)
    simp only [coulK, norm_sub_rev x]; /-> ⊢ ↑r x * ↑T y * (1 / ‖y - x‖) = ↑r x * (1 / ‖y - x‖ * ↑T y) -/ ring
  have := coul_nonneg (r - θ • T)
  --> this : 0 ≤ ((JJ coulK) (r - θ • T)) (r - θ • T)
  linexp at this
  --> this : 0 ≤ ((JJ coulK) r) r - θ * ((JJ coulK) T) r - θ * (((JJ coulK) r) T - θ * ((JJ coulK) T) T)
  rw [JJ_sym _ T r, e, e, ← h] at this
  --> this : 0 ≤ ((JJ coulK) r) r - θ * (2 * π * (ip r) w) - θ * (2 * π * (ip r) w - θ * (2 * π * (kin w) w))
  rw [sub_le_comm, le_div_iff₀ (by positivity)]; /-> ⊢ (2 * (ip r) w - θ * (kin w) w) * (2 * π * θ) ≤ ((JJ coulK) r) r -/ linarith

theorem ki_test {u : TF} (h : Test u.f) : ∃ T, KI u T :=
  ⟨(-1 / 2 : ℝ) • .of _ h.lap.trial, KI.of_lap (fun _ => (h.pd _).trial) fun y => by simp; /-> ⊢ -1 / 2 * lap (↑u) y = -lap (↑u) y / 2 -/ ring⟩

theorem frame {n : ℕ} (R : Fin n → Fin n → ℝ) (h : PosKernel R) {ε : ℝ} (hε : 0 < ε) :
    ∃ L L' : Fin n → Fin n → ℝ, (∀ i j, ∑ k, L k i * L' k j = if i = j then 1 else 0) ∧
      (∀ i j, ∑ k, L k i * L k j = R i j + ε * if i = j then 1 else 0) ∧
      ∀ (ℓ : Fin n → ℝ) y, (∀ c : Fin n → ℝ, 2 * ∑ i, c i * ℓ i - ∑ i, ∑ j, c i * R i j * c j ≤ y) → ∑ k, (∑ i, L' k i * ℓ i) ^ 2 ≤ y := by
  have P := Kernel.iff_posSemidef.1 h
  --> P : (Matrix.of R).PosSemidef
  obtain ⟨U, d, hd, u1, u2, e⟩ : ∃ (U : Matrix (Fin n) (Fin n) ℝ) (d : Fin n → ℝ), (∀ k, 0 ≤ d k) ∧ U * star U = 1 ∧ star U * U = 1 ∧
      Matrix.of R = U * Matrix.diagonal d * star U :=
    ⟨P.1.eigenvectorUnitary, P.1.eigenvalues, P.eigenvalues_nonneg, by simp, by simp, by simpa using P.1.spectral_theorem⟩
  have u1 (i j) : ∑ k, U i k * U j k = if i = j then 1 else 0 := by simpa [Matrix.mul_apply, Matrix.one_apply] using congrFun₂ u1 i j
  have u2 (k l) : ∑ i, U i k * U i l = if k = l then 1 else 0 := by simpa [Matrix.mul_apply, Matrix.one_apply] using congrFun₂ u2 k l
  have e (i j) : R i j = ∑ k, U i k * d k * U j k := by
    have := congrFun₂ e i j
    --> this : Matrix.of R i j = (U * Matrix.diagonal d * star U) i j
    rw [Matrix.mul_apply] at this
    --> this : Matrix.of R i j = ∑ j_1, (U * Matrix.diagonal d) i j_1 * star U j_1 j
    simpa using this
  obtain ⟨s, sp, ss⟩ : ∃ s : Fin n → ℝ, (∀ k, 0 < s k) ∧ ∀ k, s k ^ 2 = d k + ε :=
    ⟨fun k => √(d k + ε), fun k => by have := hd k; positivity, fun k => sq_sqrt (by have := hd k; /-> k : Fin n;  this : 0 ≤ d k  ⊢ 0 ≤ d k + ε -/ positivity)⟩
  refine ⟨fun k i => s k * U i k, fun k i => (s k)⁻¹ * U i k, fun i j => ?_, fun i j => ?_, fun ℓ y H => ?_⟩
  --> i j : Fin n
  --> ⊢ ∑ k, (fun k i => s k * U i k) k i * (fun k i => (s k)⁻¹ * U i k) k j = if i = j then 1 else 0
  · rw [← u1]; /-> ⊢ ∑ k, (fun k i => s k * U i k) k i * (fun k i => (s k)⁻¹ * U i k) k j = ∑ k, U i k * U j k -/ exact pc1 fun k _ => by have := sp k; /-> k : Fin n;  x✝ : k ∈ univ;  this : 0 < s k  ⊢ (fun k i => s k * U i k) k i * (fun k i => (s k)⁻¹ * U i k) k j = U i k * U j k -/ field_simp
  --> i j : Fin n
  --> ⊢ ∑ k, (fun k i => s k * U i k) k i * (fun k i => s k * U i k) k j = R i j + ε * if i = j then 1 else 0
  · rw [← u1, e, mul_sum, ← sum_add_distrib]; /-> ⊢ … = ∑ x, (U i x * d x * U j x + ε * (U i x * U j x)) -/ exact pc1 fun k _ => by linear_combination U i k * U j k * ss k
  --> ℓ : Fin n → ℝ;  y : ℝ;  H : ∀ (c : Fin n → ℝ), 2 * ∑ i, c i * ℓ i - ∑ i, ∑ j, c i * R i j * c j ≤ y
  --> ⊢ ∑ k, (∑ i, (fun k i => (s k)⁻¹ * U i k) k i * ℓ i) ^ 2 ≤ y
  let w (k) := (∑ i, U i k * ℓ i) / s k ^ 2
  have back (k) : ∑ i, U i k * ∑ l, U i l * w l = w k := by
    simp only [mul_sum, ← mul_assoc]; rw [sum_comm]; /-> ⊢ ∑ y, ∑ x, U x k * U x y * w y = w k -/ simp [← sum_mul, u2]
  have q (c : Fin n → ℝ) : ∑ i, ∑ j, c i * R i j * c j = ∑ k, d k * ((∑ i, U i k * c i) * ∑ i, U i k * c i) := by
    simp only [e, mul_sum, sum_mul]; /-> ⊢ ∑ x, ∑ x_1, ∑ i, c x * (U x i * d i * U x_1 i) * c x_1 = ∑ x, ∑ x_1, ∑ i, d x * (U i x * c i * (U x_1 x * c x_1)) -/ sumeq
  have l : ∑ i, (∑ l, U i l * w l) * ℓ i = ∑ k, w k * ∑ i, U i k * ℓ i := by simp only [mul_sum, sum_mul]; /-> ⊢ ∑ x, ∑ i, U x i * w i * ℓ x = ∑ x, ∑ i, w x * (U i x * ℓ i) -/ sumeq
  refine le_trans ?_ (H fun i => ∑ l, U i l * w l)
  --> ⊢ … ≤ 2 * ∑ i, (∑ l, U i l * w l) * ℓ i - ∑ i, ∑ j, (∑ l, U i l * w l) * R i j * ∑ l, U j l * w l
  rw [q, l, mul_sum, ← sum_sub_distrib]
  --> ⊢ … ≤ ∑ x, (2 * (w x * ∑ i, U i x * ℓ i) - d x * ((∑ i, U i x * ∑ l, U i l * w l) * ∑ i, U i x * ∑ l, U i l * w l))
  refine sum_le_sum fun k _ => ?_
  --> k : Fin n;  x✝ : k ∈ univ
  --> ⊢ … ≤ 2 * (w k * ∑ i, U i k * ℓ i) - d k * ((∑ i, U i k * ∑ l, U i l * w l) * ∑ i, U i k * ∑ l, U i l * w l)
  have := sp k
  --> this : 0 < s k
  simp only [back, mul_assoc (s k)⁻¹, ← mul_sum]
  --> ⊢ ((s k)⁻¹ * ∑ i, U i k * ℓ i) ^ 2 ≤ 2 * (w k * ∑ i, U i k * ℓ i) - d k * (w k * w k)
  rw [show ∑ i, U i k * ℓ i = s k * (s k * w k) by simp only [w]; field_simp, inv_mul_cancel_left₀ this.ne', show d k = s k ^ 2 - ε by linarith [ss k]]
  --> ⊢ (s k * w k) ^ 2 ≤ 2 * (w k * (s k * (s k * w k))) - (s k ^ 2 - ε) * (w k * w k)
  nlinarith only [mul_nonneg hε.le (sq_nonneg (w k))]

theorem le_of_eps {a b c : ℝ} (h : ∀ ε > 0, a ≤ b + ε * c) : a ≤ b :=
  ge_of_tendsto (x := 𝓝[>] (0 : ℝ)) (((by fun_prop : Continuous fun ε : ℝ => b + ε * c).tendsto' 0 b (by simp)).mono_left nhdsWithin_le_nhds)
    (eventually_nhdsWithin_of_forall h)

theorem posKernel_form {V : Type} [AddCommGroup V] [Module ℝ V] (B : V →ₗ[ℝ] V →ₗ[ℝ] ℝ) (hs : ∀ u v, B u v = B v u) (hp : ∀ u, 0 ≤ B u u) :
    PosKernel fun u v => B u v := ⟨hs, fun _ c x => (hp _).trans_eq (bil_sum B _ _ c c x x)⟩

theorem frame_sum {n : ℕ} (L L' : Fin n → Fin n → ℝ) (u v : Fin n → Fock) :
    ∑ k, ⟪∑ i, L k i • u i, ∑ j, L' k j • v j⟫ = ∑ i, ∑ j, (∑ k, L k i * L' k j) * ⟪u i, v j⟫ := by
  simp only [inn_sum, sum_mul]; /-> ⊢ ∑ x, ∑ i, ∑ j, L x i * L' x j * ⟪u i, v j⟫ = ∑ x, ∑ x_1, ∑ i, L i x * L' i x_1 * ⟪u x, v x_1⟫ -/ sumeq

/-- From numbers to vectors of Fock space. -/
theorem vector_bound (S : St) {s q K} (hK : S.L1 s q K) {n} (r : Fin n → TF) (R : Fin n → Fin n → ℝ) (hR : PosKernel R)
    (h : ∀ u : TF, Test u.f → ∀ c : Fin n → ℝ, 2 * ∑ i, c i * ip (r i) u - ∑ i, ∑ j, c i * R i j * c j ≤ q u) (ξ : Fin n → Fock) :
    2 * ∑ i, ⟪ξ i, an s (r i) S.Ψ⟫ ≤ K + ∑ i, ∑ j, R i j * ⟪ξ i, ξ j⟫ := by
  refine le_of_eps (c := ∑ i, ⟪ξ i, ξ i⟫) fun ε hε => ?_
  --> ε : ℝ;  hε : ε > 0
  --> ⊢ 2 * ∑ i, ⟪ξ i, ((an s) (r i)) S.Ψ⟫ ≤ K + ∑ i, ∑ j, R i j * ⟪ξ i, ξ j⟫ + ε * ∑ i, ⟪ξ i, ξ i⟫
  obtain ⟨L, L', a, b, c⟩ := frame R hR hε
  --> L L' : Fin n → Fin n → ℝ;  a : ∀ (i j : Fin n), ∑ k, L k i * L' k j = if i = j then 1 else 0
  --> b : ∀ (i j : Fin n), ∑ k, L k i * L k j = R i j + ε * if i = j then 1 else 0
  --> c : ∀ (ℓ : Fin n → ℝ) (y : ℝ), (∀ (c : Fin n → ℝ), 2 * ∑ i, c i * ℓ i - ∑ i, ∑ j, c i * R i j * c j ≤ y) → ∑ k, (∑ i, L' k i * ℓ i) ^ 2 ≤ y
  have h1 := (St.L1.sum univ fun k => S.l_rank s (∑ i, L' k i • r i) (∑ i, L' k i • r i)).le hK fun u hu =>
    le_of_eq_of_le (by linexp; simp only [sq]) (c _ _ (h u hu))
  --> h1 : ∑ i, ⟪((an s) (∑ i_1, L' i i_1 • r i_1)) S.Ψ, ((an s) (∑ i_1, L' i i_1 • r i_1)) S.Ψ⟫ ≤ K
  have h2 := sum_le_sum (s := univ) fun k _ => inn_young one_pos (∑ i, L k i • ξ i) (-∑ i, L' k i • an s (r i) S.Ψ)
  --> h2 : ∑ i, -(2 * ⟪∑ i_1, L i i_1 • ξ i_1, -∑ i_1, L' i i_1 • ((an s) (r i_1)) S.Ψ⟫) ≤ ∑ i, (1 * ⟪∑ i_1, L i i_1 • ξ i_1, ∑ i_1, L i i_1 • ξ i_1⟫ + ⟪-∑ i_1, L' i i_1 • ((an s) (r i_1)) S.Ψ, -∑ i_1, L' i i_1 • ((an s) (r i_1)) S.Ψ⟫ / 1)
  linexp at h1
  --> h1 : ∑ x, ⟪∑ x_1, L' x x_1 • ((an s) (r x_1)) S.Ψ, ∑ x_1, L' x x_1 • ((an s) (r x_1)) S.Ψ⟫ ≤ K
  simp only [inner_neg_neg] at h2
  --> h2 : … ≤ ∑ x, (1 * ⟪∑ i, L x i • ξ i, ∑ i, L x i • ξ i⟫ + ⟪∑ i, L' x i • ((an s) (r i)) S.Ψ, ∑ i, L' x i • ((an s) (r i)) S.Ψ⟫ / 1)
  simp only [inner_neg_right, one_mul, div_one, mul_neg, neg_neg, sum_add_distrib, ← mul_sum, frame_sum L, a, b, add_mul,
    ite_mul, mul_ite, zero_mul, mul_zero, mul_one, sum_ite_eq, mem_univ, if_true] at h2
  --> h2 : 2 * ∑ x, ⟪ξ x, ((an s) (r x)) S.Ψ⟫ ≤ ∑ x, ∑ x_1, R x x_1 * ⟪ξ x, ξ x_1⟫ + ε * ∑ i, ⟪ξ i, ξ i⟫ + ∑ x, …
  linarith

def rankForm (n : ℕ) (c : ℕ → ℝ) (ℓ : ℕ → TF →ₗ[ℝ] ℝ) : TF →ₗ[ℝ] TF →ₗ[ℝ] ℝ := ∑ p ∈ range n, c p • (ℓ p).smulRight (ℓ p)
theorem rankForm_def (n c ℓ u v) : rankForm n c ℓ u v = ∑ p ∈ range n, c p * (ℓ p u * ℓ p v) := by simp [rankForm]

/-- The number of electrons of spin `t`, with the first `m` orbitals weighted by `ω`, plus one. -/
def nform (φ : ℕ → TF) (m : ℕ) (ω : ℝ) (t : ℕ) (x y : Fock) : ℝ :=
  ⟪x, y⟫ + ⟪x, tot t y⟫ - (1 - ω) * ∑ p ∈ range m, ⟪an t (φ p) x, an t (φ p) y⟫

theorem tot_sym (s x y) : ⟪tot s x, y⟫ = ⟪x, tot s y⟫ := Fock.inner_number _ _ _ measurable_const fun _ => le_refl |(1 : ℝ)|
theorem nform_sym (φ m ω t x y) : nform φ m ω t x y = nform φ m ω t y x := by
  simp only [nform, real_inner_comm (an t _ x), real_inner_comm x, ← tot_sym t y]
theorem nform_sum (φ m ω t) {ι : Type} (I : Finset ι) (c : ι → ℝ) (x : ι → Fock) :
    nform φ m ω t (∑ i ∈ I, c i • x i) (∑ i ∈ I, c i • x i) = ∑ i ∈ I, ∑ j ∈ I, c i * nform φ m ω t (x i) (x j) * c j :=
  bil_sum (symLin (nform φ m ω t) (nform_sym _ _ _ _) (fun u v w => by unfold nform; inexp; rw [sum_add_distrib]; /-> ⊢ ⟪u, w⟫ + ⟪v, w⟫ + (⟪u, (tot t) w⟫ + ⟪v, (tot t) w⟫) - (1 - ω) * (∑ x ∈ range m, ⟪((an t) (φ x)) u, ((an t) (φ x)) w⟫ + ∑ x ∈ range m, ⟪((an t) (φ x)) v, ((an t) (φ x)) w⟫) = ⟪u, w⟫ + ⟪u, (tot t) w⟫ - (1 - ω) * ∑ p ∈ range m, ⟪((an t) (φ p)) u, ((an t) (φ p)) w⟫ + (⟪v, w⟫ + ⟪v, (tot t) w⟫ - (1 - ω) * ∑ p ∈ range m, ⟪((an t) (φ p)) v, ((an t) (φ p)) w⟫) -/ ring)
    fun c u v => by unfold nform; inexp; rw [← mul_sum, smul_eq_mul]; ring) I I c c x x

theorem gram_of_bessel {ι : Type} (I : Finset ι) (e : ι → TF) (h : ∀ u, ∑ i ∈ I, ip (e i) u ^ 2 ≤ ip u u) (c : ι → ℝ) :
    ip (∑ i ∈ I, c i • e i) (∑ i ∈ I, c i • e i) ≤ ∑ i ∈ I, c i ^ 2 := by
  have a (u) : ip (∑ i ∈ I, c i • e i) u = ∑ i ∈ I, c i * ip (e i) u := by linexp
  generalize ∑ i ∈ I, c i • e i = u at *
  --> u : TF;  a : ∀ (u_1 : TF), (ip u) u_1 = ∑ i ∈ I, c i * (ip (e i)) u_1  ⊢ (ip u) u ≤ ∑ i ∈ I, c i ^ 2
  have := sum_le_sum (s := I) fun i _ => two_mul_le_add_sq (c i) (ip (e i) u)
  --> this : ∑ i ∈ I, 2 * c i * (ip (e i)) u ≤ ∑ i ∈ I, (c i ^ 2 + (ip (e i)) u ^ 2)
  simp only [mul_assoc, ← mul_sum, sum_add_distrib] at this
  --> this : 2 * ∑ i ∈ I, c i * (ip (e i)) u ≤ ∑ x ∈ I, c x ^ 2 + ∑ x ∈ I, (ip (e x)) u ^ 2
  linarith [h u, a u]

theorem an_le_nform {φ m} {ω : ℝ} (h1 : ω ≤ 1) {n} (e : Fin n → TF)
    (h : ∀ u, ∑ k, ip (e k) u ^ 2 ≤ ip u u - (1 - ω) * ∑ p ∈ range m, ip (φ p) u ^ 2) (t x) :
    ⟪x, x⟫ + ∑ k, ⟪an t (e k) x, an t (e k) x⟫ ≤ nform φ m ω t x x := by
  have s := sq_sqrt (sub_nonneg.2 h1)
  --> s : √(1 - ω) ^ 2 = 1 - ω
  have := an_le_tot (univ.disjSum (range m)) (Sum.elim e fun p => √(1 - ω) • φ p) (gram_of_bessel _ _ fun u => by
    --> u : TF
    --> ⊢ ∑ i ∈ univ.disjSum (range m), (ip (Sum.elim e (fun p => √(1 - ω) • φ p) i)) u ^ 2 ≤ (ip u) u
    simp only [sum_disjSum, Sum.elim_inl, Sum.elim_inr]; linexp; simp only [mul_pow, s, ← mul_sum]; linarith [h u]) t x
  --> this : ∑ i ∈ univ.disjSum (range m), ⟪((an t) (Sum.elim e (fun p => √(1 - ω) • φ p) i)) x, ((an t) (Sum.elim e (fun p => √(1 - ω) • φ p) i)) x⟫ ≤ ⟪x, (tot t) x⟫
  simp only [sum_disjSum, Sum.elim_inl, Sum.elim_inr, map_smul, LinearMap.smul_apply, real_inner_smul_left, real_inner_smul_right,
    ← mul_assoc, ← sq, s, ← mul_sum] at this
  --> this : ∑ x_1, ⟪((an t) (e x_1)) x, ((an t) (e x_1)) x⟫ + (1 - ω) * ∑ i ∈ range m, ⟪((an t) (φ i)) x, ((an t) (φ i)) x⟫ ≤ ⟪x, (tot t) x⟫
  unfold nform; /-> ⊢ … ≤ ⟪x, x⟫ + ⟪x, (tot t) x⟫ - (1 - ω) * ∑ p ∈ range m, ⟪((an t) (φ p)) x, ((an t) (φ p)) x⟫ -/ linarith

theorem nform_pos {φ m} (O : Ortho m φ) {ω : ℝ} (h0 : 0 < ω) (h1 : ω ≤ 1) (t) : PosKernel (nform φ m ω t) :=
  ⟨nform_sym _ _ _ _, fun n c x => le_of_le_of_eq (le_trans (by simp) (an_le_nform h1 ![] (fun u => by
    --> ⊢ ∑ k, (ip (![] k)) u ^ 2 ≤ (ip u) u - (1 - ω) * ∑ p ∈ range m, (ip (φ p)) u ^ 2
    have := O.bessel u
    --> this : ∑ i ∈ range m, (ip (φ i)) u ^ 2 ≤ (ip u) u
    have : 0 ≤ ω * ∑ p ∈ range m, ip (φ p) u ^ 2 := by positivity
    simp only [univ_eq_empty, sum_empty]; linarith) t _)) (nform_sum ..)⟩

theorem inner_pos : PosKernel fun x y : Fock => ⟪x, y⟫ := posKernel_form (innerₗ Fock) (fun u v => real_inner_comm v u) inn_nonneg

/-- Creating an electron outside the first orbitals. -/
theorem create_bound {φ m} (O : Ortho m φ) {ω : ℝ} (h0 : 0 < ω) (h1 : ω ≤ 1) (t) : PosKernel fun a b : TF × Fock =>
    (ip a.1 b.1 + ∑ p ∈ range m, (1 / ω - 1) * (ip (φ p) a.1 * ip (φ p) b.1)) * nform φ m ω t a.2 b.2 - ⟪cr t a.1 a.2, cr t b.1 b.2⟫ := by
  have hω : 0 ≤ 1 / ω - 1 := sub_nonneg.2 (one_le_one_div h0 h1)
  obtain ⟨B, hB⟩ : ∃ B : TF →ₗ[ℝ] TF →ₗ[ℝ] ℝ, ∀ u v, B u v = ip u v + ∑ p ∈ range m, (1 / ω - 1) * (ip (φ p) u * ip (φ p) v) :=
    ⟨ip + rankForm m (fun _ => 1 / ω - 1) fun p => ip (φ p), fun u v => congrArg _ (rankForm_def ..)⟩
  have sym (u v) : B u v = B v u := by rw [hB, hB, ip_sym]; /-> ⊢ (ip v) u + ∑ p ∈ range m, (1 / ω - 1) * ((ip (φ p)) u * (ip (φ p)) v) = (ip v) u + ∑ p ∈ range m, (1 / ω - 1) * ((ip (φ p)) v * (ip (φ p)) u) -/ simp only [mul_comm (ip _ u)]
  have P := posKernel_form B sym fun u => by
    --> u : TF  ⊢ 0 ≤ (B u) u
    rw [hB]; /-> ⊢ 0 ≤ (ip u) u + ∑ p ∈ range m, (1 / ω - 1) * ((ip (φ p)) u * (ip (φ p)) u) -/ exact add_nonneg (ip_nonneg _) (sum_nonneg fun _ _ => mul_nonneg hω (mul_self_nonneg _))
  --> P : PosKernel fun u v => (B u) v
  have dual (f u) : 2 * ip f u - B f f ≤ ip u u - (1 - ω) * ∑ p ∈ range m, ip (φ p) u ^ 2 := by
    have := le_trans (rle (f := fun p => (1 - ω) * ip (φ p) u ^ 2 - (1 / ω - 1) * (ip (φ p) f * ip (φ p) f)) fun p _ =>
      sub_nonneg.1 ((div_nonneg (sq_nonneg (ω * ip (φ p) u - ip (φ p) f)) h0.le).trans_eq (by rw [map_sub]; field_simp; ring))) (O.bessel (u - f))
    --> this : ∑ i ∈ range m, ((1 - ω) * (ip (φ i)) u ^ 2 - (1 / ω - 1) * ((ip (φ i)) f * (ip (φ i)) f)) ≤ (ip (u - f)) (u - f)
    linexp at this
    --> this : … ≤ (ip u) u - (ip f) u - ((ip u) f - (ip f) f)
    rw [sum_sub_distrib, ← mul_sum, ip_sym u f] at this
    --> this : (1 - ω) * ∑ i ∈ range m, (ip (φ i)) u ^ 2 - ∑ x ∈ range m, (1 / ω - 1) * ((ip (φ x)) f * (ip (φ x)) f) ≤ (ip u) u - (ip f) u - ((ip f) u - (ip f) f)
    rw [hB]; /-> ⊢ 2 * (ip f) u - ((ip f) f + ∑ p ∈ range m, (1 / ω - 1) * ((ip (φ p)) f * (ip (φ p)) f)) ≤ … -/ linarith
  simp only [← hB]
  --> ⊢ PosKernel fun a b => (B a.1) b.1 * nform φ m ω t a.2 b.2 - ⟪((cr t) a.1) a.2, ((cr t) b.1) b.2⟫
  refine ⟨fun a b => by rw [sym, nform_sym, real_inner_comm], fun n c x => ?_⟩
  --> n : ℕ;  c : Fin n → ℝ;  x : Fin n → TF × Fock
  --> ⊢ 0 ≤ ∑ i, ∑ j, c i * ((B (x i).1) (x j).1 * nform φ m ω t (x i).2 (x j).2 - ⟪((cr t) (x i).1) (x i).2, ((cr t) (x j).1) (x j).2⟫) * c j
  suffices H : ∀ (f : Fin n → TF) (Φ : Fin n → Fock), ⟪∑ i, cr t (f i) (Φ i), ∑ i, cr t (f i) (Φ i)⟫ ≤ ∑ i, ∑ j, B (f i) (f j) * nform φ m ω t (Φ i) (Φ j) by
    --> H : ∀ (f : Fin n → TF) (Φ : Fin n → Fock), ⟪∑ i, ((cr t) (f i)) (Φ i), ∑ i, ((cr t) (f i)) (Φ i)⟫ ≤ ∑ i, ∑ j, (B (f i)) (f j) * nform φ m ω t (Φ i) (Φ j)
    refine (sub_nonneg.2 (H (fun i => c i • (x i).1) fun i => (x i).2)).trans_eq ?_
    --> ⊢ ∑ i, ∑ j, (B (c i • (x i).1)) (c j • (x j).1) * nform φ m ω t (x i).2 (x j).2 - ⟪∑ i, ((cr t) (c i • (x i).1)) (x i).2, ∑ i, ((cr t) (c i • (x i).1)) (x i).2⟫ = …
    linexp; simp only [inn_sum, ← sum_sub_distrib]; /-> ⊢ ∑ x_1, ∑ x_2, (c x_2 * (c x_1 * (B (x x_1).1) (x x_2).1) * nform φ m ω t (x x_1).2 (x x_2).2 - c x_1 * c x_2 * ⟪((cr t) (x x_1).1) (x x_1).2, ((cr t) (x x_2).1) (x x_2).2⟫) = … -/ sumeq
  intro f Φ
  --> f : Fin n → TF;  Φ : Fin n → Fock
  refine le_of_eps (c := ∑ i, nform φ m ω t (Φ i) (Φ i)) fun ε hε => ?_
  --> ε : ℝ;  hε : ε > 0  ⊢ … ≤ … + ε * ∑ i, nform φ m ω t (Φ i) (Φ i)
  obtain ⟨L, L', a, b, d⟩ := frame _ (P.comp f) hε
  --> L L' : Fin n → Fin n → ℝ;  a : ∀ (i j : Fin n), ∑ k, L k i * L' k j = if i = j then 1 else 0
  --> b : ∀ (i j : Fin n), ∑ k, L k i * L k j = (B (f i)) (f j) + ε * if i = j then 1 else 0
  --> d : ∀ (ℓ : Fin n → ℝ) (y : ℝ), (∀ (c : Fin n → ℝ), 2 * ∑ i, c i * ℓ i - ∑ i, ∑ j, c i * (B (f i)) (f j) * c j ≤ y) → ∑ k, (∑ i, L' k i * ℓ i) ^ 2 ≤ y
  let e (k) := ∑ i, L' k i • f i
  let y (k) := ∑ i, L k i • Φ i
  have bes (u) : ∑ k, ip (e k) u ^ 2 ≤ ip u u - (1 - ω) * ∑ p ∈ range m, ip (φ p) u ^ 2 := by
    simp only [e]; linexp
    --> ⊢ ∑ x, (∑ x_1, L' x x_1 * (ip (f x_1)) u) ^ 2 ≤ (ip u) u - (1 - ω) * ∑ p ∈ range m, (ip (φ p)) u ^ 2
    exact d _ _ fun c => le_of_eq_of_le (by rw [bil_sum]; linexp) (dual (∑ i, c i • f i) u)
  have e1 : ∑ i, cr t (f i) (Φ i) = ∑ k, cr t (e k) (y k) := by
    simp only [e, y]; linexp
    --> ⊢ ∑ i, ((cr t) (f i)) (Φ i) = ∑ x, ∑ x_1, L x x_1 • ∑ x_2, L' x x_2 • ((cr t) (f x_2)) (Φ x_1)
    simp only [smul_sum, smul_smul]
    --> ⊢ ∑ i, ((cr t) (f i)) (Φ i) = ∑ x, ∑ x_1, ∑ x_2, (L x x_1 * L' x x_2) • ((cr t) (f x_2)) (Φ x_1)
    refine (pc2 fun i _ => ?_).symm
    --> i : Fin n;  x✝ : i ∈ univ  ⊢ ∑ a, ∑ x, (L a i * L' a x) • ((cr t) (f x)) (Φ i) = ((cr t) (f i)) (Φ i)
    rw [sum_comm]; /-> ⊢ ∑ y, ∑ x, (L x i * L' x y) • ((cr t) (f y)) (Φ i) = ((cr t) (f i)) (Φ i) -/ simp [← sum_smul, a]
  have e2 : ∑ k, nform φ m ω t (y k) (y k) = ∑ i, ∑ j, (∑ k, L k i * L k j) * nform φ m ω t (Φ i) (Φ j) := by
    simp only [y, nform_sum, sum_mul]; /-> ⊢ ∑ x, ∑ i, ∑ j, L x i * nform φ m ω t (Φ i) (Φ j) * L x j = ∑ x, ∑ x_1, ∑ i, L i x * L i x_1 * nform φ m ω t (Φ x) (Φ x_1) -/ sumeq
  simp only [b, add_mul, ite_mul, mul_ite, zero_mul, mul_zero, mul_one, sum_add_distrib, sum_ite_eq, mem_univ, if_true, ← mul_sum] at e2
  --> e2 : ∑ k, nform φ m ω t (y k) (y k) = ∑ x, ∑ x_1, (B (f x)) (f x_1) * nform φ m ω t (Φ x) (Φ x_1) + ε * ∑ i, nform φ m ω t (Φ i) (Φ i)
  rw [e1, ← e2]
  --> ⊢ ⟪∑ k, ((cr t) (e k)) (y k), ∑ k, ((cr t) (e k)) (y k)⟫ ≤ ∑ k, nform φ m ω t (y k) (y k)
  clear_value e y
  have g := gram_of_bessel univ e fun u => (bes u).trans (sub_le_self _ (mul_nonneg (sub_nonneg.2 h1) (by positivity)))
  --> g : ∀ (c : Fin n → ℝ), (ip (∑ i, c i • e i)) (∑ i, c i • e i) ≤ ∑ i, c i ^ 2
  have PK : PosKernel fun k l => (if k = l then 1 else 0) - ip (e k) (e l) := by
    refine Kernel.iff_posSemidef.2 (.of_dotProduct_mulVec_nonneg (by ext k l; simp [ip_sym (e k), eq_comm]) fun c => (sub_nonneg.2 (g c)).trans_eq ?_)
    --> ⊢ ∑ i, c i ^ 2 - (ip (∑ i, c i • e i)) (∑ i, c i • e i) = star c ⬝ᵥ (Matrix.of …).mulVec c
    rw [bil_sum]; /-> ⊢ ∑ i, c i ^ 2 - ∑ i, ∑ j, c i * (ip (e i)) (e j) * c j = … -/ simp [dotProduct, Matrix.mulVec, sub_mul, mul_sub, mul_sum, sq, mul_assoc]
  have g := (PK.mul (inner_pos.comp y)).sum_nonneg univ (fun _ => 1) id
  --> g : 0 ≤ ∑ i, ∑ j, 1 * (((if id i = id j then 1 else 0) - (ip (e (id i))) (e (id j))) * ⟪y (id i), y (id j)⟫) * 1
  simp only [id, one_mul, mul_one, sub_mul, sum_sub_distrib, ite_mul, zero_mul, sum_ite_eq, mem_univ, if_true] at g
  --> g : 0 ≤ ∑ x, ⟪y x, y x⟫ - ∑ x, ∑ x_1, (ip (e x)) (e x_1) * ⟪y x, y x_1⟫
  have h2 := sum_le_sum (s := univ) fun k _ => an_le_nform h1 e bes t (y k)
  --> h2 : ∑ i, (⟪y i, y i⟫ + ∑ k, ⟪((an t) (e k)) (y i), ((an t) (e k)) (y i)⟫) ≤ ∑ i, nform φ m ω t (y i) (y i)
  have h3 := sum_le_sum (s := univ) fun k _ => sum_le_sum (s := univ) fun l _ => inn_young one_pos (an t (e l) (y k)) (an t (e k) (y l))
  --> h3 : ∑ i, ∑ i_1, -(2 * ⟪((an t) (e i_1)) (y i), ((an t) (e i)) (y i_1)⟫) ≤ ∑ i, ∑ i_1, (1 * ⟪((an t) (e i_1)) (y i), ((an t) (e i_1)) (y i)⟫ + ⟪((an t) (e i)) (y i_1), ((an t) (e i)) (y i_1)⟫ / 1)
  simp only [one_mul, div_one, sum_add_distrib, sum_neg_distrib, ← mul_sum] at h2 h3
  --> h2 : ∑ x, ⟪y x, y x⟫ + ∑ x, ∑ k, ⟪((an t) (e k)) (y x), ((an t) (e k)) (y x)⟫ ≤ ∑ i, nform φ m ω t (y i) (y i)
  --> h3 : -(2 * ∑ i, ∑ i_1, …) ≤ ∑ x, ∑ x_1, ⟪((an t) (e x_1)) (y x), ((an t) (e x_1)) (y x)⟫ + ∑ x, ∑ x_1, ⟪((an t) (e x)) (y x_1), ((an t) (e x)) (y x_1)⟫
  rw [sum_comm (f := fun k l => ⟪an t (e k) (y l), an t (e k) (y l)⟫)] at h3
  --> h3 : … ≤ … + ∑ y_1, ∑ x, ⟪((an t) (e x)) (y y_1), ((an t) (e x)) (y y_1)⟫
  simp only [sum_inner, cr_adj]
  --> ⊢ ∑ x, ⟪y x, ((an t) (e x)) (∑ k, ((cr t) (e k)) (y k))⟫ ≤ ∑ k, nform φ m ω t (y k) (y k)
  simp only [map_sum, an_cr, if_true, inner_sum, inner_sub_right, real_inner_smul_right, cr_adj', sum_sub_distrib]
  --> ⊢ ∑ x, ∑ x_1, (ip (e x)) (e x_1) * ⟪y x, y x_1⟫ - ∑ x, ∑ x_1, ⟪((an t) (e x_1)) (y x), ((an t) (e x)) (y x_1)⟫ ≤ ∑ k, nform φ m ω t (y k) (y k)
  linarith

def prj (n : ℕ) (φ : ℕ → TF) (u : TF) : TF := ∑ p ∈ range n, ip (φ p) u • φ p
theorem prj_ip (n φ u v) : ip (prj n φ u) v = ∑ p ∈ range n, ip (φ p) u * ip (φ p) v := by unfold prj; /-> ⊢ (ip (∑ p ∈ range n, (ip (φ p)) u • φ p)) v = ∑ p ∈ range n, (ip (φ p)) u * (ip (φ p)) v -/ linexp
theorem prj_sym (n φ u v) : ip (prj n φ u) v = ip u (prj n φ v) := by rw [ip_sym u, prj_ip, prj_ip]; /-> ⊢ ∑ p ∈ range n, (ip (φ p)) u * (ip (φ p)) v = ∑ p ∈ range n, (ip (φ p)) v * (ip (φ p)) u -/ sumeq
theorem Ortho.prj {n φ} (O : Ortho n φ) {p} (hp : p < n) (u) : ip (φ p) (prj n φ u) = ip (φ p) u := by
  rw [ip_sym, prj_ip, rc fun q hq => by rw [O q hq p hp]]; /-> ⊢ (∑ i ∈ range n, (ip (φ i)) u * if i = p then 1 else 0) = (ip (φ p)) u -/ simp [hp]

/-- The cost of the pairs `b ⊗ b`, for the share `l` of those that lie wholly outside the basis. -/
def cost (n : ℕ) (φ : ℕ → TF) (ω l : ℝ) (a b : TF) : ℝ := JJ coulK (a - prj n φ a) (b - prj n φ b) *
  (l ^ 2 * ip a b + (1 - l ^ 2) * ∑ p ∈ range n, ip (φ p) a * ip (φ p) b + (1 / ω - 1) * ∑ p ∈ range 11, ip (φ p) a * ip (φ p) b)

theorem cost_sym (n φ ω l a b) : cost n φ ω l a b = cost n φ ω l b a := by
  rw [cost, cost, JJ_sym, ip_sym a]; /-> ⊢ ((JJ coulK) (b - prj n φ b)) (a - prj n φ a) * (l ^ 2 * (ip b) a + (1 - l ^ 2) * ∑ p ∈ range n, (ip (φ p)) a * (ip (φ p)) b + (1 / ω - 1) * ∑ p ∈ range 11, (ip (φ p)) a * (ip (φ p)) b) = ((JJ coulK) (b - prj n φ b)) (a - prj n φ a) * (l ^ 2 * (ip b) a + (1 - l ^ 2) * ∑ p ∈ range n, (ip (φ p)) b * (ip (φ p)) a + (1 / ω - 1) * ∑ p ∈ range 11, (ip (φ p)) b * (ip (φ p)) a) -/ simp only [mul_comm (ip _ a)]

theorem side_bound (S : St) {n φ} (O : Ortho n φ) (hn : 11 ≤ n) (hT : ∀ p, ∃ T, KI (φ p) T) (y : TF → ℕ → ℝ)
    {θ ω K : ℝ} (hθ : 0 < θ) (h0 : 0 < ω) (h1 : ω ≤ 1) {s}
    (hK : S.L1 s (fun u => θ * kin (u - ∑ p ∈ range n, y u p • φ p) (u - ∑ p ∈ range n, y u p • φ p)) K)
    (t : ℕ) (l : ℝ) {N} (c : Fin N → ℝ) (b : Fin N → TF) (Φ : Fin N → Fock) :
    2 * ∑ i, c i * ⟪Φ i, an t (prj n φ (b i) + l • (b i - prj n φ (b i))) (an s (b i - prj n φ (b i)) S.Ψ)⟫ ≤
      K + ∑ i, ∑ j, c i * (nform φ 11 ω t (Φ i) (Φ j) / (2 * π * θ) * cost n φ ω l (b i) (b j)) * c j := by
  have O' : Ortho 11 φ := fun p hp q hq => O p (by omega) q (by omega)
  have PR := ((posKernel_form _ (JJ_sym coulK) coul_nonneg).comp fun i => b i - prj n φ (b i)).const_mul (a := (2 * π * θ)⁻¹) (by positivity)
  --> PR : PosKernel fun x y => (2 * π * θ)⁻¹ * ((JJ coulK) (b x - prj n φ (b x))) (b y - prj n φ (b y))
  have V := vector_bound S hK (fun i => b i - prj n φ (b i)) _ PR (fun u hu c => by
    --> u : TF;  hu : Test ↑u
    --> ⊢ 2 * ∑ i, c i * (ip (b i - prj n φ (b i))) u - ∑ i, ∑ j, c i * ((2 * π * θ)⁻¹ * ((JJ coulK) (b i - prj n φ (b i))) (b j - prj n φ (b j))) * c j ≤ θ * (kin (u - ∑ p ∈ range n, y u p • φ p)) (u - ∑ p ∈ range n, y u p • φ p)
    obtain ⟨T, k⟩ := ki_test hu
    --> T : TF;  k : KI u T
    choose Tp hTp using hT
    --> Tp : ℕ → TF;  hTp : ∀ (p : ℕ), KI (φ p) (Tp p)
    refine le_of_eq_of_le ?_ (coul_bound (k.sub (KI.sum (s := range n) fun p _ => (hTp p).smul (y u p))) hθ (∑ i, c i • (b i - prj n φ (b i))))
    --> ⊢ … = 2 * (ip (∑ i, c i • (b i - prj n φ (b i)))) (u - ∑ i ∈ range n, y u i • φ i) - ((JJ coulK) (∑ i, c i • (b i - prj n φ (b i)))) (∑ i, c i • (b i - prj n φ (b i))) / (2 * π * θ)
    congr 1
    --> ⊢ 2 * ∑ i, c i * (ip (b i - prj n φ (b i))) u = 2 * (ip (∑ i, c i • (b i - prj n φ (b i)))) (u - ∑ i ∈ range n, y u i • φ i)
    · rw [map_sum ip, LinearMap.sum_apply]
      --> ⊢ … = 2 * ∑ d, (ip (c d • (b d - prj n φ (b d)))) (u - ∑ i ∈ range n, y u i • φ i)
      congr 1
      --> ⊢ ∑ i, c i * (ip (b i - prj n φ (b i))) u = ∑ d, (ip (c d • (b d - prj n φ (b d)))) (u - ∑ i ∈ range n, y u i • φ i)
      refine pc1 fun i _ => ?_
      --> i : Fin N;  x✝ : i ∈ univ
      --> ⊢ c i * (ip (b i - prj n φ (b i))) u = (ip (c i • (b i - prj n φ (b i)))) (u - ∑ i ∈ range n, y u i • φ i)
      rw [map_smul, LinearMap.smul_apply, map_sub (ip _), map_sum, rz fun p hp => ?_, sub_zero, smul_eq_mul]
      --> p : ℕ;  hp : p < n  ⊢ (ip (b i - prj n φ (b i))) (y u p • φ p) = 0
      rw [ip_sym]; /-> ⊢ (ip (y u p • φ p)) (b i - prj n φ (b i)) = 0 -/ simp [O.prj hp]
    --> ⊢ ∑ i, ∑ j, c i * ((2 * π * θ)⁻¹ * ((JJ coulK) (b i - prj n φ (b i))) (b j - prj n φ (b j))) * c j = ((JJ coulK) (∑ i, c i • (b i - prj n φ (b i)))) (∑ i, c i • (b i - prj n φ (b i))) / (2 * π * θ)
    · simp only [bil_sum, sum_div]; sumeq) fun i => c i • cr t (prj n φ (b i) + l • (b i - prj n φ (b i))) (Φ i)
  --> V : 2 * ∑ i, ⟪c i • ((cr t) (prj n φ (b i) + l • (b i - prj n φ (b i)))) (Φ i), ((an s) (b i - prj n φ (b i))) S.Ψ⟫ ≤ K + ∑ i, ∑ j, (2 * π * θ)⁻¹ * ((JJ coulK) (b i - prj n φ (b i))) (b j - prj n φ (b j)) * ⟪c i • ((cr t) (prj n φ (b i) + l • (b i - prj n φ (b i)))) (Φ i), c j • ((cr t) (prj n φ (b j) + l • (b j - prj n φ (b j)))) (Φ j)⟫
  simp only [real_inner_smul_left _ _ (c _), real_inner_smul_right _ _ (c _), cr_adj t _ _ (an _ _ _)] at V
  --> V : 2 * ∑ x, c x * ⟪Φ x, ((an t) (prj n φ (b x) + l • (b x - prj n φ (b x)))) (((an s) (b x - prj n φ (b x))) S.Ψ)⟫ ≤ K + ∑ x, ∑ x_1, (2 * π * θ)⁻¹ * ((JJ coulK) (b x - prj n φ (b x))) (b x_1 - prj n φ (b x_1)) * (c x * (c x_1 * ⟪((cr t) (prj n φ (b x) + l • (b x - prj n φ (b x)))) (Φ x), ((cr t) (prj n φ (b x_1) + l • (b x_1 - prj n φ (b x_1)))) (Φ x_1)⟫))
  refine V.trans (add_le_add le_rfl (sub_nonneg.1 ?_))
  --> ⊢ 0 ≤ … - ∑ x, ∑ x_1, (2 * π * θ)⁻¹ * ((JJ coulK) (b x - prj n φ (b x))) (b x_1 - prj n φ (b x_1)) * (c x * (c x_1 * ⟪((cr t) (prj n φ (b x) + l • (b x - prj n φ (b x)))) (Φ x), ((cr t) (prj n φ (b x_1) + l • (b x_1 - prj n φ (b x_1)))) (Φ x_1)⟫))
  refine ((PR.mul ((create_bound O' h0 h1 t).comp fun i => (prj n φ (b i) + l • (b i - prj n φ (b i)), Φ i))).sum_nonneg univ c id).trans_eq ?_
  simp only [← sum_sub_distrib, id]
  refine pc1 fun i _ => pc1 fun j _ => ?_
  --> i : Fin N;  x✝¹ : i ∈ univ;  j : Fin N;  x✝ : j ∈ univ  ⊢ (long)
  generalize b i = u
  --> u : TF  ⊢ (long)
  generalize b j = v
  --> v : TF  ⊢ (long)
  have y {p} (hp : p < n) (u) : ip (φ p) (prj n φ u + l • (u - prj n φ u)) = ip (φ p) u := by simp [O.prj hp]
  have e1 : ip (prj n φ u + l • (u - prj n φ u)) (prj n φ v + l • (v - prj n φ v)) =
      l ^ 2 * ip u v + (1 - l ^ 2) * ∑ p ∈ range n, ip (φ p) u * ip (φ p) v := by
    linexp; rw [← prj_sym _ _ u, prj_ip _ _ _ (prj ..), rc fun p hp => by rw [O.prj hp], prj_ip]; ring
  rw [e1, rc (n := 11) fun p hp => by rw [y (by omega), y (by omega)], cost, ← mul_sum]
  ring

/-- `ℓ` is bounded, and has the integral `r` against `F`. -/
def Has1 (F ℓ : Space → ℝ) (r : ℝ) : Prop := Bounded ℓ ∧ ∫ z, ℓ z * F z = r
def Has2 (F G : Space → ℝ) (k : Space → Space → ℝ) (r : ℝ) : Prop :=
  Bounded (fun p : Space × Space => k p.1 p.2) ∧ ∫ p : Space × Space, k p.1 p.2 * (F p.1 * G p.2) = r

section
variable {F G : TF} {ℓ ℓ' : Space → ℝ} {k k' : Space → Space → ℝ} {r r' : ℝ}
theorem Has1.add (h : Has1 F ℓ r) (g : Has1 F ℓ' r') : Has1 F (fun z => ℓ z + ℓ' z) (r + r') :=
  ⟨h.1.add g.1, by simp only [add_mul]; /-> ⊢ ∫ (z : Space), ℓ z * ↑F z + ℓ' z * ↑F z = r + r' -/ rw [integral_add (St.bounded_mul h.1 F.integrable) (St.bounded_mul g.1 F.integrable), h.2, g.2]⟩
theorem Has1.mul (h : Has1 F ℓ r) (c : ℝ) : Has1 F (fun z => c * ℓ z) (c * r) :=
  ⟨(Bounded.const c).mul h.1, by simp only [mul_assoc, integral_const_mul, h.2]⟩
theorem Has1.sub (h : Has1 F ℓ r) (g : Has1 F ℓ' r') : Has1 F (fun z => ℓ z - ℓ' z) (r - r') := by
  simpa [← sub_eq_add_neg] using h.add (g.mul (-1))
theorem Has1.sum {n} {ℓ : ℕ → Space → ℝ} {r : ℕ → ℝ} (h : ∀ i < n, Has1 F (ℓ i) (r i)) : Has1 F (fun z => ∑ i ∈ range n, ℓ i z) (∑ i ∈ range n, r i) := by
  induction n with
  --> h : ∀ i < 0, Has1 (↑F) (ℓ i) (r i)  ⊢ Has1 (↑F) (fun z => ∑ i ∈ range 0, ℓ i z) (∑ i ∈ range 0, r i)
  | zero => exact ⟨.const 0, by simp⟩
  --> ih : (∀ i < n, Has1 (↑F) (ℓ i) (r i)) → Has1 (↑F) (fun z => ∑ i ∈ range n, ℓ i z) (∑ i ∈ range n, r i)
  --> h : ∀ i < n + 1, Has1 (↑F) (ℓ i) (r i)
  --> ⊢ Has1 (↑F) (fun z => ∑ i ∈ range (n + 1), ℓ i z) (∑ i ∈ range (n + 1), r i)
  | succ n ih => simpa only [sum_range_succ] using (ih fun i hi => h i (by omega)).add (h n (by omega))
theorem Has2.int (h : Has2 F G k r) : Integrable fun p : Space × Space => k p.1 p.2 * (F p.1 * G p.2) :=
  St.bounded_mul h.1 (F.integrable.mul_prod G.integrable)
theorem Has2.add (h : Has2 F G k r) (g : Has2 F G k' r') : Has2 F G (fun z w => k z w + k' z w) (r + r') :=
  ⟨h.1.add g.1, by simp only [add_mul]; /-> ⊢ ∫ (p : Space × Space), k p.1 p.2 * (↑F p.1 * ↑G p.2) + k' p.1 p.2 * (↑F p.1 * ↑G p.2) = r + r' -/ rw [integral_add h.int g.int, h.2, g.2]⟩
theorem Has2.mul (h : Has2 F G k r) (c : ℝ) : Has2 F G (fun z w => c * k z w) (c * r) :=
  ⟨(Bounded.const c).mul h.1, by simp only [mul_assoc, integral_const_mul, h.2]⟩
theorem Has2.sub (h : Has2 F G k r) (g : Has2 F G k' r') : Has2 F G (fun z w => k z w - k' z w) (r - r') := by
  simpa [← sub_eq_add_neg] using h.add (g.mul (-1))
theorem Has2.sum {n} {k : ℕ → Space → Space → ℝ} {r : ℕ → ℝ} (h : ∀ i < n, Has2 F G (k i) (r i)) :
    Has2 F G (fun z w => ∑ i ∈ range n, k i z w) (∑ i ∈ range n, r i) := by
  induction n with
  --> h : ∀ i < 0, Has2 (↑F) (↑G) (k i) (r i)
  --> ⊢ Has2 (↑F) (↑G) (fun z w => ∑ i ∈ range 0, k i z w) (∑ i ∈ range 0, r i)
  | zero => exact ⟨.const 0, by simp⟩
  --> ih : (∀ i < n, Has2 (↑F) (↑G) (k i) (r i)) → Has2 (↑F) (↑G) (fun z w => ∑ i ∈ range n, k i z w) (∑ i ∈ range n, r i)
  --> h : ∀ i < n + 1, Has2 (↑F) (↑G) (k i) (r i)
  --> ⊢ Has2 (↑F) (↑G) (fun z w => ∑ i ∈ range (n + 1), k i z w) (∑ i ∈ range (n + 1), r i)
  | succ n ih => simpa only [sum_range_succ] using (ih fun i hi => h i (by omega)).add (h n (by omega))
theorem Has1.tensor (h : Has1 F ℓ r) (g : Has1 G ℓ' r') : Has2 F G (fun z w => ℓ z * ℓ' w) (r * r') :=
  ⟨(h.1.comp measurable_fst).mul (g.1.comp measurable_snd), by
    --> ⊢ ∫ (p : Space × Space), (fun z w => ℓ z * ℓ' w) p.1 p.2 * (↑F p.1 * ↑G p.2) = r * r'
    rw [← h.2, ← g.2, ← integral_prod_mul]; simp only [mul_mul_mul_comm (ℓ _) (ℓ' _)]; /-> ⊢ ∫ (p : Space × Space), ℓ p.1 * ↑F p.1 * (ℓ' p.2 * ↑G p.2) = ∫ (z : Space × Space), ℓ z.1 * ↑F z.1 * (ℓ' z.2 * ↑G z.2) ∂volume.prod volume -/ rfl⟩
end

theorem has2_nonneg {k : ℕ × Space → ℕ × Space → ℝ} (P : PosKernel k) {n} {F : ℕ → TF} {R : ℕ → ℕ → ℝ}
    (h : ∀ a < n, ∀ b < n, Has2 (F a) (F b) (fun z w => k (a, z) (b, w)) (R a b)) : 0 ≤ ∑ a ∈ range n, ∑ b ∈ range n, R a b := by
  let ρ (z) := ∑ a ∈ range n, |F a z|
  have I : Integrable ρ := integrable_finsetSum _ fun a _ => (F a).integrable.abs
  have le {a} (ha : a ∈ range n) (z) : |F a z| ≤ ρ z := single_le_sum (f := fun a => |F a z|) (fun _ _ => abs_nonneg _) ha
  have B {a} (ha : a ∈ range n) : Bounded fun z => F a z / ρ z :=
    ⟨by fun_prop, 1, fun z => by rw [norm_div]; /-> a : ℕ;  ha : a ∈ range n;  z : Space  ⊢ ‖↑(F a) z‖ / ‖ρ z‖ ≤ 1 -/ exact div_le_one_of_le₀ ((le ha z).trans (le_abs_self _)) (norm_nonneg _)⟩
  have e {a} (ha : a ∈ range n) (z) : F a z / ρ z * ρ z = F a z := div_mul_cancel_of_imp fun h => abs_nonpos_iff.1 (h ▸ le ha z)
  have Q : PosKernel fun z w => ∑ a ∈ range n, ∑ b ∈ range n, F a z / ρ z * k (a, z) (b, w) * (F b w / ρ w) := by
    refine ⟨fun z w => pc2 fun a _ => pc1 fun b _ => by rw [P.symm]; ring, fun N c x => ?_⟩
    --> N : ℕ;  c : Fin N → ℝ;  x : Fin N → Space
    --> ⊢ 0 ≤ ∑ i, ∑ j, (c i * ∑ a ∈ range n, ∑ b ∈ range n, ↑(F a) (x i) / ρ (x i) * k (a, x i) (b, x j) * (↑(F b) (x j) / ρ (x j))) * c j
    refine (P.sum_nonneg (univ ×ˢ range n) (fun p => c p.1 * (F p.2 (x p.1) / ρ (x p.1))) fun p => (p.2, x p.1)).trans_eq ?_
    --> ⊢ ∑ i ∈ univ ×ˢ range n, ∑ j ∈ univ ×ˢ range n, c i.1 * (↑(F i.2) (x i.1) / ρ (x i.1)) * k (i.2, x i.1) (j.2, x j.1) * (c j.1 * (↑(F j.2) (x j.1) / ρ (x j.1))) = …
    simp only [sum_product, mul_sum, sum_mul]; /-> ⊢ ∑ x_1, ∑ x_2 ∈ range n, ∑ x_3, ∑ x_4 ∈ range n, c x_1 * (↑(F x_2) (x x_1) / ρ (x x_1)) * k (x_2, x x_1) (x_4, x x_3) * (c x_3 * (↑(F x_4) (x x_3) / ρ (x x_3))) = ∑ x_1, ∑ x_2, ∑ x_3 ∈ range n, ∑ i ∈ range n, c x_1 * (↑(F x_3) (x x_1) / ρ (x x_1) * k (x_3, x x_1) (i, x x_2) * (↑(F i) (x x_2) / ρ (x x_2))) * c x_2 -/ sumeq
  obtain ⟨m, C, hC⟩ : Bounded fun p : Space × Space => ∑ a ∈ range n, ∑ b ∈ range n, F a p.1 / ρ p.1 * k (a, p.1) (b, p.2) * (F b p.2 / ρ p.2) :=
    .sum fun a ha => .sum fun b hb => (((B ha).comp measurable_fst).mul (h a (mem_range.1 ha) b (mem_range.1 hb)).1).mul ((B hb).comp measurable_snd)
  refine (Q.integral_nonneg m (fun x y => hC (x, y)) I).trans_eq ?_
  --> ⊢ ∫ (y : Space), ρ y * ∫ (z : Space), (∑ a ∈ range n, ∑ b ∈ range n, ↑(F a) y / ρ y * k (a, y) (b, z) * (↑(F b) z / ρ z)) * ρ z = ∑ a ∈ range n, ∑ b ∈ range n, R a b
  have J (a) (ha : a ∈ range n) (b) (hb : b ∈ range n) := (h a (mem_range.1 ha) b (mem_range.1 hb)).int
  --> J : ∀ a ∈ range n, ∀ b ∈ range n, Integrable (fun p => k (a, p.1) (b, p.2) * (↑(F a) p.1 * ↑(F b) p.2)) volume
  rw [← rc fun a ha => (integral_finsetSum _ (J a (mem_range.2 ha))).trans (rc fun b hb => (h a ha b hb).2),
    ← integral_finsetSum _ fun a ha => integrable_finsetSum _ (J a ha)]
  --> ⊢ … = ∫ (a : Space × Space), ∑ i ∈ range n, ∑ i_1 ∈ range n, k (i, a.1) (i_1, a.2) * (↑(F i) a.1 * ↑(F i_1) a.2)
  refine Eq.trans ?_ (integral_prod _ (integrable_finsetSum _ fun a ha => integrable_finsetSum _ (J a ha))).symm
  --> ⊢ … = ∫ (x : Space) (y : Space), ∑ i ∈ range n, ∑ i_1 ∈ range n, k (i, (x, y).1) (i_1, (x, y).2) * (↑(F i) (x, y).1 * ↑(F i_1) (x, y).2)
  congr 1; ext z
  --> z : Space
  --> ⊢ ρ z * ∫ (z_1 : Space), (∑ a ∈ range n, ∑ b ∈ range n, ↑(F a) z / ρ z * k (a, z) (b, z_1) * (↑(F b) z_1 / ρ z_1)) * ρ z_1 = ∫ (y : Space), ∑ i ∈ range n, ∑ i_1 ∈ range n, k (i, (z, y).1) (i_1, (z, y).2) * (↑(F i) (z, y).1 * ↑(F i_1) (z, y).2)
  rw [← integral_const_mul]
  --> ⊢ ∫ (a : Space), ρ z * ((∑ a_1 ∈ range n, ∑ b ∈ range n, ↑(F a_1) z / ρ z * k (a_1, z) (b, a) * (↑(F b) a / ρ a)) * ρ a) = …
  congr 1; ext w
  --> w : Space
  --> ⊢ ρ z * ((∑ a ∈ range n, ∑ b ∈ range n, ↑(F a) z / ρ z * k (a, z) (b, w) * (↑(F b) w / ρ w)) * ρ w) = ∑ i ∈ range n, ∑ i_1 ∈ range n, k (i, (z, w).1) (i_1, (z, w).2) * (↑(F i) (z, w).1 * ↑(F i_1) (z, w).2)
  clear_value ρ
  simp only [mul_sum, sum_mul]
  --> ⊢ ∑ x ∈ range n, ∑ i ∈ range n, ρ z * (↑(F x) z / ρ z * k (x, z) (i, w) * (↑(F i) w / ρ w) * ρ w) = ∑ x ∈ range n, ∑ x_1 ∈ range n, k (x, z) (x_1, w) * (↑(F x) z * ↑(F x_1) w)
  refine pc1 fun a ha => pc1 fun b hb => ?_
  --> a : ℕ;  ha : a ∈ range n;  b : ℕ;  hb : b ∈ range n
  --> ⊢ ρ z * (↑(F a) z / ρ z * k (a, z) (b, w) * (↑(F b) w / ρ w) * ρ w) = k (a, z) (b, w) * (↑(F a) z * ↑(F b) w)
  conv_rhs => rw [← e ha z, ← e hb w]
  --> ⊢ … = k (a, z) (b, w) * (↑(F a) z / ρ z * ρ z * (↑(F b) w / ρ w * ρ w))
  ring

/-- From finite sums to integrals. -/
theorem extend {ℓ : ℕ × Space → ℝ} {k : ℕ × Space → ℕ × Space → ℝ} {K : ℝ} (sym : ∀ x y, k x y = k y x)
    (fin : ∀ N (c : Fin N → ℝ) (x : Fin N → ℕ × Space), 2 * ∑ i, c i * ℓ (x i) ≤ K + ∑ i, ∑ j, c i * k (x i) (x j) * c j)
    {n} {F : ℕ → TF} {L : ℕ → ℝ} {R : ℕ → ℕ → ℝ} (h1 : ∀ a < n, Has1 (F a) (fun z => ℓ (a, z)) (L a))
    (h2 : ∀ a < n, ∀ b < n, Has2 (F a) (F b) (fun z w => k (a, z) (b, w)) (R a b)) :
    -(2 * ∑ a ∈ range n, L a) ≤ K + ∑ a ∈ range n, ∑ b ∈ range n, R a b := by
  refine le_of_eps (c := 1) fun ε hε => ?_
  --> ε : ℝ;  hε : ε > 0  ⊢ -(2 * ∑ a ∈ range n, L a) ≤ K + ∑ a ∈ range n, ∑ b ∈ range n, R a b + ε * 1
  have p : 0 < K + ε := add_pos_of_nonneg_of_pos (by simpa using fin 0 ![] ![]) hε
  have P : PosKernel fun x y => (K + ε) * k x y - ℓ x * ℓ y := by
    refine ⟨fun x y => by rw [sym]; ring, fun N c x => ?_⟩
    --> N : ℕ;  c : Fin N → ℝ;  x : Fin N → ℕ × Space
    --> ⊢ 0 ≤ ∑ i, ∑ j, c i * ((K + ε) * k (x i) (x j) - ℓ (x i) * ℓ (x j)) * c j
    have d := discrim_le_zero (a := ∑ i, ∑ j, c i * k (x i) (x j) * c j) (b := -2 * ∑ i, c i * ℓ (x i)) (c := K + ε) fun t => by
      --> t : ℝ
      --> ⊢ 0 ≤ (∑ i, ∑ j, c i * k (x i) (x j) * c j) * (t * t) + (-2 * ∑ i, c i * ℓ (x i)) * t + (K + ε)
      have := fin N (fun i => t * c i) x
      --> this : 2 * ∑ i, t * c i * ℓ (x i) ≤ K + ∑ i, ∑ j, t * c i * k (x i) (x j) * (t * c j)
      rw [show ∑ i, t * c i * ℓ (x i) = t * ∑ i, c i * ℓ (x i) by rw [mul_sum]; /-> ⊢ ∑ i, t * c i * ℓ (x i) = ∑ i, t * (c i * ℓ (x i)) -/ sumeq,
        show ∑ i, ∑ j, t * c i * k (x i) (x j) * (t * c j) = t * t * ∑ i, ∑ j, c i * k (x i) (x j) * c j by simp only [mul_sum]; sumeq] at this
      --> this : 2 * (t * ∑ i, c i * ℓ (x i)) ≤ K + t * t * ∑ i, ∑ j, c i * k (x i) (x j) * c j
      linarith
    --> d : discrim (∑ i, ∑ j, c i * k (x i) (x j) * c j) (-2 * ∑ i, c i * ℓ (x i)) (K + ε) ≤ 0
    rw [show ∑ i, ∑ j, c i * ((K + ε) * k (x i) (x j) - ℓ (x i) * ℓ (x j)) * c j =
      (K + ε) * ∑ i, ∑ j, c i * k (x i) (x j) * c j - (∑ i, c i * ℓ (x i)) * ∑ i, c i * ℓ (x i) by
        rw [sum_mul_sum]; simp only [mul_sum, ← sum_sub_distrib]; /-> ⊢ … = ∑ x_1, ∑ x_2, ((K + ε) * (c x_1 * k (x x_1) (x x_2) * c x_2) - c x_1 * ℓ (x x_1) * (c x_2 * ℓ (x x_2))) -/ sumeq]
    --> ⊢ 0 ≤ (K + ε) * ∑ i, ∑ j, c i * k (x i) (x j) * c j - (∑ i, c i * ℓ (x i)) * ∑ i, c i * ℓ (x i)
    unfold discrim at d; /-> d : (-2 * ∑ i, c i * ℓ (x i)) ^ 2 - (4 * ∑ i, ∑ j, c i * k (x i) (x j) * c j) * (K + ε) ≤ 0 -/ linarith
  have := has2_nonneg P fun a ha b hb => ((h2 a ha b hb).mul (K + ε)).sub ((h1 a ha).tensor (h1 b hb))
  --> this : 0 ≤ ∑ a ∈ range n, ∑ b ∈ range n, ((K + ε) * R a b - L a * L b)
  simp only [sum_sub_distrib, ← mul_sum, ← sum_mul] at this
  --> this : 0 ≤ (K + ε) * ∑ i ∈ range n, ∑ i_1 ∈ range n, R i i_1 - (∑ i ∈ range n, L i) * ∑ i ∈ range n, L i
  exact le_of_mul_le_mul_left (by linarith [sq_nonneg (K + ε + ∑ a ∈ range n, L a)]) p

end LB
end
end

-- Module LbData
def LbData.Facts : Prop :=
  (∀ «p» : ℕ, «p» < Numerics.«lbn» → (((Numerics.«gfp» (Numerics.«lbao» «p»)) < (25 : ℕ)) ∧ ((((Numerics.«lblo» «p») + (Numerics.«lbcnt» «p»)) ≤ Numerics.«lbn») ∧ (((Numerics.«lbcnt» «p») ≤ (88 : ℕ)) ∧ ((∀ «t» : ℕ, «t» < (Numerics.«lbcnt» «p») → ((Numerics.«lbpar» … (the rest restates the numerics in Lean)
section
/-! Integrals over the orbitals of the lower bound. -/
noncomputable section
namespace LB
open Finset QM Numerics
def lbK : Ker := gaussK womn womc womg
def lbchi (m : ℕ) : TF := bf (lbao m)
def lbmo (p : ℕ) : TF := ∑ m ∈ range lbn, lbU p m • lbchi m
def lbsc (p : ℕ) : TF := ∑ t ∈ range (lbcnt p), (lbU p (lblo p + t) / lbnu p) • lbchi (lblo p + t)
def lbdn (c k : ℕ) : TF := mul (lbchi (lbp1 c k)) (lbchi (lbp2 c k))
theorem lbnu_pos (p) : 0 < lbnu p := scale_pos _ _
theorem lbcl_sym (p q) : lbcl p q = lbcl q p := xor_sym _ _
theorem lbcl_lt (p q) : lbcl p q < 4 := xor_lt _ _
theorem lbrad_spec (s t) : Rad lbK (lbspa s) (lbspa t) (lbspz s) (lbspz t) (lbrad s t) :=
  have hp (s) : 0 < lbspa s := add_pos (gsa_pos _) (gsa_pos _)
  rad_gauss (hp s) (hp t) _ _ _
def lbRange : Prop := ∀ i < 4 * lbpc 0, ∀ j < lbtlw i, lbXT (256 * lbtlo i + j) < 8000000000000000000

section
variable (F : LbData.Facts)
include F

theorem lbmo_block {p} (hp : p < lbn) : lbmo p = ∑ t ∈ range (lbcnt p), lbU p (lblo p + t) • lbchi (lblo p + t) := by
  obtain ⟨-, h1, -, -, -, h2⟩ := F.1 p hp
  --> h1 : lblo p + lbcnt p ≤ lbn;  h2 : ∀ m < lbn, lblo p ≤ m ∧ m < lblo p + lbcnt p ∨ lbU p m = 0
  exact sum_block _ _ h1 fun m hm h => by rw [(h2 m hm).resolve_left (by omega), zero_smul]
theorem lbmo_sc {p} (hp : p < lbn) : lbmo p = lbnu p • lbsc p := by
  simp only [lbmo_block F hp, lbsc, smul_sum, smul_smul, mul_div_cancel₀ _ (lbnu_pos p).ne']
theorem lbblock {p t} (hp : p < lbn) (ht : t < lbcnt p) : lblo p + t < lbn ∧ lbpar (lblo p + t) = lbpar p := by
  obtain ⟨-, h1, -, h2, -⟩ := F.1 p hp
  --> h1 : lblo p + lbcnt p ≤ lbn;  h2 : ∀ t < lbcnt p, lbpar (lblo p + t) = lbpar p
  exact ⟨by omega, h2 t ht⟩
theorem lbpair_eq (f : ℕ → TF) {p q} (hp : p < lbn) (hq : q < lbn) :
    mul (f (lbp1 (lbcl p q) (lbpos p q))) (f (lbp2 (lbcl p q) (lbpos p q))) = mul (f p) (f q) := by
  rcases (F.2.1 p hp q hq).2.2.1 with h | h <;> rw [h.1, h.2]
  --> h : lbp1 (lbcl p q) (lbpos p q) = q ∧ lbp2 (lbcl p q) (lbpos p q) = p
  --> ⊢ (mul (f q)) (f p) = (mul (f p)) (f q)
  exact mul_sym _ _
theorem lbrow {c k} (hc : c < 4) (hk : k < lbpc c) : 4 * k + c < 4 * lbpc 0 ∧ (4 * k + c) % 4 = c ∧ (4 * k + c) / 4 = k := by
  have := (F.2.2.1 c hc k hk).1
  --> this : k < lbpc 0
  omega

theorem lbstep {p} (hp : p < lbn) (L : TF →ₗ[ℝ] ℝ) {X : ℕ → ℕ} {e : ℝ} (h0 : 0 ≤ e) (he : e ≤ 10000)
    (h : ∀ m < lbn, lbpar m = lbpar p → Ap (X m) (L (lbchi m)) e) :
    Ap (fxsub (∑ t ∈ range (lbcnt p), fxterm (lbcc p t) (X (lblo p + t))) (lbcs p)) (L (lbsc p)) (e + 89) := by
  have c : (lbcnt p : ℝ) ≤ 88 := by exact_mod_cast (F.1 p hp).2.2.1
  rw [lbsc]; linexp
  --> ⊢ Ap … (∑ x ∈ range (lbcnt p), lbU p (lblo p + x) / lbnu p * L (lbchi (lblo p + x))) (e + 89)
  exact (Ap.lin (C := lbcc p) (fun t ht => if_pos ht) (scale_spec _ fun t => lbU p (lblo p + t))
    (fun t ht => h _ (lbblock F hp ht).1 (lbblock F hp ht).2) h0 (by linarith)).mono (by linarith)

variable (G : Gs.Facts)
include G

theorem lbmo_ortho {p q} (hp : p < lbn) (hq : q < lbn) : ip (lbmo p) (lbmo q) = if p = q then 1 else 0 := by
  have := (orbitals_of_gramSchmidt (M := lbn) (n := lbn) (b := fun m => (lbchi m).f) (U := lbU) (fun _ _ => TF.trial _) lbS lbC lbW
    (fun p _ q _ => by rw [lbS, gel_bf G, ip_def]; rfl) (fun j _ i _ => by rw [lbW]; rfl) (fun i p => by rw [lbU]; /-> hp : p✝ < lbn;  i : ℕ  ⊢ (lbC i p - ∑ k ∈ range i, lbWW k i * lbU k p) / √(lbW i i) = (lbC i p - ∑ k ∈ range i, lbW k i / √(lbW k k) * lbU k p) / √(lbW i i) -/ rfl)
    fun i hi => (F.1 i hi).2.2.2.2.1).overlap p hp q hq
  --> this : ∫ (y : Space), combine lbn (fun m => ↑(lbchi m)) lbU p y * combine lbn (fun m => ↑(lbchi m)) lbU q y = if p = q then 1 else 0
  simpa only [ip_def, lbmo, TF.sum_f, TF.smul_f, combine] using this

variable (H : Eri.Facts)
include H

theorem lbdn_eq {c k} (hc : c < 4) (hk : k < lbpc c) : lbdn c k = hsum (lbspa (lbsp c k)) (lbspz (lbsp c k)) c (lbdeg c k) (lbD c k) := by
  obtain ⟨-, h1, h2, h3, -, -, -, -, h4⟩ := F.2.2.1 c hc k hk
  --> h1 : lbp1 c k < lbn;  h2 : lbp2 c k < lbn;  h3 : lbcl (lbp1 c k) (lbp2 c k) = c
  --> h4 : lbs1 (lbsp c k) = gfs (lbao (lbp1 c k)) ∧ lbs2 (lbsp c k) = gfs (lbao (lbp2 c k)) ∨ lbs1 (lbsp c k) = gfs (lbao (lbp2 c k)) ∧ lbs2 (lbsp c k) = gfs (lbao (lbp1 c k))
  simp only [lbdn, lbchi, bf]
  --> ⊢ (mul (gfn (lbao (lbp1 c k)) • pf (gfp (lbao (lbp1 c k))) (gsa (gfs (lbao (lbp1 c k)))) (gsz (gfs (lbao (lbp1 c k)))))) (gfn (lbao (lbp2 c k)) • pf (gfp (lbao (lbp2 c k))) (gsa (gfs (lbao (lbp2 c k)))) (gsz (gfs (lbao (lbp2 c k))))) = …
  linexp
  --> ⊢ gfn (lbao (lbp2 c k)) • gfn (lbao (lbp1 c k)) • (mul (pf (gfp (lbao (lbp1 c k))) (gsa (gfs (lbao (lbp1 c k)))) (gsz (gfs (lbao (lbp1 c k)))))) (pf (gfp (lbao (lbp2 c k))) (gsa (gfs (lbao (lbp2 c k)))) (gsz (gfs (lbao (lbp2 c k))))) = …
  rw [mul_pf H G (F.1 _ h1).1 (F.1 _ h2).1 (gsa_pos _) (gsa_pos _), smul_smul, hsum_smul, mul_comm (gfn _)]
  congr 1
  --> ⊢ gsa (gfs (lbao (lbp1 c k))) + gsa (gfs (lbao (lbp2 c k))) = lbspa (lbsp c k)
  · rcases h4 with h | h <;> simp only [lbspa, h, add_comm]
  --> ⊢ (gsa (gfs (lbao (lbp1 c k))) * gsz (gfs (lbao (lbp1 c k))) + gsa (gfs (lbao (lbp2 c k))) * gsz (gfs (lbao (lbp2 c k)))) / (gsa (gfs (lbao (lbp1 c k))) + gsa (gfs (lbao (lbp2 c k)))) = lbspz (lbsp c k)
  · rcases h4 with h | h <;> simp only [lbspz, h, add_comm]

theorem lbps_eq {c k j} (hc : c < 4) (hk : k < lbpc c) (hj : j < lbpc c) (le : lbsp c j ≤ lbsp c k) :
    lbps c k j = JJ lbK (lbdn c k) (lbdn c j) := by
  rw [lbdn_eq F G H hc hk, lbdn_eq F G H hc hj]
  --> ⊢ lbps c k j = ((JJ lbK) (hsum (lbspa (lbsp c k)) (lbspz (lbsp c k)) c (lbdeg c k) (lbD c k))) (hsum (lbspa (lbsp c j)) (lbspz (lbsp c j)) c (lbdeg c j) (lbD c j))
  obtain ⟨-, -, f3, ⟨-, mono⟩, lg, lr, -⟩ := F
  --> f3 : ∀ c < 4, ∀ k < lbpc c, k < lbpc 0 ∧ lbp1 c k < lbn ∧ lbp2 c k < lbn ∧ lbcl (lbp1 c k) (lbp2 c k) = c ∧ lbpos (lbp1 c k) (lbp2 c k) = k ∧ lbsp c k < lbnsp ∧ lbdeg c k ≤ lbsL (lbsp c k) ∧ lbsL (lbsp c k) ≤ 8 ∧ (lbs1 (lbsp c k) = gfs (lbao (lbp1 c k)) ∧ lbs2 (lbsp c k) = gfs (lbao (lbp2 c k)) ∨ lbs1 (lbsp c k) = gfs (lbao (lbp2 c k)) ∧ lbs2 (lbsp c k) = gfs (lbao (lbp1 c k)))
  --> mono : ∀ l < 17, ∀ k < l + 1, hcount 0 k ≤ hcount 0 l
  --> lg : ∀ i < lbnsp * lbnsp, ∀ b < (lbglw i + 0) / 1, lbglr (lbglo i + b) = i
  --> lr : ∀ i < lbnsp * lbnsp, ∀ b < (lbrlw i + 1) / 2, lbrlr (lbrlo i + b) = i
  obtain ⟨-, -, -, -, -, a1, a2, a3, -⟩ := f3 c hc k hk
  --> a1 : lbsp c k < lbnsp;  a2 : lbdeg c k ≤ lbsL (lbsp c k);  a3 : lbsL (lbsp c k) ≤ 8
  obtain ⟨-, -, -, -, -, b1, b2, b3, -⟩ := f3 c hc j hj
  --> b1 : lbsp c j < lbnsp;  b2 : lbdeg c j ≤ lbsL (lbsp c j);  b3 : lbsL (lbsp c j) ≤ 8
  simp only [lbps, lbE]
  --> ⊢ ∑ g ∈ range (hcount c (lbdeg c k)), lbD c k g * ∑ h ∈ range (hcount c (lbdeg c j)), hsign c h * lbD c j h * lbR (2 * lbrlo (lbsp c k * lbnsp + lbsp c j) + hadd c g h) = …
  generalize lbsp c k = s at *
  --> s : ℕ;  le : lbsp c j ≤ s;  a1 : s < lbnsp;  a2 : lbdeg c k ≤ lbsL s;  a3 : lbsL s ≤ 8
  --> ⊢ ∑ g ∈ range (hcount c (lbdeg c k)), lbD c k g * ∑ h ∈ range (hcount c (lbdeg c j)), hsign c h * lbD c j h * lbR (2 * lbrlo (s * lbnsp + lbsp c j) + hadd c g h) = ((JJ lbK) (hsum (lbspa s) (lbspz s) c (lbdeg c k) (lbD c k))) …
  generalize lbsp c j = t at *
  --> t : ℕ;  b1 : t < lbnsp;  b2 : lbdeg c j ≤ lbsL t;  b3 : lbsL t ≤ 8;  le : t ≤ s
  --> ⊢ ∑ g ∈ range (hcount c (lbdeg c k)), lbD c k g * ∑ h ∈ range (hcount c (lbdeg c j)), hsign c h * lbD c j h * lbR (2 * lbrlo (s * lbnsp + t) + hadd c g h) = … (hsum (lbspa t) (lbspz t) c (lbdeg c j) (lbD c j))
  have hi : s * lbnsp + t < lbnsp * lbnsp := by nlinarith only [a1, b1]
  have e1 : (s * lbnsp + t) / lbnsp = s := by rw [mul_comm, Nat.mul_add_div (by omega), Nat.div_eq_of_lt b1]; rfl
  have e2 : (s * lbnsp + t) % lbnsp = t := by rw [Nat.mul_add_mod_self_right, Nat.mod_eq_of_lt b1]
  generalize s * lbnsp + t = i at *
  --> i : ℕ;  hi : i < lbnsp * lbnsp;  e1 : i / lbnsp = s;  e2 : i % lbnsp = t
  --> ⊢ ∑ g ∈ range (hcount c (lbdeg c k)), lbD c k g * ∑ h ∈ range (hcount c (lbdeg c j)), hsign c h * lbD c j h * lbR (2 * lbrlo i + hadd c g h) = …
  refine (JJ_hsum H (lbrad_spec s t) hc (by omega) _ _ (fun x => lbR (2 * lbrlo i + x)) (fun n => lbG (1 * lbglo i + n))
    (fun n hn => ?_) fun x hx => ?_).symm
  --> n : ℕ;  hn : n < lbdeg c k + lbdeg c j + 1  ⊢ lbG (1 * lbglo i + n) = lbrad s t n
  · have w : n < lbglw i := by rw [lbglw, e1, e2, if_pos le]; /-> ⊢ n < lbsL s + lbsL t + 1 -/ omega
    simp only [lbG, jag (B := 1) one_pos lg hi w, Nat.add_sub_cancel_left, if_pos w, e1, e2]
  --> x : ℕ;  hx : x < hcount 0 (lbdeg c k + lbdeg c j)
  --> ⊢ lbR (2 * lbrlo i + x) = RR (lbspz s - lbspz t) (fun n => lbG (1 * lbglo i + n)) (hxt 0 x) (hxu 0 x) (hxv 0 x)
  · have w : x < lbrlw i := by rw [lbrlw, e1, e2, if_pos le]; /-> ⊢ x < hcount 0 (lbsL s + lbsL t) -/ exact hx.trans_le (mono _ (by omega) _ (by omega))
    simp only [lbR, jag (B := 2) two_pos lr hi w, Nat.add_sub_cancel_left, if_pos w, lbrr, e1, e2, RR]

theorem lbparity {p q r s} (hp : p < lbn) (hq : q < lbn) (hr : r < lbn) (hs : s < lbn) (ne : lbcl p q ≠ lbcl r s) :
    JJ lbK (mul (lbmo p) (lbmo q)) (mul (lbmo r) (lbmo s)) = 0 := by
  have z {p q r s} (hp : p < lbn) (hq : q < lbn) (hr : r < lbn) (hs : s < lbn) (ne : lbcl p q ≠ lbcl r s) :
      JJ lbK (mul (lbchi p) (lbchi q)) (mul (lbchi r) (lbchi s)) = 0 := by
    have h1 := (F.2.1 p hp q hq).1
    --> h1 : lbpos p q < lbpc (lbcl p q)
    have h2 := (F.2.1 r hr s hs).1
    --> h2 : lbpos r s < lbpc (lbcl r s)
    obtain ⟨-, -, -, -, -, -, a2, a3, -⟩ := F.2.2.1 _ (lbcl_lt _ _) _ h1
    --> a2 : lbdeg (lbcl p q) (lbpos p q) ≤ lbsL (lbsp (lbcl p q) (lbpos p q))
    --> a3 : lbsL (lbsp (lbcl p q) (lbpos p q)) ≤ 8
    obtain ⟨-, -, -, -, -, -, b2, b3, -⟩ := F.2.2.1 _ (lbcl_lt _ _) _ h2
    --> b2 : lbdeg (lbcl r s) (lbpos r s) ≤ lbsL (lbsp (lbcl r s) (lbpos r s))
    --> b3 : lbsL (lbsp (lbcl r s) (lbpos r s)) ≤ 8
    rw [← lbpair_eq F _ hp hq, ← lbpair_eq F _ hr hs, ← lbdn, ← lbdn, lbdn_eq F G H (lbcl_lt _ _) h1, lbdn_eq F G H (lbcl_lt _ _) h2]
    --> ⊢ ((JJ lbK) (hsum (lbspa (lbsp (lbcl p q) (lbpos p q))) (lbspz (lbsp (lbcl p q) (lbpos p q))) (lbcl p q) (lbdeg (lbcl p q) (lbpos p q)) (lbD (lbcl p q) (lbpos p q)))) (hsum (lbspa (lbsp (lbcl r s) (lbpos r s))) (lbspz (lbsp (lbcl r s) (lbpos r s))) (lbcl r s) (lbdeg (lbcl r s) (lbpos r s)) (lbD (lbcl r s) (lbpos r s))) = 0
    exact JJ_hsum_ne H (lbrad_spec _ _) (lbcl_lt _ _) (lbcl_lt _ _) (by omega) ne _ _
  rw [lbmo_block F hp, lbmo_block F hq, lbmo_block F hr, lbmo_block F hs]
  --> ⊢ ((JJ lbK) ((mul (∑ t ∈ range (lbcnt p), lbU p (lblo p + t) • lbchi (lblo p + t))) (∑ t ∈ range (lbcnt q), lbU q (lblo q + t) • lbchi (lblo q + t)))) ((mul (∑ t ∈ range (lbcnt r), lbU r (lblo r + t) • lbchi (lblo r + t))) (∑ t ∈ range (lbcnt s), lbU s (lblo s + t) • lbchi (lblo s + t))) = 0
  linexp
  --> ⊢ ∑ x ∈ range (lbcnt s), lbU s (lblo s + x) * ∑ x_1 ∈ range (lbcnt r), lbU r (lblo r + x_1) * ∑ x_2 ∈ range (lbcnt q), lbU q (lblo q + x_2) * ∑ x_3 ∈ range (lbcnt p), lbU p (lblo p + x_3) * ((JJ lbK) ((mul (lbchi (lblo p + x_3))) (lbchi (lblo q + x_2)))) ((mul (lbchi (lblo r + x_1))) (lbchi (lblo s + x))) = 0
  refine rz fun d hd => mul_eq_zero_of_right _ <| rz fun c hc => mul_eq_zero_of_right _ <|
    rz fun b hb => mul_eq_zero_of_right _ <| rz fun a ha => mul_eq_zero_of_right _ ?_
  --> d : ℕ;  hd : d < lbcnt s;  c : ℕ;  hc : c < lbcnt r;  b : ℕ;  hb : b < lbcnt q;  a : ℕ
  --> ha : a < lbcnt p
  --> ⊢ ((JJ lbK) ((mul (lbchi (lblo p + a))) (lbchi (lblo q + b)))) ((mul (lbchi (lblo r + c))) (lbchi (lblo s + d))) = 0
  obtain ⟨a1, a2⟩ := lbblock F hp ha
  --> a1 : lblo p + a < lbn;  a2 : lbpar (lblo p + a) = lbpar p
  obtain ⟨b1, b2⟩ := lbblock F hq hb
  --> b1 : lblo q + b < lbn;  b2 : lbpar (lblo q + b) = lbpar q
  obtain ⟨c1, c2⟩ := lbblock F hr hc
  --> c1 : lblo r + c < lbn;  c2 : lbpar (lblo r + c) = lbpar r
  obtain ⟨d1, d2⟩ := lbblock F hs hd
  --> d1 : lblo s + d < lbn;  d2 : lbpar (lblo s + d) = lbpar s
  exact z a1 b1 c1 d1 (by simpa only [lbcl, a2, b2, c2, d2] using ne)

omit F G H in
theorem lbcoarse_spec {x : ℝ} (h : lbcoarse x < 8000000000000000000) : Ap (lbcoarse x) x 70 := …  -- left out, as it's proved elsewhere

theorem lbX0_spec (R : lbRange) {c k j} (hc : c < 4) (hk : k < lbpc c) (hj : j < lbpc c) :
    Ap (lbX0 (256 * lbqlo (4 * k + c) + j)) (lbunit * JJ lbK (lbdn c k) (lbdn c j)) 70 := by
  have T {k j} (hk : k < lbpc c) (le : j ≤ k) : Ap (lbXT (256 * lbtlo (4 * k + c) + j)) (lbunit * JJ lbK (lbdn c k) (lbdn c j)) 70 := by
    obtain ⟨hi, e1, e2⟩ := lbrow F hc hk
    --> hi : 4 * k + c < 4 * lbpc 0;  e1 : (4 * k + c) % 4 = c;  e2 : (4 * k + c) / 4 = k
    have w : j < lbtlw (4 * k + c) := by rw [lbtlw, e1, e2, if_pos hk]; omega
    have e : lbXT (256 * lbtlo (4 * k + c) + j) = lbcoarse (lbunit * JJ lbK (lbdn c k) (lbdn c j)) := by
      simp only [lbXT, jag (B := 256) (by omega) F.2.2.2.2.2.2.1 hi w, Nat.add_sub_cancel_left, if_pos w, e1, e2]
      --> ⊢ lbcoarse (lbunit * if lbsp c j ≤ lbsp c k then lbps c k j else lbps c j k) = …
      split
      --> h✝ : lbsp c j ≤ lbsp c k
      --> ⊢ lbcoarse (lbunit * lbps c k j) = lbcoarse (lbunit * ((JJ lbK) (lbdn c k)) (lbdn c j))
      · rw [lbps_eq F G H hc hk (by omega) ‹_›]
      --> h✝ : ¬lbsp c j ≤ lbsp c k
      --> ⊢ lbcoarse (lbunit * lbps c j k) = lbcoarse (lbunit * ((JJ lbK) (lbdn c k)) (lbdn c j))
      · rw [lbps_eq F G H hc (by omega) hk (by omega), JJ_sym]
    have := R _ hi _ w
    --> this : lbXT (256 * lbtlo (4 * k + c) + j) < 8000000000000000000
    rw [e] at this ⊢
    --> this : lbcoarse (lbunit * ((JJ lbK) (lbdn c k)) (lbdn c j)) < 8000000000000000000
    --> ⊢ Ap (lbcoarse (lbunit * ((JJ lbK) (lbdn c k)) (lbdn c j))) (lbunit * ((JJ lbK) (lbdn c k)) (lbdn c j)) 70
    exact lbcoarse_spec this
  obtain ⟨hi, e1, e2⟩ := lbrow F hc hk
  --> hi : 4 * k + c < 4 * lbpc 0;  e1 : (4 * k + c) % 4 = c;  e2 : (4 * k + c) / 4 = k
  have w : j < lbqlw (4 * k + c) := by rwa [lbqlw, e1, e2, if_pos hk]
  simp only [lbX0, jag (B := 256) (by omega) F.2.2.2.2.2.2.2.1 hi w, Nat.add_sub_cancel_left, if_pos w, e1, e2]
  --> ⊢ Ap (lbXT (256 * lbtlo (4 * max k j + c) + min k j)) (lbunit * ((JJ lbK) (lbdn c k)) (lbdn c j)) 70
  rcases le_total j k with h | h
  --> h : j ≤ k
  · rw [max_eq_left h, min_eq_right h]; /-> ⊢ Ap (lbXT (256 * lbtlo (4 * k + c) + j)) (lbunit * ((JJ lbK) (lbdn c k)) (lbdn c j)) 70 -/ exact T hk h
  --> h : k ≤ j
  · rw [max_eq_right h, min_eq_left h, JJ_sym]; /-> ⊢ Ap (lbXT (256 * lbtlo (4 * j + c) + k)) (lbunit * ((JJ lbK) (lbdn c j)) (lbdn c k)) 70 -/ exact T hj h

theorem lbF4_spec (R : lbRange) {p q r s} (hp : p < lbn) (hq : q < lbn) (hr : r < lbn) (hs : s < lbn) (eq : lbcl r s = lbcl p q) :
    Ap (lbF4 (lbcl p q) (lbpos p q) r s) (lbunit * JJ lbK (mul (lbsc p) (lbsc q)) (mul (lbsc r) (lbsc s))) 426 := by
  have lo := F.2.2.2.2.2.2.2.2.1
  --> lo : ∀ i < 4 * lbpc 0, ∀ b < (lbolw i + 255) / 256, lbolr (lbolo i + b) = i
  have A {k p q} (hp : p < lbn) (hq : q < lbn) (hk : k < lbpc (lbcl p q)) :
      Ap (lbF2 (lbcl p q) k p q) (lbunit * JJ lbK (lbdn (lbcl p q) k) (mul (lbsc p) (lbsc q))) (70 + 89 + 89) := by
    refine lbstep F hq (lbunit • JJ lbK (lbdn (lbcl p q) k) ∘ₗ mul (lbsc p)) (X := fun m => lbX1 (256 * lbolo (4 * k + lbcl p q) + lbop p m))
      (by norm_num) (by norm_num) fun m hm e => ?_
    --> m : ℕ;  hm : m < lbn;  e : lbpar m = lbpar q
    --> ⊢ Ap (lbX1 (256 * lbolo (4 * k + lbcl p q) + lbop p m)) ((lbunit • (JJ lbK) (lbdn (lbcl p q) k) ∘ₗ mul (lbsc p)) (lbchi m)) (70 + 89)
    have ec : lbcl p m = lbcl p q := by simp only [lbcl, e]
    obtain ⟨hi, e1, e2⟩ := lbrow F (lbcl_lt p q) hk
    --> hi : 4 * k + lbcl p q < 4 * lbpc 0;  e1 : (4 * k + lbcl p q) % 4 = lbcl p q
    --> e2 : (4 * k + lbcl p q) / 4 = k
    obtain ⟨-, -, -, o0, o1, o2⟩ := F.2.1 p hp m hm
    --> o0 : lbop p m < lboc (lbcl p m);  o1 : lbo1 (lbcl p m) (lbop p m) = p
    --> o2 : lbo2 (lbcl p m) (lbop p m) = m
    rw [ec] at o0 o1 o2
    --> o0 : lbop p m < lboc (lbcl p q);  o1 : lbo1 (lbcl p q) (lbop p m) = p
    --> o2 : lbo2 (lbcl p q) (lbop p m) = m
    have w : lbop p m < lbolw (4 * k + lbcl p q) := by rwa [lbolw, e1, e2, if_pos hk]
    simp only [lbX1, jag (B := 256) (by omega) lo hi w, Nat.add_sub_cancel_left, if_pos w, e1, o1, o2]
    --> ⊢ Ap (lbF1 (256 * lbqlo (4 * k + lbcl p q)) p m) … (70 + 89)
    refine lbstep F hp (lbunit • JJ lbK (lbdn (lbcl p q) k) ∘ₗ mul.flip (lbchi m)) (X := fun l => lbX0 (256 * lbqlo (4 * k + lbcl p q) + lbpos m l))
      (by norm_num) (by norm_num) fun l hl e' => ?_
    --> l : ℕ;  hl : l < lbn;  e' : lbpar l = lbpar p
    --> ⊢ Ap (lbX0 (256 * lbqlo (4 * k + lbcl p q) + lbpos m l)) ((lbunit • (JJ lbK) (lbdn (lbcl p q) k) ∘ₗ mul.flip (lbchi m)) (lbchi l)) 70
    have ed : lbcl p q = lbcl m l := by rw [lbcl_sym]; /-> ⊢ lbcl q p = lbcl m l -/ simp only [lbcl, e, e']
    rw [ed] at hk ⊢
    --> hk : k < lbpc (lbcl m l)
    --> ⊢ Ap (lbX0 (256 * lbqlo (4 * k + lbcl m l) + lbpos m l)) ((lbunit • (JJ lbK) (lbdn (lbcl m l) k) ∘ₗ mul.flip (lbchi m)) (lbchi l)) 70
    have := lbX0_spec F G H R (lbcl_lt m l) hk (F.2.1 m hm l hl).1
    --> this : Ap (lbX0 (256 * lbqlo (4 * k + lbcl m l) + lbpos m l)) (lbunit * ((JJ lbK) (lbdn (lbcl m l) k)) (lbdn (lbcl m l) (lbpos m l))) 70
    rwa [show lbdn (lbcl m l) (lbpos m l) = _ from (lbpair_eq F _ hm hl).trans (mul_sym _ _)] at this
  have hk := (F.2.1 p hp q hq).1
  --> hk : lbpos p q < lbpc (lbcl p q)
  obtain ⟨hi, e1, e2⟩ := lbrow F (lbcl_lt p q) hk
  --> hi : 4 * lbpos p q + lbcl p q < 4 * lbpc 0;  e1 : (4 * lbpos p q + lbcl p q) % 4 = lbcl p q
  --> e2 : (4 * lbpos p q + lbcl p q) / 4 = lbpos p q
  refine (lbstep F hs (lbunit • JJ lbK (mul (lbsc p) (lbsc q)) ∘ₗ mul (lbsc r)) (e := 70 + 89 + 89 + 89)
    (X := fun m => lbX3 (256 * lbolo (4 * lbpos p q + lbcl p q) + lbop r m)) (by norm_num) (by norm_num) fun m hm e => ?_).mono (by norm_num)
  --> m : ℕ;  hm : m < lbn;  e : lbpar m = lbpar s
  --> ⊢ Ap (lbX3 (256 * lbolo (4 * lbpos p q + lbcl p q) + lbop r m)) ((lbunit • (JJ lbK) ((mul (lbsc p)) (lbsc q)) ∘ₗ mul (lbsc r)) (lbchi m)) (70 + 89 + 89 + 89)
  have ec : lbcl r m = lbcl p q := by rw [← eq]; /-> ⊢ lbcl r m = lbcl r s -/ simp only [lbcl, e]
  obtain ⟨-, -, -, o0, o1, o2⟩ := F.2.1 r hr m hm
  --> o0 : lbop r m < lboc (lbcl r m);  o1 : lbo1 (lbcl r m) (lbop r m) = r
  --> o2 : lbo2 (lbcl r m) (lbop r m) = m
  rw [ec] at o0 o1 o2
  --> o0 : lbop r m < lboc (lbcl p q);  o1 : lbo1 (lbcl p q) (lbop r m) = r
  --> o2 : lbo2 (lbcl p q) (lbop r m) = m
  have w : lbop r m < lbolw (4 * lbpos p q + lbcl p q) := by rwa [lbolw, e1, e2, if_pos hk]
  simp only [lbX3, jag (B := 256) (by omega) lo hi w, Nat.add_sub_cancel_left, if_pos w, e1, o1, o2]
  --> ⊢ Ap (lbF3 (256 * lbqlo (4 * lbpos p q + lbcl p q)) r m) … (70 + 89 + 89 + 89)
  refine lbstep F hr (lbunit • JJ lbK (mul (lbsc p) (lbsc q)) ∘ₗ mul.flip (lbchi m))
    (X := fun l => lbX2 (256 * lbqlo (4 * lbpos p q + lbcl p q) + lbpos m l)) (by norm_num) (by norm_num) fun l hl e' => ?_
  --> l : ℕ;  hl : l < lbn;  e' : lbpar l = lbpar r
  --> ⊢ Ap (lbX2 (256 * lbqlo (4 * lbpos p q + lbcl p q) + lbpos m l)) ((lbunit • (JJ lbK) ((mul (lbsc p)) (lbsc q)) ∘ₗ mul.flip (lbchi m)) (lbchi l)) (70 + 89 + 89)
  have ed : lbcl m l = lbcl p q := by rw [← eq, lbcl_sym]; /-> ⊢ lbcl l m = lbcl r s -/ simp only [lbcl, e, e']
  have hj := (F.2.1 m hm l hl).1
  --> hj : lbpos m l < lbpc (lbcl m l)
  have pe : lbdn (lbcl m l) (lbpos m l) = _ := (lbpair_eq F _ hm hl).trans (mul_sym _ _)
  --> pe : lbdn (lbcl m l) (lbpos m l) = (mul (lbchi l)) (lbchi m)
  rw [ed] at hj pe
  --> hj : lbpos m l < lbpc (lbcl p q);  pe : lbdn (lbcl p q) (lbpos m l) = (mul (lbchi l)) (lbchi m)
  have w : lbpos m l < lbqlw (4 * lbpos p q + lbcl p q) := by rwa [lbqlw, e1, e2, if_pos hk]
  simp only [lbX2, jag (B := 256) (by omega) F.2.2.2.2.2.2.2.1 hi w, Nat.add_sub_cancel_left, if_pos w, e1, e2]
  --> ⊢ Ap (lbF2 (lbcl p q) (lbpos m l) (lbp1 (lbcl p q) (lbpos p q)) (lbp2 (lbcl p q) (lbpos p q))) … (70 + 89 + 89)
  obtain ⟨-, h1, h2, h3, -⟩ := F.2.2.1 _ (lbcl_lt p q) _ hk
  --> h1 : lbp1 (lbcl p q) (lbpos p q) < lbn;  h2 : lbp2 (lbcl p q) (lbpos p q) < lbn
  --> h3 : lbcl (lbp1 (lbcl p q) (lbpos p q)) (lbp2 (lbcl p q) (lbpos p q)) = lbcl p q
  have := A (k := lbpos m l) h1 h2 (by rwa [h3])
  --> this : Ap (lbF2 (lbcl (lbp1 (lbcl p q) (lbpos p q)) (lbp2 (lbcl p q) (lbpos p q))) (lbpos m l) (lbp1 (lbcl p q) (lbpos p q)) (lbp2 (lbcl p q) (lbpos p q))) (lbunit * ((JJ lbK) (lbdn (lbcl (lbp1 (lbcl p q) (lbpos p q)) (lbp2 (lbcl p q) (lbpos p q))) (lbpos m l))) ((mul (lbsc (lbp1 (lbcl p q) (lbpos p q)))) (lbsc (lbp2 (lbcl p q) (lbpos p q))))) (70 + 89 + 89)
  rwa [h3, pe, lbpair_eq F _ hp hq, JJ_sym] at this

end


def phi (p : ℕ) : TF := lbmo (lorb p)
theorem phi_def (p) : phi p = ∑ m ∈ range lbn, lU p m • bf (lbao m) := rfl
variable (F : LbData.Facts)
include F
theorem nO_le : 11 ≤ lnA := F.2.2.2.2.2.2.2.2.2.1.1
theorem nA_le : lnA ≤ lbn := F.2.2.2.2.2.2.2.2.2.1.2.1
theorem lorb_lt {p} (hp : p < lbn) : lorb p < lbn := (F.2.2.2.2.2.2.2.2.2.1.2.2 p hp).1
theorem lb_range : lbRange := F.2.2.2.2.2.2.2.2.2.2.1
theorem phi_ortho (G : Gs.Facts) {p q} (hp : p < lbn) (hq : q < lbn) : ip (phi p) (phi q) = if p = q then 1 else 0 := by
  rw [phi, phi, lbmo_ortho F G (lorb_lt F hp) (lorb_lt F hq)]
  --> ⊢ (if lorb p = lorb q then 1 else 0) = if p = q then 1 else 0
  rcases (F.2.2.2.2.2.2.2.2.2.1.2.2 p hp).2 q hq with h | h
  --> h : p = q
  · simp [h]
  --> h : lorb p ≠ lorb q
  · rw [if_neg h, if_neg fun e => h (by rw [e])]
end LB
end
end

-- Module Ecg
def Ecg.Facts : Prop :=
  (∀ «i» : ℕ, «i» < Numerics.«lbn» → (((Numerics.«esg» (Numerics.«esh» «i»)) = (Numerics.«gfs» (Numerics.«lbao» «i»))) ∧ (((Numerics.«gpl» (Numerics.«gfp» (Numerics.«lbao» «i»))) ≤ (Numerics.«esl» (Numerics.«esh» «i»))) ∧ ((Numerics.«esl» (Numerics.«esh» «i»)) ≤ (4 : ℕ))))) … (the rest restates the numerics in Lean)
section
/-! Integrals of the explicitly correlated pair functions. -/
noncomputable section
namespace LB
open Finset QM Numerics Real HermiteGaussian
open scoped RealInnerProductSpace
open QM.FockSpace (Bounded)
set_option maxHeartbeats 400000

theorem eal_pos (m) : 0 < eal m := by unfold eal; /-> ⊢ 0 < if 0 < eal0 m then eal0 m else 1 -/ split <;> simp [*]
theorem ebe_pos (m) : 0 < ebe m := by unfold ebe; /-> ⊢ 0 < if 0 < ebe0 m then ebe0 m else 1 -/ split <;> simp [*]
theorem ered_pos {a b : ℝ} (ha : 0 < a) (hb : 0 < b) : 0 < ered a b := by unfold ered; positivity
theorem ered_sym (a b) : ered a b = ered b a := by unfold ered; ring
theorem eaa_pos (m) : 0 < eaa m := by have := eal_pos m; have := ebe_pos m; unfold eaa; /-> this✝ : 0 < eal m;  this : 0 < ebe m  ⊢ 0 < eal m * ebe m / (eal m + 2 * ebe m) -/ positivity
theorem egg_pos (m) : 0 < egg m := by have := eal_pos m; have := ebe_pos m; unfold egg; /-> this✝ : 0 < eal m;  this : 0 < ebe m  ⊢ 0 < ebe m * ebe m / (eal m + 2 * ebe m) -/ positivity
theorem etype_lt (m) : etype m < 3 := Nat.mod_lt _ (by omega)
theorem ety_lt (k m) : ety k m < 3 := by unfold ety; /-> ⊢ (if k = 1 ∨ k = 2 then etype m else 0) < 3 -/ split <;> simp [etype_lt]
theorem ea1_pos (k m s) : 0 < ea1 k m s := by unfold ea1; /-> ⊢ 0 < if k = 0 then gsa (esg s) / 2 else if k = 1 then eal m else eaa m -/ split_ifs <;> simp [gsa_pos, eal_pos, eaa_pos]
theorem ea2_pos (k m s) : 0 < ea2 k m s := by unfold ea2; /-> ⊢ 0 < if k = 0 then gsa (esg s) / 2 else if k = 1 then ered (gsa (esg s)) (ebe m) else gsa (esg s) -/ split_ifs <;> simp [gsa_pos, ered_pos, ebe_pos]
theorem eP_pos (k m s) : 0 < eP k m s := add_pos (ea1_pos ..) (ea2_pos ..)

def eF (m : ℕ) : TF := pf (etype m) (eal m) (ecz m)
def edens (k m i : ℕ) : TF := (gfn (lbao i) * if k = 1 then esmooth (gfp (lbao i)) (gsa (esg (esh i))) (ebe m) else 1) •
  mul (pf (ety k m) (ea1 k m (esh i)) (ez1 k m (esh i))) (pf (gfp (lbao i)) (ea2 k m (esh i)) (gsz (esg (esh i))))
def eK (w : ℕ) (x : ℝ) : Ker := if w = 1 then (if x = 0 then coulK else softK √(1 / x)) else
  if w = 0 then gaussK 1 (fun _ => 1) (fun _ => x) else gaussK womn womc fun j => |womg j| + x

theorem eK0 {x : ℝ} (h : 0 ≤ x) (y) : (eK 0 x).K y = exp (-x * ‖y‖ ^ 2) := by simp [eK, gaussK, gsum, abs_of_nonneg h]
theorem eK1 {x : ℝ} (h : 0 < x) (y) : (eK 1 (1 / x)).K y = softCoulomb √x ‖y‖ := by simp [eK, h.ne', softK]
theorem eK2 {x : ℝ} (h : 0 ≤ x) (y) : (eK 2 x).K y = lbK.K y * exp (-x * ‖y‖ ^ 2) := by
  simp only [eK, Nat.reduceEqDiff, OfNat.ofNat_ne_zero, ↓reduceIte, lbK, gaussK, gsum, sum_mul]
  --> ⊢ ∑ x_1 ∈ range womn, womc x_1 * rexp (-||womg x_1| + x| * ‖y‖ ^ 2) = ∑ i ∈ range womn, womc i * rexp (-|womg i| * ‖y‖ ^ 2) * rexp (-x * ‖y‖ ^ 2)
  exact pc1 fun j _ => by rw [abs_of_nonneg (a := _ + _) (by positivity), mul_assoc, ← exp_add]; /-> j : ℕ;  x✝ : j ∈ range womn  ⊢ womc j * rexp (-(|womg j| + x) * ‖y‖ ^ 2) = womc j * rexp (-|womg j| * ‖y‖ ^ 2 + -x * ‖y‖ ^ 2) -/ ring_nf

theorem erad_spec (w : ℕ) {x p q : ℝ} (hx : 0 ≤ x) (hp : 0 < p) (hq : 0 < q) (P Q : ℝ) :
    ∃ F, Rad (eK w x) p q P Q F ∧ ∀ n l, n ≤ l → erad w x p q (P - Q) n l (etop w x p q (P - Q) l) = F n := by
  by_cases h1 : w = 1
  --> h1 : w = 1
  · refine ⟨hsoft p q x (P - Q), ?_, fun n l h => by simp only [erad, etop, if_pos h1, boys_down h, hsoft]⟩
    --> ⊢ Rad (eK w x) p q P Q (hsoft p q x (P - Q))
    rw [eK, if_pos h1]; split
    --> h✝ : x = 0  ⊢ Rad coulK p q P Q (hsoft p q x (P - Q))
    · subst x; /-> hx : 0 ≤ 0  ⊢ Rad coulK p q P Q (hsoft p q 0 (P - Q)) -/ exact rad_coul hp hq
    --> h✝ : ¬x = 0  ⊢ Rad (softK √(1 / x)) p q P Q (hsoft p q x (P - Q))
    · exact rad_soft hp hq (by positivity)
  --> h1 : ¬w = 1
  by_cases h0 : w = 0
  --> h0 : w = 0
  · rw [eK, if_neg h1, if_pos h0]; /-> ⊢ ∃ F, Rad (gaussK 1 (fun x => 1) fun x_1 => x) p q P Q F ∧ … -/ exact ⟨_, rad_gauss hp hq _ _ _, fun n l _ => by simp [erad, h0]⟩
  --> h0 : ¬w = 0
  · rw [eK, if_neg h1, if_neg h0]; /-> ⊢ ∃ F, Rad (gaussK womn womc fun j => |womg j| + x) p q P Q F ∧ … -/ exact ⟨_, rad_gauss hp hq _ _ _, fun n l _ => by simp only [erad, if_neg h1, if_neg h0]⟩

theorem gc_scale (x : ℝ) (t : ℕ) : ∀ n, qm_gauss_coefficient t n (-x) = qm_gauss_coefficient t n (-1) * x ^ (2 * n - t) := by
  induction t using two_steps with
  --> ⊢ ∀ (n : ℕ), qm_gauss_coefficient 0 n (-x) = qm_gauss_coefficient 0 n (-1) * x ^ (2 * n - 0)
  | zero => intro n; rw [qm_gauss_coefficient, qm_gauss_coefficient.eq_1 0 n]; /-> n : ℕ  ⊢ (if 0 < n ∨ 2 * n < 0 then 0 else if n = 0 then 1 else -x * qm_gauss_coefficient (0 - 1) (n - 1) (-x) + ↑(0 - 1) * qm_gauss_coefficient (0 - 2) (n - 1) (-x)) = (if 0 < n ∨ 2 * n < 0 then 0 else if n = 0 then 1 else -1 * qm_gauss_coefficient (0 - 1) (n - 1) (-1) + ↑(0 - 1) * qm_gauss_coefficient (0 - 2) (n - 1) (-1)) * x ^ (2 * n - 0) -/ cases n <;> simp
  | succ t h1 h2 =>
    --> h1 : ∀ (n : ℕ), qm_gauss_coefficient t n (-x) = qm_gauss_coefficient t n (-1) * x ^ (2 * n - t)
    --> h2 : ∀ (n : ℕ), qm_gauss_coefficient (t - 1) n (-x) = qm_gauss_coefficient (t - 1) n (-1) * x ^ (2 * n - (t - 1))
    --> ⊢ ∀ (n : ℕ), qm_gauss_coefficient (t + 1) n (-x) = qm_gauss_coefficient (t + 1) n (-1) * x ^ (2 * n - (t + 1))
    rintro (_ | n)
    --> ⊢ qm_gauss_coefficient (t + 1) 0 (-x) = qm_gauss_coefficient (t + 1) 0 (-1) * x ^ (2 * 0 - (t + 1))
    · simp [coefficient_eq_zero (t := t + 1) (n := 0) (by omega)]
    --> n : ℕ
    --> ⊢ qm_gauss_coefficient (t + 1) (n + 1) (-x) = qm_gauss_coefficient (t + 1) (n + 1) (-1) * x ^ (2 * (n + 1) - (t + 1))
    rw [coefficient_succ, coefficient_succ, h1, h2, add_mul]
    --> ⊢ -x * (qm_gauss_coefficient t n (-1) * x ^ (2 * n - t)) + ↑t * (qm_gauss_coefficient (t - 1) n (-1) * x ^ (2 * n - (t - 1))) = -1 * qm_gauss_coefficient t n (-1) * x ^ (2 * (n + 1) - (t + 1)) + ↑t * qm_gauss_coefficient (t - 1) n (-1) * x ^ (2 * (n + 1) - (t + 1))
    congr 1
    --> ⊢ -x * (qm_gauss_coefficient t n (-1) * x ^ (2 * n - t)) = -1 * qm_gauss_coefficient t n (-1) * x ^ (2 * (n + 1) - (t + 1))
    · by_cases h : 2 * n < t
      --> h : 2 * n < t
      · simp [coefficient_eq_zero (.inr h)]
      --> h : ¬2 * n < t
      · rw [show 2 * (n + 1) - (t + 1) = 2 * n - t + 1 by omega]; /-> ⊢ … = -1 * qm_gauss_coefficient t n (-1) * x ^ (2 * n - t + 1) -/ ring
    --> ⊢ ↑t * (qm_gauss_coefficient (t - 1) n (-1) * x ^ (2 * n - (t - 1))) = ↑t * qm_gauss_coefficient (t - 1) n (-1) * x ^ (2 * (n + 1) - (t + 1))
    · rcases t with _ | t
      --> h1 : ∀ (n : ℕ), qm_gauss_coefficient 0 n (-x) = qm_gauss_coefficient 0 n (-1) * x ^ (2 * n - 0)
      --> h2 : ∀ (n : ℕ), qm_gauss_coefficient (0 - 1) n (-x) = qm_gauss_coefficient (0 - 1) n (-1) * x ^ (2 * n - (0 - 1))
      --> ⊢ ↑0 * (qm_gauss_coefficient (0 - 1) n (-1) * x ^ (2 * n - (0 - 1))) = ↑0 * qm_gauss_coefficient (0 - 1) n (-1) * x ^ (2 * (n + 1) - (0 + 1))
      · simp
      --> h1 : ∀ (n : ℕ), qm_gauss_coefficient (t + 1) n (-x) = qm_gauss_coefficient (t + 1) n (-1) * x ^ (2 * n - (t + 1))
      --> h2 : ∀ (n : ℕ), qm_gauss_coefficient (t + 1 - 1) n (-x) = qm_gauss_coefficient (t + 1 - 1) n (-1) * x ^ (2 * n - (t + 1 - 1))
      --> ⊢ ↑(t + 1) * (qm_gauss_coefficient (t + 1 - 1) n (-1) * x ^ (2 * n - (t + 1 - 1))) = ↑(t + 1) * qm_gauss_coefficient (t + 1 - 1) n (-1) * x ^ (2 * (n + 1) - (t + 1 + 1))
      · rw [show 2 * (n + 1) - (t + 1 + 1) = 2 * n - (t + 1 - 1) by omega]; /-> ⊢ … = … * x ^ (2 * n - (t + 1 - 1)) -/ ring

theorem ecoef_eq : ecoef = qm_gauss_coefficient := by
  ext t n z
  --> t n : ℕ;  z : ℝ  ⊢ ecoef t n z = qm_gauss_coefficient t n z
  rw [← neg_neg z, gc_scale (-z), neg_neg, ecoef, egc]
  --> ⊢ (if 2 * n ≤ t then qm_gauss_coefficient t n (-1) else qm_gauss_coefficient t n (-1) * (-z) ^ (2 * n - t)) = qm_gauss_coefficient t n (-1) * (-z) ^ (2 * n - t)
  split_ifs with h
  --> h : 2 * n ≤ t  ⊢ qm_gauss_coefficient t n (-1) = qm_gauss_coefficient t n (-1) * (-z) ^ (2 * n - t)
  · rw [Nat.sub_eq_zero_of_le h, pow_zero, mul_one]
  --> h : ¬2 * n ≤ t
  --> ⊢ qm_gauss_coefficient t n (-1) * (-z) ^ (2 * n - t) = qm_gauss_coefficient t n (-1) * (-z) ^ (2 * n - t)
  · rfl
theorem herm_gt {q : ℝ} (hq : 0 < q) (P : ℝ) (t u v : ℕ) : herm q P t u v = ∑ k ∈ range (v + 1), ∑ j ∈ range (u + 1), ∑ i ∈ range (t + 1),
    (qm_gauss_coefficient t i (-1) * (-2 * q) ^ i * (qm_gauss_coefficient u j (-1) * (-2 * q) ^ j) *
      (qm_gauss_coefficient v k (-1) * (-2 * q) ^ k)) • gt q P (2 * i - t) (2 * j - u) (2 * k - v) := by
  ext x
  --> x : Space  ⊢ ↑(herm q P t u v) x = ↑(∑ k ∈ range (v + 1), …) x
  simp only [herm_f hq, hermiteGauss_eq_prod, Fin.prod_univ_three, PiLp.sub_apply, ax0, ax1, ax2, Matrix.cons_val, zero_sub]
  --> ⊢ D t q (-x.ofLp 0) * D u q (-x.ofLp 1) * D v q (P - x.ofLp 2) = …
  rw [← neg_sub (x 2) P, D_eq_sum (Nat.lt_add_one t), D_eq_sum (Nat.lt_add_one u), D_eq_sum (Nat.lt_add_one v)]
  --> ⊢ ((∑ n ∈ range (t + 1), qm_gauss_coefficient t n (-x.ofLp 0) * ((-2 * q) ^ n * rexp (-q * (-x.ofLp 0) ^ 2))) * ∑ n ∈ range (u + 1), qm_gauss_coefficient u n (-x.ofLp 1) * ((-2 * q) ^ n * rexp (-q * (-x.ofLp 1) ^ 2))) * ∑ n ∈ range (v + 1), qm_gauss_coefficient v n (-(x.ofLp 2 - P)) * ((-2 * q) ^ n * rexp (-q * (-(x.ofLp 2 - P)) ^ 2)) = …
  simp only [gc_scale (x 0), gc_scale (x 1), gc_scale (x 2 - P), TF.sum_f, TF.smul_f, gt_f hq, gs_eq, mul_add (-q), exp_add, neg_sq, sum_mul, mul_sum]
  sumeq

theorem mul_gt_le (H : Eri.Facts) (mono : ∀ l < 17, ∀ k < l + 1, ∀ c < 4, hcount c k ≤ hcount c l) {a b : ℝ} (ha : 0 < a) (hb : 0 < b) (A B : ℝ)
    {i j k i' j' k' c L : ℕ} (hL : L < 17) (deg : i + j + k + (i' + j' + k') ≤ L) (hc : (i + i') % 2 + 2 * ((j + j') % 2) = c) :
    mul (gt a A i j k) (gt b B i' j' k') = hsum (a + b) ((a * A + b * B) / (a + b)) c L fun h =>
      qm_product a 0 i b 0 i' (hxt c h) * qm_product a 0 j b 0 j' (hxu c h) * qm_product a A k b B k' (hxv c h) := by
  have z (i j t) : qm_product a 0 i b 0 j t = qm_expansion i j t (1 / (2 * (a + b))) 0 0 := by simp [qm_product]
  have c4 : c < 4 := by omega
  rw [mul_gt H ha hb A B (by omega) rfl hc]
  --> ⊢ (hsum (a + b) ((a * A + b * B) / (a + b)) c (i + j + k + (i' + j' + k')) fun h => qm_expansion i i' (hxt c h) (1 / (2 * (a + b))) 0 0 * qm_expansion j j' (hxu c h) (1 / (2 * (a + b))) 0 0 * qm_product a A k b B k' (hxv c h)) = …
  simp only [← z]
  --> ⊢ (hsum (a + b) ((a * A + b * B) / (a + b)) c (i + j + k + (i' + j' + k')) …) = hsum (a + b) ((a * A + b * B) / (a + b)) c L fun h => qm_product a 0 i b 0 i' (hxt c h) * qm_product a 0 j b 0 j' (hxu c h) * qm_product a A k b B k' (hxv c h)
  refine (sum_prefix _ (mono L hL _ (by omega) c c4) fun h h1 h2 => ?_).symm
  --> h : ℕ;  h1 : h < hcount c L;  h2 : hcount c (i + j + k + (i' + j' + k')) ≤ h
  --> ⊢ (fun h => …) h • herm (a + b) ((a * A + b * B) / (a + b)) (hxt c h) (hxu c h) (hxv c h) = 0
  obtain ⟨e1, e2, e3⟩ := H.1 c c4 L hL h h1
  --> e1 : hindex (hxt c h) (hxu c h) (hxv c h) = h;  e2 : hxt c h + hxu c h + hxv c h ≤ L
  --> e3 : hxt c h % 2 + 2 * (hxu c h % 2) = c
  have := H.2.1 c c4 (i + j + k + (i' + j' + k')) (by omega) (hxt c h) (by omega) (hxu c h) (by omega) (hxv c h) (by omega)
  --> this : i + j + k + (i' + j' + k') < hxt c h + hxu c h + hxv c h ∨ hxt c h % 2 + 2 * (hxu c h % 2) ≠ c ∨ hindex (hxt c h) (hxu c h) (hxv c h) < hcount c (i + j + k + (i' + j' + k')) ∧ hxt c (hindex (hxt c h) (hxu c h) (hxv c h)) = hxt c h ∧ hxu c (hindex (hxt c h) (hxu c h) (hxv c h)) = hxu c h ∧ hxv c (hindex (hxt c h) (hxu c h) (hxv c h)) = hxv c h
  rw [e1] at this
  --> this : … ∨ hxt c h % 2 + 2 * (hxu c h % 2) ≠ c ∨ h < … ∧ hxt c h = hxt c h ∧ hxu c h = hxu c h ∧ hxv c h = hxv c h
  rcases (by omega : i + i' < hxt c h ∨ j + j' < hxu c h ∨ k + k' < hxv c h) with e | e | e <;> simp [qm_product_eq_zero e]

theorem hcount_mono (H : Eri.Facts) : ∀ l < 17, ∀ k < l + 1, ∀ c < 4, hcount c k ≤ hcount c l := by
  intro l hl k hk c hc
  --> l : ℕ;  hl : l < 17;  k : ℕ;  hk : k < l + 1;  c : ℕ;  hc : c < 4
  by_contra! h
  --> h : hcount c l < hcount c k  ⊢ False
  obtain ⟨e1, e2, e3⟩ := H.1 c hc k (by omega) _ h
  --> e1 : hindex (hxt c (hcount c l)) (hxu c (hcount c l)) (hxv c (hcount c l)) = hcount c l
  --> e2 : hxt c (hcount c l) + hxu c (hcount c l) + hxv c (hcount c l) ≤ k
  --> e3 : hxt c (hcount c l) % 2 + 2 * (hxu c (hcount c l) % 2) = c
  have := H.2.1 c hc l hl (hxt c (hcount c l)) (by omega) (hxu c (hcount c l)) (by omega) (hxv c (hcount c l)) (by omega)
  omega

theorem mul_herm (H : Eri.Facts) {a q : ℝ} (ha : 0 < a) (hq : 0 < q) (A P : ℝ) {i j t u v c L : ℕ} (hL : L < 17)
    (deg : i + j + (t + u + v) ≤ L) (hc : (i + t) % 2 + 2 * ((j + u) % 2) = c) :
    mul (gt a A i j 0) (herm q P t u v) = hsum (a + q) ((a * A + q * P) / (a + q)) c L fun h =>
      eline a 0 i q 0 t (hxt c h) * eline a 0 j q 0 u (hxu c h) * eline a A 0 q P v (hxv c h) := by
  have e (x i y t u) : eline a x i q y t u = ∑ n ∈ range (t + 1), qm_gauss_coefficient t n (-1) * (-2 * q) ^ n * qm_product a x i q y (2 * n - t) u :=
    pc1 fun n _ => by split; simp [coefficient_eq_zero (.inr ‹_›)]; /-> deg : i✝ + j + (t✝ + u✝ + v) ≤ L;  hc : (i✝ + t✝) % 2 + 2 * ((j + u✝) % 2) = c;  x y : ℝ;  n : ℕ;  x✝ : n ∈ range (t + 1);  h✝ : ¬2 * n < t  ⊢ egc t n * (-2 * q) ^ n * qm_product a x i q y (2 * n - t) u = qm_gauss_coefficient t n (-1) * (-2 * q) ^ n * qm_product a x i q y (2 * n - t) u -/ rfl
  rw [herm_gt hq]
  --> ⊢ (mul (gt a A i j 0)) (∑ k ∈ range (v + 1), ∑ j ∈ range (u + 1), ∑ i ∈ range (t + 1), (qm_gauss_coefficient t i (-1) * (-2 * q) ^ i * (qm_gauss_coefficient u j (-1) * (-2 * q) ^ j) * (qm_gauss_coefficient v k (-1) * (-2 * q) ^ k)) • gt q P (2 * i - t) (2 * j - u) (2 * k - v)) = …
  linexp
  --> ⊢ ∑ x ∈ range (v + 1), ∑ x_1 ∈ range (u + 1), ∑ x_2 ∈ range (t + 1), (qm_gauss_coefficient t x_2 (-1) * (-2 * q) ^ x_2 * (qm_gauss_coefficient u x_1 (-1) * (-2 * q) ^ x_1) * (qm_gauss_coefficient v x (-1) * (-2 * q) ^ x)) • (mul (gt a A i j 0)) (gt q P (2 * x_2 - t) (2 * x_1 - u) (2 * x - v)) = …
  simp only [hsum, e, sum_mul, mul_sum, sum_smul]
  refine (pc2 fun k hk => pc2 fun n hn => pc2 fun m hm => ?_).symm
  --> k : ℕ;  hk : k ∈ range (v + 1);  n : ℕ;  hn : n ∈ range (u + 1);  m : ℕ;  hm : m ∈ range (t + 1)
  --> ⊢ (long)
  rw [mem_range] at hk hn hm
  --> hk : k < v + 1;  hn : n < u + 1;  hm : m < t + 1  ⊢ (long)
  by_cases h : 2 * m < t ∨ 2 * n < u
  --> h : 2 * m < t ∨ 2 * n < u  ⊢ (long)
  · rcases h with h | h <;> simp [coefficient_eq_zero (.inr h)]
  --> h : ¬(2 * m < t ∨ 2 * n < u)  ⊢ (long)
  beta_reduce
  rw [mul_gt_le H (hcount_mono H) ha hq A P (c := c) hL (by omega) (by omega), hsum_smul, hsum]
  exact pc1 fun _ _ => by congr 1; /-> x✝ : x✝¹ ∈ range (hcount c L)  ⊢ (long) -/ ring

theorem win_sym {b : ℝ} (hb : 0 < b) (x y : Space) : win b x y = win b y x := by rw [win_f hb, win_f hb, norm_sub_rev]
theorem win_herm {b : ℝ} (hb : 0 < b) (x y : Space) : win b x y = hermiteGauss b 0 (x - y) := by rw [hermiteGauss_zero, win_f hb, norm_sub_rev]
theorem ip_win {a b : ℝ} (ha : 0 < a) (hb : 0 < b) (x y : Space) : ip (win a x) (win b y) = evol (a + b) * exp (-ered a b * ‖x - y‖ ^ 2) := by
  simp only [ip_def, win_herm ha, win_herm hb, hermiteGauss_overlap ha hb.le]
  --> ⊢ (-1) ^ (0 0 + 0 1 + 0 2) * √(π / (a + b)) ^ 3 * hermiteGauss (a * b / (a + b)) (0 + 0) (x - y) = …
  simp [hermiteGauss_zero, evol, ered]
theorem soft_herm {b : ℝ} (hb : 0 < b) (x : Space) : softCoulomb √b ‖x‖ = 2 * √(b / π) * hermiteCoulomb 0 b 0 x := by
  rw [softCoulomb_eq_boys, sq_sqrt hb.le, show (0 : Fin 3 → ℕ) = ![0, 0, 0] by ext i; fin_cases i <;> rfl, hermiteCoulomb_zero, nsq, sqrt_div hb.le]; /-> ⊢ 2 * √b / √π * boys 0 (b * (x.ofLp 0 ^ 2 + x.ofLp 1 ^ 2 + x.ofLp 2 ^ 2)) = 2 * (√b / √π) * ((-2 * b) ^ 0 * boys 0 (b * (x.ofLp 0 ^ 2 + x.ofLp 1 ^ 2 + x.ofLp 2 ^ 2))) -/ ring
theorem coul_win2 {a b : ℝ} (ha : 0 < a) (hb : 0 < b) (x y : Space) :
    JJ coulK (win a x) (win b y) = evol a * evol b * softCoulomb √(ered a b) ‖x - y‖ := by
  simp only [JJ_def, win_herm ha, win_herm hb]
  --> ⊢ ∫ (x_1 : Space) (y_1 : Space), hermiteGauss a 0 (x - x_1) * hermiteGauss b 0 (y - y_1) * coulK.K (x_1 - y_1) = …
  rw [hermiteGauss_interaction ha hb coulK.w, soft_herm (ered_pos ha hb), ered, show evol a * evol b = √(hpi2 / (a * b)) ^ 3 by
    rw [evol, evol, ← mul_pow, ← sqrt_mul (by positivity), hpi2]; congr 2; field_simp, ← mul_assoc, soft_factor ha hb zero_le_one (by simp)]
  --> ⊢ (-1) ^ (0 0 + 0 1 + 0 2) * √(π / (a + b)) ^ 3 * ∫ (x_1 : Space), coulK.K (x_1 - y) * hermiteGauss (a * b / (a + b)) (0 + 0) (x - x_1) = √(π / (a + b)) ^ 3 * (2 * π / (a * b / (a + b)) * 1) * hermiteCoulomb 0 (a * b / (a + b)) 0 (x - y)
  simp only [coulK, hermiteGauss_coulomb (show 0 < a * b / (a + b) by positivity)]
  --> ⊢ … * (2 * π / (a * b / (a + b)) * hermiteCoulomb 0 (a * b / (a + b)) (0 + 0) (x - y)) = …
  simp [mul_assoc]
theorem coul_win {b : ℝ} (hb : 0 < b) (u : TF) (x : Space) : JJ coulK u (win b x) = evol b * ∫ y, u y * (eK 1 (1 / b)).K (x - y) := by
  rw [JJ_def, ← integral_const_mul]
  --> ⊢ ∫ (x_1 : Space) (y : Space), ↑u x_1 * ↑(win b x) y * coulK.K (x_1 - y) = ∫ (a : Space), evol b * (↑u a * (eK 1 (1 / b)).K (x - a))
  congr 1; ext y
  --> y : Space
  --> ⊢ ∫ (y_1 : Space), ↑u y * ↑(win b x) y_1 * coulK.K (y - y_1) = evol b * (↑u y * (eK 1 (1 / b)).K (x - y))
  simp only [coulK, win_herm hb, mul_assoc, integral_const_mul, mul_comm (hermiteGauss _ _ _), norm_sub_rev y, hermiteGauss_coulomb hb, eK1 hb, soft_herm hb]
  --> ⊢ ↑u y * (2 * π / b * hermiteCoulomb 0 b 0 (x - y)) = evol b * (↑u y * (2 * (√(b / π) * hermiteCoulomb 0 b 0 (x - y))))
  have h1 : √(π / b) * √(b / π) = 1 := by rw [← sqrt_mul (by positivity), sqrt_eq_one]; /-> ⊢ π / b * (b / π) = 1 -/ field_simp
  have h2 := sq_sqrt (show 0 ≤ π / b by positivity)
  --> h2 : √(π / b) ^ 2 = π / b
  unfold evol
  --> ⊢ … = √(π / b) ^ 3 * …
  linear_combination (-2 * u y * hermiteCoulomb 0 b 0 (x - y)) * (√(π / b) ^ 2 * h1 + h2)
theorem ip_win' {b : ℝ} (hb : 0 < b) (u : TF) (x : Space) : ip u (win b x) = ∫ y, u y * (eK 0 b).K (x - y) := by
  simp only [ip_def, win_f hb, eK0 hb.le, norm_sub_rev x]

theorem bounded0 {b : ℝ} (hb : 0 < b) : Bounded (eK 0 b).K := by
  rw [funext (eK0 hb.le)]
  --> ⊢ Bounded fun x => rexp (-b * ‖x‖ ^ 2)
  exact ⟨by fun_prop, 1, fun x => by rw [norm_eq_abs, abs_exp, exp_le_one_iff, neg_mul, neg_nonpos]; /-> x : Space  ⊢ 0 ≤ b * ‖x‖ ^ 2 -/ positivity⟩
theorem bounded1 {b : ℝ} (hb : 0 < b) : Bounded (eK 1 (1 / b)).K := by
  rw [funext (eK1 hb)]; /-> ⊢ Bounded fun x => softCoulomb √b ‖x‖ -/ exact ⟨by fun_prop, _, fun x => abs_softCoulomb_le (sqrt_nonneg _) _⟩
theorem bounded_int {X : Type} [MeasureSpace X] [SFinite (volume : Measure X)] {k : Space → X → ℝ} (h : Bounded fun p : Space × X => k p.1 p.2)
    {u : X → ℝ} (hu : Integrable u) : Bounded fun x => ∫ y, u y * k x y := by
  obtain ⟨m, C, hC⟩ := h
  --> m : Measurable fun p => k p.1 p.2;  C : ℝ;  hC : ∀ (x : Space × X), ‖k x.1 x.2‖ ≤ C
  refine ⟨?_, ∫ y, ‖u y‖ * C, fun x => norm_integral_le_of_norm_le (hu.norm.mul_const C) (.of_forall fun y => by rw [norm_mul]; gcongr; /-> x : Space;  y : X  ⊢ ‖k x y‖ ≤ C -/ exact hC (x, y))⟩
  --> ⊢ Measurable fun x => ∫ (y : X), u y * k x y
  rw [funext fun x => integral_congr_ae (hu.1.ae_eq_mk.mono fun y h => congrArg (· * k x y) h)]
  --> ⊢ Measurable fun x => ∫ (a : X), AEStronglyMeasurable.mk u ⋯ a * k x a
  exact ((hu.1.measurable_mk.comp measurable_snd).mul m).stronglyMeasurable.integral_prod_right'.measurable
theorem bounded_y {b : ℝ} (hb : 0 < b) (u : TF) : Bounded fun x => ip u (win b x) := by
  simp only [ip_win' hb]; /-> ⊢ Bounded fun x => ∫ (y : Space), ↑u y * (eK 0 b).K (x - y) -/ exact bounded_int ((bounded0 hb).comp (e := fun p : Space × Space => p.1 - p.2) (by fun_prop)) u.integrable

theorem has1_JJ {K : Ker} (hK : Bounded K.K) {F ρ : TF} {y : Space → ℝ} (hy : Bounded y) (e : ∀ z, ρ z = y z * F z) (u : TF) :
    Has1 F (fun z => y z * ∫ x, u x * K.K (z - x)) (JJ K ρ u) :=
  ⟨hy.mul (bounded_int (hK.comp (e := fun p : Space × Space => p.1 - p.2) (by fun_prop)) u.integrable), by
    --> ⊢ ∫ (z : Space), (fun z => y z * ∫ (x : Space), ↑u x * K.K (z - x)) z * ↑F z = ((JJ K) ρ) u
    simp only [JJ_def, mul_assoc (ρ _), integral_const_mul]; /-> ⊢ ∫ (z : Space), (y z * ∫ (x : Space), ↑u x * K.K (z - x)) * ↑F z = ∫ (x : Space), ↑ρ x * ∫ (a : Space), ↑u a * K.K (x - a) -/ simp only [e, mul_right_comm _ (F _)]⟩
theorem has2_JJ {K : Ker} (hK : Bounded K.K) {F G ρ σ : TF} {y v : Space → ℝ} (hy : Bounded y) (hv : Bounded v) (e : ∀ z, ρ z = y z * F z)
    (f : ∀ z, σ z = v z * G z) : Has2 F G (fun z w => K.K (z - w) * (y z * v w)) (JJ K ρ σ) :=
  ⟨(hK.comp (by fun_prop)).mul ((hy.comp measurable_fst).mul (hv.comp measurable_snd)), by
    --> ⊢ ∫ (p : Space × Space), (fun z w => K.K (z - w) * (y z * v w)) p.1 p.2 * (↑F p.1 * ↑G p.2) = ((JJ K) ρ) σ
    rw [JJ_def, K.prod]; congr 1; ext p; rw [e, f]; /-> p : Space × Space  ⊢ … = K.K (p.1 - p.2) * (y p.1 * ↑F p.1 * (v p.2 * ↑G p.2)) -/ ring⟩
theorem Has1.congr {F ℓ ℓ' r r'} (h : Has1 F ℓ r) (e : ∀ z, ℓ' z = ℓ z) (f : r' = r) : Has1 F ℓ' r' := funext e ▸ f ▸ h
theorem Has2.congr {F G k k' r r'} (h : Has2 F G k r) (e : ∀ z w, k' z w = k z w) (f : r' = r) : Has2 F G k' r' := funext₂ e ▸ f ▸ h
theorem Has2.swap {F G k r} (h : Has2 F G k r) : Has2 G F (fun z w => k w z) r :=
  ⟨h.1.comp measurable_swap, by
    --> ⊢ ∫ (p : Space × Space), (fun z w => k w z) p.1 p.2 * (G p.1 * F p.2) = r
    rw [← h.2]; refine (integral_prod_swap _).symm.trans ?_
    --> ⊢ ∫ (z : Space × Space), (fun z w => k w z) z.swap.1 z.swap.2 * (G z.swap.1 * F z.swap.2) ∂volume.prod volume = ∫ (p : Space × Space), k p.1 p.2 * (F p.1 * G p.2)
    simp only [Prod.fst_swap, Prod.snd_swap, mul_comm (G _)]; /-> ⊢ ∫ (z : Space × Space), k z.1 z.2 * (F z.1 * G z.2) ∂volume.prod volume = … -/ rfl⟩

def ecg (m : ℕ) : PF := .of (fun y => enorm m * exp (-egg m * ‖y 0 - y 1‖ ^ 2) *
    (tens (pf (etype m) (eaa m) (ecz m)) (pf 0 (eaa m) (ecz m)) + tens (pf 0 (eaa m) (ecz m)) (pf (etype m) (eaa m) (ecz m))) y)
  ((PF.rapid _).slow_mul ((((Tempered.apply 0).sub (Tempered.apply 1)).gaussian (egg_pos m).le).slow.const_mul _))
def eperp (m : ℕ) : PF := ecg m - ∑ p ∈ range lbn, ∑ q ∈ range lbn, eSe m p q • tens (phi p) (phi q)
/-- The overlap of `u` with the window of the pair function `m` at `z`. -/
def ey (m : ℕ) (u : TF) (z : Space) : ℝ := ip u (win (ebe m) z)

section
variable (G : Gs.Facts)
include G

theorem small_facts {t} (ht : t < 3) : gpl t = (if t = 1 then 1 else 0) + (if t = 2 then 1 else 0) ∧ gpclass t = t ∧
    ∀ x, hom t x = x 0 ^ (if t = 1 then 1 else 0) * x 1 ^ (if t = 2 then 1 else 0) := by
  obtain ⟨-, -, -, -, h1, h2⟩ := G.2.2.2.2.2.1 t (by omega)
  --> h1 : gpl t = gtd t;  h2 : gpclass t = t % 4
  interval_cases t <;> simp [h1, h2, G.2.2.2.2.2.2.1, hom_zero G, hom_one G, hom_two G]

theorem ecg_int (m) (y : Config 2) : ∫ z, win (ebe m) z (y 0) * win (ebe m) z (y 1) * eF m z = ecg m y := by
  have hb := ebe_pos m
  --> hb : 0 < ebe m
  have ha := eal_pos m
  --> ha : 0 < eal m
  have ht := etype_lt m
  --> ht : etype m < 3
  have e (z) : win (ebe m) z (y 0) * win (ebe m) z (y 1) * eF m z =
      exp (-(ebe m / 2) * ‖y 0 - y 1‖ ^ 2) * (eF m z * win (2 * ebe m) ((2⁻¹ : ℝ) • (y 0 + y 1)) z) := by
    rw [win_f hb, win_f hb, win_f (by positivity), mul_comm, mul_left_comm (exp _), ← exp_add, ← exp_add]
    --> ⊢ ↑(eF m) z * rexp (-ebe m * ‖y 0 - z‖ ^ 2 + -ebe m * ‖y 1 - z‖ ^ 2) = ↑(eF m) z * rexp (-(ebe m / 2) * ‖y 0 - y 1‖ ^ 2 + -(2 * ebe m) * ‖z - 2⁻¹ • (y 0 + y 1)‖ ^ 2)
    congr 2; simp only [nsq, PiLp.sub_apply, PiLp.add_apply, PiLp.smul_apply, smul_eq_mul]; ring
  simp only [e]
  --> ⊢ ∫ (z : Space), rexp (-(ebe m / 2) * ‖y 0 - y 1‖ ^ 2) * (↑(eF m) z * ↑(win (2 * ebe m) (2⁻¹ • (y 0 + y 1))) z) = ↑(ecg m) y
  rw [integral_const_mul, ← ip_def, eF, smooth_pf G (by omega) ha (by positivity), pf_small_f G (by omega) (by positivity)]
  --> ⊢ … * (√(π / (eal m + 2 * ebe m)) ^ 3 * (2 * ebe m / (eal m + 2 * ebe m)) ^ gpl (etype m) * (hom (etype m) (2⁻¹ • (y 0 + y 1)) * gs (eal m * (2 * ebe m) / (eal m + 2 * ebe m)) (ecz m) (2⁻¹ • (y 0 + y 1)))) = ↑(ecg m) y
  have h1 : hom (etype m) ((2⁻¹ : ℝ) • (y 0 + y 1)) = (hom (etype m) (y 0) + hom (etype m) (y 1)) / 2 := by
    generalize etype m = t at ht
    --> t : ℕ;  ht : t < 3  ⊢ hom t (2⁻¹ • (y 0 + y 1)) = (hom t (y 0) + hom t (y 1)) / 2
    interval_cases t <;> simp [hom_zero G, hom_one G, hom_two G] <;> ring
  have h2 : exp (-(ebe m / 2) * ‖y 0 - y 1‖ ^ 2) * gs (eal m * (2 * ebe m) / (eal m + 2 * ebe m)) (ecz m) ((2⁻¹ : ℝ) • (y 0 + y 1)) =
      exp (-egg m * ‖y 0 - y 1‖ ^ 2) * gs (eaa m) (ecz m) (y 0) * gs (eaa m) (ecz m) (y 1) := by
    simp only [gs_eq, ← exp_add, nsq, PiLp.sub_apply, PiLp.add_apply, PiLp.smul_apply, smul_eq_mul, eaa, egg]
    congr 1; field_simp; ring
  simp only [ecg, PF.of_f, PF.add_f, tens_f, pf_small_f G (show etype m < 7 by omega) (eaa_pos m),
    pf_small_f G (show 0 < 7 by omega) (eaa_pos m), hom_zero G, h1, Numerics.enorm, esmooth, evol]
  --> ⊢ … * (… * ((hom (etype m) (y 0) + hom (etype m) (y 1)) / 2 * …)) = √(π / (eal m + 2 * ebe m)) ^ 3 * (2 * ebe m / (eal m + 2 * ebe m)) ^ gpl (etype m) / 2 * rexp (-egg m * ‖y 0 - y 1‖ ^ 2) * (hom (etype m) (y 0) * gs (eaa m) (ecz m) (y 0) * (1 * gs (eaa m) (ecz m) (y 1)) + 1 * gs (eaa m) (ecz m) (y 0) * (hom (etype m) (y 1) * gs (eaa m) (ecz m) (y 1)))
  linear_combination √(π / (eal m + 2 * ebe m)) ^ 3 * (2 * ebe m / (eal m + 2 * ebe m)) ^ gpl (etype m) * ((hom (etype m) (y 0) + hom (etype m) (y 1)) / 2) * h2

theorem has_ecg (S : St) (s t f m) : Has1 (eF m) (fun z => S.R2 s t f (tens (win (ebe m) z) (win (ebe m) z))) (S.R2 s t f (ecg m)) := by
  have B : Bounded fun p : Space × Config 2 => win (ebe m) p.1 (p.2 0) * win (ebe m) p.1 (p.2 1) := by
    simp only [win_f (ebe_pos m), ← eK0 (ebe_pos m).le]
    --> ⊢ Bounded fun p => (eK 0 (ebe m)).K (p.2 0 - p.1) * (eK 0 (ebe m)).K (p.2 1 - p.1)
    exact ((bounded0 (ebe_pos m)).comp (by fun_prop)).mul ((bounded0 (ebe_pos m)).comp (by fun_prop))
  simp only [St.R2_def, tens_f, ← ecg_int G]
  --> ⊢ Has1 (↑(eF m)) (fun z => ∫ (y : Config 2), ↑(win (ebe m) z) (y 0) * ↑(win (ebe m) z) (y 1) * S.rep s t f y) (∫ (y : Config 2), (∫ (z : Space), ↑(win (ebe m) z) (y 0) * ↑(win (ebe m) z) (y 1) * ↑(eF m) z) * S.rep s t f y)
  constructor
  --> ⊢ Bounded fun z => ∫ (y : Config 2), ↑(win (ebe m) z) (y 0) * ↑(win (ebe m) z) (y 1) * S.rep s t f y
  · simp only [mul_comm _ (S.rep _ _ _ _)]; /-> ⊢ Bounded fun z => ∫ (y : Config 2), S.rep s t f y * (↑(win (ebe m) z) (y 0) * ↑(win (ebe m) z) (y 1)) -/ exact bounded_int B (S.rep_integrable s t f)
  --> ⊢ ∫ (z : Space), … z * ↑(eF m) z = ∫ (y : Config 2), …
  simp only [← integral_mul_const, mul_right_comm _ (S.rep _ _ _ _)]
  --> ⊢ ∫ (z : Space) (a : Config 2), ↑(win (ebe m) z) (a 0) * ↑(win (ebe m) z) (a 1) * ↑(eF m) z * S.rep s t f a = ∫ (y : Config 2) (a : Space), ↑(win (ebe m) a) (y 0) * ↑(win (ebe m) a) (y 1) * ↑(eF m) a * S.rep s t f y
  simp only [mul_assoc _ (eF m _)]
  --> ⊢ ∫ (z : Space) (a : Config 2), … * (↑(eF m) z * S.rep s t f a) = ∫ (y : Config 2) (a : Space), … * (↑(eF m) a * S.rep s t f y)
  refine integral_integral_swap ?_
  --> ⊢ Integrable (Function.uncurry fun z a => …) (volume.prod volume)
  exact St.bounded_mul B ((eF m).integrable.mul_prod (S.rep_integrable s t f))

theorem has_tot (m k) : Has2 (eF m) (eF k) (fun z w => (eK 1 (1 / ered (ebe m) (ebe k))).K (z - w) * (eK 0 (ered (ebe m) (ebe k))).K (z - w)) (eTot m k) := by
  have hf := ered_pos (ebe_pos m) (ebe_pos k)
  --> hf : 0 < ered (ebe m) (ebe k)
  have hr := ered_pos (eal_pos m) (eal_pos k)
  --> hr : 0 < ered (eal m) (eal k)
  simp only [eTot]
  generalize ered (ebe m) (ebe k) = f at *
  --> f : ℝ;  hf : 0 < f  ⊢ (long)
  have B := (bounded1 hf).mul (bounded0 hf)
  --> B : Bounded fun x => (eK 1 (1 / f)).K x * (eK 0 f).K x  ⊢ (long)
  let K : Ker := ⟨_, (Slow.of_bounded B.1 _ B.2.choose_spec).weight, fun x y => by simp only [(eK _ _).even x y]⟩
  refine (has2_JJ (K := K) (ρ := eF m) (σ := eF k) B (.const 1) (.const 1) (by simp) (by simp)).congr (by simp [K]) ?_
  have D1 (p x : ℝ) : D 1 p x = -2 * p * x * exp (-p * x ^ 2) := by simp [D_succ 0, D_zero, mul_assoc]
  have D2 (p x : ℝ) : D 2 p x = (4 * p ^ 2 * x ^ 2 - 2 * p) * exp (-p * x ^ 2) := by rw [D_succ 1, D1, D_zero]; push_cast; /-> ⊢ -2 * p * (x * (-2 * p * x * rexp (-p * x ^ 2)) + 1 * rexp (-p * x ^ 2)) = … -/ ring
  have e (m) : eF m = (if etype m = 0 then 1 else 1 / (2 * eal m)) • herm (eal m) (ecz m) (if etype m = 1 then 1 else 0) (if etype m = 2 then 1 else 0) 0 := by
    have ht := etype_lt m
    --> ht : etype m < 3
    have ha := eal_pos m
    --> ha : 0 < eal m
    ext x
    --> x : Space  ⊢ ↑(eF m) x = ↑(… • …) x
    simp only [eF, pf_small_f G (show etype m < 7 by omega) ha, (small_facts G ht).2.2, TF.smul_f, herm_f ha, hermiteGauss_eq_prod, Fin.prod_univ_three,
      Matrix.cons_val, PiLp.sub_apply, ax0, ax1, ax2, gs_eq, mul_add (-_), exp_add, ← neg_sub (x 2)]
    --> ⊢ ((x.ofLp 0 ^ if etype m = 1 then 1 else 0) * x.ofLp 1 ^ if etype m = 2 then 1 else 0) * rexp (-eal m * (x.ofLp 0 ^ 2 + x.ofLp 1 ^ 2 + (x.ofLp 2 - ecz m) ^ 2)) = … * (D (if etype m = 1 then 1 else 0) (eal m) (0 - x.ofLp 0) * D (if etype m = 2 then 1 else 0) (eal m) (0 - x.ofLp 1) * D 0 (eal m) (-(x.ofLp 2 - ecz m)))
    generalize etype m = t at ht
    --> t : ℕ;  ht : t < 3
    --> ⊢ ((x.ofLp 0 ^ if t = 1 then 1 else 0) * x.ofLp 1 ^ if t = 2 then 1 else 0) * … = (if t = 0 then 1 else 1 / (2 * eal m)) * (D (if t = 1 then 1 else 0) (eal m) (0 - x.ofLp 0) * D (if t = 2 then 1 else 0) (eal m) (0 - x.ofLp 1) * D 0 (eal m) (-(x.ofLp 2 - ecz m)))
    interval_cases t <;> simp only [Nat.reduceEqDiff, ↓reduceIte, D_zero, D1, zero_sub, neg_sq, one_ne_zero, zero_ne_one, OfNat.ofNat_ne_zero, OfNat.zero_ne_ofNat] <;> field_simp <;>
      simp only [mul_assoc, ← exp_add] <;> ring_nf
  rw [e m, e k]; linexp
  rw [JJ_herm _ (eal_pos m) (eal_pos k), show eal m * eal k / (eal m + eal k) = ered (eal m) (eal k) from rfl]
  have sg : (if etype k = 0 then 1 else -1 / (2 * eal k)) = (if etype k = 0 then 1 else 1 / (2 * eal k)) *
      (-1 : ℝ) ^ ((if etype k = 1 then 1 else 0) + (if etype k = 2 then 1 else 0) + 0) := by
    have := etype_lt k
    --> this : etype k < 3
    generalize etype k = t at this
    --> t : ℕ;  this : t < 3
    --> ⊢ (if t = 0 then 1 else -1 / (2 * eal k)) = (if t = 0 then 1 else 1 / (2 * eal k)) * (-1) ^ (((if t = 1 then 1 else 0) + if t = 2 then 1 else 0) + 0)
    interval_cases t <;> simp <;> ring
  have tu : (if etype m = 1 then 1 else 0) + (if etype k = 1 then 1 else 0) + ((if etype m = 2 then 1 else 0) + if etype k = 2 then 1 else 0) ≤ 2 := by
    split_ifs <;> omega
  generalize ((if etype m = 1 then 1 else 0) + if etype k = 1 then 1 else 0) = t at *
  --> t : ℕ;  tu : t + ((if etype m = 2 then 1 else 0) + if etype k = 2 then 1 else 0) ≤ 2  ⊢ (long)
  generalize ((if etype m = 2 then 1 else 0) + if etype k = 2 then 1 else 0) = u at *
  --> u : ℕ;  tu : t + u ≤ 2  ⊢ (long)
  generalize ered (eal m) (eal k) = r at *
  --> r : ℝ;  hr : 0 < r  ⊢ (long)
  have hq : 0 < r + f := by positivity
  have pt (x : Space) : K.K (x - ax (ecz k)) * hermiteGauss r ![t, u, 0 + 0] (ax (ecz m) - x) =
      gkk r (ecz m) f (ecz k) * (r / (r + f)) ^ (t + u) * (softCoulomb √f ‖x - ax (ecz k)‖ * hermiteGauss (r + f) ![t, u, 0] (ax ((r * ecz m + f * ecz k) / (r + f)) - x)) +
      gkk r (ecz m) f (ecz k) * (if t = 2 ∨ u = 2 then 2 * r * r / (r + f) - 2 * r else 0) *
        (softCoulomb √f ‖x - ax (ecz k)‖ * hermiteGauss (r + f) ![0, 0, 0] (ax ((r * ecz m + f * ecz k) / (r + f)) - x)) := by
    have g := gs_mul hr.le hf.le (ecz m) (ecz k) x
    --> g : gs r (ecz m) x * gs f (ecz k) x = gkk r (ecz m) f (ecz k) * gs (r + f) ((r * ecz m + f * ecz k) / (r + f)) x
    have d0 (p x : ℝ) : qm_gauss_derivative 0 p x = 1 := by rw [qm_gauss_derivative]; /-> ⊢ (if 0 = 0 then 1 else -2 * p * if 0 = 1 then x else x * qm_gauss_derivative (0 - 1) p x + ↑(0 - 1) * qm_gauss_derivative (0 - 2) p x) = 1 -/ simp
    have d1 (p x : ℝ) : qm_gauss_derivative 1 p x = -2 * p * x := by rw [qm_gauss_derivative]; /-> ⊢ (if 1 = 0 then 1 else -2 * p * if 1 = 1 then x else x * qm_gauss_derivative (1 - 1) p x + ↑(1 - 1) * qm_gauss_derivative (1 - 2) p x) = -2 * p * x -/ simp
    have d2 (p x : ℝ) : qm_gauss_derivative 2 p x = 4 * p ^ 2 * x ^ 2 - 2 * p := by rw [qm_gauss_derivative]; norm_num [d0, d1]; /-> ⊢ -(2 * p * (-(x * (2 * p * x)) + 1)) = 4 * p ^ 2 * x ^ 2 - 2 * p -/ ring
    have h (a b : ℝ) : qm_gauss_derivative t r a * qm_gauss_derivative u r b = (r / (r + f)) ^ (t + u) *
        (qm_gauss_derivative t (r + f) a * qm_gauss_derivative u (r + f) b) + if t = 2 ∨ u = 2 then 2 * r * r / (r + f) - 2 * r else 0 := by
      have : t ≤ 2 := by omega
      have : u ≤ 2 - t := by omega
      interval_cases t <;> interval_cases u <;> simp [d0, d1, d2] <;> field_simp <;> ring
    simp only [K, eK0 hf.le, eK1 hf, hermiteGauss, Fin.prod_univ_three, Matrix.cons_val, PiLp.sub_apply, ax0, ax1, add_zero, d0, h, norm_sub_rev (ax _) x]
    unfold gs at g
    --> g : rexp (-r * ‖x - ax (ecz m)‖ ^ 2) * rexp (-f * ‖x - ax (ecz k)‖ ^ 2) = gkk r (ecz m) f (ecz k) * rexp (-(r + f) * ‖x - ax ((r * ecz m + f * ecz k) / (r + f))‖ ^ 2)
    --> ⊢ (long)
    generalize ite (t = 2 ∨ u = 2) _ (0 : ℝ) = c
    --> c : ℝ  ⊢ (long)
    linear_combination softCoulomb √f ‖x - ax (ecz k)‖ * ((r / (r + f)) ^ (t + u) * (qm_gauss_derivative t (r + f) (0 - x 0) * qm_gauss_derivative u (r + f) (0 - x 1)) + c) * g
  have I (l P) : Integrable fun x => softCoulomb √f ‖x - ax (ecz k)‖ * hermiteGauss (r + f) l (P - x) :=
    ((weight_soft (by fun_prop)).mul_rapid (HermiteGaussian.rapid hq)).integrable
  simp only [pt]
  rw [integral_add ((I _ _).const_mul _) ((I _ _).const_mul _), sg]
  simp only [integral_const_mul, hermiteGauss_softCoulomb hq (sqrt_nonneg f), sq_sqrt hf.le, hermiteCoulomb_eq, Matrix.cons_val, PiLp.sub_apply, ax0, ax1, ax2, sub_self, evol]
  ring

variable (H : Eri.Facts)
include H

theorem eMee_eq (m k) : OM lbK (ecg m) (ecg k) = eMee m k := by
  have hx := (add_pos (egg_pos m) (egg_pos k)).le
  --> hx : 0 ≤ egg m + egg k
  have hp := add_pos (eaa_pos m) (eaa_pos k)
  --> hp : 0 < eaa m + eaa k
  have T {p q r s} (h1 : p < 3) (h2 : q < 3) (h3 : r < 3) (h4 : s < 3) : eeterm m k p q r s = JJ (eK 2 (egg m + egg k))
      (mul (pf p (eaa m) (ecz m)) (pf q (eaa k) (ecz k))) (mul (pf r (eaa m) (ecz m)) (pf s (eaa k) (ecz k))) := by
    have l {p} (h : p < 3) := (G.2.2.2.2.1 p (by omega)).1
    --> l : ∀ {p : ℕ}, p < 3 → gpl p < 5
    have := l h1; have := l h2; have := l h3; have := l h4
    --> this✝² : gpl p < 5;  this✝¹ : gpl q < 5;  this✝ : gpl r < 5;  this : gpl s < 5
    rw [mul_pf H G (by omega) (by omega) (eaa_pos m) (eaa_pos k), mul_pf H G (by omega) (by omega) (eaa_pos m) (eaa_pos k)]
    --> ⊢ eeterm m k p q r s = ((JJ (eK 2 (egg m + egg k))) (hsum (eaa m + eaa k) ((eaa m * ecz m + eaa k * ecz k) / (eaa m + eaa k)) (hclass p q) (gpl p + gpl q) (hdens p (eaa m) (ecz m) q (eaa k) (ecz k)))) (hsum (eaa m + eaa k) ((eaa m * ecz m + eaa k * ecz k) / (eaa m + eaa k)) (hclass r s) (gpl r + gpl s) (hdens r (eaa m) (ecz m) s (eaa k) (ecz k)))
    generalize (eaa m * ecz m + eaa k * ecz k) / (eaa m + eaa k) = P
    --> P : ℝ
    --> ⊢ eeterm m k p q r s = ((JJ (eK 2 (egg m + egg k))) (hsum (eaa m + eaa k) P (hclass p q) (gpl p + gpl q) …)) (hsum (eaa m + eaa k) P (hclass r s) (gpl r + gpl s) …)
    obtain ⟨R, hR, e⟩ := erad_spec 2 hx hp hp P P
    --> R : ℕ → ℝ;  hR : Rad (eK 2 (egg m + egg k)) (eaa m + eaa k) (eaa m + eaa k) P P R
    --> e : ∀ (n l : ℕ), n ≤ l → erad 2 (egg m + egg k) (eaa m + eaa k) (eaa m + eaa k) (P - P) n l (etop 2 (egg m + egg k) (eaa m + eaa k) (eaa m + eaa k) (P - P) l) = R n
    simp only [eeterm]
    split
    --> h✝ : hclass r s = hclass p q  ⊢ (long)
    · rename_i h
      --> h : hclass r s = hclass p q  ⊢ (long)
      rw [h, JJ_hsum H hR (c := hclass p q) (xor_lt _ _) (by omega) _ _ _ (fun n => erad 2 (egg m + egg k) (eaa m + eaa k) (eaa m + eaa k) (P - P) n 0 0)
        (fun n _ => by rw [← e n n le_rfl]; simp [erad]) fun _ _ => rfl]
      simp only [RR, sub_self]
    --> h✝ : ¬hclass r s = hclass p q
    --> ⊢ 0 = ((JJ (eK 2 (egg m + egg k))) (hsum (eaa m + eaa k) P (hclass p q) (gpl p + gpl q) (hdens p (eaa m) (ecz m) q (eaa k) (ecz k)))) (hsum (eaa m + eaa k) P (hclass r s) (gpl r + gpl s) (hdens r (eaa m) (ecz m) s (eaa k) (ecz k)))
    · exact (JJ_hsum_ne H hR (xor_lt _ _) (xor_lt _ _) (by omega) (Ne.symm ‹_›) _ _).symm
  trans Numerics.enorm m * Numerics.enorm k * OM (eK 2 (egg m + egg k))
    (tens (pf (etype m) (eaa m) (ecz m)) (pf 0 (eaa m) (ecz m)) + tens (pf 0 (eaa m) (ecz m)) (pf (etype m) (eaa m) (ecz m)))
    (tens (pf (etype k) (eaa k) (ecz k)) (pf 0 (eaa k) (ecz k)) + tens (pf 0 (eaa k) (ecz k)) (pf (etype k) (eaa k) (ecz k)))
  --> ⊢ ((OM lbK) (ecg m)) (ecg k) = Numerics.enorm m * Numerics.enorm k * ((OM (eK 2 (egg m + egg k))) ((tens (pf (etype m) (eaa m) (ecz m))) (pf 0 (eaa m) (ecz m)) + (tens (pf 0 (eaa m) (ecz m))) (pf (etype m) (eaa m) (ecz m)))) ((tens (pf (etype k) (eaa k) (ecz k))) (pf 0 (eaa k) (ecz k)) + (tens (pf 0 (eaa k) (ecz k))) (pf (etype k) (eaa k) (ecz k)))
  · rw [OM_def, OM_def, ← integral_const_mul]
    --> ⊢ ∫ (y : Config 2), lbK.K (y 0 - y 1) * (↑(ecg m) y * ↑(ecg k) y) = ∫ (a : Config 2), Numerics.enorm m * Numerics.enorm k * ((eK 2 (egg m + egg k)).K (a 0 - a 1) * (↑… a * ↑… a))
    congr 1; ext y
    --> y : Config 2
    --> ⊢ … = Numerics.enorm m * Numerics.enorm k * ((eK 2 (egg m + egg k)).K (y 0 - y 1) * (… y * … y))
    simp only [ecg, PF.of_f, eK2 hx, neg_add, add_mul (-egg m), exp_add]; ring
  --> ⊢ Numerics.enorm m * Numerics.enorm k * ((OM (eK 2 (egg m + egg k))) ((tens (pf (etype m) (eaa m) (ecz m))) (pf 0 (eaa m) (ecz m)) + (tens (pf 0 (eaa m) (ecz m))) (pf (etype m) (eaa m) (ecz m)))) ((tens (pf (etype k) (eaa k) (ecz k))) (pf 0 (eaa k) (ecz k)) + (tens (pf 0 (eaa k) (ecz k))) (pf (etype k) (eaa k) (ecz k))) = eMee m k
  linexp
  simp only [OM_tens]
  rw [eMee, T (etype_lt m) (etype_lt k) (by omega) (by omega), T (etype_lt m) (by omega) (by omega) (etype_lt k),
    JJ_sym _ (mul (pf 0 _ _) (pf 0 _ _)), JJ_sym _ (mul (pf 0 _ _) (pf (etype k) _ _))]
  ring

variable (F : LbData.Facts) (E : Ecg.Facts)
include F

theorem edens_eq (k m) {i} (hi : i < lbn) : edens k m i = hsum (eP k m (esh i)) (eZ k m (esh i)) (ecl k m i) (edeg k m i) (eD k m i) := by
  have := ety_lt k m
  --> this : ety k m < 3
  rw [edens, mul_pf H G (by omega) (F.1 i hi).1 (ea1_pos ..) (ea2_pos ..), hsum_smul]; rfl

omit H in
theorem edeg_lt (k m) {i} (hi : i < lbn) : edeg k m i < 6 := by
  have := (G.2.2.2.2.1 _ (F.1 i hi).1).1
  --> this : gpl (gfp (lbao i)) < 5
  rw [edeg, (small_facts G (ety_lt k m)).1]; /-> ⊢ ((if ety k m = 1 then 1 else 0) + if ety k m = 2 then 1 else 0) + gpl (gfp (lbao i)) < 6 -/ split_ifs <;> omega

theorem epair_eq (w) {x : ℝ} (hx : 0 ≤ x) (m k l) {i j} (hi : i < lbn) (hj : j < lbn) (c : k ≠ 0 → exx w m = x ∧ 1 + w / 2 = k ∧ w / 2 * 3 = l) : epair w x m k i l j = JJ (eK w x) (edens k m i) (edens l m j) := by
  obtain ⟨R, hR, e⟩ := erad_spec w hx (eP_pos k m (esh i)) (eP_pos l m (esh j)) (eZ k m (esh i)) (eZ l m (esh j))
  --> R : ℕ → ℝ;  hR : Rad (eK w x) (eP k m (esh i)) (eP l m (esh j)) (eZ k m (esh i)) (eZ l m (esh j)) R
  --> e : ∀ (n l_1 : ℕ), n ≤ l_1 → erad w x (eP k m (esh i)) (eP l m (esh j)) (eZ k m (esh i) - eZ l m (esh j)) n l_1 (etop w x (eP k m (esh i)) (eP l m (esh j)) (eZ k m (esh i) - eZ l m (esh j)) l_1) = R n
  have := edeg_lt G F k m hi
  --> this : edeg k m i < 6
  have := edeg_lt G F l m hj
  --> this : edeg l m j < 6
  rw [edens_eq G H F k m hi, edens_eq G H F l m hj, epair]
  --> ⊢ (if ecl l m j = ecl k m i then epair0 w x m k i l j else 0) = ((JJ (eK w x)) (hsum (eP k m (esh i)) (eZ k m (esh i)) (ecl k m i) (edeg k m i) (eD k m i))) (hsum (eP l m (esh j)) (eZ l m (esh j)) (ecl l m j) (edeg l m j) (eD l m j))
  split
  --> h✝ : ecl l m j = ecl k m i  ⊢ epair0 w x m k i l j = …
  · rename_i h
    --> h : ecl l m j = ecl k m i
    rw [h, JJ_hsum H hR (c := ecl k m i) (xor_lt _ _) (by omega) _ _ _ R (fun _ _ => rfl) fun _ _ => rfl]
    --> ⊢ epair0 w x m k i l j = ∑ g ∈ range (hcount (ecl k m i) (edeg k m i)), eD k m i g * ∑ h ∈ range (hcount (ecl k m i) (edeg l m j)), hsign (ecl k m i) h * eD l m j h * RR (eZ k m (esh i) - eZ l m (esh j)) R (hxt 0 (hadd (ecl k m i) g h)) (hxu 0 (hadd (ecl k m i) g h)) (hxv 0 (hadd (ecl k m i) g h))
    have g (n : ℕ) : (if k ≠ 0 ∧ n ≤ eL m (esh i) (esh j) then eRad w m (esh i) (esh j) n else R n) = R n :=
      ite_eq_right_iff.2 fun h => by rw [eRad, if_pos h.2, eTop, (c h.1).1, (c h.1).2.1, (c h.1).2.2, e n _ h.2]
    simp only [epair0, ecoef_eq, e _ _ le_rfl, g, RR]
  --> h✝ : ¬ecl l m j = ecl k m i
  --> ⊢ 0 = ((JJ (eK w x)) (hsum (eP k m (esh i)) (eZ k m (esh i)) (ecl k m i) (edeg k m i) (eD k m i))) (hsum (eP l m (esh j)) (eZ l m (esh j)) (ecl l m j) (edeg l m j) (eD l m j))
  · exact (JJ_hsum_ne H hR (xor_lt _ _) (xor_lt _ _) (by omega) (Ne.symm ‹_›) _ _).symm

include E
omit H in
theorem edens_spec (m) {i} (hi : i < lbn) : edens 0 m i = lbchi i ∧ (∀ z, edens 1 m i z = ey m (lbchi i) z * eF m z) ∧
    edens 2 m i = mul (pf (etype m) (eaa m) (ecz m)) (lbchi i) ∧ edens 3 m i = mul (pf 0 (eaa m) (ecz m)) (lbchi i) := by
  have ha := gsa_pos (gfs (lbao i))
  --> ha : 0 < gsa (gfs (lbao i))
  refine ⟨?_, fun z => ?_, by simp [edens, ety, ea1, ea2, ez1, (E.1 i hi).1, lbchi, bf], by simp [edens, ety, ea1, ea2, ez1, (E.1 i hi).1, lbchi, bf]⟩
  --> ⊢ edens 0 m i = lbchi i
  · simp only [edens, ety, ea1, ea2, ez1, (E.1 i hi).1, lbchi, bf, zero_ne_one, OfNat.zero_ne_ofNat, or_self, ↓reduceIte, mul_one]
    --> ⊢ gfn (lbao i) • (mul (pf 0 (gsa (gfs (lbao i)) / 2) (gsz (gfs (lbao i))))) (pf (gfp (lbao i)) (gsa (gfs (lbao i)) / 2) (gsz (gfs (lbao i)))) = gfn (lbao i) • pf (gfp (lbao i)) (gsa (gfs (lbao i))) (gsz (gfs (lbao i)))
    congr 1; ext x
    --> x : Space  ⊢ ↑(… …) x = ↑(pf (gfp (lbao i)) (gsa (gfs (lbao i))) (gsz (gfs (lbao i)))) x
    rw [mul_f, pf_small_f G (by omega) (half_pos ha), hom_zero G]
    --> ⊢ 1 * gs (gsa (gfs (lbao i)) / 2) (gsz (gfs (lbao i))) x * ↑… x = …
    have e (a z : ℝ) : gs a z x = gs (a / 2) z x * gs (a / 2) z x := by simp only [gs, ← exp_add]; /-> ⊢ rexp (-a * ‖x - ax z‖ ^ 2) = rexp (-(a / 2) * ‖x - ax z‖ ^ 2 + -(a / 2) * ‖x - ax z‖ ^ 2) -/ ring_nf
    simp only [pf, TF.sum_f, TF.smul_f, tg_f ha, tg_f (half_pos ha), mul_sum]
    --> ⊢ ∑ i_1 ∈ range (gpn (gfp (lbao i))), … * (gpc (gfp (lbao i)) i_1 * (hom (gpt (gfp (lbao i)) i_1) x * ((x.ofLp 2 - gsz (gfs (lbao i))) ^ gpk (gfp (lbao i)) i_1 * gs (gsa (gfs (lbao i)) / 2) (gsz (gfs (lbao i))) x))) = ∑ i_1 ∈ range (gpn (gfp (lbao i))), gpc (gfp (lbao i)) i_1 * (hom (gpt (gfp (lbao i)) i_1) x * ((x.ofLp 2 - gsz (gfs (lbao i))) ^ gpk (gfp (lbao i)) i_1 * gs (gsa (gfs (lbao i))) (gsz (gfs (lbao i))) x))
    rw [e (gsa _)]; /-> ⊢ … = ∑ i_1 ∈ range (gpn (gfp (lbao i))), gpc (gfp (lbao i)) i_1 * (hom (gpt (gfp (lbao i)) i_1) x * (… * (gs (gsa (gfs (lbao i)) / 2) (gsz (gfs (lbao i))) x * gs (gsa (gfs (lbao i)) / 2) (gsz (gfs (lbao i))) x))) -/ sumeq
  --> z : Space  ⊢ ↑(edens 1 m i) z = ey m (lbchi i) z * ↑(eF m) z
  · simp only [ey, lbchi, bf]; linexp
    --> ⊢ ↑(edens 1 m i) z = gfn (lbao i) * (ip (pf (gfp (lbao i)) (gsa (gfs (lbao i))) (gsz (gfs (lbao i))))) (win (ebe m) z) * ↑(eF m) z
    rw [smooth_pf G (F.1 i hi).1 ha (ebe_pos m)]
    --> ⊢ ↑(edens 1 m i) z = gfn (lbao i) * (√(π / (gsa (gfs (lbao i)) + ebe m)) ^ 3 * (ebe m / (gsa (gfs (lbao i)) + ebe m)) ^ gpl (gfp (lbao i)) * ↑(pf (gfp (lbao i)) (gsa (gfs (lbao i)) * ebe m / (gsa (gfs (lbao i)) + ebe m)) (gsz (gfs (lbao i)))) z) * ↑(eF m) z
    simp [edens, ety, ea1, ea2, ez1, (E.1 i hi).1, esmooth, evol, ered, eF]; /-> ⊢ gfn (lbao i) * (… * …) * (↑(pf (etype m) (eal m) (ecz m)) z * …) = gfn (lbao i) * (√(π / (gsa (gfs (lbao i)) + ebe m)) ^ 3 * (ebe m / (gsa (gfs (lbao i)) + ebe m)) ^ gpl (gfp (lbao i)) * ↑(pf (gfp (lbao i)) (gsa (gfs (lbao i)) * ebe m / (gsa (gfs (lbao i)) + ebe m)) (gsz (gfs (lbao i)))) z) * ↑(pf (etype m) (eal m) (ecz m)) z -/ ring

omit G H E in
theorem phi_block {p} (hp : p < lbn) : phi p = ∑ t ∈ range (lbcnt (lorb p)), lU p (lblo (lorb p) + t) • lbchi (lblo (lorb p) + t) :=
  lbmo_block F (lorb_lt F hp)

theorem has_Se (m) {p q} (hp : p < lbn) (hq : q < lbn) : Has1 (eF m) (fun z => ey m (phi p) z * ey m (phi q) z) (eSe m p q) ∧
    Has1 (eF m) (fun z => ey m (phi p) z * JJ coulK (phi q) (win (ebe m) z)) (eMO0 1 m p q) := by
  have hb := ebe_pos m
  --> hb : 0 < ebe m
  have key (B : TF →ₗ[ℝ] TF →ₗ[ℝ] ℝ) (w) (h : ∀ i < lbn, ∀ j < lbn, Has1 (eF m) (fun z => ey m (lbchi i) z * B (lbchi j) (win (ebe m) z)) (eAO w m i j)) :
      Has1 (eF m) (fun z => ey m (phi p) z * B (phi q) (win (ebe m) z)) (eMO0 w m p q) := by
    refine (Has1.sum fun s hs => (Has1.sum fun t ht => (h _ (lbblock F (lorb_lt F hp) hs).1 _ (lbblock F (lorb_lt F hq) ht).1).mul
      (lU q (lblo (lorb q) + t))).mul (lU p (lblo (lorb p) + s))).congr (fun z => ?_) rfl
    --> z : Space
    --> ⊢ … = ∑ i ∈ range (lbcnt (lorb p)), lU p (lblo (lorb p) + i) * ∑ i_1 ∈ range (lbcnt (lorb q)), lU q (lblo (lorb q) + i_1) * (ey m (lbchi (lblo (lorb p) + i)) z * (B (lbchi (lblo (lorb q) + i_1))) (win (ebe m) z))
    simp only [ey, phi_block F hp, phi_block F hq]; linexp
    --> ⊢ (∑ x ∈ range (lbcnt (lorb p)), lU p (lblo (lorb p) + x) * (ip (lbchi (lblo (lorb p) + x))) (win (ebe m) z)) * ∑ x ∈ range (lbcnt (lorb q)), lU q (lblo (lorb q) + x) * (B (lbchi (lblo (lorb q) + x))) (win (ebe m) z) = ∑ i ∈ range (lbcnt (lorb p)), lU p (lblo (lorb p) + i) * ∑ i_1 ∈ range (lbcnt (lorb q)), lU q (lblo (lorb q) + i_1) * ((ip (lbchi (lblo (lorb p) + i))) (win (ebe m) z) * …)
    simp only [sum_mul, mul_sum]; /-> ⊢ ∑ x ∈ range (lbcnt (lorb q)), ∑ i ∈ range (lbcnt (lorb p)), lU p (lblo (lorb p) + i) * … * (lU q (lblo (lorb q) + x) * (B (lbchi (lblo (lorb q) + x))) (win (ebe m) z)) = ∑ x ∈ range (lbcnt (lorb p)), ∑ i ∈ range (lbcnt (lorb q)), lU p (lblo (lorb p) + x) * (lU q (lblo (lorb q) + i) * ((ip (lbchi (lblo (lorb p) + x))) (win (ebe m) z) * (B (lbchi (lblo (lorb q) + i))) (win (ebe m) z))) -/ sumeq
  refine ⟨key ip 0 fun i hi j hj => ?_, key _ 1 fun i hi j hj => ?_⟩
  --> i : ℕ;  hi : i < lbn;  j : ℕ;  hj : j < lbn
  --> ⊢ Has1 (↑(eF m)) (fun z => ey m (lbchi i) z * (ip (lbchi j)) (win (ebe m) z)) (eAO 0 m i j)
  · exact (has1_JJ (bounded0 hb) (bounded_y hb _) (edens_spec G F E m hi).2.1 (lbchi j)).congr (fun z => by rw [ip_win' hb (lbchi j)]; /-> z : Space  ⊢ ey m (lbchi i) z * ∫ (y : Space), ↑(lbchi j) y * (eK 0 (ebe m)).K (z - y) = (ip (lbchi i)) (win (ebe m) z) * ∫ (x : Space), ↑(lbchi j) x * (eK 0 (ebe m)).K (z - x) -/ rfl)
      (by rw [eAO, if_pos rfl, epair_eq G H F _ hb.le _ _ _ hi hj (by simp [exx]), (edens_spec G F E m hj).1])
  --> i : ℕ;  hi : i < lbn;  j : ℕ;  hj : j < lbn
  --> ⊢ Has1 (↑(eF m)) (fun z => ey m (lbchi i) z * ((JJ coulK) (lbchi j)) (win (ebe m) z)) (eAO 1 m i j)
  · exact ((has1_JJ (bounded1 hb) (bounded_y hb _) (edens_spec G F E m hi).2.1 (lbchi j)).mul (evol (ebe m))).congr (fun z => by rw [coul_win hb, ey]; /-> z : Space  ⊢ (ip (lbchi i)) (win (ebe m) z) * (evol (ebe m) * ∫ (y : Space), ↑(lbchi j) y * (eK 1 (1 / ebe m)).K (z - y)) = evol (ebe m) * ((ip (lbchi i)) (win (ebe m) z) * ∫ (x : Space), ↑(lbchi j) x * (eK 1 (1 / ebe m)).K (z - x)) -/ ring)
      (by rw [eAO, if_neg one_ne_zero, if_pos rfl, epair_eq G H F _ (by positivity) _ _ _ hi hj (by simp [exx]), (edens_spec G F E m hj).1])

theorem eSe_sym (m) {p q} (hp : p < lbn) (hq : q < lbn) : eSe m p q = eSe m q p := by
  rw [← (has_Se G H F E m hp hq).1.2, ← (has_Se G H F E m hq hp).1.2]; /-> ⊢ ∫ (z : Space), (fun z => ey m (phi p) z * ey m (phi q) z) z * ↑(eF m) z = ∫ (z : Space), (fun z => ey m (phi q) z * ey m (phi p) z) z * ↑(eF m) z -/ simp only [mul_comm (ey m (phi p) _)]

theorem eMix_eq (m) {p q} (hp : p < lbn) (hq : q < lbn) : OM lbK (ecg m) (tens (phi p) (phi q)) = eMix m p q := by
  have hx := (egg_pos m).le
  --> hx : 0 ≤ egg m
  have T {p q} (hp : p < lbn) (hq : q < lbn) : JJ (eK 2 (egg m)) (mul (pf (etype m) (eaa m) (ecz m)) (phi p)) (mul (pf 0 (eaa m) (ecz m)) (phi q)) = eMO0 2 m p q := by
    rw [phi_block F hp]; linexp
    --> ⊢ ∑ x ∈ range (lbcnt (lorb p)), lU p (lblo (lorb p) + x) * ((JJ (eK 2 (egg m))) (… (lbchi (lblo (lorb p) + x)))) … = eMO0 2 m p q
    refine rc fun s hs => congrArg _ ?_
    --> s : ℕ;  hs : s < lbcnt (lorb p)
    --> ⊢ ((JJ (eK 2 (egg m))) (… (lbchi (lblo (lorb p) + s)))) … = eHalf 2 m q (lblo (lorb p) + s)
    rw [phi_block F hq]; linexp
    --> ⊢ ∑ x ∈ range (lbcnt (lorb q)), lU q (lblo (lorb q) + x) * … ((mul (pf 0 (eaa m) (ecz m))) (lbchi (lblo (lorb q) + x))) = eHalf 2 m q (lblo (lorb p) + s)
    refine rc fun t ht => congrArg _ ?_
    --> t : ℕ;  ht : t < lbcnt (lorb q)
    --> ⊢ … ((mul (pf 0 (eaa m) (ecz m))) (lbchi (lblo (lorb q) + t))) = eAO 2 m (lblo (lorb p) + s) (lblo (lorb q) + t)
    have hi := (lbblock F (lorb_lt F hp) hs).1
    --> hi : lblo (lorb p) + s < lbn
    have hj := (lbblock F (lorb_lt F hq) ht).1
    --> hj : lblo (lorb q) + t < lbn
    rw [eAO, if_neg (by omega), if_neg (by omega), epair_eq G H F _ hx _ _ _ hi hj (by simp [exx]), (edens_spec G F E m hi).2.2.1, (edens_spec G F E m hj).2.2.2]
  rw [eMix, ← T hp hq, ← T hq hp, JJ_sym _ (mul _ (phi q)), ← OM_tens, ← OM_tens, ← LinearMap.add_apply, ← map_add, OM_def, OM_def, ← integral_const_mul]
  --> ⊢ ∫ (y : Config 2), lbK.K (y 0 - y 1) * (↑(ecg m) y * ↑((tens (phi p)) (phi q)) y) = ∫ (a : Config 2), Numerics.enorm m * ((eK 2 (egg m)).K (a 0 - a 1) * (↑((tens (pf (etype m) (eaa m) (ecz m))) (pf 0 (eaa m) (ecz m)) + (tens (pf 0 (eaa m) (ecz m))) (pf (etype m) (eaa m) (ecz m))) a * ↑((tens (phi p)) (phi q)) a))
  congr 1; ext y
  --> y : Config 2
  --> ⊢ … = Numerics.enorm m * ((eK 2 (egg m)).K (y 0 - y 1) * (… y * ↑((tens (phi p)) (phi q)) y))
  simp only [ecg, PF.of_f, eK2 hx]; /-> ⊢ lbK.K (y 0 - y 1) * (Numerics.enorm m * rexp (-egg m * ‖y 0 - y 1‖ ^ 2) * … * ↑((tens (phi p)) (phi q)) y) = Numerics.enorm m * (lbK.K (y 0 - y 1) * rexp (-egg m * ‖y 0 - y 1‖ ^ 2) * (↑((tens (pf (etype m) (eaa m) (ecz m))) (pf 0 (eaa m) (ecz m)) + (tens (pf 0 (eaa m) (ecz m))) (pf (etype m) (eaa m) (ecz m))) y * ↑((tens (phi p)) (phi q)) y)) -/ ring

/-- The density `edens 1 m i`, smoothed, times the envelope of `k`. -/
def echain (m k i : ℕ) : TF := evol (eP 1 m (esh i) + ered (ebe m) (ebe k)) •
  mul (eF k) (hsum (ered (eP 1 m (esh i)) (ered (ebe m) (ebe k))) (eZ 1 m (esh i)) (ecl 1 m i) (edeg 1 m i) (eD 1 m i))

theorem ePass_eq {y m k} (hy : y < 3) (o : y = 2 ∨ k ≤ m) : ePass m k y = ∑ i ∈ range lbn, ∑ j ∈ range lbn, eW y i j *
    JJ (eK (if y = 0 then 0 else 1) (if y = 0 then ered (ebe m) (ebe k) else if y = 1 then 1 / ered (ebe m) (ebe k) else 1 / ebe k))
      (if y = 2 then echain m k i else edens 1 m i) (edens (if y = 2 then 0 else 1) k j) := by
  have hb := ebe_pos k
  --> hb : 0 < ebe k
  have hf := ered_pos (ebe_pos m) hb
  --> hf : 0 < ered (ebe m) (ebe k)
  obtain ⟨m1, m2, -⟩ := small_facts G (etype_lt m)
  --> m1 : gpl (etype m) = (if etype m = 1 then 1 else 0) + if etype m = 2 then 1 else 0
  --> m2 : gpclass (etype m) = etype m
  obtain ⟨k1, k2, k3⟩ := small_facts G (etype_lt k)
  --> k1 : gpl (etype k) = (if etype k = 1 then 1 else 0) + if etype k = 2 then 1 else 0
  --> k2 : gpclass (etype k) = etype k
  --> k3 : ∀ (x : Space), hom (etype k) x = (x.ofLp 0 ^ if etype k = 1 then 1 else 0) * x.ofLp 1 ^ if etype k = 2 then 1 else 0
  obtain ⟨z1, z2, -⟩ := small_facts G (t := 0) (by omega)
  --> z1 : gpl 0 = (if 0 = 1 then 1 else 0) + if 0 = 2 then 1 else 0;  z2 : gpclass 0 = 0
  have tm := etype_lt m
  --> tm : etype m < 3
  have tk := etype_lt k
  --> tk : etype k < 3
  have gk : gpl (etype k) ≤ 1 := by rw [k1]; /-> ⊢ ((if etype k = 1 then 1 else 0) + if etype k = 2 then 1 else 0) ≤ 1 -/ split_ifs <;> omega
  rw [ePass]; unfold epass
  rw [ecoef_eq]
  extract_lets f w x l X P Z L D E' N T G' Q R term
  --> f : ℝ;  w : ℕ;  x : ℝ;  l : ℕ;  X : ℕ → ℕ → ℕ → ℕ → ℝ;  P Z : ℕ → ℝ;  L : ℕ → ℕ;  D E' : ℕ → ℕ → ℝ
  --> N : ℕ → ℕ → ℕ;  T : ℕ → ℕ → ℝ;  G' : ℕ → ℕ → ℕ → ℝ;  Q : ℕ → ℕ → ℕ → ℝ → ℝ;  R : ℕ → ℕ → ℕ → ℝ
  --> term : ℕ → ℕ → ℕ → ℕ → ℕ → ℝ
  --> ⊢ (if etype m = etype k ∧ (y = 2 ∨ k ≤ m) then ∑ i ∈ range lbn, ∑ j ∈ range lbn, if eblk y i = eblk y j then eW y i j * term i j (ecl l k j) (esh i) (esh j) else 0 else 0) = …
  have hx : 0 ≤ x := by simp only [x, f]; /-> ⊢ 0 ≤ if y = 0 then ered (ebe m) (ebe k) else if y = 1 then 1 / ered (ebe m) (ebe k) else 1 / ebe k -/ positivity
  have hP (s) : 0 < P s := by have := eP_pos 1 m s; have := ered_pos this hf; have := eal_pos k; simp only [P, f]; /-> this✝¹ : 0 < eP 1 m s;  this✝ : 0 < ered (eP 1 m s) (ered (ebe m) (ebe k));  this : 0 < eal k  ⊢ 0 < if y = 2 then eal k + ered (eP 1 m s) (ered (ebe m) (ebe k)) else eP 1 m s -/ positivity
  have dens {i} (hi : i < lbn) : ∃ D' c, (if y = 2 then echain m k i else edens 1 m i) = hsum (P (esh i)) (Z (esh i)) c (L i) D' ∧ c < 4 ∧
      (c = ecl l k i ↔ etype m = etype k) ∧ (c = ecl l k i → ∀ h < hcount c (L i), D' h = D i h) := by
    have p4 := (G.2.2.2.2.1 _ (F.1 i hi).1).2.1
    --> p4 : gpclass (gfp (lbao i)) < 4
    by_cases h2 : y = 2
    swap
    --> h2 : ¬y = 2
    · refine ⟨eD 1 m i, ecl 1 m i, by simp only [P, Z, L, if_neg h2, edens_eq G H F 1 m hi], xor_lt _ _, ?_, fun e h hh => ?_⟩
      --> ⊢ ecl 1 m i = ecl l k i ↔ etype m = etype k
      · simp only [l, if_neg h2, ecl, ety, true_or, if_true, hclass, m2, k2, fxxor]; clear * - tm tk; /-> ⊢ (etype m + gpclass (gfp (lbao i))) % 2 + 2 * ((etype m / 2 + gpclass (gfp (lbao i)) / 2) % 2) = (etype k + gpclass (gfp (lbao i))) % 2 + 2 * ((etype k / 2 + gpclass (gfp (lbao i)) / 2) % 2) ↔ etype m = etype k -/ omega
      --> e : ecl 1 m i = ecl l k i;  h : ℕ;  hh : h < hcount (ecl 1 m i) (L i)  ⊢ eD 1 m i h = D i h
      · simp only [D, ← e, if_pos hh, if_neg h2]
    --> h2 : y = 2
    have hq := ered_pos (eP_pos 1 m (esh i)) hf
    --> hq : 0 < ered (eP 1 m (esh i)) (ered (ebe m) (ebe k))
    have d6 := edeg_lt G F 1 m hi
    --> d6 : edeg 1 m i < 6
    obtain ⟨c, hc⟩ : ∃ c, fxxor (etype k) (ecl 1 m i) = c := ⟨_, rfl⟩
    refine ⟨fun h => evol (eP 1 m (esh i) + f) * ∑ g ∈ range (hcount (ecl 1 m i) (edeg 1 m i)), eD 1 m i g *
      (X (esh i) 0 (hxt (ecl 1 m i) g) (hxt c h) * X (esh i) 1 (hxu (ecl 1 m i) g) (hxu c h) * X (esh i) 2 (hxv (ecl 1 m i) g) (hxv c h)),
      c, ?_, hc ▸ xor_lt _ _, ?_, fun e h hh => by simp only [D, ← e, if_pos hh, if_pos h2]⟩
    --> ⊢ … = hsum (P (esh i)) (Z (esh i)) c (L i) fun h => evol (eP 1 m (esh i) + f) * ∑ g ∈ range (hcount (ecl 1 m i) (edeg 1 m i)), eD 1 m i g * (X (esh i) 0 (hxt (ecl 1 m i) g) (hxt c h) * X (esh i) 1 (hxu (ecl 1 m i) g) (hxu c h) * X (esh i) 2 (hxv (ecl 1 m i) g) (hxv c h))
    · have e : eF k = gt (eal k) (ecz k) (if etype k = 1 then 1 else 0) (if etype k = 2 then 1 else 0) 0 := by
        ext x; /-> hx : 0 ≤ x✝;  x : Space  ⊢ ↑(eF k) x = ↑(gt (eal k) (ecz k) (if etype k = 1 then 1 else 0) (if etype k = 2 then 1 else 0) 0) x -/ rw [eF, pf_small_f G (by omega) (eal_pos k), k3, gt_f (eal_pos k), pow_zero, mul_one]
      simp only [P, Z, L, if_pos h2]
      --> ⊢ echain m k i = hsum (eal k + ered (eP 1 m (esh i)) f) ((eal k * ecz k + ered (eP 1 m (esh i)) f * eZ 1 m (esh i)) / (eal k + ered (eP 1 m (esh i)) f)) c (gpl (etype k) + edeg 1 m i) …
      rw [← hsum_smul, echain, e]
      --> ⊢ evol (eP 1 m (esh i) + ered (ebe m) (ebe k)) • (mul (gt (eal k) (ecz k) (if etype k = 1 then 1 else 0) (if etype k = 2 then 1 else 0) 0)) (hsum (ered (eP 1 m (esh i)) (ered (ebe m) (ebe k))) (eZ 1 m (esh i)) (ecl 1 m i) (edeg 1 m i) (eD 1 m i)) = evol (eP 1 m (esh i) + f) • hsum (eal k + ered (eP 1 m (esh i)) f) … c (gpl (etype k) + edeg 1 m i) fun h => …
      congr 1
      simp only [hsum, sum_smul]; linexp
      refine (pc2 fun g hg => ?_).symm
      --> g : ℕ;  hg : g ∈ range (hcount (ecl 1 m i) (edeg 1 m i))  ⊢ (long)
      obtain ⟨-, a1, a2⟩ := H.1 (ecl 1 m i) (xor_lt _ _) _ (by omega) g (mem_range.1 hg)
      --> a1 : hxt (ecl 1 m i) g + hxu (ecl 1 m i) g + hxv (ecl 1 m i) g ≤ edeg 1 m i
      --> a2 : hxt (ecl 1 m i) g % 2 + 2 * (hxu (ecl 1 m i) g % 2) = ecl 1 m i  ⊢ (long)
      rw [mul_herm H (eal_pos k) hq _ _ (c := c) (L := gpl (etype k) + edeg 1 m i) (by omega) (by omega)
        (by rw [← hc, fxxor]; clear * - a2 tk; split_ifs <;> omega), hsum_smul]
      have b : edeg 1 m i ≤ gpl (etype m) + esl (esh i) := Nat.add_le_add_left (E.1 i hi).2.1 _
      have b1 : hxt (ecl 1 m i) g ≤ gpl (etype m) + esl (esh i) ∧ hxu (ecl 1 m i) g ≤ gpl (etype m) + esl (esh i) ∧
        hxv (ecl 1 m i) g ≤ gpl (etype m) + esl (esh i) ∧ etype k ≠ 3 := by omega
      simp [hsum, X, h2, b1, f]
    --> ⊢ c = ecl l k i ↔ etype m = etype k
    · simp only [← hc, l, if_pos h2, ecl, ety, true_or, if_true, hclass, m2, zero_ne_one, OfNat.zero_ne_ofNat, or_self, if_false, z2]
      --> ⊢ fxxor (etype k) (fxxor (etype m) (gpclass (gfp (lbao i)))) = fxxor 0 (gpclass (gfp (lbao i))) ↔ etype m = etype k
      clear * - tm tk p4
      generalize gpclass _ = p at *; generalize etype m = a at *; generalize etype k = b at *
      --> p : ℕ;  p4 : p < 4;  a : ℕ;  tm : a < 3;  b : ℕ;  tk : b < 3
      --> ⊢ fxxor b (fxxor a p) = fxxor 0 p ↔ a = b
      interval_cases p <;> interval_cases a <;> interval_cases b <;> simp [fxxor]
  rw [← sum_const_zero (s := range lbn), ← sum_ite_irrel]
  --> ⊢ (∑ x ∈ range lbn, if etype m = etype k ∧ (y = 2 ∨ k ≤ m) then ∑ j ∈ range lbn, if eblk y x = eblk y j then eW y x j * term x j (ecl l k j) (esh x) (esh j) else ∑ _x ∈ range lbn, 0 else 0) = …
  refine rc fun i hi => ?_
  --> i : ℕ;  hi : i < lbn
  --> ⊢ (if etype m = etype k ∧ (y = 2 ∨ k ≤ m) then ∑ j ∈ range lbn, if eblk y i = eblk y j then eW y i j * term i j (ecl l k j) (esh i) (esh j) else ∑ _x ∈ range lbn, 0 else 0) = …
  rw [← sum_const_zero (s := range lbn), ← sum_ite_irrel]
  --> ⊢ (∑ x ∈ range lbn, if etype m = etype k ∧ (y = 2 ∨ k ≤ m) then if eblk y i = eblk y x then eW y i x * term i x (ecl l k x) (esh i) (esh x) else ∑ _x ∈ range lbn, ∑ _x ∈ range lbn, 0 else 0) = …
  refine rc fun j hj => ?_
  --> j : ℕ;  hj : j < lbn
  --> ⊢ (if etype m = etype k ∧ (y = 2 ∨ k ≤ m) then if eblk y i = eblk y j then eW y i j * term i j (ecl l k j) (esh i) (esh j) else … else 0) = …
  have w0 := E.2.1 i hi j hj y hy
  --> w0 : if eblk y i = eblk y j then lbpar i = lbpar j else eW y i j = 0
  by_cases lo : eblk y i = eblk y j
  swap
  --> lo : ¬eblk y i = eblk y j
  · rw [if_neg lo] at w0; /-> w0 : eW y i j = 0 -/ simp [lo, w0]
  --> lo : eblk y i = eblk y j
  rw [if_pos lo] at w0 ⊢
  --> w0 : lbpar i = lbpar j  ⊢ (if etype m = etype k ∧ (y = 2 ∨ k ≤ m) then … else 0) = …
  have cl : ecl l k i = ecl l k j := congrArg (fxxor _) w0
  obtain ⟨D', c, e, c4, iff, hD⟩ := dens hi
  --> D' : ℕ → ℝ;  c : ℕ
  --> e : (if y = 2 then echain m k i else edens 1 m i) = hsum (P (esh i)) (Z (esh i)) c (L i) D'
  --> c4 : c < 4;  iff : c = ecl l k i ↔ etype m = etype k
  --> hD : c = ecl l k i → ∀ h < hcount c (L i), D' h = D i h
  obtain ⟨Rd, hR, er⟩ := erad_spec w hx (hP (esh i)) (eP_pos l k (esh j)) (Z (esh i)) (eZ l k (esh j))
  --> Rd : ℕ → ℝ;  hR : Rad (eK w x) (P (esh i)) (eP l k (esh j)) (Z (esh i)) (eZ l k (esh j)) Rd
  --> er : ∀ (n l_1 : ℕ), n ≤ l_1 → erad w x (P (esh i)) (eP l k (esh j)) (Z (esh i) - eZ l k (esh j)) n l_1 (etop w x (P (esh i)) (eP l k (esh j)) (Z (esh i) - eZ l k (esh j)) l_1) = Rd n
  have hL : L i + edeg l k j < 17 := by
    have := edeg_lt G F 1 m hi; have := edeg_lt G F l k hj; simp only [L]; /-> this✝ : edeg 1 m i < 6;  this : edeg l k j < 6  ⊢ (if y = 2 then gpl (etype k) + edeg 1 m i else edeg 1 m i) + edeg l k j < 17 -/ split <;> omega
  rw [e]
  --> ⊢ … = eW y i j * (… (hsum (P (esh i)) (Z (esh i)) c (L i) D')) …
  change _ = _ * JJ (eK w x) _ (edens l k j)
  --> ⊢ … = eW y i j * ((JJ (eK w x)) …) (edens l k j)
  rw [edens_eq G H F l k hj]
  --> ⊢ … = eW y i j * … (hsum (eP l k (esh j)) (eZ l k (esh j)) (ecl l k j) (edeg l k j) (eD l k j))
  by_cases ty : etype m = etype k
  swap
  --> ty : ¬etype m = etype k
  · rw [JJ_hsum_ne H hR c4 (c' := ecl l k j) (xor_lt _ _) hL (by rwa [← cl, Ne, iff])]; /-> ⊢ … = eW y i j * 0 -/ simp [ty]
  --> ty : etype m = etype k
  obtain rfl := iff.2 ty
  --> e : (if y = 2 then echain m k i else edens 1 m i) = hsum (P (esh i)) (Z (esh i)) (ecl l k i) (L i) D'
  --> c4 : ecl l k i < 4;  iff : ecl l k i = ecl l k i ↔ etype m = etype k
  --> hD : ecl l k i = ecl l k i → ∀ h < hcount (ecl l k i) (L i), D' h = D i h
  --> ⊢ … = eW y i j * ((JJ (eK w x)) (hsum (P (esh i)) (Z (esh i)) (ecl l k i) (L i) D')) …
  obtain ⟨-, i1, i2⟩ := E.1 i hi
  --> i1 : gpl (gfp (lbao i)) ≤ esl (esh i);  i2 : esl (esh i) ≤ 4
  obtain ⟨-, j1, j2⟩ := E.1 j hj
  --> j1 : gpl (gfp (lbao j)) ≤ esl (esh j);  j2 : esl (esh j) ≤ 4
  have hN : L i + edeg l k j ≤ N (esh i) (esh j) := by
    by_cases h2 : y = 2 <;> simp [L, N, l, h2, edeg, ety, ty, z1] <;> omega
  rw [if_pos ⟨ty, o⟩, ← cl, JJ_hsum H hR c4 hL _ _ (R (esh i) (esh j)) (G' (esh i) (esh j))
    (fun n hn => (if_pos (by omega)).trans (er n _ (by omega)))
    (fun h hh => if_pos (hh.trans_le (hcount_mono H _ (by simp only [N]; omega) _ (by omega) 0 (by omega))))]
  --> ⊢ eW y i j * term i j (ecl l k i) (esh i) (esh j) = eW y i j * ∑ g ∈ range (hcount (ecl l k i) (L i)), D' g * ∑ h ∈ range (hcount (ecl l k i) (edeg l k j)), hsign (ecl l k i) h * eD l k j h * R (esh i) (esh j) (hadd (ecl l k i) g h)
  exact congrArg _ (rc fun g hg => by rw [hD rfl g hg]; /-> g : ℕ;  hg : g < hcount (ecl l k i) (L i)  ⊢ D i g * ∑ h ∈ …, E' j h * … = D i g * ∑ h ∈ range (hcount (ecl l k i) (edeg l k j)), hsign (ecl l k i) h * eD l k j h * R (esh i) (esh j) (hadd (ecl l k i) g h) -/ simp only [E', esign, cl])

theorem has_cost (s m k) : Has2 (eF m) (eF k) (fun z w => cost lbn phi (eomega s) (elam s) (win (ebe m) z) (win (ebe k) w)) (eCost s m k) := by
  have phid (p) : phi p = ∑ i ∈ range lbn, lU p i • lbchi i := rfl
  have Dm (p q) : JJ coulK (phi p) (phi q) = eDm p q := by
    rw [phid p]; linexp
    --> ⊢ ∑ x ∈ range lbn, lU p x * ((JJ coulK) (lbchi x)) (phi q) = eDm p q
    refine rc fun i hi => congrArg _ ?_
    --> i : ℕ;  hi : i < lbn  ⊢ ((JJ coulK) (lbchi i)) (phi q) = eDhalf q i
    rw [phid q]; linexp
    --> ⊢ ∑ x ∈ range lbn, lU q x * ((JJ coulK) (lbchi i)) (lbchi x) = eDhalf q i
    exact rc fun j hj => by rw [eDao, epair_eq G H F _ le_rfl _ _ _ hi hj (by simp [exx]), (edens_spec G F E 0 hi).1, (edens_spec G F E 0 hj).1]; /-> j : ℕ;  hj : j < lbn  ⊢ lU q j * ((JJ coulK) (lbchi i)) (lbchi j) = lU q j * ((JJ (eK 1 0)) (lbchi i)) (lbchi j) -/ simp [eK]
  have hf (m k) := ered_pos (ebe_pos m) (ebe_pos k)
  --> hf : ∀ (m k : ℕ), 0 < ered (ebe m) (ebe k)
  have Sw (m k z w) : ip (win (ebe m) z) (win (ebe k) w) = evol (ebe m + ebe k) * (eK 0 (ered (ebe m) (ebe k))).K (z - w) := by
    rw [ip_win (ebe_pos m) (ebe_pos k), eK0 (hf m k).le]
  have Dw (m k z w) : JJ coulK (win (ebe m) z) (win (ebe k) w) = evol (ebe m) * evol (ebe k) * (eK 1 (1 / ered (ebe m) (ebe k))).K (z - w) := by
    rw [coul_win2 (ebe_pos m) (ebe_pos k), eK1 (hf m k)]
  have By (m u) : Bounded (ey m u) := bounded_y (ebe_pos m) u
  have ex (m p z) : ey m (phi p) z = ∑ i ∈ range lbn, lU p i * ey m (lbchi i) z := by simp only [ey, phid]; /-> ⊢ (ip (∑ i ∈ range lbn, lU p i • lbchi i)) (win (ebe m) z) = ∑ i ∈ range lbn, lU p i * (ip (lbchi i)) (win (ebe m) z) -/ linexp
  have P0 {m k} (le : k ≤ m) : Has2 (eF m) (eF k) (fun z w => ip (win (ebe m) z) (win (ebe k) w) *
      ∑ p ∈ range lbn, ∑ q ∈ range lbn, ey m (phi p) z * eDm p q * ey k (phi q) w) (evol (ebe m + ebe k) * ePass m k 0) := by
    refine ((Has2.sum fun i hi => Has2.sum fun j hj => (has2_JJ (bounded0 (hf m k)) (By _ _) (By _ _) (edens_spec G F E m hi).2.1
      (edens_spec G F E k hj).2.1).mul (eW 0 i j)).mul (evol (ebe m + ebe k))).congr (fun z w => ?_) (by rw [ePass_eq G H F E (by omega) (.inr le)]; simp)
    --> z w : Space
    --> ⊢ … = evol (ebe m + ebe k) * ∑ i ∈ range lbn, ∑ i_1 ∈ range lbn, eW 0 i i_1 * ((eK 0 (ered (ebe m) (ebe k))).K (z - w) * (ey m (lbchi i) z * ey k (lbchi i_1) w))
    simp only [Sw, ex, eW, eWhalf, if_true, sum_mul, mul_sum]
    --> ⊢ ∑ x ∈ range lbn, ∑ x_1 ∈ range lbn, ∑ x_2 ∈ range lbn, ∑ i ∈ range lbn, evol (ebe m + ebe k) * … * (lU x i * ey m (lbchi i) z * eDm x x_1 * (lU x_1 x_2 * ey k (lbchi x_2) w)) = ∑ x ∈ range lbn, ∑ x_1 ∈ range lbn, ∑ x_2 ∈ range lbn, ∑ i ∈ range lbn, evol (ebe m + ebe k) * (lU x_2 x * (eDm x_2 i * lU i x_1) * ((eK 0 (ered (ebe m) (ebe k))).K (z - w) * (ey m (lbchi x) z * ey k (lbchi x_1) w)))
    exact pc4 fun _ _ => pc3 fun _ _ => pc1 fun _ _ => pc1 fun _ _ => by ring
  have P1 {m k} (le : k ≤ m) : Has2 (eF m) (eF k) (fun z w => JJ coulK (win (ebe m) z) (win (ebe k) w) *
      ∑ p ∈ range lbn, eMw p * (ey m (phi p) z * ey k (phi p) w)) (evol (ebe m) * evol (ebe k) * ePass m k 1) := by
    refine ((Has2.sum fun i hi => Has2.sum fun j hj => (has2_JJ (bounded1 (hf m k)) (By _ _) (By _ _) (edens_spec G F E m hi).2.1
      (edens_spec G F E k hj).2.1).mul (eW 1 i j)).mul (evol (ebe m) * evol (ebe k))).congr (fun z w => ?_) (by rw [ePass_eq G H F E (by omega) (.inr le)]; simp)
    --> z w : Space
    --> ⊢ … = evol (ebe m) * evol (ebe k) * ∑ i ∈ range lbn, ∑ i_1 ∈ range lbn, eW 1 i i_1 * ((eK 1 (1 / ered (ebe m) (ebe k))).K (z - w) * (ey m (lbchi i) z * ey k (lbchi i_1) w))
    simp only [Dw, ex, eW, eWhalf, one_ne_zero, if_true, if_false, sum_mul, mul_sum]; /-> ⊢ ∑ x ∈ range lbn, ∑ x_1 ∈ range lbn, ∑ i ∈ range lbn, evol (ebe m) * evol (ebe k) * … * (eMw x * (lU x i * ey m (lbchi i) z * (lU x x_1 * ey k (lbchi x_1) w))) = ∑ x ∈ range lbn, ∑ x_1 ∈ range lbn, ∑ i ∈ range lbn, evol (ebe m) * evol (ebe k) * (lU i x * (eMw i * lU i x_1) * ((eK 1 (1 / ered (ebe m) (ebe k))).K (z - w) * (ey m (lbchi x) z * ey k (lbchi x_1) w))) -/ sumeq
  have P2 (m k) : Has2 (eF m) (eF k) (fun z w => ip (win (ebe m) z) (win (ebe k) w) *
      ∑ p ∈ range lbn, ey m (phi p) z * JJ coulK (phi p) (win (ebe k) w)) (evol (ebe m + ebe k) * evol (ebe k) * ePass m k 2) := by
    have one (i) (hi : i < lbn) (u : TF) : Has2 (eF m) (eF k) (fun z w => (eK 0 (ered (ebe m) (ebe k))).K (z - w) *
        (ey m (lbchi i) z * ∫ x, u x * (eK 1 (1 / ebe k)).K (w - x))) (JJ (eK 1 (1 / ebe k)) (echain m k i) u) := by
      have B : Bounded fun p : Space × Space => (eK 0 (ered (ebe m) (ebe k))).K (p.1 - p.2) * (ey m (lbchi i) p.1 * ∫ x, u x * (eK 1 (1 / ebe k)).K (p.2 - x)) :=
        ((bounded0 (hf m k)).comp (by fun_prop)).mul (((By _ _).comp measurable_fst).mul ((bounded_int (k := fun w x => (eK 1 (1 / ebe k)).K (w - x))
          ((bounded1 (ebe_pos k)).comp (by fun_prop)) u.integrable).comp measurable_snd))
      refine ⟨B, (integral_prod_symm _ (St.bounded_mul B ((eF m).integrable.mul_prod (eF k).integrable))).trans ?_⟩
      --> ⊢ ∫ (y : Space) (x : Space), (eK 0 (ered (ebe m) (ebe k))).K ((x, y).1 - (x, y).2) * (ey m (lbchi i) (x, y).1 * ∫ (x_1 : Space), ↑u x_1 * (eK 1 (1 / ebe k)).K ((x, y).2 - x_1)) * (↑(eF m) (x, y).1 * ↑(eF k) (x, y).2) = … u
      rw [JJ_def]
      --> ⊢ … = ∫ (x : Space) (y : Space), ↑(echain m k i) x * ↑u y * (eK 1 (1 / ebe k)).K (x - y)
      congr 1; ext w
      --> w : Space
      --> ⊢ ∫ (x : Space), (eK 0 (ered (ebe m) (ebe k))).K ((x, w).1 - (x, w).2) * (ey m (lbchi i) (x, w).1 * ∫ (x_1 : Space), ↑u x_1 * (eK 1 (1 / ebe k)).K ((x, w).2 - x_1)) * (↑(eF m) (x, w).1 * ↑(eF k) (x, w).2) = ∫ (y : Space), ↑(echain m k i) w * ↑u y * (eK 1 (1 / ebe k)).K (w - y)
      simp only [mul_assoc (echain m k i w), integral_const_mul]
      --> ⊢ ∫ (x : Space), (eK 0 (ered (ebe m) (ebe k))).K (x - w) * (ey m (lbchi i) x * ∫ (x : Space), ↑u x * (eK 1 (1 / ebe k)).K (w - x)) * (↑(eF m) x * ↑(eF k) w) = ↑(echain m k i) w * ∫ (a : Space), ↑u a * (eK 1 (1 / ebe k)).K (w - a)
      generalize ∫ x, u x * _ = c
      --> c : ℝ  ⊢ ∫ (x : Space), … * (ey m (lbchi i) x * c) * (↑(eF m) x * ↑(eF k) w) = ↑(echain m k i) w * c
      have e : echain m k i w = eF k w * ip (win (ered (ebe m) (ebe k)) w) (edens 1 m i) := by
        have hp := eP_pos 1 m (esh i)
        --> hp : 0 < eP 1 m (esh i)
        rw [edens_eq G H F 1 m hi, hsum]; linexp
        --> ⊢ ↑(echain m k i) w = ↑(eF k) w * ∑ x ∈ range (hcount (ecl 1 m i) (edeg 1 m i)), eD 1 m i x * (ip (win (ered (ebe m) (ebe k)) w)) (herm (eP 1 m (esh i)) (eZ 1 m (esh i)) (hxt (ecl 1 m i) x) (hxu (ecl 1 m i) x) (hxv (ecl 1 m i) x))
        simp only [echain, hsum, TF.smul_f, mul_f, TF.sum_f, ip_def, win_f (hf m k), herm_f hp, herm_f (ered_pos hp (hf m k)),
          hermiteGauss_gaussian hp (hf m k).le, mul_sum, evol]
        simp only [ered.eq_1 (eP _ _ _)]
        sumeq
      rw [e, ip_def, ← integral_const_mul, ← integral_mul_const]
      --> ⊢ … = ∫ (a : Space), ↑(eF k) w * (↑(win (ered (ebe m) (ebe k)) w) a * ↑(edens 1 m i) a) * c
      congr 1; ext z
      --> z : Space
      --> ⊢ (eK 0 (ered (ebe m) (ebe k))).K (z - w) * (ey m (lbchi i) z * c) * (↑(eF m) z * ↑(eF k) w) = ↑(eF k) w * (↑(win (ered (ebe m) (ebe k)) w) z * ↑(edens 1 m i) z) * c
      rw [(edens_spec G F E m hi).2.1, win_f (hf m k), eK0 (hf m k).le]; /-> ⊢ rexp (-ered (ebe m) (ebe k) * ‖z - w‖ ^ 2) * (ey m (lbchi i) z * c) * (↑(eF m) z * ↑(eF k) w) = ↑(eF k) w * (rexp (-ered (ebe m) (ebe k) * ‖z - w‖ ^ 2) * (ey m (lbchi i) z * ↑(eF m) z)) * c -/ ring
    refine ((Has2.sum fun i hi => Has2.sum (n := lbn) fun j hj => (one i hi (lbchi j)).mul (eW 2 i j)).mul (evol (ebe m + ebe k) * evol (ebe k))).congr (fun z w => ?_) ?_
    --> z w : Space
    --> ⊢ … = evol (ebe m + ebe k) * evol (ebe k) * ∑ i ∈ range lbn, ∑ i_1 ∈ range lbn, eW 2 i i_1 * ((eK 0 (ered (ebe m) (ebe k))).K (z - w) * (ey m (lbchi i) z * ∫ (x : Space), ↑(lbchi i_1) x * (eK 1 (1 / ebe k)).K (w - x)))
    · simp only [Sw, ex]; simp only [phid]; linexp
      --> ⊢ evol (ebe m + ebe k) * … * ∑ x ∈ range lbn, (∑ i ∈ range lbn, lU x i * ey m (lbchi i) z) * ∑ x_1 ∈ range lbn, lU x x_1 * ((JJ coulK) (lbchi x_1)) (win (ebe k) w) = evol (ebe m + ebe k) * evol (ebe k) * ∑ i ∈ range lbn, ∑ i_1 ∈ range lbn, eW 2 i i_1 * ((eK 0 (ered (ebe m) (ebe k))).K (z - w) * …)
      simp only [coul_win (ebe_pos k), eW, eWhalf, OfNat.ofNat_ne_zero, OfNat.ofNat_ne_one, if_false, sum_mul, mul_sum]; /-> ⊢ ∑ x ∈ range lbn, ∑ x_1 ∈ range lbn, ∑ i ∈ range lbn, … * (lU x i * ey m (lbchi i) z * (lU x x_1 * (evol (ebe k) * ∫ (y : Space), ↑(lbchi x_1) y * (eK 1 (1 / ebe k)).K (w - y)))) = ∑ x ∈ range lbn, ∑ x_1 ∈ range lbn, ∑ i ∈ range lbn, evol (ebe m + ebe k) * evol (ebe k) * (lU i x * lU i x_1 * (… * (ey m (lbchi x) z * ∫ (x : Space), ↑(lbchi x_1) x * (eK 1 (1 / ebe k)).K (w - x)))) -/ sumeq
    --> ⊢ evol (ebe m + ebe k) * evol (ebe k) * ePass m k 2 = evol (ebe m + ebe k) * evol (ebe k) * ∑ i ∈ range lbn, ∑ i_1 ∈ range lbn, eW 2 i i_1 * ((JJ (eK 1 (1 / ebe k))) (echain m k i)) (lbchi i_1)
    · rw [ePass_eq G H F E (by omega) (.inl rfl)]
      --> ⊢ evol (ebe m + ebe k) * evol (ebe k) * ∑ i ∈ range lbn, ∑ j ∈ range lbn, eW 2 i j * ((JJ (eK (if 2 = 0 then 0 else 1) (if 2 = 0 then ered (ebe m) (ebe k) else if 2 = 1 then 1 / ered (ebe m) (ebe k) else 1 / ebe k))) (if 2 = 2 then echain m k i else edens 1 m i)) (edens (if 2 = 2 then 0 else 1) k j) = …
      exact congrArg _ (rc fun i _ => rc fun j hj => by simp [(edens_spec G F E k hj).1])
  have P3 (m k) : Has2 (eF m) (eF k) (fun z w => (∑ p ∈ range lbn, eMw p * (ey m (phi p) z * ey k (phi p) w)) *
      ((∑ p ∈ range lbn, ∑ q ∈ range lbn, ey m (phi p) z * eDm p q * ey k (phi q) w) / 2 -
        ∑ p ∈ range lbn, ey m (phi p) z * JJ coulK (phi p) (win (ebe k) w))) (eFin m k) := by
    have SD {p q} (hp : p < lbn) (hq : q < lbn) : Has1 (eF k) (fun w => ey k (phi p) w *
        ((∑ r ∈ range lbn, eDm q r * ey k (phi r) w) / 2 - JJ coulK (phi q) (win (ebe k) w))) (eSD k p q) :=
      (((Has1.sum fun r hr => (has_Se G H F E k hp hr).1.mul (eDm q r)).mul 2⁻¹).sub (has_Se G H F E k hp hq).2).congr
        (fun w => by simp only [mul_left_comm (eDm _ _), ← mul_sum]; ring) (by rw [eSD]; /-> p q : ℕ;  hp : p < lbn;  hq : q < lbn  ⊢ (∑ r ∈ range lbn, eDm q r * eSe k p r) / 2 - eMO0 1 k p q = 2⁻¹ * ∑ i ∈ range lbn, eDm q i * eSe k p i - eMO0 1 k p q -/ ring)
    refine (Has2.sum fun p hp => (Has2.sum fun q hq => (has_Se G H F E m hp hq).1.tensor (SD hp hq)).mul (eMw p)).congr (fun z w => ?_) rfl
    --> z w : Space
    --> ⊢ … = ∑ i ∈ range lbn, eMw i * ∑ i_1 ∈ range lbn, ey m (phi i) z * ey m (phi i_1) z * (ey k (phi i) w * ((∑ r ∈ range lbn, eDm i_1 r * ey k (phi r) w) / 2 - ((JJ coulK) (phi i_1)) (win (ebe k) w)))
    rw [sum_div, ← sum_sub_distrib, sum_mul]
    --> ⊢ ∑ i ∈ range lbn, eMw i * (ey m (phi i) z * ey k (phi i) w) * ∑ x ∈ range lbn, ((∑ q ∈ range lbn, ey m (phi x) z * eDm x q * ey k (phi q) w) / 2 - ey m (phi x) z * ((JJ coulK) (phi x)) (win (ebe k) w)) = …
    refine pc1 fun p _ => ?_
    --> p : ℕ;  x✝ : p ∈ range lbn
    --> ⊢ eMw p * (ey m (phi p) z * ey k (phi p) w) * … = eMw p * ∑ i ∈ range lbn, ey m (phi p) z * ey m (phi i) z * (ey k (phi p) w * ((∑ r ∈ range lbn, eDm i r * ey k (phi r) w) / 2 - ((JJ coulK) (phi i)) (win (ebe k) w)))
    rw [mul_sum, mul_sum]
    --> ⊢ ∑ i ∈ range lbn, … * ((∑ q ∈ range lbn, ey m (phi i) z * eDm i q * ey k (phi q) w) / 2 - ey m (phi i) z * …) = ∑ i ∈ range lbn, eMw p * (ey m (phi p) z * ey m (phi i) z * (ey k (phi p) w * ((∑ r ∈ range lbn, eDm i r * ey k (phi r) w) / 2 - ((JJ coulK) (phi i)) (win (ebe k) w))))
    exact pc1 fun q _ => by simp only [mul_assoc (ey m (phi q) z), ← mul_sum]; /-> q : ℕ;  x✝ : q ∈ range lbn  ⊢ … * ((ey m (phi q) z * ∑ i ∈ range lbn, eDm q i * ey k (phi i) w) / 2 - ey m (phi q) z * ((JJ coulK) (phi q)) (win (ebe k) w)) = eMw p * (ey m (phi p) z * ey m (phi q) z * (ey k (phi p) w * ((∑ r ∈ range lbn, eDm q r * ey k (phi r) w) / 2 - ((JJ coulK) (phi q)) (win (ebe k) w)))) -/ ring
  have sy (z w) : ∑ p ∈ range lbn, ∑ q ∈ range lbn, ey k (phi p) w * eDm p q * ey m (phi q) z =
      ∑ p ∈ range lbn, ∑ q ∈ range lbn, ey m (phi p) z * eDm p q * ey k (phi q) w :=
    pc2 fun p _ => pc1 fun q _ => by rw [← Dm, JJ_sym, Dm]; /-> z w : Space;  p : ℕ;  x✝¹ : p ∈ range lbn;  q : ℕ;  x✝ : q ∈ range lbn  ⊢ ey k (phi q) w * eDm p q * ey m (phi p) z = ey m (phi p) z * eDm p q * ey k (phi q) w -/ ring
  have sy2 (z w) : ∑ p ∈ range lbn, eMw p * (ey k (phi p) w * ey m (phi p) z) = ∑ p ∈ range lbn, eMw p * (ey m (phi p) z * ey k (phi p) w) := by sumeq
  refine (((((((has_tot G m k).mul (evol (ebe m + ebe k) * (evol (ebe m) * evol (ebe k)))).sub (P2 m k)).sub (P2 k m).swap).mul (elam s ^ 2)).add
    (((P3 m k).add (P3 k m).swap).mul (1 - elam s ^ 2))).add (?_ : Has2 _ _ (fun z w => elam s ^ 2 * (ip (win (ebe m) z) (win (ebe k) w) *
      ∑ p ∈ range lbn, ∑ q ∈ range lbn, ey m (phi p) z * eDm p q * ey k (phi q) w) + (1 - elam s ^ 2) * (JJ coulK (win (ebe m) z) (win (ebe k) w) *
      ∑ p ∈ range lbn, eMw p * (ey m (phi p) z * ey k (phi p) w))) (elam s ^ 2 * (evol (ebe m + ebe k) * ePass (max m k) (min m k) 0) +
        (1 - elam s ^ 2) * (evol (ebe m) * evol (ebe k) * ePass (max m k) (min m k) 1)))).congr (fun z w => ?_) ?_
  · rcases le_total k m with h | h
    --> h : k ≤ m  ⊢ (long)
    · rw [max_eq_left h, min_eq_right h]; /-> ⊢ Has2 (↑(eF m)) (↑(eF k)) (fun z w => elam s ^ 2 * ((ip (win (ebe m) z)) (win (ebe k) w) * ∑ p ∈ range lbn, ∑ q ∈ range lbn, ey m (phi p) z * eDm p q * ey k (phi q) w) + (1 - elam s ^ 2) * (((JJ coulK) (win (ebe m) z)) (win (ebe k) w) * ∑ p ∈ range lbn, eMw p * (ey m (phi p) z * ey k (phi p) w))) (elam s ^ 2 * (evol (ebe m + ebe k) * ePass m k 0) + (1 - elam s ^ 2) * (evol (ebe m) * evol (ebe k) * ePass m k 1)) -/ exact ((P0 h).mul _).add ((P1 h).mul _)
    --> h : m ≤ k  ⊢ (long)
    · rw [max_eq_right h, min_eq_left h]
      --> ⊢ Has2 (↑(eF m)) (↑(eF k)) (fun z w => elam s ^ 2 * ((ip (win (ebe m) z)) (win (ebe k) w) * ∑ p ∈ range lbn, ∑ q ∈ range lbn, ey m (phi p) z * eDm p q * ey k (phi q) w) + (1 - elam s ^ 2) * (((JJ coulK) (win (ebe m) z)) (win (ebe k) w) * ∑ p ∈ range lbn, eMw p * (ey m (phi p) z * ey k (phi p) w))) (elam s ^ 2 * (evol (ebe m + ebe k) * ePass k m 0) + (1 - elam s ^ 2) * (evol (ebe m) * evol (ebe k) * ePass k m 1))
      exact (((P0 h).mul (elam s ^ 2)).add ((P1 h).mul (1 - elam s ^ 2))).swap.congr (fun z w => by rw [sy, sy2, ip_sym, JJ_sym]) (by rw [add_comm (ebe m)]; /-> ⊢ elam s ^ 2 * (evol (ebe k + ebe m) * ePass k m 0) + … = elam s ^ 2 * (evol (ebe k + ebe m) * ePass k m 0) + (1 - elam s ^ 2) * (evol (ebe k) * evol (ebe m) * ePass k m 1) -/ ring)
  --> z w : Space  ⊢ (long)
  · rw [sy, sy2, ip_sym (win (ebe k) w)]
    have e1 (a b) : JJ coulK (a - prj lbn phi a) (b - prj lbn phi b) = JJ coulK a b - ∑ p ∈ range lbn, ip (phi p) a * JJ coulK (phi p) b -
        ∑ p ∈ range lbn, ip (phi p) b * JJ coulK (phi p) a + ∑ p ∈ range lbn, ∑ q ∈ range lbn, ip (phi p) a * eDm p q * ip (phi q) b := by
      simp only [map_sub, LinearMap.sub_apply]
      --> ⊢ ((JJ coulK) a) b - ((JJ coulK) (prj lbn phi a)) b - (((JJ coulK) a) (prj lbn phi b) - ((JJ coulK) (prj lbn phi a)) (prj lbn phi b)) = …
      rw [JJ_sym _ a (prj ..), prj, prj, bil_sum]; linexp; simp only [Dm]; /-> ⊢ ((JJ coulK) a) b - ∑ x ∈ range lbn, (ip (phi x)) a * ((JJ coulK) (phi x)) b - (∑ x ∈ range lbn, (ip (phi x)) b * ((JJ coulK) (phi x)) a - ∑ x ∈ range lbn, ∑ x_1 ∈ range lbn, (ip (phi x)) a * eDm x x_1 * (ip (phi x_1)) b) = … -/ ring
    have e2 (a b) : ∑ p ∈ range lbn, eMw p * (ip (phi p) a * ip (phi p) b) =
        ∑ p ∈ range lbn, ip (phi p) a * ip (phi p) b + eoccw * ∑ p ∈ range 11, ip (phi p) a * ip (phi p) b := by
      rw [← sub_eq_iff_eq_add', ← sum_sub_distrib, sum_prefix 11 ((nO_le F).trans (nA_le F)) fun p _ hp => by simp [eMw, not_lt.2 hp], mul_sum]
      --> ⊢ ∑ k ∈ range 11, (eMw k * ((ip (phi k)) a * (ip (phi k)) b) - (ip (phi k)) a * (ip (phi k)) b) = ∑ i ∈ range 11, eoccw * ((ip (phi i)) a * (ip (phi i)) b)
      exact rc fun p hp => by rw [eMw, if_pos hp]; /-> p : ℕ;  hp : p < 11  ⊢ (1 + eoccw) * ((ip (phi p)) a * (ip (phi p)) b) - (ip (phi p)) a * (ip (phi p)) b = eoccw * ((ip (phi p)) a * (ip (phi p)) b) -/ ring
    simp only [ey]
    rw [cost, e1, e2, Sw, Dw, eomega, one_div_one_div]; ring
  --> ⊢ eCost s m k = elam s ^ 2 * (evol (ebe m + ebe k) * (evol (ebe m) * evol (ebe k)) * eTot m k - evol (ebe m + ebe k) * evol (ebe k) * ePass m k 2 - evol (ebe k + ebe m) * evol (ebe m) * ePass k m 2) + (1 - elam s ^ 2) * (eFin m k + eFin k m) + (elam s ^ 2 * (evol (ebe m + ebe k) * ePass (max m k) (min m k) 0) + (1 - elam s ^ 2) * (evol (ebe m) * evol (ebe k) * ePass (max m k) (min m k) 1))
  · rw [eCost, eA, eB, add_comm (ebe k)]; /-> ⊢ elam s ^ 2 * (evol (ebe m + ebe k) * (evol (ebe m) * evol (ebe k) * eTot m k - evol (ebe k) * ePass m k 2 - evol (ebe m) * ePass k m 2 + ePass (max m k) (min m k) 0)) + (1 - elam s ^ 2) * (evol (ebe m) * evol (ebe k) * ePass (max m k) (min m k) 1 + eFin m k + eFin k m) = elam s ^ 2 * (… - evol (ebe m + ebe k) * evol (ebe m) * ePass k m 2) + … + … -/ ring

theorem eomega_mem (s) : 0 < eomega s ∧ eomega s ≤ 1 := by
  obtain ⟨a, b, c⟩ := E.2.2.1
  --> a : 0 ≤ eshare;  b : eshare ≤ 1;  c : 0 ≤ eoccw
  have : 0 ≤ (1 - elam s ^ 2) * eoccw := mul_nonneg (by unfold elam; split <;> nlinarith only [a, b]) c
  exact ⟨by unfold eomega; positivity, div_le_one_of_le₀ (by linarith) (by positivity)⟩

omit H F E in
theorem phi_ki (p) : KI (phi p) (∑ i ∈ range lbn, lU p i • ef (lbao i) 1) := by
  rw [phi_def]; /-> ⊢ KI (∑ m ∈ range lbn, lU p m • bf (lbao m)) (∑ i ∈ range lbn, lU p i • ef (lbao i) 1) -/ exact KI.sum (u := fun i => lU p i • bf (lbao i)) (w := fun i => lU p i • ef (lbao i) 1) fun i _ => (ki_bf G (lbao i)).smul (lU p i)

theorem ecg_bound (S : St) (y : TF → ℕ → ℝ) {θ : ℝ} (hθ : 0 < θ) {K : ℕ → ℝ}
    (hK : ∀ s, S.L1 s (fun u => θ * kin (u - ∑ p ∈ range lbn, y u p • phi p) (u - ∑ p ∈ range lbn, y u p • phi p)) (K s))
    (κ : ℕ → ℕ → ℕ → ℝ) (Φ : ℕ → Fock) (hΦ : ∀ m, Φ m = ∑ p ∈ range lnA, ∑ q ∈ range lnA, κ p q m • an 1 (phi q) (an 0 (phi p) S.Ψ)) :
    -(2 * ∑ m ∈ range ene, ∑ p ∈ range lnA, ∑ q ∈ range lnA, κ p q m * S.R2 0 1 (tens (phi p) (phi q)) (eperp m)) ≤
      K 0 + K 1 + ∑ m ∈ range ene, ∑ k ∈ range ene, (nform phi 11 (eomega 0) 1 (Φ m) (Φ k) / (2 * π * θ) * eCost 0 m k +
        nform phi 11 (eomega 1) 0 (Φ m) (Φ k) / (2 * π * θ) * eCost 1 m k) := by
  refine extend (F := eF) (ℓ := fun x => ⟪Φ x.1, an 1 (win (ebe x.1) x.2) (an 0 (win (ebe x.1) x.2) S.Ψ)⟫ -
      ⟪Φ x.1, an 1 (prj lbn phi (win (ebe x.1) x.2)) (an 0 (prj lbn phi (win (ebe x.1) x.2)) S.Ψ)⟫)
    (k := fun x y => nform phi 11 (eomega 0) 1 (Φ x.1) (Φ y.1) / (2 * π * θ) * cost lbn phi (eomega 0) (elam 0) (win (ebe x.1) x.2) (win (ebe y.1) y.2) +
      nform phi 11 (eomega 1) 0 (Φ x.1) (Φ y.1) / (2 * π * θ) * cost lbn phi (eomega 1) (elam 1) (win (ebe x.1) x.2) (win (ebe y.1) y.2))
    (fun x y => by simp only [nform_sym _ _ _ _ (Φ x.1), cost_sym _ _ _ _ (win (ebe x.1) x.2)]) (fun N c x => ?_) (fun m _ => ?_)
    fun m _ k _ => by dsimp only; /-> m : ℕ;  x✝¹ : m < ene;  k : ℕ;  x✝ : k < ene  ⊢ Has2 (↑(eF m)) (↑(eF k)) (fun z w => … * cost lbn phi (eomega 0) (elam 0) (win (ebe m) z) (win (ebe k) w) + … * cost lbn phi (eomega 1) (elam 1) (win (ebe m) z) (win (ebe k) w)) (nform phi 11 (eomega 0) 1 (Φ m) (Φ k) / (2 * π * θ) * eCost 0 m k + nform phi 11 (eomega 1) 0 (Φ m) (Φ k) / (2 * π * θ) * eCost 1 m k) -/ exact ((has_cost G H F E 0 m k).mul _).add ((has_cost G H F E 1 m k).mul _)
  --> N : ℕ;  c : Fin N → ℝ;  x : Fin N → ℕ × Space  ⊢ (long)
  · have side (s t) (Φ' : Fin N → Fock) := side_bound S (n := lbn) (φ := phi) (fun p hp q hq => phi_ortho F G hp hq) ((nO_le F).trans (nA_le F))
      (fun p => ⟨_, phi_ki G p⟩) y hθ (eomega_mem G H F E s).1 (eomega_mem G H F E s).2 (hK s) t (elam s) c (fun i => win (ebe (x i).1) (x i).2) Φ'
    refine le_of_eq_of_le ?_ ((add_le_add (side 0 1 fun i => Φ (x i).1) (side 1 0 fun i => -Φ (x i).1)).trans_eq ?_)
    · rw [← mul_add, ← sum_add_distrib]
      refine congrArg _ (pc1 fun i _ => ?_)
      --> i : Fin N;  x✝ : i ∈ univ  ⊢ (long)
      simp only [an_an 0 1, elam, if_true, one_ne_zero, if_false]
      linexp; inexp; ring
    · have e (ω t a b) : nform phi 11 ω t (-a) (-b) = nform phi 11 ω t a b := by simp [nform]
      simp only [e, mul_add (c _), add_mul _ _ (c _), sum_add_distrib]; ring
  --> m : ℕ;  x✝ : m < ene
  --> ⊢ Has1 (↑(eF m)) (fun z => ⟪Φ (m, z).1, ((an 1) (win (ebe (m, z).1) (m, z).2)) (((an 0) (win (ebe (m, z).1) (m, z).2)) S.Ψ)⟫ - ⟪Φ (m, z).1, ((an 1) (prj lbn phi (win (ebe (m, z).1) (m, z).2))) (((an 0) (prj lbn phi (win (ebe (m, z).1) (m, z).2))) S.Ψ)⟫) (∑ p ∈ range lnA, …)
  · refine (Has1.sum (n := lnA) fun p _ => Has1.sum (n := lnA) fun q _ => ((has_ecg G S 0 1 (tens (phi p) (phi q)) m).sub (Has1.sum fun r hr => Has1.sum fun u hu =>
      (has_Se G H F E m hr hu).1.mul (S.R2 0 1 (tens (phi p) (phi q)) (tens (phi r) (phi u))))).mul (κ p q m)).congr (fun z => ?_) ?_
    --> z : Space
    --> ⊢ … = ∑ i ∈ range lnA, ∑ i_1 ∈ range lnA, κ i i_1 m * ((S.R2 0 1 ((tens (phi i)) (phi i_1))) ((tens (win (ebe m) z)) (win (ebe m) z)) - ∑ i_2 ∈ range lbn, ∑ i_3 ∈ range lbn, (S.R2 0 1 ((tens (phi i)) (phi i_1))) ((tens (phi i_2)) (phi i_3)) * (ey m (phi i_2) z * ey m (phi i_3) z))
    · simp only [hΦ, sum_inner, real_inner_smul_left, ← sum_sub_distrib, ← mul_sub]
      --> ⊢ ∑ x ∈ range lnA, ∑ x_1 ∈ range lnA, κ x x_1 m * (⟪((an 1) (phi x_1)) (((an 0) (phi x)) S.Ψ), ((an 1) (win (ebe m) z)) (((an 0) (win (ebe m) z)) S.Ψ)⟫ - ⟪((an 1) (phi x_1)) (((an 0) (phi x)) S.Ψ), ((an 1) (prj lbn phi (win (ebe m) z))) (((an 0) (prj lbn phi (win (ebe m) z))) S.Ψ)⟫) = …
      refine pc1 fun p _ => pc1 fun q _ => ?_
      --> p : ℕ;  x✝¹ : p ∈ range lnA;  q : ℕ;  x✝ : q ∈ range lnA
      --> ⊢ κ p q m * (⟪((an 1) (phi q)) (((an 0) (phi p)) S.Ψ), …⟫ - ⟪((an 1) (phi q)) (((an 0) (phi p)) S.Ψ), …⟫) = κ p q m * ((S.R2 0 1 ((tens (phi p)) (phi q))) … - ∑ i ∈ range lbn, ∑ i_1 ∈ range lbn, (S.R2 0 1 ((tens (phi p)) (phi q))) ((tens (phi i)) (phi i_1)) * (ey m (phi i) z * ey m (phi i_1) z))
      simp only [← real_inner_comm (an 1 (phi q) _), ← St.R2_tens]
      --> ⊢ κ p q m * (… - (S.R2 0 1 ((tens (phi p)) (phi q))) ((tens (prj lbn phi (win (ebe m) z))) (prj lbn phi (win (ebe m) z)))) = κ p q m * ((S.R2 0 1 ((tens (phi p)) (phi q))) ((tens (win (ebe m) z)) (win (ebe m) z)) - …)
      congr 2
      --> ⊢ (S.R2 0 1 ((tens (phi p)) (phi q))) ((tens (prj lbn phi (win (ebe m) z))) (prj lbn phi (win (ebe m) z))) = ∑ i ∈ range lbn, ∑ i_1 ∈ range lbn, (S.R2 0 1 ((tens (phi p)) (phi q))) ((tens (phi i)) (phi i_1)) * (ey m (phi i) z * ey m (phi i_1) z)
      simp only [prj, ey]; linexp; simp only [mul_sum]; /-> ⊢ ∑ x ∈ range lbn, ∑ i ∈ range lbn, (ip (phi x)) (win (ebe m) z) * ((ip (phi i)) (win (ebe m) z) * (S.R2 0 1 ((tens (phi p)) (phi q))) ((tens (phi i)) (phi x))) = ∑ i ∈ range lbn, ∑ i_1 ∈ range lbn, … * ((ip (phi i)) (win (ebe m) z) * (ip (phi i_1)) (win (ebe m) z)) -/ sumeq
    --> ⊢ ∑ p ∈ range lnA, … = ∑ i ∈ range lnA, ∑ i_1 ∈ range lnA, κ i i_1 m * ((S.R2 0 1 ((tens (phi i)) (phi i_1))) (ecg m) - ∑ i_2 ∈ range lbn, ∑ i_3 ∈ range lbn, (S.R2 0 1 ((tens (phi i)) (phi i_1))) ((tens (phi i_2)) (phi i_3)) * eSe m i_2 i_3)
    · simp only [eperp]; linexp; /-> ⊢ ∑ x ∈ range lnA, ∑ x_1 ∈ range lnA, κ x x_1 m * ((S.R2 0 1 ((tens (phi x)) (phi x_1))) (ecg m) - ∑ x_2 ∈ range lbn, ∑ x_3 ∈ range lbn, eSe m x_2 x_3 * (S.R2 0 1 ((tens (phi x)) (phi x_1))) ((tens (phi x_2)) (phi x_3))) = … -/ simp only [mul_comm (eSe _ _ _)]

end
end LB
end
end

-- Module Pot
def Pot.Facts : Prop :=
  (∀ «a» : ℕ, «a» < (5 : ℕ) → (((0 : ℕ) < (Numerics.«pcells» «a»)) ∧ (((Numerics.«pmesh» «a» (0 : ℕ)) = (0 : ℝ)) ∧ ((Numerics.«pmesh» «a» (Numerics.«pcells» «a»)) = (0 : ℝ))))) ∧
  (∀ «a» : ℕ, «a» < (4 : ℕ) → (((0 : ℝ) < (Numerics.«phy» «a»)) ∧ (∀ «i» : ℕ, «i» < … (the rest restates the numerics in Lean)
section
/-! Splitting the potential energy. -/
noncomputable section
set_option maxHeartbeats 400000
namespace LB
open Finset QM Numerics Real MeasureTheory

theorem pkb_pos (k) : 0 < pkb k := by unfold pkb; /-> ⊢ 0 < if 0 < pkb0 k then pkb0 k else 1 -/ split <;> simp [*]
theorem pra_pos (k a i) : 0 < pra k a i := by unfold pra; /-> ⊢ 0 < if 0 < pra0 k a i then pra0 k a i else 1 -/ split <;> simp [*]
def longK : Ker := gaussK pkn pkc fun k => ered (pkb k) (pkb k)
theorem longK_eq (x) : longK.K x = ∑ k ∈ range pkn, pkc k * exp (-ered (pkb k) (pkb k) * ‖x‖ ^ 2) := by
  simp only [longK, gaussK, gsum, abs_of_pos (ered_pos (pkb_pos _) (pkb_pos _))]
def shortK : Ker := ⟨fun x => coulK.K x + pcc - longK.K x, (coulK.w.add (.const _)).sub longK.w, fun x y => by
  --> ⊢ coulK.K (x - y) + pcc - longK.K (x - y) = coulK.K (y - x) + pcc - longK.K (y - x)
  simp only [coulK.even x y, longK.even x y]⟩
theorem shortK_eq (x) : shortK.K x = 1 / ‖x‖ + pcc - longK.K x := rfl
def screen (y : Space) : ℝ := ∑ a ∈ range 4, ∑ k ∈ range pkn, ∑ i ∈ range 2, prc k a i * gs (ered (pkb k) (pra k a i)) (gnz a) y
def wpot (y : Space) : ℝ := screen y - ∑ a ∈ range 4, gncharge a * (1 / ‖y - ax (gnz a)‖)
theorem wpot_weight : Weight wpot := by
  have : Tempered screen := Tempered.sum _ fun _ _ => Tempered.sum _ fun _ _ => Tempered.sum _ fun _ _ =>
    (Tempered.const _).mul (gs_tempered _ (ered_pos (pkb_pos _) (pra_pos ..)).le)
  exact this.slow.weight.sub (Weight.sum _ fun a _ => (Hardy.weight _).1.const_mul _)

theorem find_cell {g : ℕ → ℝ} {m} (hm : 0 < m) (h0 : g 0 = 0) (h1 : g m = 0) {x : ℝ} (hx : 0 < x) :
    ∃ i < m, 0 ≤ g i ∧ g i ≤ x ∧ (g i < g (i + 1) → x ≤ g (i + 1)) := by
  by_contra! h
  have k (i : ℕ) (hi : i ≤ m) : 0 ≤ g i ∧ g i ≤ x ∧ (0 < i → 0 < g i) := by
    induction i with
    | zero => simp [h0, hx.le]
    | succ i ih =>
      obtain ⟨a, b, -⟩ := ih (by omega)
      obtain ⟨c, d⟩ := h i hi a b
      exact ⟨by linarith, d.le, fun _ => by linarith⟩
  exact ((k m le_rfl).2.2 hm).ne' h1

theorem minor_gauss (c : ℝ) {a : ℝ} (ha : 0 ≤ a) : Minorant 0 6 (fun x => c * exp (-a * x ^ 2)) (pgauss c a) := by
  unfold pgauss
  --> ⊢ Minorant 0 6 (fun x => c * rexp (-a * x ^ 2)) fun r R n => if a = 0 then if n = 0 then c else 0 else qm_below_gaussian c a 6 r R n
  by_cases h : a = 0
  --> h : a = 0
  · intro r R x _ _ _ _ _; /-> r R x : ℝ;  a✝⁴ : 0 ≤ 0;  a✝³ : 0 ≤ r;  a✝² : 0 < x;  a✝¹ : r ≤ x;  a✝ : r < R → x ≤ R  ⊢ ∑ k ∈ range (6 + 1), (fun r R n => …) r R k * (if r < R then (x ^ 2 - r ^ 2) / (R ^ 2 - r ^ 2) else 0) ^ k ≤ (fun x => c * rexp (-a * x ^ 2)) x -/ simp [h, sum_range_succ]
  --> h : ¬a = 0
  · simpa only [if_neg h] using minorant_gaussian c ha

theorem minor_lin {f P} (h : Minorant 0 6 f P) {r R x t : ℝ} (hr : 0 ≤ r) (hx : 0 < x) (hl : r ≤ x) (hu : r < R → x ≤ R)
    (e : t = if r < R then (x ^ 2 - r ^ 2) / (R ^ 2 - r ^ 2) else 0) (t0 : 0 ≤ t) (t1 : t ≤ 1) :
    P r R 0 + ∑ n ∈ range 5, min 0 (P r R (n + 1 + 1)) + P r R 1 * t ≤ f x := by
  have := h r R x le_rfl hr hx hl hu
  --> this : ∑ k ∈ range (6 + 1), P r R k * (if r < R then (x ^ 2 - r ^ 2) / (R ^ 2 - r ^ 2) else 0) ^ k ≤ f x
  rw [← e, sum_range_succ', sum_range_succ'] at this
  --> this : ∑ k ∈ range 5, P r R (k + 1 + 1) * t ^ (k + 1 + 1) + P r R (0 + 1) * t ^ (0 + 1) + P r R 0 * t ^ 0 ≤ f x
  have g := rle (n := 5) (f := fun n => min 0 (P r R (n + 1 + 1))) (g := fun n => P r R (n + 1 + 1) * t ^ (n + 1 + 1)) fun n _ => by
    --> n : ℕ;  x✝ : n < 5  ⊢ min 0 (P r R (n + 1 + 1)) ≤ P r R (n + 1 + 1) * t ^ (n + 1 + 1)
    simpa only [mul_one] using Mesh.min_le (P r R (n + 1 + 1)) (pow_nonneg t0 (n + 1 + 1)) (pow_le_one₀ t0 t1)
  --> g : ∑ i ∈ range 5, min 0 (P r R (i + 1 + 1)) ≤ ∑ i ∈ range 5, P r R (i + 1 + 1) * t ^ (i + 1 + 1)
  simp only [pow_zero, zero_add, pow_one, mul_one] at this; /-> this : ∑ k ∈ range 5, P r R (k + 1 + 1) * t ^ (k + 1 + 1) + P r R 1 * t + P r R 0 ≤ f x -/ linarith

theorem ends_mul {a a' b b' t w v : ℝ} (t0 : 0 ≤ t) (t1 : t ≤ 1) (h : 0 < a ∧ 0 < a + a' ∧ 1 ≤ a * b ∧ 1 ≤ (a + a') * (b + b'))
    (hw : a + a' * t ≤ w) (hv : b + b' * t ≤ v) : 0 < w ∧ 1 ≤ w * v := by
  obtain ⟨h1, h2, h3, h4⟩ := h
  --> h1 : 0 < a;  h2 : 0 < a + a';  h3 : 1 ≤ a * b;  h4 : 1 ≤ (a + a') * (b + b')
  have s0 := sub_nonneg.2 t1
  --> s0 : 0 ≤ 1 - t
  have p : 0 < w := by rcases le_total 0 a' with h | h <;> nlinarith
  have k {a b : ℝ} (ha : 0 < a) (h : 1 ≤ a * b) : 0 ≤ a + w ^ 2 * b - 2 * w :=
    le_of_mul_le_mul_left (by nlinarith only [sq_nonneg (a - w), mul_le_mul_of_nonneg_left h (sq_nonneg w)]) ha
  refine ⟨p, le_of_mul_le_mul_left ?_ p⟩
  --> ⊢ w * 1 ≤ w * (w * v)
  nlinarith only [mul_nonneg s0 (k h1 h3), mul_nonneg t0 (k h2 h4), hw, mul_le_mul_of_nonneg_left hv (sq_nonneg w)]

section
variable {E : Type} [MeasureSpace E]
def Mn (w V : E → ℝ) (r : ℝ) : Prop := Integrable (fun x => V x * w x) ∧ ∫ x, V x * w x = r
variable {w V U : E → ℝ} {r q : ℝ}
theorem Mn.add (h : Mn w V r) (g : Mn w U q) : Mn w (fun x => V x + U x) (r + q) := by
  simp only [Mn, add_mul]; /-> ⊢ Integrable (fun x => V x * w x + U x * w x) volume ∧ ∫ (x : E), V x * w x + U x * w x = r + q -/ exact ⟨h.1.add g.1, by rw [integral_add h.1 g.1, h.2, g.2]⟩
theorem Mn.mul (h : Mn w V r) (c : ℝ) : Mn w (fun x => c * V x) (c * r) := by
  simp only [Mn, mul_assoc]; /-> ⊢ Integrable (fun x => c * (V x * w x)) volume ∧ ∫ (x : E), c * (V x * w x) = c * r -/ exact ⟨h.1.const_mul c, by rw [integral_const_mul, h.2]⟩
theorem Mn.sum {ι : Type} (I : Finset ι) {V : ι → E → ℝ} {r : ι → ℝ} (h : ∀ i ∈ I, Mn w (V i) (r i)) : Mn w (fun x => ∑ i ∈ I, V i x) (∑ i ∈ I, r i) := by
  simp only [Mn, sum_mul]
  --> ⊢ Integrable (fun x => ∑ i ∈ I, V i x * w x) volume ∧ ∫ (x : E), ∑ i ∈ I, V i x * w x = ∑ i ∈ I, r i
  exact ⟨integrable_finsetSum _ fun i hi => (h i hi).1, (integral_finsetSum _ fun i hi => (h i hi).1).trans (pc1 fun i hi => (h i hi).2)⟩
theorem Mn.le (h : Mn w V r) (g : Mn w U q) (hw : ∀ x, 0 ≤ w x) (le : ∀ᵐ x, V x ≤ U x) : r ≤ q :=
  h.2 ▸ g.2 ▸ integral_mono_ae h.1 g.1 (le.mono fun x hx => mul_le_mul_of_nonneg_right hx (hw x))
end

def wip : (ℕ → TF) →ₗ[ℝ] (ℕ → TF) →ₗ[ℝ] ℝ := ∑ k ∈ range pkn, ip.compl₁₂ (LinearMap.proj k) (LinearMap.proj k)
theorem wip_def (u v) : wip u v = ∑ k ∈ range pkn, ip (u k) (v k) := by simp [wip]
theorem wip_sym (u v) : wip u v = wip v u := by simp only [wip_def, ip_sym (u _)]
attribute [irreducible] wip
def wpt (x : Space) : ℕ → TF := fun k => pkd k • win (pkb k) x
def wref : ℕ → TF := fun k => ∑ a ∈ range 4, ∑ i ∈ range 2, prq k a i • win (pra k a i) (ax (gnz a))
def wprim (t l : ℕ) : ℕ → TF := fun k => if k = pwin l then pf t (palpha l) (gxz l) else 0
def wfeat (j : ℕ) : ℕ → TF := ∑ l ∈ range gxn, pfc j l • wprim (pty j) l
def feat (j : ℕ) : TF := ∑ l ∈ range gxn, gxc j l • pf (pty j) (gla 2 l) (gxz l)
theorem pty_lt (j) : pty j < 7 := Nat.mod_lt _ (by norm_num)

variable (P : Pot.Facts)
include P

theorem pair_check (x : Space) (hx : x ≠ 0) : 0 < lbK.K x ∧ 1 ≤ lbK.K x * shortK.K x := by
  have p := norm_pos_iff.2 hx
  --> p : 0 < ‖x‖
  obtain ⟨m1, m2, m3⟩ := P.1 4 (by norm_num)
  --> m1 : 0 < pcells 4;  m2 : pmesh 4 0 = 0;  m3 : pmesh 4 (pcells 4) = 0
  obtain ⟨i, hi, hr, hl, hu⟩ := find_cell m1 m2 m3 p
  --> i : ℕ;  hi : i < pcells 4;  hr : 0 ≤ pmesh 4 i;  hl : pmesh 4 i ≤ ‖x‖
  --> hu : pmesh 4 i < pmesh 4 (i + 1) → ‖x‖ ≤ pmesh 4 (i + 1)
  obtain ⟨t, e⟩ : ∃ t : ℝ, t = if pmesh 4 i < pmesh 4 (i + 1) then (‖x‖ ^ 2 - pmesh 4 i ^ 2) / (pmesh 4 (i + 1) ^ 2 - pmesh 4 i ^ 2) else 0 := ⟨_, rfl⟩
  have ht : 0 ≤ t ∧ t ≤ 1 := by
    rw [e]; split_ifs with h
    --> h : pmesh 4 i < pmesh 4 (i + 1)
    --> ⊢ 0 ≤ (‖x‖ ^ 2 - pmesh 4 i ^ 2) / (pmesh 4 (i + 1) ^ 2 - pmesh 4 i ^ 2) ∧ (‖x‖ ^ 2 - pmesh 4 i ^ 2) / (pmesh 4 (i + 1) ^ 2 - pmesh 4 i ^ 2) ≤ 1
    · have d : 0 < pmesh 4 (i + 1) ^ 2 - pmesh 4 i ^ 2 := by nlinarith only [h, hr]
      exact ⟨div_nonneg (by nlinarith only [hr, hl]) d.le, (div_le_one d).2 (by nlinarith only [p, hu h])⟩
    --> h : ¬pmesh 4 i < pmesh 4 (i + 1)  ⊢ 0 ≤ 0 ∧ 0 ≤ 1
    · simp
  have A := minor_lin (Minorant.sum (J := womn) fun k _ => minor_gauss (womc k) (abs_nonneg (womg k))) hr p hl hu e ht.1 ht.2
  --> A : ∑ j ∈ range womn, pgauss (womc j) |womg j| (pmesh 4 i) (pmesh 4 (i + 1)) 0 + ∑ n ∈ range 5, min 0 (∑ j ∈ range womn, pgauss (womc j) |womg j| (pmesh 4 i) (pmesh 4 (i + 1)) (n + 1 + 1)) + (∑ j ∈ range womn, pgauss (womc j) |womg j| (pmesh 4 i) (pmesh 4 (i + 1)) 1) * t ≤ ∑ j ∈ range womn, womc j * rexp (-|womg j| * ‖x‖ ^ 2)
  have B := minor_lin (((minorant_poles 0 1 (.inr ⟨rfl, zero_le_one⟩)).add (minor_gauss pcc le_rfl)).add
    (Minorant.sum (J := pkn) fun k _ => minorant_gaussian (-pkc k) (ered_pos (pkb_pos k) (pkb_pos k)).le)) hr p hl hu e ht.1 ht.2
  refine ends_mul ht.1 ht.2 (P.2.2.1 i hi) ?_ ?_ <;> simp only [pend, ppair, if_true, one_ne_zero, if_false]
  --> ⊢ ∑ k ∈ range womn, pgauss (womc k) |womg k| (pmesh 4 i) (pmesh 4 (i + 1)) 0 + ∑ x ∈ range 5, min 0 (∑ k ∈ range womn, pgauss (womc k) |womg k| (pmesh 4 i) (pmesh 4 (i + 1)) (x + 1 + 1)) + (∑ k ∈ range womn, pgauss (womc k) |womg k| (pmesh 4 i) (pmesh 4 (i + 1)) 1) * t ≤ lbK.K x
  · exact A
  · refine B.trans_eq ?_
    --> ⊢ 0 / ‖x‖ ^ 2 + 1 / ‖x‖ + pcc * rexp (-0 * ‖x‖ ^ 2) + ∑ j ∈ range pkn, -pkc j * rexp (-ered (pkb j) (pkb j) * ‖x‖ ^ 2) = shortK.K x
    simp [shortK_eq, longK_eq, sub_eq_add_neg]

theorem nuclear_bound {u : TF} (hu : Test u.f) : wi (pot 1 4) u u ≤ (∫ y, wpot y * u y ^ 2) + (∑ a ∈ range 4, pshift a) * ip u u +
    8 * (∑ a ∈ range 4, phy a) * kin u u := by
  have J {V : Space → ℝ} (h : Weight V) : Mn (fun y => u y ^ 2) V (∫ y, V y * u y ^ 2) :=
    ⟨by simpa only [sq] using (h.mul_rapid (u.rapid.mul_slow u.slow)).integrable, rfl⟩
  have ae : ∀ᵐ y : Space, ∀ a : ℕ, y ≠ ax (gnz a) := ae_all_iff.2 fun a => by simp [ae_iff]
  have := (J (pot_tempered 1 4).slow.weight).le (((J wpot_weight).add (J (.const (∑ a ∈ range 4, pshift a)))).add
    (Mn.sum (range 4) fun a _ => (J (Hardy.weight (ax (gnz a))).2).mul (phy a))) (fun _ => sq_nonneg _) (ae.mono fun y hy => ?_)
  --> this : ∫ (y : Space), pot 1 4 y * ↑u y ^ 2 ≤ ((∫ (y : Space), wpot y * ↑u y ^ 2) + ∫ (y : Space), (∑ a ∈ range 4, pshift a) * ↑u y ^ 2) + ∑ i ∈ range 4, phy i * ∫ (y : Space), 1 / ‖y - ax (gnz i)‖ ^ 2 * ↑u y ^ 2
  · have h := rle (n := 4) fun a ha => mul_le_mul_of_nonneg_left (hardy hu (ax (gnz a))) (P.2.1 a ha).1.le
    --> h : ∑ i ∈ range 4, phy i * ∫ (x : Space), 1 / ‖x - ax (gnz i)‖ ^ 2 * ↑u x ^ 2 ≤ ∑ i ∈ range 4, phy i * (4 * ∫ (x : Space), gradSq (↑u) x)
    rw [← sum_mul] at h
    --> h : … ≤ (∑ i ∈ range 4, phy i) * (4 * ∫ (x : Space), gradSq (↑u) x)
    rw [integral_const_mul] at this
    --> this : ∫ (y : Space), pot 1 4 y * ↑u y ^ 2 ≤ ((∫ (y : Space), wpot y * ↑u y ^ 2) + (∑ a ∈ range 4, pshift a) * ∫ (a : Space), ↑u a ^ 2) + …
    simp only [wi, ip_def, kin_self, ← sq]; /-> ⊢ ∫ (x : Space), pot 1 4 x * ↑u x ^ 2 ≤ ((∫ (y : Space), wpot y * ↑u y ^ 2) + (∑ a ∈ range 4, pshift a) * ∫ (x : Space), ↑u x ^ 2) + (8 * ∑ a ∈ range 4, phy a) * ((∫ (x : Space), gradSq (↑u) x) / 2) -/ linarith
  --> y : Space;  hy : ∀ (a : ℕ), y ≠ ax (gnz a)
  --> ⊢ pot 1 4 y ≤ wpot y + ∑ a ∈ range 4, pshift a + ∑ i ∈ range 4, phy i * (1 / ‖y - ax (gnz i)‖ ^ 2)
  have e : pot 1 4 y = ∑ a ∈ range 4, ∑ k ∈ range (gln 1), glw 1 a k * gs (gla 1 k) (gnz a) y := by
    refine (pc2 fun k _ => ?_).symm
    --> k : ℕ;  x✝ : k ∈ range (gln 1)
    --> ⊢ ∑ a ∈ range 4, glw 1 a k * gs (gla 1 k) (gnz a) y = glw 1 4 k * gs (gla 1 k) (glz 1 k) y
    rw [rsingle (gvat k % 4) (Nat.mod_lt _ (by norm_num)) fun a ha ne => by simp [glw, ha.ne, ne.symm]]
    --> ⊢ glw 1 (gvat k % 4) k * gs (gla 1 k) (gnz (gvat k % 4)) y = glw 1 4 k * gs (gla 1 k) (glz 1 k) y
    simp [glw, glz]
  simp only [e, wpot, screen, ← sum_sub_distrib, ← sum_add_distrib]
  --> ⊢ ∑ a ∈ range 4, ∑ k ∈ range (gln 1), glw 1 a k * gs (gla 1 k) (gnz a) y ≤ ∑ x ∈ range 4, (∑ k ∈ range pkn, ∑ i ∈ range 2, prc k x i * gs (ered (pkb k) (pra k x i)) (gnz x) y - gncharge x * (1 / ‖y - ax (gnz x)‖) + pshift x + phy x * (1 / ‖y - ax (gnz x)‖ ^ 2))
  refine rle fun a ha => ?_
  --> a : ℕ;  ha : a < 4
  --> ⊢ … ≤ ∑ k ∈ range pkn, ∑ i ∈ range 2, prc k a i * gs (ered (pkb k) (pra k a i)) (gnz a) y - gncharge a * (1 / ‖y - ax (gnz a)‖) + pshift a + phy a * (1 / ‖y - ax (gnz a)‖ ^ 2)
  have p := norm_pos_iff.2 (sub_ne_zero.2 (hy a))
  --> p : 0 < ‖y - ax (gnz a)‖
  obtain ⟨m1, m2, m3⟩ := P.1 a (by omega)
  --> m1 : 0 < pcells a;  m2 : pmesh a 0 = 0;  m3 : pmesh a (pcells a) = 0
  have := Minorant.le (n := 8) (g := pmesh a) (((minorant_poles (phy a) (-gncharge a) (.inl (P.2.1 a ha).1)).add
    (Minorant.sum (J := pkn) fun k _ => Minorant.sum (J := 2) fun i _ => minorant_gaussian (prc k a i) (ered_pos (pkb_pos k) (pra_pos k a i)).le)).add
    (Minorant.sum (J := gln 1) fun k _ => minorant_gaussian (-glw 1 a k) (gla_nonneg 1 k))) (P.2.1 a ha).2 m1 m2.ge p (m2 ▸ p.le) (.inl m3)
  --> this : -pshift a ≤ phy a / ‖y - ax (gnz a)‖ ^ 2 + -gncharge a / ‖y - ax (gnz a)‖ + ∑ j ∈ range pkn, ∑ j_1 ∈ range 2, prc j a j_1 * rexp (-ered (pkb j) (pra j a j_1) * ‖y - ax (gnz a)‖ ^ 2) + ∑ j ∈ range (gln 1), -glw 1 a j * rexp (-gla 1 j * ‖y - ax (gnz a)‖ ^ 2)
  simp only [neg_mul, sum_neg_distrib, neg_div, gs, mul_one_div] at this ⊢
  --> this : -pshift a ≤ phy a / ‖y - ax (gnz a)‖ ^ 2 + -(gncharge a / ‖y - ax (gnz a)‖) + ∑ x ∈ range pkn, ∑ x_1 ∈ range 2, prc x a x_1 * rexp (-(ered (pkb x) (pra x a x_1) * ‖y - ax (gnz a)‖ ^ 2)) + -∑ x ∈ range (gln 1), glw 1 a x * rexp (-(gla 1 x * ‖y - ax (gnz a)‖ ^ 2))
  --> ⊢ ∑ x ∈ range (gln 1), glw 1 a x * rexp (-(gla 1 x * ‖y - ax (gnz a)‖ ^ 2)) ≤ ∑ x ∈ range pkn, ∑ x_1 ∈ range 2, prc x a x_1 * rexp (-(ered (pkb x) (pra x a x_1) * ‖y - ax (gnz a)‖ ^ 2)) - gncharge a / ‖y - ax (gnz a)‖ + pshift a + phy a / ‖y - ax (gnz a)‖ ^ 2
  linarith

variable (G : Gs.Facts)
include G

theorem feat_f (j x) : feat j x = hom (pty j) x * pot 2 j x := by
  rw [feat, TF.sum_f, pot, mul_sum]
  --> ⊢ ∑ i ∈ range gxn, ↑(gxc j i • pf (pty j) (gla 2 i) (gxz i)) x = ∑ i ∈ range (gln 2), hom (pty j) x * (glw 2 j i * gs (gla 2 i) (glz 2 i) x)
  refine rc fun l hl => ?_
  --> l : ℕ;  hl : l < gxn
  --> ⊢ ↑(gxc j l • pf (pty j) (gla 2 l) (gxz l)) x = hom (pty j) x * (glw 2 j l * gs (gla 2 l) (glz 2 l) x)
  rw [TF.smul_f, pf_small_f G (pty_lt j) (P.2.2.2.1 l hl).2.1, mul_left_comm]; /-> ⊢ hom (pty j) x * (gxc j l * gs (gla 2 l) (gxz l) x) = hom (pty j) x * (glw 2 j l * gs (gla 2 l) (glz 2 l) x) -/ simp [glw, glz]

theorem onsager (x : Config 16) : ∑ i, screen (x i) - pself / 2 - 8 * ∑ k ∈ range pkn, pkc k +
    1 / 2 * ∑ j ∈ range pnx, (∑ i, feat j (x i) - wip (wfeat j) wref) ^ 2 ≤ ∑ i, ∑ j ∈ Iio i, longK.K (x i - x j) := by
  have prim {l} (hl : l < gxn) (t : ℕ) (u : ℕ → TF) : wip (wprim t l) u = ip (pf t (palpha l) (gxz l)) (u (pwin l)) := by
    rw [wip_def, rsingle _ (P.2.2.2.1 l hl).1 fun k _ ne => by simp [wprim, ne]]; /-> ⊢ (ip (wprim t l (pwin l))) (u (pwin l)) = (ip (pf t (palpha l) (gxz l))) (u (pwin l)) -/ simp [wprim]
  have al {l} (hl : l < gxn) : 0 < palpha l := div_pos (mul_pos (P.2.2.2.1 l hl).2.1 (pkb_pos _)) (sub_pos.2 (P.2.2.2.1 l hl).2.2.1)
  have e1 (j : ℕ) (y : Space) : wip (wfeat j) (wpt y) = feat j y := by
    rw [wfeat, feat, TF.sum_f]; linexp
    --> ⊢ ∑ x ∈ range gxn, pfc j x * (wip (wprim (pty j) x)) (wpt y) = ∑ i ∈ range gxn, ↑(gxc j i • pf (pty j) (gla 2 i) (gxz i)) y
    refine rc fun l hl => ?_
    --> l : ℕ;  hl : l < gxn
    --> ⊢ pfc j l * (wip (wprim (pty j) l)) (wpt y) = ↑(gxc j l • pf (pty j) (gla 2 l) (gxz l)) y
    obtain ⟨-, h1, h2, h3⟩ := P.2.2.2.1 l hl
    --> h1 : 0 < gla 2 l;  h2 : gla 2 l < pkb (pwin l);  h3 : 0 < pkd (pwin l)
    have a := al hl
    --> a : 0 < palpha l
    have b := pkb_pos (pwin l)
    --> b : 0 < pkb (pwin l)
    have d := sub_pos.2 h2
    --> d : 0 < pkb (pwin l) - gla 2 l
    rw [prim hl, wpt, map_smul, smooth_pf G ((pty_lt j).trans (by norm_num)) a b,
      show palpha l * pkb (pwin l) / (palpha l + pkb (pwin l)) = gla 2 l by rw [div_eq_iff (by positivity), palpha]; field_simp; /-> ⊢ pkb (pwin l) = gla 2 l + (pkb (pwin l) - gla 2 l) -/ ring,
      pfc, esmooth, evol, TF.smul_f, smul_eq_mul]
    --> ⊢ gxc j l / (pkd (pwin l) * (√(π / (palpha l + pkb (pwin l))) ^ 3 * (pkb (pwin l) / (palpha l + pkb (pwin l))) ^ gpl (pty j))) * (pkd (pwin l) * (√(π / (palpha l + pkb (pwin l))) ^ 3 * (pkb (pwin l) / (palpha l + pkb (pwin l))) ^ gpl (pty j) * ↑(pf (pty j) (gla 2 l) (gxz l)) y)) = gxc j l * ↑(pf (pty j) (gla 2 l) (gxz l)) y
    field_simp
  have e2 (y z : Space) : wip (wpt y) (wpt z) = longK.K (y - z) := by
    rw [wip_def, longK_eq]
    --> ⊢ ∑ k ∈ range pkn, (ip (wpt y k)) (wpt z k) = ∑ k ∈ range pkn, pkc k * rexp (-ered (pkb k) (pkb k) * ‖y - z‖ ^ 2)
    exact rc fun k _ => by rw [wpt, wpt]; linexp; rw [ip_win (pkb_pos k) (pkb_pos k), pkc]; /-> k : ℕ;  x✝ : k < pkn  ⊢ pkd k * (pkd k * (evol (pkb k + pkb k) * …)) = pkd k * pkd k * evol (pkb k + pkb k) * rexp (-ered (pkb k) (pkb k) * ‖y - z‖ ^ 2) -/ ring
  have e3 (y : Space) : wip (wpt y) wref = screen y := by
    simp only [wip_def, wpt, wref]; linexp
    --> ⊢ ∑ x ∈ range pkn, ∑ x_1 ∈ range 4, ∑ x_2 ∈ range 2, prq x x_1 x_2 * (pkd x * (ip (win (pkb x) y)) (win (pra x x_1 x_2) (ax (gnz x_1)))) = screen y
    simp only [ip_win (pkb_pos _) (pra_pos _ _ _), screen, prc, gs]; /-> ⊢ ∑ x ∈ range pkn, ∑ x_1 ∈ range 4, ∑ x_2 ∈ range 2, prq x x_1 x_2 * (pkd x * (evol (pkb x + pra x x_1 x_2) * rexp (-ered (pkb x) (pra x x_1 x_2) * ‖y - ax (gnz x_1)‖ ^ 2))) = ∑ a ∈ range 4, ∑ k ∈ range pkn, ∑ i ∈ range 2, pkd k * prq k a i * evol (pkb k + pra k a i) * rexp (-ered (pkb k) (pra k a i) * ‖y - ax (gnz a)‖ ^ 2) -/ sumeq
  have e4 : wip wref wref = pself := by
    have d (a b : ℝ) : ‖ax a - ax b‖ ^ 2 = (a - b) ^ 2 := by simp [nsq]
    rw [wip_def, pself]
    --> ⊢ ∑ k ∈ range pkn, (ip (wref k)) (wref k) = ∑ k ∈ range pkn, ∑ a ∈ range 4, ∑ i ∈ range 2, ∑ b ∈ range 4, ∑ j ∈ range 2, prq k a i * prq k b j * (evol (pra k a i + pra k b j) * rexp (-ered (pra k a i) (pra k b j) * (gnz a - gnz b) ^ 2))
    refine rc fun k _ => ?_
    --> k : ℕ;  x✝ : k < pkn  ⊢ (ip (wref k)) (wref k) = …
    rw [wref, ← sum_product', bil_sum]
    --> ⊢ ∑ i ∈ range 4 ×ˢ range 2, ∑ j ∈ range 4 ×ˢ range 2, prq k i.1 i.2 * (ip (win (pra k i.1 i.2) (ax (gnz i.1)))) (win (pra k j.1 j.2) (ax (gnz j.1))) * prq k j.1 j.2 = …
    simp only [sum_product, ip_win (pra_pos _ _ _) (pra_pos _ _ _), d, mul_right_comm (prq _ _ _) _ (prq _ _ _)]
  have B := bessel_form wip wip_sym (n := pnx) (e := wfeat) (psd_congr P.2.2.2.2.1 fun i _ j _ => by
    --> i : ℕ;  x✝¹ : i < pnx;  j : ℕ;  x✝ : j < pnx
    --> ⊢ (if i = j then 1 else 0) - pgram i j = (if i = j then 1 else 0) - (wip (wfeat i)) (wfeat j)
    rw [wfeat, wfeat, bil_sum, pgram]
    --> ⊢ (if i = j then 1 else 0) - ∑ k ∈ range gxn, ∑ l ∈ range gxn, (pfc i k * if pwin k = pwin l then gang 0 0 (pty i) (pty j) * gmom 0 (palpha k) (gxz k) (palpha l) (gxz l) ((gtd (pty i) + gtd (pty j)) / 2) 0 else 0) * pfc j l = (if i = j then 1 else 0) - ∑ i_1 ∈ range gxn, ∑ j_1 ∈ range gxn, pfc i i_1 * (wip (wprim (pty i) i_1)) (wprim (pty j) j_1) * pfc j j_1
    congr 1
    --> ⊢ ∑ k ∈ range gxn, ∑ l ∈ range gxn, (pfc i k * if pwin k = pwin l then gang 0 0 (pty i) (pty j) * gmom 0 (palpha k) (gxz k) (palpha l) (gxz l) ((gtd (pty i) + gtd (pty j)) / 2) 0 else 0) * pfc j l = ∑ i_1 ∈ range gxn, ∑ j_1 ∈ range gxn, pfc i i_1 * (wip (wprim (pty i) i_1)) (wprim (pty j) j_1) * pfc j j_1
    refine rc fun k hk => rc fun l hl => ?_
    --> k : ℕ;  hk : k < gxn;  l : ℕ;  hl : l < gxn
    --> ⊢ … = pfc i k * (wip (wprim (pty i) k)) (wprim (pty j) l) * pfc j l
    rw [prim hk, wprim]
    --> ⊢ … = pfc i k * (ip (pf (pty i) (palpha k) (gxz k))) (if pwin k = pwin l then pf (pty j) (palpha l) (gxz l) else 0) * pfc j l
    split_ifs
    --> h✝ : pwin k = pwin l
    --> ⊢ pfc i k * (gang 0 0 (pty i) (pty j) * …) * pfc j l = pfc i k * … (pf (pty j) (palpha l) (gxz l)) * pfc j l
    · rw [ip_small G (pty_lt i) (pty_lt j) (al hk) (al hl)]
    --> h✝ : ¬pwin k = pwin l
    --> ⊢ pfc i k * 0 * pfc j l = pfc i k * (ip (pf (pty i) (palpha k) (gxz k))) 0 * pfc j l
    · simp) (∑ i, wpt (x i) - wref)
  --> B : (wip (∑ i, wpt (x i) - wref - ∑ i ∈ range pnx, (wip (wfeat i)) (∑ i, wpt (x i) - wref) • wfeat i)) (∑ i, wpt (x i) - wref - ∑ i ∈ range pnx, (wip (wfeat i)) (∑ i, wpt (x i) - wref) • wfeat i) ≤ (wip (∑ i, wpt (x i) - wref)) (∑ i, wpt (x i) - wref) - ∑ i ∈ range pnx, (wip (wfeat i)) (∑ i, wpt (x i) - wref) ^ 2
  have pos (u : ℕ → TF) : 0 ≤ wip u u := wip_def u u ▸ sum_nonneg fun _ _ => ip_nonneg _
  replace B := (pos _).trans B
  --> B : 0 ≤ (wip (∑ i, wpt (x i) - wref)) (∑ i, wpt (x i) - wref) - ∑ i ∈ range pnx, (wip (wfeat i)) (∑ i, wpt (x i) - wref) ^ 2
  linexp at B
  --> B : 0 ≤ ∑ x_1, (∑ d, (wip (wpt (x d))) (wpt (x x_1)) - (wip wref) (wpt (x x_1))) - (∑ d, (wip (wpt (x d))) wref - (wip wref) wref) - ∑ x_1 ∈ range pnx, (∑ x_2, (wip (wfeat x_1)) (wpt (x x_2)) - (wip (wfeat x_1)) wref) ^ 2
  simp only [e1, e2, e3, e4, wip_sym wref (wpt _), sum_sub_distrib] at B
  --> B : 0 ≤ ∑ x_1, ∑ x_2, longK.K (x x_2 - x x_1) - ∑ x_1, screen (x x_1) - (∑ x_1, screen (x x_1) - pself) - ∑ x_1 ∈ range pnx, (∑ x_2, ↑(feat x_1) (x x_2) - (wip (wfeat x_1)) wref) ^ 2
  have T : ∑ i, ∑ j, longK.K (x j - x i) = 2 * ∑ i, ∑ j ∈ Iio i, longK.K (x i - x j) + 16 * ∑ k ∈ range pkn, pkc k := by
    have a (i j : Fin 16) : longK.K (x j - x i) = (if j < i then longK.K (x i - x j) else 0) + (if i < j then longK.K (x j - x i) else 0) +
        if j = i then ∑ k ∈ range pkn, pkc k else 0 := by
      rcases lt_trichotomy i j with h | h | h
      --> h : i < j
      · simp [h, h.not_gt, h.ne']
      --> h : i = j
      · simp [h, longK_eq]
      --> h : j < i
      · simp [h, h.not_gt, h.ne, longK.even (x i)]
    rw [pc1 fun i _ => pc1 fun j _ => a i j]
    --> ⊢ ∑ x_1, ∑ x_2, (((if x_2 < x_1 then longK.K (x x_1 - x x_2) else 0) + if x_1 < x_2 then longK.K (x x_2 - x x_1) else 0) + if x_2 = x_1 then ∑ k ∈ range pkn, pkc k else 0) = …
    simp only [sum_add_distrib]
    --> ⊢ (((∑ x_1, ∑ x_2, if x_2 < x_1 then longK.K (x x_1 - x x_2) else 0) + ∑ x_1, ∑ x_2, …) + ∑ x, ∑ x_1, if x_1 = x then ∑ k ∈ range pkn, pkc k else 0) = …
    rw [sum_comm (f := fun i j => if i < j then longK.K (x j - x i) else 0), two_mul]
    --> ⊢ ((… + ∑ y, ∑ x_1, if x_1 < y then longK.K (x y - x x_1) else 0) + …) = ∑ i, ∑ j < i, longK.K (x i - x j) + ∑ i, ∑ j < i, longK.K (x i - x j) + 16 * ∑ k ∈ range pkn, pkc k
    simp only [sum_ite_eq', mem_univ, if_true]
    --> ⊢ (… + ∑ x_1, ∑ x_2, if x_2 < x_1 then longK.K (x x_1 - x x_2) else 0) + ∑ x, ∑ k ∈ range pkn, pkc k = …
    simp [← sum_filter, filter_gt_eq_Iio]
  linarith

theorem energy_split (S : St) : pconst + ∑ s ∈ range 2, (S.Kin s + S.Pot s wpot) +
    1 / 2 * (∑ j ∈ range pnx, ∫ x, (∑ i, feat j (x i) - wip (wfeat j) wref) ^ 2 * S.ψ x ^ 2) +
    (∑ i, ∑ j ∈ Iio i, ∫ x, shortK.K (x i - x j) * S.ψ x ^ 2) ≤ (molecule 16 11 nuclei).energy S.ψ := by
  have R := S.test.rapid
  --> R : Rapid S.ψ
  have J {V : Config 16 → ℝ} (h : Weight V) : Mn (fun y => S.ψ y ^ 2) V (∫ y, V y * S.ψ y ^ 2) :=
    ⟨by simpa only [sq] using (h.mul_rapid (R.mul_slow R.slow)).integrable, rfl⟩
  have w1 (i : Fin 16) : Weight fun x : Config 16 => wpot (x i) := wpot_weight.comp (Onto.apply i)
  have w2 (j : ℕ) : Weight fun x : Config 16 => (∑ i, feat j (x i) - wip (wfeat j) wref) ^ 2 :=
    Weight.pow ((Slow.sum _ fun i _ => (feat j).slow.comp (Tempered.apply i)).sub (.const _)) 2
  have w3 {i j : Fin 16} (h : j ∈ Iio i) : Weight fun x : Config 16 => shortK.K (x i - x j) := shortK.w.comp (Onto.pair i j)
  have := ((((J (.const pconst)).add (Mn.sum univ fun i _ => J (w1 i))).add ((Mn.sum (range pnx) fun j _ => J (w2 j)).mul (1 / 2))).add
    (Mn.sum univ fun i _ => Mn.sum (Iio i) fun j h => J (w3 h))).le (J (Weight.molecule 11 nuclei)) (fun _ => sq_nonneg _) (.of_forall fun x => ?_)
  --> this : (((∫ (y : Config 16), pconst * S.ψ y ^ 2) + ∑ i, ∫ (y : Config 16), wpot (y i) * S.ψ y ^ 2) + 1 / 2 * ∑ i ∈ range pnx, ∫ (y : Config 16), (∑ i_1, ↑(feat i) (y i_1) - (wip (wfeat i)) wref) ^ 2 * S.ψ y ^ 2) + ∑ i, ∑ i_1 < i, ∫ (y : Config 16), shortK.K (y i - y i_1) * S.ψ y ^ 2 ≤ ∫ (y : Config 16), (molecule 16 11 nuclei).potential y * S.ψ y ^ 2
  · rw [integral_const_mul, S.normal] at this
    --> this : ((pconst * 1 + …) + …) + … ≤ …
    rw [energy_eq (Weight.molecule 11 nuclei) S.test.trial]
    --> ⊢ … ≤ ∑ i, (∫ (x : Config 16), gradSqOf i S.ψ x) / (2 * (molecule 16 11 nuclei).mass i) + ∫ (x : Fin 16 → Space), (molecule 16 11 nuclei).potential x * S.ψ x ^ 2
    simp only [St.Kin, St.Pot, sum_add_distrib, ← sum_by_spin, show ∀ i, (molecule 16 11 nuclei).mass i = 1 from fun _ => rfl, mul_one]
    --> ⊢ (pconst + (∑ i, … / 2 + ∑ i, ∫ (x : Config 16), wpot (x i) * S.ψ x ^ 2) + 1 / 2 * ∑ j ∈ range pnx, ∫ (x : Config 16), (∑ i, ↑(feat j) (x i) - (wip (wfeat j)) wref) ^ 2 * S.ψ x ^ 2) + ∑ i, ∑ j < i, ∫ (x : Config 16), shortK.K (x i - x j) * S.ψ x ^ 2 ≤ ∑ x, (∫ (x_1 : Config 16), gradSqOf x S.ψ x_1) / 2 + …
    linarith
  --> x : Config 16
  --> ⊢ pconst + ∑ i, wpot (x i) + 1 / 2 * ∑ i ∈ range pnx, (∑ i_1, ↑(feat i) (x i_1) - (wip (wfeat i)) wref) ^ 2 + ∑ i, ∑ i_1 < i, shortK.K (x i - x i_1) ≤ (molecule 16 11 nuclei).potential x
  have o := onsager P G x
  --> o : ∑ i, screen (x i) - pself / 2 - 8 * ∑ k ∈ range pkn, pkc k + 1 / 2 * ∑ j ∈ range pnx, (∑ i, ↑(feat j) (x i) - (wip (wfeat j)) wref) ^ 2 ≤ ∑ i, ∑ j < i, longK.K (x i - x j)
  have c : ∑ i : Fin 16, ∑ _j ∈ Iio i, pcc = 120 * pcc := by
    simp only [sum_const, Fin.card_Iio, ← sum_smul]
    --> ⊢ (∑ i, ↑i) • pcc = 120 * pcc
    rw [show ∑ i : Fin 16, i.val = 120 by decide]; /-> ⊢ 120 • pcc = 120 * pcc -/ simp
  simp only [molecule, coulomb, enuc_eq, attraction_eq, wpot, shortK_eq, mul_one_div, sum_sub_distrib, sum_add_distrib, c, pconst]
  --> ⊢ genuc - 120 * pcc - pself / 2 - 8 * ∑ k ∈ range pkn, pkc k + (∑ x_1, screen (x x_1) - ∑ x_1, ∑ x_2 ∈ range 4, gncharge x_2 / ‖x x_1 - ax (gnz x_2)‖) + … + (∑ x_1, ∑ x_2 < x_1, 1 / ‖x x_1 - x x_2‖ + 120 * pcc - ∑ x_1, ∑ x_2 < x_1, longK.K (x x_1 - x x_2)) ≤ ∑ x_1, ∑ j < x_1, 1 / ‖x x_1 - x j‖ - ∑ x_1, ∑ x_2 ∈ range 4, gncharge x_2 / ‖x x_1 - ax (gnz x_2)‖ + genuc
  linarith

end LB
end
end

-- Module Sturm
def Sturm.Facts : Prop :=
  (((Numerics.«smesh» (0 : ℕ)) = (0 : ℝ)) ∧ ((∀ «i» : ℕ, «i» < (Numerics.«sN» + (1 : ℕ)) → ((0 : ℝ) ≤ (Numerics.«smesh» «i»))) ∧ (∀ «i» : ℕ, «i» < Numerics.«sN» → ((Numerics.«smesh» «i») < (Numerics.«smesh» («i» + (1 : ℕ))))))) ∧
  (∀ «a» : ℕ, «a» < (4 : ℕ) → (((0 : ℝ) < … (the rest restates the numerics in Lean)
section
/-! Counting the negative directions of the form of one screened nucleus. -/
noncomputable section
namespace LB
open Finset QM Numerics Real

theorem riccati {R P : ℝ → ℝ} (hR : ContDiff ℝ (⊤ : ℕ∞) R) (hP : Continuous P) {θ a b y z : ℝ} (hθ : 0 < θ) (ha : 0 ≤ a) (ab : a < b)
    (h : ∀ r ∈ Set.Icc a b, (z * b - y * a) / (b - a) + 2 * max |y| |z| ^ 2 / θ ≤ P r) :
    z * b * R b ^ 2 - y * a * R a ^ 2 ≤ ∫ r in a..b, θ / 2 * r ^ 2 * deriv R r ^ 2 + P r * R r ^ 2 := by
  have ba := sub_pos.2 ab
  --> ba : 0 < b - a
  have hs : (z * b - y * a) / (b - a) * (b - a) = z * b - y * a := div_mul_cancel₀ _ ba.ne'
  have hy := abs_le.1 (le_max_left |y| |z|)
  --> hy : -max |y| |z| ≤ y ∧ y ≤ max |y| |z|
  have hz := abs_le.1 (le_max_right |y| |z|)
  --> hz : -max |y| |z| ≤ z ∧ z ≤ max |y| |z|
  generalize (z * b - y * a) / (b - a) = s at *
  --> s : ℝ;  h : ∀ r ∈ Set.Icc a b, s + 2 * max |y| |z| ^ 2 / θ ≤ P r;  hs : s * (b - a) = z * b - y * a
  generalize max |y| |z| = m at *
  --> m : ℝ;  hy : -m ≤ y ∧ y ≤ m;  hz : -m ≤ z ∧ z ≤ m;  h : ∀ r ∈ Set.Icc a b, s + 2 * m ^ 2 / θ ≤ P r
  have c0 := hR.continuous
  --> c0 : Continuous R
  have c1 := hR.continuous_deriv (by simp)
  --> c1 : Continuous (deriv R)
  have d (r) : HasDerivAt (fun r => (y * a + s * (r - a)) * R r ^ 2) (s * R r ^ 2 + 2 * (y * a + s * (r - a)) * R r * deriv R r) r :=
    (((((hasDerivAt_id' r).sub_const a).const_mul s).const_add _).mul
      ((hR.differentiable (by simp) r).hasDerivAt.fun_pow 2)).congr_deriv (by simp; /-> r : ℝ  ⊢ (y * a + s * (r - a)) * (2 * R r * deriv R r) = 2 * (y * a + s * (r - a)) * R r * deriv R r -/ ring)
  have e := intervalIntegral.integral_eq_sub_of_hasDerivAt (a := a) (b := b) (fun r _ => d r) (Continuous.intervalIntegrable (by fun_prop) _ _)
  --> e : ∫ (y_1 : ℝ) in a..b, s * R y_1 ^ 2 + 2 * (y * a + s * (y_1 - a)) * R y_1 * deriv R y_1 = (y * a + s * (b - a)) * R b ^ 2 - (y * a + s * (a - a)) * R a ^ 2
  refine le_of_eq_of_le (Eq.trans (by rw [hs]; ring) e.symm) (intervalIntegral.integral_mono_on ab.le
    (Continuous.intervalIntegrable (by fun_prop) _ _) (Continuous.intervalIntegrable (by fun_prop) _ _) fun r hr => ?_)
  --> r : ℝ;  hr : r ∈ Set.Icc a b
  --> ⊢ s * R r ^ 2 + 2 * (y * a + s * (r - a)) * R r * deriv R r ≤ θ / 2 * r ^ 2 * deriv R r ^ 2 + P r * R r ^ 2
  have p1 := mul_nonneg ha (sub_nonneg.2 hr.2)
  --> p1 : 0 ≤ a * (b - r)
  have p2 := mul_nonneg (ha.trans ab.le) (sub_nonneg.2 hr.1)
  --> p2 : 0 ≤ b * (r - a)
  have w : (y * a + s * (r - a)) * (b - a) = y * (a * (b - r)) + z * (b * (r - a)) := by linear_combination (r - a) * hs
  generalize y * a + s * (r - a) = f at w ⊢
  --> f : ℝ;  w : f * (b - a) = y * (a * (b - r)) + z * (b * (r - a))
  --> ⊢ s * R r ^ 2 + 2 * f * R r * deriv R r ≤ θ / 2 * r ^ 2 * deriv R r ^ 2 + P r * R r ^ 2
  have b1 : f ^ 2 ≤ (m * r) ^ 2 := sq_le_sq'
    (le_of_mul_le_mul_right (by linarith [mul_le_mul_of_nonneg_right hy.1 p1, mul_le_mul_of_nonneg_right hz.1 p2]) ba)
    (le_of_mul_le_mul_right (by linarith [mul_le_mul_of_nonneg_right hy.2 p1, mul_le_mul_of_nonneg_right hz.2 p2]) ba)
  have b2 : 2 * f * R r * deriv R r ≤ θ / 2 * r ^ 2 * deriv R r ^ 2 + 2 * m ^ 2 / θ * R r ^ 2 := by
    refine le_of_pow_le_pow_left₀ two_ne_zero (by positivity) ?_
    --> ⊢ (2 * f * R r * deriv R r) ^ 2 ≤ (θ / 2 * r ^ 2 * deriv R r ^ 2 + 2 * m ^ 2 / θ * R r ^ 2) ^ 2
    have : (θ / 2 * r ^ 2 * deriv R r ^ 2) * (2 * m ^ 2 / θ * R r ^ 2) = (m * r) ^ 2 * (R r * deriv R r) ^ 2 := by field_simp
    linarith [mul_le_mul_of_nonneg_right b1 (sq_nonneg (R r * deriv R r)), sq_nonneg (θ / 2 * r ^ 2 * deriv R r ^ 2 - 2 * m ^ 2 / θ * R r ^ 2)]
  linarith [mul_le_mul_of_nonneg_right (h r hr) (sq_nonneg (R r))]

theorem min_between {x y z : ℝ} (w : ℝ) (h1 : x ≤ y) (h2 : y ≤ z) : min (w * z) (w * x) ≤ w * y := by
  rcases le_total 0 w with h | h
  --> h : 0 ≤ w
  · exact (min_le_right _ _).trans (by nlinarith)
  --> h : w ≤ 0
  · exact (min_le_left _ _).trans (by nlinarith)
theorem gauss_anti {a x y : ℝ} (ha : 0 ≤ a) (hx : 0 ≤ x) (h : x ≤ y) : exp (-a * y ^ 2) ≤ exp (-a * x ^ 2) := by
  simp only [neg_mul]; gcongr

def vrad (a : ℕ) (r : ℝ) : ℝ := ∑ k ∈ range (gln 1), glw 1 a k * exp (-gla 1 k * r ^ 2)
@[fun_prop] theorem vrad_cont (a) : Continuous (vrad a) := by unfold vrad; /-> ⊢ Continuous fun r => ∑ k ∈ range (gln 1), glw 1 a k * rexp (-gla 1 k * r ^ 2) -/ fun_prop
theorem vrad_eq {a} (ha : a < 4) (x : Space) : vrad a ‖x - ax (gnz a)‖ = pot 1 a x :=
  pc1 fun k _ => by by_cases h : gvat k % 4 = a <;> simp [glw, glz, gs, h, ha.ne]

theorem radial_nonneg (S : Sturm.Facts) {a l} (ha : a < 4) (hl : l < 9) {R : ℝ → ℝ} (hR : Test R)
    (z : ∀ i < sN, snode a l i = 1 → R (smesh i) = 0) : 0 ≤ radialEnergy (fun _ => sth a) (fun r => vrad a r - sshift a) l R := by
  obtain ⟨m0, m1, m2⟩ := S.1
  --> m0 : smesh 0 = 0;  m1 : ∀ i < sN + 1, 0 ≤ smesh i;  m2 : ∀ i < sN, smesh i < smesh (i + 1)
  obtain ⟨hθ, far, -, C⟩ := S.2.1 a ha
  --> hθ : 0 < sth a
  --> far : sshift a ≤ ∑ k ∈ range (gln 1), min (glw 1 a k * rexp (-gla 1 k * smesh sN ^ 2)) 0
  --> C : ∀ l < 9, 0 ≤ sy a l sN ∧ ∀ i < sN, (sy a l (i + 1) * smesh (i + 1) - sstart a l i * smesh i) / (smesh (i + 1) - smesh i) + 2 * max |sstart a l i| |sy a l (i + 1)| ^ 2 / sth a ≤ sth a * (↑l * (↑l + 1)) / 2 + min (smesh i ^ 2 * slow a i) (smesh (i + 1) ^ 2 * slow a i)
  obtain ⟨last, C⟩ := C l hl
  --> last : 0 ≤ sy a l sN
  --> C : ∀ i < sN, (sy a l (i + 1) * smesh (i + 1) - sstart a l i * smesh i) / (smesh (i + 1) - smesh i) + 2 * max |sstart a l i| |sy a l (i + 1)| ^ 2 / sth a ≤ sth a * (↑l * (↑l + 1)) / 2 + min (smesh i ^ 2 * slow a i) (smesh (i + 1) ^ 2 * slow a i)
  have c0 := hR.1.continuous
  --> c0 : Continuous R
  have c1 := hR.1.continuous_deriv (by simp)
  --> c1 : Continuous (deriv R)
  let P (r) := sth a * (l * (l + 1)) / 2 + r ^ 2 * (vrad a r - sshift a)
  let f (r) := sth a / 2 * r ^ 2 * deriv R r ^ 2 + P r * R r ^ 2
  have cf : Continuous f := by fun_prop
  have I : Integrable f := cf.integrable_of_hasCompactSupport
    (((hR.2.deriv.comp_left (g := (· ^ 2)) (by simp)).mul_left).add (hR.2.comp_left (g := (· ^ 2)) (by simp)).mul_left)
  have key (i) (hi : i ≤ sN) : sy a l i * smesh i * R (smesh i) ^ 2 ≤ ∫ r in (0 : ℝ)..smesh i, f r := by
    induction i with
    --> hi : 0 ≤ sN  ⊢ sy a l 0 * smesh 0 * R (smesh 0) ^ 2 ≤ ∫ (r : ℝ) in 0..smesh 0, f r
    | zero => simp [m0]
    | succ i ih =>
      --> ih : i ≤ sN → sy a l i * smesh i * R (smesh i) ^ 2 ≤ ∫ (r : ℝ) in 0..smesh i, f r;  hi : i + 1 ≤ sN
      --> ⊢ sy a l (i + 1) * smesh (i + 1) * R (smesh (i + 1)) ^ 2 ≤ ∫ (r : ℝ) in 0..smesh (i + 1), f r
      have p := m1 i (by omega)
      --> p : 0 ≤ smesh i
      have st : sstart a l i * smesh i * R (smesh i) ^ 2 = sy a l i * smesh i * R (smesh i) ^ 2 := by
        unfold sstart; split
        --> h✝ : snode a l i = 1  ⊢ sbig a * smesh i * R (smesh i) ^ 2 = sy a l i * smesh i * R (smesh i) ^ 2
        · simp [z i hi ‹_›]
        --> h✝ : ¬snode a l i = 1  ⊢ sy a l i * smesh i * R (smesh i) ^ 2 = sy a l i * smesh i * R (smesh i) ^ 2
        · rfl
      have : _ ≤ ∫ r in smesh i..smesh (i + 1), f r := riccati (P := P) hR.1 (by fun_prop) hθ p (m2 i hi) fun r hr => (C i hi).trans (by
        --> r : ℝ;  hr : r ∈ Set.Icc (smesh i) (smesh (i + 1))
        --> ⊢ sth a * (↑l * (↑l + 1)) / 2 + min (smesh i ^ 2 * slow a i) (smesh (i + 1) ^ 2 * slow a i) ≤ P r
        have h1 : slow a i ≤ vrad a r - sshift a := sub_le_sub_right (rle fun k _ => min_between _
          (gauss_anti (gla_nonneg _ _) (p.trans hr.1) hr.2) (gauss_anti (gla_nonneg _ _) p hr.1)) _
        have h2 := min_between (slow a i) (pow_le_pow_left₀ p hr.1 2) (pow_le_pow_left₀ (p.trans hr.1) hr.2 2)
        --> h2 : min (slow a i * smesh (i + 1) ^ 2) (slow a i * smesh i ^ 2) ≤ slow a i * r ^ 2
        simp only [mul_comm (slow a i)] at h2
        --> h2 : min (smesh (i + 1) ^ 2 * slow a i) (smesh i ^ 2 * slow a i) ≤ r ^ 2 * slow a i
        rw [min_comm] at h2
        --> h2 : min (smesh i ^ 2 * slow a i) (smesh (i + 1) ^ 2 * slow a i) ≤ r ^ 2 * slow a i
        exact add_le_add le_rfl (h2.trans (by gcongr)))
      --> this : sy a l (i + 1) * smesh (i + 1) * R (smesh (i + 1)) ^ 2 - sstart a l i * smesh i * R (smesh i) ^ 2 ≤ ∫ (r : ℝ) in smesh i..smesh (i + 1), f r
      rw [← intervalIntegral.integral_add_adjacent_intervals (b := smesh i) (cf.intervalIntegrable _ _) (cf.intervalIntegrable _ _)]
      --> ⊢ … ≤ (∫ (x : ℝ) in 0..smesh i, f x) + ∫ (x : ℝ) in smesh i..smesh (i + 1), f x
      linarith [ih (by omega)]
  have p := m1 sN (by omega)
  --> p : 0 ≤ smesh sN
  rw [show radialEnergy _ _ l R = ∫ r in Set.Ioi 0, f r by unfold radialEnergy; congr 1; ext r; simp only [f, P]; /-> r : ℝ  ⊢ sth a * ((r ^ 2 * deriv R r ^ 2 + ↑l * (↑l + 1) * R r ^ 2) / 2) + r ^ 2 * (vrad a r - sshift a) * R r ^ 2 = sth a / 2 * r ^ 2 * deriv R r ^ 2 + (sth a * (↑l * (↑l + 1)) / 2 + r ^ 2 * (vrad a r - sshift a)) * R r ^ 2 -/ ring,
    ← Set.Ioc_union_Ioi_eq_Ioi p, setIntegral_union Set.Ioc_disjoint_Ioi_same measurableSet_Ioi I.integrableOn I.integrableOn,
    ← intervalIntegral.integral_of_le p]
  --> ⊢ 0 ≤ (∫ (x : ℝ) in 0..smesh sN, f x) + ∫ (x : ℝ) in Set.Ioi (smesh sN), f x
  refine add_nonneg (le_trans (by positivity) (key sN le_rfl)) (setIntegral_nonneg measurableSet_Ioi fun r hr => ?_)
  --> r : ℝ;  hr : r ∈ Set.Ioi (smesh sN)  ⊢ 0 ≤ f r
  have : 0 ≤ vrad a r - sshift a := sub_nonneg.2 (far.trans (rle fun k _ => by
    --> k : ℕ;  x✝ : k < gln 1
    --> ⊢ min (glw 1 a k * rexp (-gla 1 k * smesh sN ^ 2)) 0 ≤ glw 1 a k * rexp (-gla 1 k * r ^ 2)
    simpa only [mul_zero] using min_between (glw 1 a k) (exp_pos _).le (gauss_anti (gla_nonneg 1 k) p (le_of_lt hr))))
  positivity

/-- The form of problem `a`: one nucleus for `a < 4`, and the molecule for `a = 4`. -/
def hform (a : ℕ) : TF →ₗ[ℝ] TF →ₗ[ℝ] ℝ := sth a • kin + ip ∘ₗ pm (pot 1 a) (pot_tempered _ _) - sshift a • ip
theorem hform_def (a u v) : hform a u v = sth a * kin u v + wi (pot 1 a) u v - sshift a * ip u v := by
  rw [wi_eq (pot_tempered _ _)]; /-> ⊢ ((hform a) u) v = sth a * (kin u) v + ((ip ∘ₗ pm (pot 1 a) ⋯) u) v - sshift a * (ip u) v -/ rfl
theorem wi_sym (W u v) : wi W u v = wi W v u := by simp only [wi, mul_comm (u _)]
theorem hform_sym (a u v) : hform a u v = hform a v u := by rw [hform_def, hform_def, kin_sym, ip_sym, wi_sym]

theorem centre_count (S : Sturm.Facts) {a} (ha : a < 4) : IndexLE (fun _ : TF => True) (fun f => hform a f f) (scount a) := by
  obtain ⟨hθ, -, top, -⟩ := S.2.1 a ha
  --> hθ : 0 < sth a;  top : ∀ i < sN, snode a 8 i = 0
  have W : Weight fun x => (sth a)⁻¹ * pot 1 a x := ((pot_tempered _ _).slow.const_mul _).weight
  have conv (u : TF) : hform a u u = sth a * (form₁ (fun x => (sth a)⁻¹ * pot 1 a x) u u - sshift a / sth a * ∫ x, u x ^ 2) := by
    simp only [hform_def, kin_self, form₁_self W u.trial, wi, ip_def, ← sq, mul_assoc, integral_const_mul]
    --> ⊢ (sth a * ((∫ (x : Space), gradSq (↑u) x) / 2) + ∫ (x : Space), pot 1 a x * ↑u x ^ 2) - sshift a * ∫ (x : Space), ↑u x ^ 2 = sth a * (((∫ (x : Space), gradSq (↑u) x) / 2 + (sth a)⁻¹ * ∫ (a_1 : Space), pot 1 a a_1 * ↑u a_1 ^ 2) - …)
    field_simp
  have few : FewBelow Test (form₁ fun x => (sth a)⁻¹ * pot 1 a x) (sshift a / sth a) (scount a) := by
    refine IndexLE.of_conditions (isL2Form_form₁ W).test.1.1
      ((range 8).sigma fun l => Icc (-l : ℤ) l ×ˢ {i ∈ range sN | snode a l i = 1})
      (fun p f => partialWave (ax (gnz a)) p.1 p.2.1 f (smesh p.2.2)) (fun p _ t f g hf hg => ?_) ?_ fun f hf z => ?_
    --> p : (_ : ℕ) × ℤ × ℕ
    --> x✝ : p ∈ (range 8).sigma fun l => Icc (-↑l) ↑l ×ˢ {i ∈ range sN | snode a l i = 1};  t : ℝ
    --> f g : Space → ℝ;  hf : Test f;  hg : Test g
    --> ⊢ (fun f => partialWave (ax (gnz a)) p.fst p.snd.1 f (smesh p.snd.2)) (t • f + g) = t * (fun f => partialWave (ax (gnz a)) p.fst p.snd.1 f (smesh p.snd.2)) f + (fun f => partialWave (ax (gnz a)) p.fst p.snd.1 f (smesh p.snd.2)) g
    · have c1 := hf.continuous
      --> c1 : Continuous f
      have c2 := hg.continuous
      --> c2 : Continuous g
      simp only [partialWave, Pi.add_apply, Pi.smul_apply, smul_eq_mul, mul_add, mul_left_comm _ t]
      --> ⊢ ∫ (ω : Space), t * (solidHarmonic p.fst p.snd.1 ω * f (ax (gnz a) + smesh p.snd.2 • ω)) + solidHarmonic p.fst p.snd.1 ω * g (ax (gnz a) + smesh p.snd.2 • ω) ∂solidAngle = t * ∫ (ω : Space), solidHarmonic p.fst p.snd.1 ω * f (ax (gnz a) + smesh p.snd.2 • ω) ∂solidAngle + ∫ (ω : Space), solidHarmonic p.fst p.snd.1 ω * g (ax (gnz a) + smesh p.snd.2 • ω) ∂solidAngle
      rw [integral_add (integrable_solidAngle (by fun_prop)) (integrable_solidAngle (by fun_prop)), integral_const_mul]
    --> ⊢ #((range 8).sigma fun l => Icc (-↑l) ↑l ×ˢ {i ∈ range sN | snode a l i = 1}) ≤ scount a
    · rw [card_sigma]
      --> ⊢ ∑ a_1 ∈ range 8, #(Icc (-↑a_1) ↑a_1 ×ˢ {i ∈ range sN | snode a a_1 i = 1}) ≤ scount a
      refine (pc1 fun l _ => ?_).le
      --> l : ℕ;  x✝ : l ∈ range 8
      --> ⊢ #(Icc (-↑l) ↑l ×ˢ {i ∈ range sN | snode a l i = 1}) = (2 * l + 1) * ∑ i ∈ range sN, if snode a l i = 1 then 1 else 0
      rw [card_product, card_filter, Int.card_Icc]; congr 1; /-> ⊢ (↑l + 1 - -↑l).toNat = 2 * l + 1 -/ omega
    --> f : Space → ℝ;  hf : Test f
    --> z : ∀ a_1 ∈ (range 8).sigma fun l => Icc (-↑l) ↑l ×ˢ {i ∈ range sN | snode a l i = 1}, partialWave (ax (gnz a)) a_1.fst a_1.snd.1 f (smesh a_1.snd.2) = 0
    --> ⊢ 0 ≤ form₁ (fun x => (sth a)⁻¹ * pot 1 a x) f f - sshift a / sth a * ∫ (x : Space), f x ^ 2
    have := sum_radialEnergy_le (w := fun _ => sth a) (v := fun r => vrad a r - sshift a) (ax (gnz a)) 8 hf (fun _ _ => hθ.le)
      continuous_const.locallyIntegrable (Continuous.locallyIntegrable (by fun_prop)) (by fun_prop) (by fun_prop)
      fun R hR => radial_nonneg S ha (by omega) hR fun i hi h => by simp [top i hi] at h
    --> this : ∑ l ∈ range 8, ∑ m ∈ Icc (-↑l) ↑l, radialEnergy (fun x => sth a) (fun r => vrad a r - sshift a) l (partialWave (ax (gnz a)) l m f) ≤ ∫ (x : Space), sth a * (gradSq f x / 2) + (vrad a ‖x - ax (gnz a)‖ - sshift a) * f x ^ 2
    have := le_trans (sum_nonneg fun l hl => sum_nonneg fun m hm => radial_nonneg S ha (by have := mem_range.1 hl; /-> l : ℕ;  hl : l ∈ range 8;  m : ℤ;  hm : m ∈ Icc (-↑l) ↑l;  this : l < 8  ⊢ l < 9 -/ omega)
      (test_partialWave hf _ _ _) fun i hi h => z ⟨l, m, i⟩ (by simp only [mem_sigma, mem_product, mem_filter]; exact ⟨hl, hm, mem_range.2 hi, h⟩)) this
    --> this : 0 ≤ ∫ (x : Space), sth a * (gradSq f x / 2) + (vrad a ‖x - ax (gnz a)‖ - sshift a) * f x ^ 2
    refine nonneg_of_mul_nonneg_right (le_of_le_of_eq this (Eq.trans ?_ (conv (.of f hf.trial)))) hθ
    --> ⊢ ∫ (x : Space), sth a * (gradSq f x / 2) + (vrad a ‖x - ax (gnz a)‖ - sshift a) * f x ^ 2 = ((hform a) (TF.of f ⋯)) (TF.of f ⋯)
    have T := hf.trial
    --> T : Trial f
    have V := (pot_tempered 1 a).slow
    --> V : Slow (pot 1 a)
    simp only [vrad_eq ha, hform_def, kin_self, wi, ip_def, TF.of_f, ← sq, sub_mul]
    --> ⊢ ∫ (x : Space), sth a * (gradSq f x / 2) + (pot 1 a x * f x ^ 2 - sshift a * f x ^ 2) = (sth a * ((∫ (x : Space), gradSq f x) / 2) + ∫ (x : Space), pot 1 a x * f x ^ 2) - sshift a * ∫ (x : Space), f x ^ 2
    simp (disch := fun_prop) only [integral_add, integral_sub, integral_const_mul, integral_div]
    --> ⊢ sth a * ((∫ (a : Space), gradSq f a) / 2) + ((∫ (a_1 : Space), pot 1 a a_1 * f a_1 ^ 2) - sshift a * ∫ (a : Space), f a ^ 2) = (sth a * ((∫ (a : Space), gradSq f a) / 2) + ∫ (x : Space), pot 1 a x * f x ^ 2) - sshift a * ∫ (a : Space), f a ^ 2
    ring
  obtain ⟨L, hL⟩ := fewBelow_trial W few
  --> L : (Space → ℝ) →ₗ[ℝ] Fin (scount a) → ℝ
  --> hL : ∀ (f : Space → ℝ), Trial f → L f = 0 → 0 ≤ (fun f => form₁ (fun x => (sth a)⁻¹ * pot 1 a x) f f - sshift a / sth a * ∫ (x : Space), f x ^ 2) f
  exact ⟨L ∘ₗ (⟨⟨TF.f, fun _ _ => rfl⟩, fun _ _ => rfl⟩ : TF →ₗ[ℝ] Space → ℝ), fun u _ z =>
    (mul_nonneg hθ.le (hL u u.trial z)).trans_eq (conv u).symm⟩

end LB
end
end

-- Module One
def One.Facts : Prop :=
  (∀ «i» : ℕ, «i» < ((3 : ℕ) * (Numerics.«onslot»)) → (∀ «b» : ℕ, «b» < (((Numerics.«oglw» «i») + (7 : ℕ)) / (8 : ℕ)) → ((Numerics.«oglr» ((Numerics.«oglo» «i») + «b»)) = «i»))) ∧
  (∀ «i» : ℕ, «i» < (Numerics.«onrows») → (∀ «b» : ℕ, «b» < (((Numerics.«oslw» «i») + (7 : ℕ)) … (the rest restates the numerics in Lean)
section
/-! A lower bound of finite rank on the one-particle form of the molecule. -/
noncomputable section
namespace LB
open Finset QM Numerics

def atom (a m e : ℕ) : TF := if e < 2 then ef m e else pm (pot 1 a) (pot_tempered _ _) (bf m)
def rowU (r : ℕ) : TF := ∑ k ∈ range (olen (olab r)), ou r k • bf (oat (olab r) k)
def rowG (r : ℕ) : TF := ∑ k ∈ range (olen (olab r)), og r k • bf (oat (olab r) k)
def rowW (r : ℕ) : TF := ∑ k ∈ range (olen (olab r)), ∑ e ∈ range 3, oco r k e • atom (opb r) (oat (olab r) k) e
def rowE (r : ℕ) : TF := ∑ k ∈ range (olen (olab r)),
  (if r < onF ∧ k < ofc (olab r) then otheta * oex r (ofo (olab r) + k) else 0) • bf (oat (olab r) k)
/-- An approximation by the orbitals. -/
def dual (p : ℕ) : TF := ∑ r ∈ range onF, oPi r p • bf r
def proj (u : TF) : TF := ∑ p ∈ range lbn, ip (dual p) u • phi p

theorem olab_lt (r) : olab r < 17 := Nat.mod_lt _ (by omega)
theorem kin_nonneg (u : TF) : 0 ≤ kin u u := by
  rw [kin_def]; /-> ⊢ 0 ≤ ∑ k, (∫ (x : Space), pd (unit k) (↑u) x * pd (unit k) (↑u) x) / 2 -/ exact sum_nonneg fun k _ => div_nonneg (integral_nonneg fun _ => mul_self_nonneg _) zero_le_two
theorem young {c : ℝ} (hc : 0 < c) (w f : TF) : 2 * ip w f ≤ ip w w / c + c * ip f f := by
  have := ip_nonneg (w - c • f)
  --> this : 0 ≤ (ip (w - c • f)) (w - c • f)
  linexp at this
  --> this : 0 ≤ (ip w) w - c * (ip f) w - c * ((ip w) f - c * (ip f) f)
  rw [ip_sym f w] at this
  --> this : 0 ≤ (ip w) w - c * (ip w) f - c * ((ip w) f - c * (ip f) f)
  rw [← sub_le_iff_le_add, le_div_iff₀ hc]; /-> ⊢ (2 * (ip w) f - c * (ip f) f) * c ≤ (ip w) w -/ linarith

theorem oCf_zero {r} (h : oinB r = 0) (p) : oCf r p = 0 :=
  sum_eq_zero fun m hm => if_neg fun e => by simpa [e] using sum_eq_zero_iff.1 h m hm
theorem oinB_skip (r) (f : ℕ → ℝ) : (if oinB r = 0 then 0 else ∑ p ∈ range lbn, oCf r p * f p) = ∑ p ∈ range lbn, oCf r p * f p := by
  split
  --> h✝ : oinB r = 0  ⊢ 0 = ∑ p ∈ range lbn, oCf r p * f p
  · simp [oCf_zero ‹_›]
  --> h✝ : ¬oinB r = 0  ⊢ ∑ p ∈ range lbn, oCf r p * f p = ∑ p ∈ range lbn, oCf r p * f p
  · rfl

variable (G : Gs.Facts)
include G

theorem ogram1_eq {a e f} (ha : a < 5) (he : e < 3) (hf : f < 3) (m n) : ogram1 a m e n f = ip (atom a m e) (atom a n f) := by
  have p1 : potq (1 + a) = pot 1 a := by ext x; /-> x : Space  ⊢ potq (1 + a) x = pot 1 a x -/ interval_cases a <;> simp [potq, gqb, gqj]
  have p2 : potq (6 + a) = fun x => pot 1 a x ^ 2 := by ext x; /-> x : Space  ⊢ potq (6 + a) x = pot 1 a x ^ 2 -/ interval_cases a <;> simp [potq, gqb, gqj, gqc]
  rw [ogram1, gel_plain G, wi, ip_def]
  --> ⊢ ∫ (x : Space), potq (if e < 2 then if f < 2 then 0 else 1 + a else if f < 2 then 1 + a else 6 + a) x * (↑(ef m (e % 2)) x * ↑(ef n (f % 2)) x) = ∫ (x : Space), ↑(atom a m e) x * ↑(atom a n f) x
  congr 1; ext x
  --> x : Space  ⊢ … = ↑(atom a m e) x * ↑(atom a n f) x
  interval_cases e <;> interval_cases f <;> simp [atom, p1, p2, potq_zero, ef_zero] <;> ring

theorem hform_bf (a m) (f : TF) : hform a (bf m) f = sth a * ip (atom a m 1) f + ip (atom a m 2) f - sshift a * ip (atom a m 0) f := by
  rw [hform_def, ki_bf G, wi_eq (pot_tempered _ _)]; /-> ⊢ sth a * (ip (ef m 1)) f + ((ip ∘ₗ pm (pot 1 a) ⋯) (bf m)) f - sshift a * (ip (bf m)) f = … -/ simp [atom, ef_zero]

theorem row_eq (r) (f : TF) : hform (opb r) (rowU r) f = ip (rowG r) f - ip (rowW r) f - kin (rowE r) f := by
  simp only [rowU, rowG, rowW, rowE]
  --> ⊢ ((hform (opb r)) (∑ k ∈ range (olen (olab r)), ou r k • bf (oat (olab r) k))) f = (ip (∑ k ∈ range (olen (olab r)), og r k • bf (oat (olab r) k))) f - (ip (∑ k ∈ range (olen (olab r)), ∑ e ∈ range 3, oco r k e • atom (opb r) (oat (olab r) k) e)) f - (kin (∑ k ∈ range (olen (olab r)), (if r < onF ∧ k < ofc (olab r) then otheta * oex r (ofo (olab r) + k) else 0) • bf (oat (olab r) k))) f
  linexp
  --> ⊢ ∑ x ∈ range (olen (olab r)), ou r x * ((hform (opb r)) (bf (oat (olab r) x))) f = ∑ x ∈ range (olen (olab r)), og r x * (ip (bf (oat (olab r) x))) f - ∑ x ∈ range (olen (olab r)), ∑ x_1 ∈ range 3, oco r x x_1 * (ip (atom (opb r) (oat (olab r) x) x_1)) f - ∑ x ∈ range (olen (olab r)), (if r < onF ∧ x < ofc (olab r) then otheta * oex r (ofo (olab r) + x) else 0) * (kin (bf (oat (olab r) x))) f
  simp only [← sum_sub_distrib]
  --> ⊢ … = ∑ x ∈ range (olen (olab r)), (… - … - …)
  refine pc1 fun k _ => ?_
  --> k : ℕ;  x✝ : k ∈ range (olen (olab r))
  --> ⊢ ou r k * ((hform (opb r)) (bf (oat (olab r) k))) f = og r k * (ip (bf (oat (olab r) k))) f - ∑ x ∈ range 3, oco r k x * (ip (atom (opb r) (oat (olab r) k) x)) f - (if r < onF ∧ k < ofc (olab r) then otheta * oex r (ofo (olab r) + k) else 0) * (kin (bf (oat (olab r) k))) f
  rw [hform_bf G, ki_bf G]
  --> ⊢ ou r k * (sth (opb r) * (ip (atom (opb r) (oat (olab r) k) 1)) f + (ip (atom (opb r) (oat (olab r) k) 2)) f - sshift (opb r) * (ip (atom (opb r) (oat (olab r) k) 0)) f) = … - … * (ip (ef (oat (olab r) k) 1)) f
  simp only [sum_range_succ, sum_range_zero, oco, atom, ef_zero, Nat.reduceEqDiff, Nat.reduceLT, ↓reduceIte, one_ne_zero, OfNat.ofNat_ne_zero]
  ring

variable (O : One.Facts)
include O

theorem ogram_eq {a e f} (ha : a < 5) (he : e < 3) (hf : f < 3) (m n) : ogram a m e n f = ip (atom a m e) (atom a n f) := by
  trans ogram0 a m e n f
  --> ⊢ ogram a m e n f = ogram0 a m e n f
  · simp only [ogram]
    --> ⊢ (if oslot a m < onslot ∧ oslot a n - osbase (oslot a m) < oscnt (oslot a m) ∧ ospb (oslot a m) = a ∧ osfn (oslot a m) = m ∧ osfn (osbase (oslot a m) + (oslot a n - osbase (oslot a m))) = n then ogtable (8 * oglo (3 * oslot a m + e) + (3 * (oslot a n - osbase (oslot a m)) + f)) else ogram0 a m e n f) = ogram0 a m e n f
    split
    --> h✝ : oslot a m < onslot ∧ oslot a n - osbase (oslot a m) < oscnt (oslot a m) ∧ ospb (oslot a m) = a ∧ osfn (oslot a m) = m ∧ osfn (osbase (oslot a m) + (oslot a n - osbase (oslot a m))) = n
    --> ⊢ ogtable (8 * oglo (3 * oslot a m + e) + (3 * (oslot a n - osbase (oslot a m)) + f)) = ogram0 a m e n f
    · rename_i h
      --> h : oslot a m < onslot ∧ oslot a n - osbase (oslot a m) < oscnt (oslot a m) ∧ ospb (oslot a m) = a ∧ osfn (oslot a m) = m ∧ osfn (osbase (oslot a m) + (oslot a n - osbase (oslot a m))) = n
      generalize oslot a m = i at *
      --> i : ℕ
      --> h : i < onslot ∧ oslot a n - osbase i < oscnt i ∧ ospb i = a ∧ osfn i = m ∧ osfn (osbase i + (oslot a n - osbase i)) = n
      --> ⊢ ogtable (8 * oglo (3 * i + e) + (3 * (oslot a n - osbase i) + f)) = ogram0 a m e n f
      generalize oslot a n - osbase i = j at *
      --> j : ℕ;  h : i < onslot ∧ j < oscnt i ∧ ospb i = a ∧ osfn i = m ∧ osfn (osbase i + j) = n
      --> ⊢ ogtable (8 * oglo (3 * i + e) + (3 * j + f)) = ogram0 a m e n f
      obtain ⟨hi, hj, h1, h2, h3⟩ := h
      --> hi : i < onslot;  hj : j < oscnt i;  h1 : ospb i = a;  h2 : osfn i = m;  h3 : osfn (osbase i + j) = n
      have e1 : (3 * i + e) / 3 = i ∧ (3 * i + e) % 3 = e ∧ (3 * j + f) / 3 = j ∧ (3 * j + f) % 3 = f := by omega
      have w : 3 * j + f < oglw (3 * i + e) := by rw [oglw, e1.1]; /-> ⊢ 3 * j + f < 3 * oscnt i -/ omega
      simp only [ogtable, jag (B := 8) (by omega) O.1 (by omega) w, Nat.add_sub_cancel_left, if_pos w, e1, h1, h2, h3]
    --> h✝ : ¬(oslot a m < onslot ∧ oslot a n - osbase (oslot a m) < oscnt (oslot a m) ∧ ospb (oslot a m) = a ∧ osfn (oslot a m) = m ∧ osfn (osbase (oslot a m) + (oslot a n - osbase (oslot a m))) = n)
    --> ⊢ ogram0 a m e n f = ogram0 a m e n f
    · rfl
  --> ⊢ ogram0 a m e n f = (ip (atom a m e)) (atom a n f)
  · rw [ogram0, ogram1_eq G ha he hf, ogram1_eq G ha hf he, ip_sym, ite_self]

theorem atom_orth {a r s k j e f} (ha : a < 5) (ne : olab s ≠ olab r) (hk : k < olen (olab r)) (hj : j < olen (olab s)) (he : e < 3) (hf : f < 3) :
    ip (atom a (oat (olab r) k) e) (atom a (oat (olab s) j) f) = 0 := by
  rw [← ogram1_eq G ha he hf]
  --> ⊢ ogram1 a (oat (olab r) k) e (oat (olab s) j) f = 0
  exact gel_label G (by rw [(O.2.2.1 _ (olab_lt r)).2.2.1 k hk, (O.2.2.1 _ (olab_lt s)).2.2.1 j hj]; exact ne.symm) _ _ _

theorem ost_eq {r k f} (ha : opb r < 5) (hk : k < olen (olab r)) (hf : f < 6) (c) :
    ost c r k f = c * ip (atom (opb r) (oat (olab r) k) (f % 3)) (if f < 3 then rowW r else rowU r) := by
  rw [ost, skip0]
  --> ⊢ (c * if r < onrows ∧ ospb (oslot (opb r) (oat (olab r) k)) = opb r then ostable (8 * oslo r + (6 * k + f)) else ost0 r k f) = …
  congr 1
  --> ⊢ (if … then ostable (8 * oslo r + (6 * k + f)) else ost0 r k f) = …
  trans ost0 r k f
  --> ⊢ … = ost0 r k f
  · split
    --> h✝ : r < onrows ∧ ospb (oslot (opb r) (oat (olab r) k)) = opb r
    --> ⊢ ostable (8 * oslo r + (6 * k + f)) = ost0 r k f
    · rename_i h
      --> h : r < onrows ∧ ospb (oslot (opb r) (oat (olab r) k)) = opb r
      have e1 : (6 * k + f) / 6 = k ∧ (6 * k + f) % 6 = f := by omega
      have w : 6 * k + f < oslw r := by rw [oslw]; /-> ⊢ 6 * k + f < 6 * olen (olab r) -/ omega
      simp only [ostable, jag (B := 8) (by omega) O.2.1 h.1 w, Nat.add_sub_cancel_left, if_pos w, e1, if_pos h.2]
    --> h✝ : ¬(r < onrows ∧ ospb (oslot (opb r) (oat (olab r) k)) = opb r)  ⊢ ost0 r k f = ost0 r k f
    · rfl
  --> ⊢ ost0 r k f = (ip (atom (opb r) (oat (olab r) k) (f % 3))) (if f < 3 then rowW r else rowU r)
  simp only [ost0, oterm, skip0]
  --> ⊢ (if f < 3 then ∑ x ∈ range (olen (olab r)), ∑ e ∈ range 3, oco r x e * ogram (opb r) (oat (olab r) k) f (oat (olab r) x) e else ∑ j ∈ range (olen (olab r)), ou r j * ogram (opb r) (oat (olab r) k) (f - 3) (oat (olab r) j) 0) = …
  split
  --> h✝ : f < 3  ⊢ … = … (rowW r)
  · rw [rowW, Nat.mod_eq_of_lt ‹_›]; linexp
    --> ⊢ … = ∑ x ∈ range (olen (olab r)), ∑ x_1 ∈ range 3, oco r x x_1 * (ip (atom (opb r) (oat (olab r) k) f)) (atom (opb r) (oat (olab r) x) x_1)
    exact rc fun j _ => rc fun e he => by rw [ogram_eq G O ha ‹_› he]
  --> h✝ : ¬f < 3  ⊢ … = … (rowU r)
  · rw [rowU, show f % 3 = f - 3 by omega]; linexp
    --> ⊢ … = ∑ x ∈ range (olen (olab r)), ou r x * (ip (atom (opb r) (oat (olab r) k) (f - 3))) (bf (oat (olab r) x))
    exact rc fun j _ => by rw [ogram_eq G O ha (by omega) (by omega), ← ef_zero]; /-> j : ℕ;  x✝ : j < olen (olab r)  ⊢ ou r j * … (atom (opb r) (oat (olab r) j) 0) = ou r j * (ip (atom (opb r) (oat (olab r) k) (f - 3))) (ef (oat (olab r) j) 0) -/ rfl

theorem oloss_eq {r s a} (ha : a < 5) (hr : opb r = a) (hs : opb s = a) (c) :
    oloss r s c = hform a (rowU r) (rowU s) + ip (rowW r) (rowW s) / c := by
  unfold oloss
  --> ⊢ (if olab s = olab r then ∑ k ∈ range (olen (olab r)), (sth (opb r) * ost (ou s k) r k 4 + ost (ou s k) r k 5 - sshift (opb r) * ost (ou s k) r k 3) + (∑ k ∈ range (olen (olab r)), ∑ f ∈ range 3, ost (oco s k f) r k f) / c else 0) = …
  split
  --> h✝ : olab s = olab r
  --> ⊢ ∑ k ∈ range (olen (olab r)), (sth (opb r) * ost (ou s k) r k 4 + ost (ou s k) r k 5 - sshift (opb r) * ost (ou s k) r k 3) + (∑ k ∈ range (olen (olab r)), ∑ f ∈ range 3, ost (oco s k f) r k f) / c = ((hform a) (rowU r)) (rowU s) + (ip (rowW r)) (rowW s) / c
  · rename_i e
    --> e : olab s = olab r
    rw [hform_sym, ip_sym, rowU, rowW, e, hs]
    --> ⊢ … = ((hform a) (∑ k ∈ range (olen (olab r)), ou s k • bf (oat (olab r) k))) (rowU r) + (ip (∑ k ∈ range (olen (olab r)), ∑ e ∈ range 3, oco s k e • atom a (oat (olab r) k) e)) (rowW r) / c
    linexp
    --> ⊢ … = ∑ x ∈ range (olen (olab r)), ou s x * ((hform a) (bf (oat (olab r) x))) (rowU r) + (∑ x ∈ range (olen (olab r)), ∑ x_1 ∈ range 3, oco s x x_1 * (ip (atom a (oat (olab r) x) x_1)) (rowW r)) / c
    congr 1
    --> ⊢ ∑ k ∈ range (olen (olab r)), (sth (opb r) * ost (ou s k) r k 4 + ost (ou s k) r k 5 - sshift (opb r) * ost (ou s k) r k 3) = ∑ x ∈ range (olen (olab r)), ou s x * ((hform a) (bf (oat (olab r) x))) (rowU r)
    · refine rc fun k hk => ?_
      --> k : ℕ;  hk : k < olen (olab r)
      --> ⊢ … - sshift (opb r) * ost (ou s k) r k 3 = ou s k * ((hform a) (bf (oat (olab r) k))) (rowU r)
      simp (disch := omega) only [ost_eq G O, hform_bf G, hr, Nat.reduceMod, Nat.reduceLT, ↓reduceIte]; /-> ⊢ sth a * (ou s k * (ip (atom a (oat (olab r) k) 1)) (rowU r)) + ou s k * (ip (atom a (oat (olab r) k) 2)) (rowU r) - sshift a * (ou s k * (ip (atom a (oat (olab r) k) 0)) (rowU r)) = ou s k * (sth a * (ip (atom a (oat (olab r) k) 1)) (rowU r) + (ip (atom a (oat (olab r) k) 2)) (rowU r) - sshift a * (ip (atom a (oat (olab r) k) 0)) (rowU r)) -/ ring
    --> ⊢ (∑ k ∈ range (olen (olab r)), ∑ f ∈ range 3, ost (oco s k f) r k f) / c = (∑ x ∈ range (olen (olab r)), ∑ x_1 ∈ range 3, oco s x x_1 * (ip (atom a (oat (olab r) x) x_1)) (rowW r)) / c
    · congr 1
      --> ⊢ ∑ k ∈ range (olen (olab r)), … = ∑ x ∈ range (olen (olab r)), …
      exact rc fun k hk => rc fun f hf => by rw [ost_eq G O (by omega) hk (by omega), if_pos hf, Nat.mod_eq_of_lt hf, hr]
  --> h✝ : ¬olab s = olab r  ⊢ 0 = ((hform a) (rowU r)) (rowU s) + (ip (rowW r)) (rowW s) / c
  · rename_i ne
    --> ne : ¬olab s = olab r
    simp only [rowU, rowW, hr, hs]
    --> ⊢ 0 = ((hform a) (∑ k ∈ range (olen (olab r)), ou r k • bf (oat (olab r) k))) (∑ k ∈ range (olen (olab s)), ou s k • bf (oat (olab s) k)) + (ip (∑ x ∈ range (olen (olab r)), ∑ x_1 ∈ range 3, oco r x x_1 • atom a (oat (olab r) x) x_1)) (∑ x ∈ range (olen (olab s)), ∑ x_1 ∈ range 3, oco s x x_1 • atom a (oat (olab s) x) x_1) / c
    linexp
    --> ⊢ 0 = ∑ x ∈ range (olen (olab s)), ou s x * ∑ x_1 ∈ range (olen (olab r)), ou r x_1 * ((hform a) (bf (oat (olab r) x_1))) (bf (oat (olab s) x)) + (∑ x ∈ range (olen (olab s)), ∑ x_1 ∈ range 3, oco s x x_1 * ∑ x_2 ∈ range (olen (olab r)), ∑ x_3 ∈ range 3, oco r x_2 x_3 * (ip (atom a (oat (olab r) x_2) x_3)) (atom a (oat (olab s) x) x_1)) / c
    rw [rz, rz]
    --> ⊢ 0 = 0 + 0 / c
    · simp
    --> ⊢ ∀ i < olen (olab s), ∑ x ∈ range 3, oco s i x * ∑ x_1 ∈ range (olen (olab r)), ∑ x_2 ∈ range 3, oco r x_1 x_2 * (ip (atom a (oat (olab r) x_1) x_2)) (atom a (oat (olab s) i) x) = 0
    · exact fun j hj => rz fun f hf => mul_eq_zero_of_right _ (rz fun k hk => rz fun e he =>
        mul_eq_zero_of_right _ (atom_orth G O ha ne hk hj he hf))
    --> ⊢ ∀ i < olen (olab s), ou s i * ∑ x ∈ range (olen (olab r)), ou r x * ((hform a) (bf (oat (olab r) x))) (bf (oat (olab s) i)) = 0
    · refine fun j hj => mul_eq_zero_of_right _ (rz fun k hk => ?_)
      --> j : ℕ;  hj : j < olen (olab s);  k : ℕ;  hk : k < olen (olab r)
      --> ⊢ ou r k * ((hform a) (bf (oat (olab r) k))) (bf (oat (olab s) j)) = 0
      rw [hform_bf G, ← show atom a (oat (olab s) j) 0 = _ from ef_zero _]
      --> ⊢ ou r k * (sth a * (ip (atom a (oat (olab r) k) 1)) (atom a (oat (olab s) j) 0) + (ip (atom a (oat (olab r) k) 2)) (atom a (oat (olab s) j) 0) - sshift a * (ip (atom a (oat (olab r) k) 0)) (atom a (oat (olab s) j) 0)) = 0
      simp [atom_orth G O ha ne hk hj]

omit G in
/-- A sum over the functionals of one label. -/
theorem sum_label {M : Type*} [AddCommMonoid M] (r : ℕ) (f : ℕ → M) :
    ∑ s ∈ range onF, (if olab s = olab r then f s else 0) = ∑ k ∈ range (ofc (olab r)), f (ofo (olab r) + k) := by
  obtain ⟨h1, -, -, h2⟩ := O.2.2.1 _ (olab_lt r)
  --> h1 : ofo (olab r) + ofc (olab r) ≤ onF
  --> h2 : ∀ k < ofc (olab r), oat (olab r) k = ofo (olab r) + k ∧ olab (ofo (olab r) + k) = olab r
  rw [sum_block _ _ h1 fun s hs h => if_neg fun e => by have := O.2.2.2.1.1 s hs; rw [e] at this; /-> s : ℕ;  hs : s < onF;  h : s < ofo (olab r) ∨ ofo (olab r) + ofc (olab r) ≤ s;  e : olab s = olab r;  this : ofo (olab r) ≤ s ∧ s < ofo (olab r) + ofc (olab r) ∧ opb s = 4  ⊢ False -/ omega]
  --> ⊢ (∑ k ∈ range (ofc (olab r)), if olab (ofo (olab r) + k) = olab r then f (ofo (olab r) + k) else 0) = …
  exact rc fun k hk => if_pos (h2 k hk).2

omit G in
theorem sum_front (r : ℕ) (c : ℕ → ℝ) (h : ∀ k, ofc (olab r) ≤ k → c k = 0) :
    ∑ k ∈ range (olen (olab r)), c k • bf (oat (olab r) k) = ∑ s ∈ range onF, (if olab s = olab r then c (s - ofo (olab r)) else 0) • bf s := by
  obtain ⟨-, h1, -, h2⟩ := O.2.2.1 _ (olab_lt r)
  --> h1 : ofc (olab r) ≤ olen (olab r)
  --> h2 : ∀ k < ofc (olab r), oat (olab r) k = ofo (olab r) + k ∧ olab (ofo (olab r) + k) = olab r
  simp only [ite_smul, zero_smul]
  --> ⊢ … = ∑ x ∈ range onF, if olab x = olab r then c (x - ofo (olab r)) • bf x else 0
  rw [sum_label O, sum_prefix _ h1 fun k _ hk => by rw [h k hk, zero_smul]]
  --> ⊢ ∑ k ∈ range (ofc (olab r)), c k • bf (oat (olab r) k) = ∑ k ∈ range (ofc (olab r)), c (ofo (olab r) + k - ofo (olab r)) • bf (ofo (olab r) + k)
  exact rc fun k hk => by rw [(h2 k hk).1, Nat.add_sub_cancel_left]

omit G in
theorem rowG_eq (r) : rowG r = ∑ s ∈ range onF, ogfull r s • bf s := sum_front O r _ fun _ h => if_neg (not_lt.2 h)

omit G in
theorem phi_front (p) : phi p = ∑ r ∈ range onF, oCf r p • bf r :=
  (collect _ lbao bf _ fun m hm => .inr ⟨O.2.2.2.1.2 m hm, rfl⟩).symm

variable (S : Sturm.Facts)
include S

theorem centre_bound {a} (ha : a < 4) (f : TF) :
    0 ≤ hform a f f + (odelta * ip f f + ∑ i ∈ range (scount a), ip (rowG (oro a + i)) f ^ 2) := by
  obtain ⟨lo, pb, P⟩ := O.2.2.2.2.2.1 a ha
  --> lo : onF ≤ oro a;  pb : ∀ i < scount a, opb (oro a + i) = a
  --> P : psd (scount a) fun i j => -oloss (oro a + i) (oro a + j) odelta - if i = j then 1.001 else 0
  have form : IsForm (fun _ : TF => True) fun f g => hform a f g :=
    ⟨⟨trivial, by simp⟩, fun _ _ _ _ => hform_sym _ _ _, fun f _ t g h _ _ => by simp⟩
  --> form : IsForm (fun x => True) fun f g => ((hform a) f) g
  refine indexLE_zero.1 (form.goerisch (k := 0) (n := scount a) (u := fun i => rowU (oro a + i)) (ε := 0.001)
    (r := fun f => odelta * ip f f + ∑ i ∈ range (scount a), ip (rowG (oro a + i)) f ^ 2)
    (G := fun i j => odelta⁻¹ * ip (rowW (oro a + i)) (rowW (oro a + j)) + if i = j then 1 else 0)
    (by simpa using centre_count S ha) (by simp) (by norm_num) (by simp) (fun f _ c => ?_)
    (psd_congr P fun i hi j hj => ?_)) f trivial
  --> x✝ : True;  c : ℕ → ℝ
  --> ⊢ 2 * ∑ i ∈ range (scount a), c i * ((hform a) (rowU (oro a + i))) f - quad (scount a) (fun i j => odelta⁻¹ * (ip (rowW (oro a + i))) (rowW (oro a + j)) + if i = j then 1 else 0) c ≤ odelta * (ip f) f + …
  · have y := young O.2.2.2.2.1.1 (∑ i ∈ range (scount a), c i • rowW (oro a + i)) (-f)
    --> y : 2 * (ip (∑ i ∈ range (scount a), c i • rowW (oro a + i))) (-f) ≤ (ip (∑ i ∈ range (scount a), c i • rowW (oro a + i))) (∑ i ∈ range (scount a), c i • rowW (oro a + i)) / odelta + odelta * (ip (-f)) (-f)
    rw [bil_sum] at y
    --> y : … ≤ (∑ i ∈ range (scount a), ∑ j ∈ range (scount a), c i * (ip (rowW (oro a + i))) (rowW (oro a + j)) * c j) / odelta + odelta * (ip (-f)) (-f)
    linexp at y
    --> y : 2 * -∑ x ∈ range (scount a), c x * (ip (rowW (oro a + x))) f ≤ … + odelta * - -(ip f) f
    have e (i) : rowE (oro a + i) = 0 := by simp [rowE, show ¬oro a + i < onF by omega]
    have s := rle (n := scount a) fun i _ => two_mul_le_add_sq (c i) (ip (rowG (oro a + i)) f)
    --> s : ∑ i ∈ range (scount a), 2 * c i * (ip (rowG (oro a + i))) f ≤ ∑ i ∈ range (scount a), (c i ^ 2 + (ip (rowG (oro a + i))) f ^ 2)
    rw [quad_add, quad_mul, quad_diagonal, quad, inv_mul_eq_div, rc (f := fun i => c i * hform a _ f)
      (g := fun i => c i * ip (rowG (oro a + i)) f - c i * ip (rowW (oro a + i)) f) fun i hi => by
        --> i : ℕ;  hi : i < scount a
        --> ⊢ c i * ((hform a) (rowU (oro a + i))) f = c i * (ip (rowG (oro a + i))) f - c i * (ip (rowW (oro a + i))) f
        have := row_eq G (oro a + i) f
        --> this : ((hform (opb (oro a + i))) (rowU (oro a + i))) f = (ip (rowG (oro a + i))) f - (ip (rowW (oro a + i))) f - (kin (rowE (oro a + i))) f
        rw [pb i hi, e] at this
        --> this : ((hform a) (rowU (oro a + i))) f = (ip (rowG (oro a + i))) f - (ip (rowW (oro a + i))) f - (kin 0) f
        simp [this, mul_sub]]
    --> ⊢ 2 * ∑ i ∈ range (scount a), (c i * (ip (rowG (oro a + i))) f - c i * (ip (rowW (oro a + i))) f) - ((∑ i ∈ range (scount a), ∑ j ∈ range (scount a), c i * … * c j) / odelta + ∑ i ∈ range (scount a), 1 * c i ^ 2) ≤ …
    simp only [sum_add_distrib, sum_sub_distrib, mul_assoc (2 : ℝ), ← mul_sum, one_mul, neg_neg] at s y ⊢
    --> s : 2 * ∑ i ∈ range (scount a), c i * (ip (rowG (oro a + i))) f ≤ ∑ x ∈ range (scount a), c x ^ 2 + ∑ x ∈ range (scount a), (ip (rowG (oro a + x))) f ^ 2
    --> y : … ≤ … + odelta * (ip f) f
    --> ⊢ 2 * (∑ x ∈ range (scount a), c x * (ip (rowG (oro a + x))) f - ∑ x ∈ range (scount a), c x * (ip (rowW (oro a + x))) f) - (… + ∑ x ∈ range (scount a), c x ^ 2) ≤ …
    linarith
  --> i : ℕ;  hi : i < scount a;  j : ℕ;  hj : j < scount a
  --> ⊢ (-oloss (oro a + i) (oro a + j) odelta - if i = j then 1.001 else 0) = -((hform a) (rowU (oro a + i))) (rowU (oro a + j)) - (odelta⁻¹ * (ip (rowW (oro a + i))) (rowW (oro a + j)) + if i = j then 1 else 0) - if i = j then 1e-3 else 0
  · rw [oloss_eq G O (by omega) (pb i hi) (pb j hj)]
    --> ⊢ (-(… + … / odelta) - if i = j then 1.001 else 0) = -((hform a) (rowU (oro a + i))) (rowU (oro a + j)) - (odelta⁻¹ * (ip (rowW (oro a + i))) (rowW (oro a + j)) + if i = j then 1 else 0) - if i = j then 1e-3 else 0
    split <;> ring

theorem coercive (f : TF) : 0 ≤ hform 4 f f + ∑ a ∈ range 4, ∑ i ∈ range (scount a), ip (rowG (oro a + i)) f ^ 2 := by
  have h := sum_nonneg fun a ha => centre_bound G O S (mem_range.1 ha) f
  --> h : 0 ≤ ∑ i ∈ range 4, (((hform i) f) f + (odelta * (ip f) f + ∑ i_1 ∈ range (scount i), (ip (rowG (oro i + i_1))) f ^ 2))
  obtain ⟨-, -, -, h1, h2⟩ := O.2.2.2.2.1
  --> h1 : ∑ a ∈ range 4, sth a ≤ sth 4;  h2 : sshift 4 ≤ ∑ a ∈ range 4, (sshift a - odelta)
  have V := wi_sum (range 4) (fun _ => 1) (V := pot 1 4) (pot_tempered 1) (fun x => by
    --> x : Space  ⊢ pot 1 4 x = ∑ i ∈ range 4, 1 * pot 1 i x
    simp only [one_mul, pot]
    --> ⊢ ∑ k ∈ range (gln 1), glw 1 4 k * gs (gla 1 k) (glz 1 k) x = ∑ i ∈ range 4, ∑ k ∈ range (gln 1), glw 1 i k * gs (gla 1 k) (glz 1 k) x
    refine (pc2 fun k _ => ?_).symm
    --> k : ℕ;  x✝ : k ∈ range (gln 1)
    --> ⊢ ∑ a ∈ range 4, glw 1 a k * gs (gla 1 k) (glz 1 k) x = glw 1 4 k * gs (gla 1 k) (glz 1 k) x
    rw [rsingle (gvat k % 4) (by omega) fun a ha h => by simp [glw, ha.ne, h.symm]]
    --> ⊢ glw 1 (gvat k % 4) k * gs (gla 1 k) (glz 1 k) x = glw 1 4 k * gs (gla 1 k) (glz 1 k) x
    simp [glw]) f f
  --> V : wi (pot 1 4) f f = ∑ i ∈ range 4, 1 * wi (pot 1 i) f f
  have h1 := mul_le_mul_of_nonneg_right h1 (kin_nonneg f)
  --> h1 : (∑ a ∈ range 4, sth a) * (kin f) f ≤ sth 4 * (kin f) f
  have h2 := mul_le_mul_of_nonneg_right h2 (ip_nonneg f)
  --> h2 : sshift 4 * (ip f) f ≤ (∑ a ∈ range 4, (sshift a - odelta)) * (ip f) f
  simp only [hform_def, sum_range_succ _ 3, sum_range_succ _ 2, sum_range_succ _ 1, sum_range_one] at *
  --> h1✝ : sth 0 + sth 1 + sth 2 + sth 3 ≤ sth 4
  --> h2✝ : sshift 4 ≤ sshift 0 - odelta + (sshift 1 - odelta) + (sshift 2 - odelta) + (sshift 3 - odelta)
  --> V : wi (pot 1 4) f f = 1 * wi (pot 1 0) f f + 1 * wi (pot 1 1) f f + 1 * wi (pot 1 2) f f + 1 * wi (pot 1 3) f f
  --> h1 : (sth 0 + sth 1 + sth 2 + sth 3) * (kin f) f ≤ sth 4 * (kin f) f
  --> h2 : sshift 4 * (ip f) f ≤ (sshift 0 - odelta + (sshift 1 - odelta) + (sshift 2 - odelta) + (sshift 3 - odelta)) * (ip f) f
  --> ⊢ 0 ≤ sth 4 * (kin f) f + wi (pot 1 4) f f - sshift 4 * (ip f) f + (∑ i ∈ range (scount 0), (ip (rowG (oro 0 + i))) f ^ 2 + ∑ i ∈ range (scount 1), (ip (rowG (oro 1 + i))) f ^ 2 + ∑ i ∈ range (scount 2), (ip (rowG (oro 2 + i))) f ^ 2 + ∑ i ∈ range (scount 3), (ip (rowG (oro 3 + i))) f ^ 2)
  linarith

theorem molecular (Z : ∀ r < onF, ∀ s < onF, olab s = olab r ∨ oex r s = 0) (f : TF) :
    quad onF oN (fun r => ip (bf r) f) ≤ hform 4 f f + ocp * ip f f + 2 * otheta * kin (proj f) f := by
  set Y := fun r => ip (bf r) f with hY
  --> ⊢ quad onF oN Y ≤ ((hform 4) f) f + ocp * (ip f) f + 2 * otheta * (kin (proj f)) f
  have pb {r} (hr : r < onF) := (O.2.2.2.1.1 r hr).2.2
  --> pb : ∀ {r : ℕ}, r < onF → opb r = 4
  have hE : ∑ r ∈ range onF, Y r • rowE r = otheta • proj f := by
    have e {r} (hr : r < onF) : rowE r = ∑ s ∈ range onF, (otheta * oex r s) • bf s := by
      refine (sum_front O r _ fun k h => if_neg (by omega)).trans (rc fun s hs => ?_)
      --> s : ℕ;  hs : s < onF
      --> ⊢ (if olab s = olab r then if r < onF ∧ s - ofo (olab r) < ofc (olab r) then otheta * oex r (ofo (olab r) + (s - ofo (olab r))) else 0 else 0) • bf s = (otheta * oex r s) • bf s
      have := O.2.2.2.1.1 s hs
      --> this : ofo (olab s) ≤ s ∧ s < ofo (olab s) + ofc (olab s) ∧ opb s = 4
      by_cases e : olab s = olab r
      --> e : olab s = olab r
      · rw [e] at this
        --> this : ofo (olab r) ≤ s ∧ s < ofo (olab r) + ofc (olab r) ∧ opb s = 4
        rw [if_pos e, if_pos (by omega), Nat.add_sub_cancel' this.1]
      --> e : ¬olab s = olab r
      · simp [e, (Z r hr s hs).resolve_left e]
    rw [rc fun r hr => by rw [e hr]]
    --> ⊢ ∑ i ∈ range onF, Y i • ∑ s ∈ range onF, (otheta * oex i s) • bf s = otheta • proj f
    simp only [proj, dual, phi_front O, oex, oinB_skip]
    --> ⊢ ∑ x ∈ range onF, Y x • ∑ x_1 ∈ range onF, (otheta * ∑ p ∈ range lbn, oCf x_1 p * oPi x p) • bf x_1 = otheta • ∑ p ∈ range lbn, (ip (∑ r ∈ range onF, oPi r p • bf r)) f • ∑ r ∈ range onF, oCf r p • bf r
    linexp
    --> ⊢ … = otheta • ∑ x ∈ range lbn, (∑ x_1 ∈ range onF, oPi x_1 x * (ip (bf x_1)) f) • ∑ r ∈ range onF, oCf r x • bf r
    ext x
    --> x : Space  ⊢ ↑(∑ x ∈ range onF, …) x = ↑(otheta • …) x
    simp only [TF.sum_f, TF.smul_f, mul_sum, sum_mul, Y]
    --> ⊢ ∑ i ∈ range onF, ∑ x_1 ∈ range onF, ∑ i_1 ∈ range lbn, (ip (bf i)) f * (otheta * (oCf x_1 i_1 * oPi i i_1) * ↑(bf x_1) x) = ∑ x_1 ∈ range lbn, ∑ x_2 ∈ range onF, ∑ i ∈ range onF, otheta * (oPi i x_1 * (ip (bf i)) f * (oCf x_2 x_1 * ↑(bf x_2) x))
    sumeq
  have c := coercive G O S (f - ∑ r ∈ range onF, Y r • rowU r)
  --> c : 0 ≤ ((hform 4) (f - ∑ r ∈ range onF, Y r • rowU r)) (f - ∑ r ∈ range onF, Y r • rowU r) + ∑ a ∈ range 4, ∑ i ∈ range (scount a), (ip (rowG (oro a + i))) (f - ∑ r ∈ range onF, Y r • rowU r) ^ 2
  have y := young O.2.2.2.2.1.2.1 (∑ r ∈ range onF, Y r • rowW r) f
  --> y : 2 * (ip (∑ r ∈ range onF, Y r • rowW r)) f ≤ (ip (∑ r ∈ range onF, Y r • rowW r)) (∑ r ∈ range onF, Y r • rowW r) / ocp + ocp * (ip f) f
  have e1 : hform 4 (∑ r ∈ range onF, Y r • rowU r) f =
      quad onF ogfull Y - ip (∑ r ∈ range onF, Y r • rowW r) f - kin (∑ r ∈ range onF, Y r • rowE r) f := by
    linexp
    --> ⊢ ∑ x ∈ range onF, Y x * ((hform 4) (rowU x)) f = quad onF ogfull Y - ∑ x ∈ range onF, Y x * (ip (rowW x)) f - ∑ x ∈ range onF, Y x * (kin (rowE x)) f
    simp only [quad, ← sum_sub_distrib]
    --> ⊢ … = ∑ x ∈ range onF, (∑ j ∈ range onF, Y x * ogfull x j * Y j - Y x * (ip (rowW x)) f - Y x * (kin (rowE x)) f)
    refine rc fun r hr => ?_
    --> r : ℕ;  hr : r < onF
    --> ⊢ Y r * ((hform 4) (rowU r)) f = ∑ j ∈ range onF, Y r * ogfull r j * Y j - Y r * (ip (rowW r)) f - Y r * (kin (rowE r)) f
    rw [← pb hr, row_eq G, rowG_eq O]
    --> ⊢ Y r * ((ip (∑ s ∈ range onF, ogfull r s • bf s)) f - (ip (rowW r)) f - (kin (rowE r)) f) = …
    linexp
    --> ⊢ Y r * (∑ x ∈ range onF, ogfull r x * (ip (bf x)) f - (ip (rowW r)) f - (kin (rowE r)) f) = …
    simp only [mul_sub, mul_sum, mul_assoc, Y]
  have e2 : quad onF (fun r s => oloss r s ocp) Y = hform 4 (∑ r ∈ range onF, Y r • rowU r) (∑ r ∈ range onF, Y r • rowU r) +
      ip (∑ r ∈ range onF, Y r • rowW r) (∑ r ∈ range onF, Y r • rowW r) / ocp := by
    simp only [bil_sum, sum_div, ← sum_add_distrib]
    --> ⊢ … = ∑ x ∈ range onF, ∑ x_1 ∈ range onF, (Y x * ((hform 4) (rowU x)) (rowU x_1) * Y x_1 + Y x * (ip (rowW x)) (rowW x_1) * Y x_1 / ocp)
    exact rc fun r hr => rc fun s hs => by simp only [oloss_eq G O (by omega : 4 < 5) (pb hr) (pb hs)]; /-> r : ℕ;  hr : r < onF;  s : ℕ;  hs : s < onF  ⊢ Y r * (((hform 4) (rowU r)) (rowU s) + (ip (rowW r)) (rowW s) / ocp) * Y s = Y r * ((hform 4) (rowU r)) (rowU s) * Y s + Y r * (ip (rowW r)) (rowW s) * Y s / ocp -/ ring
  have e3 {i} (hi : onF ≤ i) : ∑ r ∈ range onF, orho r i * Y r = ip (rowG i) (f - ∑ r ∈ range onF, Y r • rowU r) := by
    rw [map_sub, map_sum]
    --> ⊢ ∑ r ∈ range onF, orho r i * Y r = (ip (rowG i)) f - ∑ x ∈ range onF, (ip (rowG i)) (Y x • rowU x)
    nth_rw 1 [rowG_eq O]
    --> ⊢ ∑ r ∈ range onF, orho r i * Y r = (ip (∑ s ∈ range onF, ogfull i s • bf s)) f - …
    linexp
    --> ⊢ ∑ r ∈ range onF, orho r i * Y r = ∑ x ∈ range onF, ogfull i x * (ip (bf x)) f - ∑ x ∈ range onF, Y x * (ip (rowG i)) (rowU x)
    rw [← sum_sub_distrib]
    --> ⊢ ∑ r ∈ range onF, orho r i * Y r = ∑ x ∈ range onF, (ogfull i x * (ip (bf x)) f - Y x * (ip (rowG i)) (rowU x))
    refine rc fun r hr => ?_
    --> r : ℕ;  hr : r < onF  ⊢ orho r i * Y r = ogfull i r * (ip (bf r)) f - Y r * (ip (rowG i)) (rowU r)
    rw [rowG]
    --> ⊢ orho r i * Y r = ogfull i r * (ip (bf r)) f - Y r * (ip (∑ k ∈ range (olen (olab i)), og i k • bf (oat (olab i) k))) (rowU r)
    by_cases e : olab r = olab i
    --> e : olab r = olab i
    · rw [orho, if_pos ⟨hi, e⟩, rc fun k hk => ost_eq G O (by have := pb hr; omega) hk (by omega) _, e]
      --> ⊢ (ogfull i r - ∑ i_1 ∈ range (olen (olab i)), og i i_1 * (ip (atom (opb r) (oat (olab i) i_1) (3 % 3))) (if 3 < 3 then rowW r else rowU r)) * Y r = …
      linexp
      --> ⊢ … = ogfull i r * (ip (bf r)) f - Y r * ∑ x ∈ range (olen (olab i)), og i x * (ip (bf (oat (olab i) x))) (rowU r)
      simp only [atom, Nat.reduceMod, Nat.reduceLT, ↓reduceIte, ef_zero, Y]; /-> ⊢ (ogfull i r - …) * (ip (bf r)) f = ogfull i r * (ip (bf r)) f - (ip (bf r)) f * ∑ x ∈ range (olen (olab i)), og i x * (ip (bf (oat (olab i) x))) (rowU r) -/ ring
    --> e : ¬olab r = olab i
    · rw [rowU, bil_sum, rz fun k hk => rz fun j hj => ?_]
      --> ⊢ orho r i * Y r = ogfull i r * (ip (bf r)) f - Y r * 0
      · simp [orho, ogfull, e]
      --> k : ℕ;  hk : k < olen (olab i);  j : ℕ;  hj : j < olen (olab r)
      --> ⊢ og i k * (ip (bf (oat (olab i) k))) (bf (oat (olab r) j)) * ou r j = 0
      have := atom_orth G O (a := 0) (e := 0) (f := 0) (by omega) e hk hj (by omega) (by omega)
      --> this : (ip (atom 0 (oat (olab i) k) 0)) (atom 0 (oat (olab r) j) 0) = 0
      simp only [atom, Nat.reduceLT, ↓reduceIte, ef_zero] at this
      --> this : (ip (bf (oat (olab i) k))) (bf (oat (olab r) j)) = 0
      simp [this]
  have e4 (r s) : oN r s = 2 * ogfull r s - oloss r s ocp - ∑ a ∈ range 4, ∑ i ∈ range (scount a), orho r (oro a + i) * orho s (oro a + i) := by
    unfold oN; split
    --> h✝ : olab s = olab r
    --> ⊢ … = 2 * ogfull r s - oloss r s ocp - ∑ a ∈ range 4, ∑ i ∈ range (scount a), orho r (oro a + i) * orho s (oro a + i)
    · rfl
    --> h✝ : ¬olab s = olab r
    --> ⊢ 0 = 2 * ogfull r s - oloss r s ocp - ∑ a ∈ range 4, ∑ i ∈ range (scount a), orho r (oro a + i) * orho s (oro a + i)
    rename_i ne
    --> ne : ¬olab s = olab r
    rw [rz fun a _ => rz fun i _ => ?_]
    --> ⊢ 0 = 2 * ogfull r s - oloss r s ocp - 0
    · simp [ogfull, oloss, ne]
    --> a : ℕ;  x✝¹ : a < 4;  i : ℕ;  x✝ : i < scount a  ⊢ orho r (oro a + i) * orho s (oro a + i) = 0
    unfold orho; split_ifs with h1 h2
    --> h1 : onF ≤ oro a + i ∧ olab r = olab (oro a + i);  h2 : onF ≤ oro a + i ∧ olab s = olab (oro a + i)
    --> ⊢ (ogfull (oro a + i) r - ∑ k ∈ range (olen (olab r)), ost (og (oro a + i) k) r k 3) * (ogfull (oro a + i) s - ∑ k ∈ range (olen (olab s)), ost (og (oro a + i) k) s k 3) = 0
    · exact (ne (h2.2.trans h1.2.symm)).elim
    --> h1 : onF ≤ oro a + i ∧ olab r = olab (oro a + i);  h2 : ¬(onF ≤ oro a + i ∧ olab s = olab (oro a + i))
    --> ⊢ (ogfull (oro a + i) r - ∑ k ∈ range (olen (olab r)), ost (og (oro a + i) k) r k 3) * 0 = 0
    all_goals simp
  rw [quad_congr fun r _ s _ => e4 r s, quad_sub, quad_sub, quad_mul, e2]
  --> ⊢ 2 * quad onF ogfull Y - (((hform 4) (∑ r ∈ range onF, Y r • rowU r)) (∑ r ∈ range onF, Y r • rowU r) + (ip (∑ r ∈ range onF, Y r • rowW r)) (∑ r ∈ range onF, Y r • rowW r) / ocp) - quad onF (fun r s => ∑ a ∈ range 4, ∑ i ∈ range (scount a), orho r (oro a + i) * orho s (oro a + i)) Y ≤ …
  simp only [quad_sum, quad_outer]
  --> ⊢ … - ∑ x ∈ range 4, ∑ x_1 ∈ range (scount x), (∑ i ∈ range onF, orho i (oro x + x_1) * Y i) * ∑ i ∈ range onF, orho i (oro x + x_1) * Y i ≤ …
  rw [rc (n := 4) fun a ha => rc fun i _ => by rw [e3 (by have := (O.2.2.2.2.2.1 a ha).1; omega), ← sq]]
  --> ⊢ … - ∑ i ∈ range 4, ∑ i_1 ∈ range (scount i), (ip (rowG (oro i + i_1))) (f - ∑ r ∈ range onF, Y r • rowU r) ^ 2 ≤ …
  rw [hE] at e1
  --> e1 : … = … - (kin (otheta • proj f)) f
  generalize ∑ a ∈ range 4, ∑ i ∈ range (scount a), ip (rowG (oro a + i)) _ ^ 2 = R at c ⊢
  --> R : ℝ
  --> c : 0 ≤ ((hform 4) (f - ∑ r ∈ range onF, Y r • rowU r)) (f - ∑ r ∈ range onF, Y r • rowU r) + R
  --> ⊢ 2 * quad onF ogfull Y - (((hform 4) (∑ r ∈ range onF, Y r • rowU r)) (∑ r ∈ range onF, Y r • rowU r) + (ip (∑ r ∈ range onF, Y r • rowW r)) (∑ r ∈ range onF, Y r • rowW r) / ocp) - R ≤ ((hform 4) f) f + ocp * (ip f) f + 2 * otheta * (kin (proj f)) f
  generalize ∑ r ∈ range onF, Y r • rowU r = U at *
  --> U : TF
  --> e1 : ((hform 4) U) f = quad onF ogfull Y - (ip (∑ r ∈ range onF, Y r • rowW r)) f - (kin (otheta • proj f)) f
  --> e2 : … = ((hform 4) U) U + …
  --> e3 : ∀ {i : ℕ}, onF ≤ i → ∑ r ∈ range onF, orho r i * Y r = (ip (rowG i)) (f - U)
  --> c : 0 ≤ ((hform 4) (f - U)) (f - U) + R  ⊢ 2 * quad onF ogfull Y - (((hform 4) U) U + …) - R ≤ …
  generalize ∑ r ∈ range onF, Y r • rowW r = W at *
  --> W : TF;  y : 2 * (ip W) f ≤ (ip W) W / ocp + ocp * (ip f) f
  --> e1 : ((hform 4) U) f = quad onF ogfull Y - (ip W) f - (kin (otheta • proj f)) f
  --> e2 : quad onF (fun r s => oloss r s ocp) Y = ((hform 4) U) U + (ip W) W / ocp
  --> ⊢ 2 * quad onF ogfull Y - (((hform 4) U) U + (ip W) W / ocp) - R ≤ …
  linexp at c e1
  --> c : 0 ≤ ((hform 4) f) f - ((hform 4) U) f - (((hform 4) f) U - ((hform 4) U) U) + R
  --> e1 : ((hform 4) U) f = quad onF ogfull Y - (ip W) f - otheta * (kin (proj f)) f
  rw [hform_sym 4 f U] at c
  --> c : 0 ≤ ((hform 4) f) f - ((hform 4) U) f - (((hform 4) U) f - ((hform 4) U) U) + R
  linarith

end LB
end
end

-- Module Eta
def Eta.Facts : Prop :=
  (∀ «r» : ℕ, «r» < Numerics.«onF» → (∀ «s» : ℕ, «s» < Numerics.«onF» → (((Numerics.«olab» «s») = (Numerics.«olab» «r»)) ∨ ((Numerics.«oex» «r» «s») = (0 : ℝ))))) ∧
  (((Numerics.«gxoff» (0 : ℕ)) = (0 : ℕ)) ∧ (∀ «t» : ℕ, «t» < (7 : ℕ) → (((Numerics.«gxoff» «t») ≤ (Numerics.«gxoff» («t» + (1 : ℕ)))) ∧ (∀ «i» : ℕ, «i» < ((Numerics.«gxoff» («t» + (1 : ℕ))) - (Numerics.«gxoff» «t»)) → ((Numerics.«pty» ((Numerics.«gxoff» «t») + «i»)) = «t»))))) ∧
  ((((Numerics.«sth» (4 : ℕ)) + Numerics.«otheta») + ((8 : ℝ) * (∑ «a» ∈ Finset.range (4 : ℕ), (Numerics.«phy» «a»)))) ≤ (1 : ℝ)) ∧
  (Numerics.psd Numerics.«onF» fun «r» «s» : ℕ => ((if («r» = «s») then ((1 : ℝ)) else ((0 : ℝ))) - (Numerics.«tgram» «r» «s»))) ∧
  True
section
/-! The one-particle inequality, and the remainders of the features. -/
noncomputable section
set_option maxHeartbeats 400000
namespace LB
open Finset QM Numerics Real MeasureTheory

def psi (r : ℕ) : TF := ∑ k ∈ range (ofc (olab r)), tpsi r k • bf (ofo (olab r) + k)
def rform : TF →ₗ[ℝ] TF →ₗ[ℝ] ℝ := ip - rankForm onF (fun _ => 1) fun r => ip (psi r)
theorem rform_def (u v) : rform u v = ip u v - ∑ r ∈ range onF, ip (psi r) u * ip (psi r) v := by
  simp only [rform, LinearMap.sub_apply, rankForm_def, one_mul]
theorem rform_sym (u v) : rform u v = rform v u := by simp only [rform_def, ip_sym u v, mul_comm (ip _ u)]
attribute [irreducible] rform

variable (G : Gs.Facts) (O : One.Facts)
include G O

theorem psi_full (r) : psi r = ∑ s ∈ range onF, tPsi r s • bf s := by
  simp only [tPsi, ite_smul, zero_smul, sum_label O, Nat.add_sub_cancel_left, psi]

theorem tPP_sum (u v : TF) : ∑ r ∈ range onF, ip (psi r) u * ip (psi r) v = ∑ a ∈ range onF, ∑ b ∈ range onF, ip (bf a) u * tPP a b * ip (bf b) v := by
  have e (a b : ℕ) : tPP a b = ∑ r ∈ range onF, tPsi r a * tPsi r b := by
    rw [tPP]; split_ifs with h
    --> h : olab b = olab a
    --> ⊢ ∑ k ∈ range (ofc (olab a)), tPsi (ofo (olab a) + k) a * tPsi (ofo (olab a) + k) b = …
    · rw [← sum_label O a fun r => tPsi r a * tPsi r b]
      --> ⊢ (∑ s ∈ range onF, if olab s = olab a then tPsi s a * tPsi s b else 0) = ∑ r ∈ range onF, tPsi r a * tPsi r b
      exact rc fun r _ => ite_eq_left_iff.2 fun g => by simp [tPsi, Ne.symm g]
    --> h : ¬olab b = olab a  ⊢ 0 = ∑ r ∈ range onF, tPsi r a * tPsi r b
    · exact (rz fun r _ => by unfold tPsi; split_ifs <;> first | omega | simp).symm
  simp only [psi_full G O, e]; linexp
  --> ⊢ ∑ x ∈ range onF, (∑ x_1 ∈ range onF, tPsi x x_1 * (ip (bf x_1)) u) * ∑ x_1 ∈ range onF, tPsi x x_1 * (ip (bf x_1)) v = ∑ x ∈ range onF, ∑ x_1 ∈ range onF, ((ip (bf x)) u * ∑ r ∈ range onF, tPsi r x * tPsi r x_1) * (ip (bf x_1)) v
  simp only [sum_mul_sum]; simp only [mul_sum, sum_mul]
  --> ⊢ ∑ x ∈ range onF, ∑ i ∈ range onF, ∑ j ∈ range onF, tPsi x i * (ip (bf i)) u * (tPsi x j * (ip (bf j)) v) = ∑ x ∈ range onF, ∑ x_1 ∈ range onF, ∑ i ∈ range onF, (ip (bf x)) u * (tPsi i x * tPsi i x_1) * (ip (bf x_1)) v
  exact (pc3 fun _ _ => pc1 fun _ _ => pc1 fun _ _ => by ring).symm

theorem tgram_eq (r s) : tgram r s = ip (psi r) (psi s) := by
  rw [tgram, psi, psi, bil_sum]
  --> ⊢ (if olab s = olab r then ∑ k ∈ range (ofc (olab r)), tpsi s k * tSh r k else 0) = ∑ i ∈ range (ofc (olab r)), ∑ j ∈ range (ofc (olab s)), tpsi r i * (ip (bf (ofo (olab r) + i))) (bf (ofo (olab s) + j)) * tpsi s j
  split_ifs with h
  --> h : olab s = olab r
  --> ⊢ ∑ k ∈ range (ofc (olab r)), tpsi s k * tSh r k = ∑ i ∈ range (ofc (olab r)), ∑ j ∈ range (ofc (olab s)), tpsi r i * (ip (bf (ofo (olab r) + i))) (bf (ofo (olab s) + j)) * tpsi s j
  · simp only [h, tSh, tS, mul_sum]
    --> ⊢ ∑ k ∈ range (ofc (olab r)), ∑ i ∈ range (ofc (olab r)), tpsi s k * (tpsi r i * gel 0 0 0 (ofo (olab r) + i) 0 (ofo (olab (ofo (olab r) + i)) + k) 0) = ∑ x ∈ range (ofc (olab r)), ∑ x_1 ∈ range (ofc (olab r)), tpsi r x * (ip (bf (ofo (olab r) + x))) (bf (ofo (olab r) + x_1)) * tpsi s x_1
    exact pc2 fun j hj => pc1 fun k _ => by rw [((O.2.2.1 _ (olab_lt r)).2.2.2 j (mem_range.1 hj)).2, gel_bf G]; /-> j : ℕ;  hj : j ∈ range (ofc (olab r));  k : ℕ;  x✝ : k ∈ range (ofc (olab r))  ⊢ tpsi s k * (tpsi r j * (ip (bf (ofo (olab r) + j))) (bf (ofo (olab r) + k))) = tpsi r j * (ip (bf (ofo (olab r) + j))) (bf (ofo (olab r) + k)) * tpsi s k -/ ring
  --> h : ¬olab s = olab r
  --> ⊢ 0 = ∑ i ∈ range (ofc (olab r)), ∑ j ∈ range (ofc (olab s)), tpsi r i * (ip (bf (ofo (olab r) + i))) (bf (ofo (olab s) + j)) * tpsi s j
  have l {r k} (hk : k < ofc (olab r)) : gplab (gfp (ofo (olab r) + k)) = olab r := by
    obtain ⟨-, a, b, c⟩ := O.2.2.1 _ (olab_lt r)
    --> a : ofc (olab r) ≤ olen (olab r);  b : ∀ k < olen (olab r), gplab (gfp (oat (olab r) k)) = olab r
    --> c : ∀ k < ofc (olab r), oat (olab r) k = ofo (olab r) + k ∧ olab (ofo (olab r) + k) = olab r
    rw [← (c k hk).1, b k (by omega)]
  exact (rz fun j hj => rz fun k hk => by rw [← gel_bf G, gel_label G (by rw [l hj, l hk]; exact Ne.symm h)]; simp).symm

variable (T : Eta.Facts)
include T

theorem rform_nonneg (u) : 0 ≤ rform u u := by
  simpa only [rform_def, sq] using (ip_nonneg _).trans (bessel_form ip ip_sym (e := psi) (psd_congr T.2.2.2.1 fun r _ s _ => by rw [tgram_eq G O]) u)

theorem rform_young {l : ℝ} (hl : 0 < l) (w u : TF) (y : ℝ) : -(rform w u * y) ≤ l / 4 * y ^ 2 + rform w w / l * rform u u := by
  have := discrim_le_zero (a := rform w w) (b := 2 * rform w u) (c := rform u u) fun t => by
    --> t : ℝ  ⊢ 0 ≤ (rform w) w * (t * t) + 2 * (rform w) u * t + (rform u) u
    have := rform_nonneg G O T (t • w + u)
    --> this : 0 ≤ (rform (t • w + u)) (t • w + u)
    linexp at this
    --> this : 0 ≤ t * (t * (rform w) w + (rform u) w) + (t * (rform w) u + (rform u) u)
    rw [rform_sym u w] at this; /-> this : 0 ≤ t * (t * (rform w) w + (rform w) u) + (t * (rform w) u + (rform u) u) -/ linarith
  --> this : discrim ((rform w) w) (2 * (rform w) u) ((rform u) u) ≤ 0
  rw [discrim] at this
  --> this : (2 * (rform w) u) ^ 2 - 4 * (rform w) w * (rform u) u ≤ 0
  rw [← sub_le_iff_le_add', div_mul_eq_mul_div _ l, le_div_iff₀ hl]
  --> ⊢ (-((rform w) u * y) - l / 4 * y ^ 2) * l ≤ (rform w) w * (rform u) u
  nlinarith only [this, sq_nonneg (rform w u + l / 2 * y)]

variable (P : Pot.Facts)
include P

theorem one_body (S : Sturm.Facts) {u : TF} (hu : Test u.f) : quad onF tN (fun r => ip (bf r) u) + (sshift 4 - ocp - ∑ a ∈ range 4, pshift a) * ip u u ≤
    kin u u + (∫ y, wpot y * u y ^ 2) - otheta * kin (u - proj u) (u - proj u) := by
  have h1 := molecular G O S T.1 u
  --> h1 : (quad onF oN fun r => (ip (bf r)) u) ≤ ((hform 4) u) u + ocp * (ip u) u + 2 * otheta * (kin (proj u)) u
  have h2 := nuclear_bound P hu
  --> h2 : wi (pot 1 4) u u ≤ (∫ (y : Space), wpot y * ↑u y ^ 2) + (∑ a ∈ range 4, pshift a) * (ip u) u + (8 * ∑ a ∈ range 4, phy a) * (kin u) u
  have h3 := mul_le_mul_of_nonneg_right T.2.2.1 (kin_nonneg u)
  --> h3 : (sth 4 + otheta + 8 * ∑ a ∈ range 4, phy a) * (kin u) u ≤ 1 * (kin u) u
  have t (p q : ℕ) : kin (phi p) (phi q) = tT p q := by
    rw [phi_def, phi_def, bil_sum, tT]
    --> ⊢ ∑ i ∈ range lbn, ∑ j ∈ range lbn, lU p i * (kin (bf (lbao i))) (bf (lbao j)) * lU q j = ∑ m ∈ range lbn, lU p m * tThalf m q
    simp only [tThalf, mul_sum, tTao, gel_ip G, ef_zero, show ∀ m, kin (bf m) = _ from ki_bf G, mul_assoc]
  have e : quad onF tN (fun r => ip (bf r) u) = quad onF oN (fun r => ip (bf r) u) - otheta * kin (proj u) (proj u) := by
    unfold tN
    --> ⊢ (quad onF (fun r s => oN r s - otheta * ∑ p ∈ range lbn, oPi r p * tTPi s p) fun r => (ip (bf r)) u) = …
    rw [quad_sub, quad_mul, proj, bil_sum]
    --> ⊢ (… - otheta * quad onF (fun r s => ∑ p ∈ range lbn, oPi r p * tTPi s p) fun r => (ip (bf r)) u) = (quad onF oN fun r => (ip (bf r)) u) - otheta * ∑ i ∈ range lbn, ∑ j ∈ range lbn, (ip (dual i)) u * (kin (phi i)) (phi j) * (ip (dual j)) u
    congr 2
    --> ⊢ (quad onF … fun r => (ip (bf r)) u) = …
    simp only [t, dual]; linexp
    --> ⊢ … = ∑ x ∈ range lbn, ∑ x_1 ∈ range lbn, (∑ x_2 ∈ range onF, oPi x_2 x * (ip (bf x_2)) u) * tT x x_1 * ∑ x ∈ range onF, oPi x x_1 * (ip (bf x)) u
    simp only [mul_comm (oPi _ _) (ip _ _)]
    --> ⊢ … = ∑ x ∈ range lbn, ∑ x_1 ∈ range lbn, (∑ x_2 ∈ range onF, (ip (bf x_2)) u * oPi x_2 x) * tT x x_1 * ∑ x ∈ range onF, (ip (bf x)) u * oPi x x_1
    refine Eq.trans ?_ (quad_conj (n := lbn) (A := tT) (range onF) oPi fun r => ip (bf r) u).symm
    --> ⊢ … = ∑ a ∈ range onF, ∑ b ∈ range onF, ((ip (bf a)) u * ∑ i ∈ range lbn, ∑ j ∈ range lbn, oPi a i * tT i j * oPi b j) * (ip (bf b)) u
    simp only [quad, tTPi, mul_sum, mul_assoc]
  rw [hform_def] at h1
  --> h1 : … ≤ sth 4 * (kin u) u + wi (pot 1 4) u u - sshift 4 * (ip u) u + ocp * (ip u) u + 2 * otheta * (kin (proj u)) u
  linexp
  --> ⊢ … ≤ … - otheta * ((kin u) u - (kin (proj u)) u - ((kin u) (proj u) - (kin (proj u)) (proj u)))
  rw [kin_sym u (proj u)]; /-> ⊢ … ≤ … - otheta * ((kin u) u - (kin (proj u)) u - ((kin (proj u)) u - (kin (proj u)) (proj u))) -/ linarith

variable (H : Eri.Facts) (F : LbData.Facts) (E : Ecg.Facts)
include H F E

theorem tFB_eq (r j) {q} (hq : q < lbn) : tFB r j q = ip (bf r) (mul (feat j) (phi q)) := by
  have e (m : ℕ) : tFA r j m = ip (bf r) (mul (feat j) (lbchi m)) := by
    trans gel (18 + j) (pty j) 0 r 0 (lbao m) 0
    --> ⊢ tFA r j m = gel (18 + j) (pty j) 0 r 0 (lbao m) 0
    · refine ite_eq_right_iff.2 fun h => (mul_eq_zero_of_right _ (rz fun i hi => rz fun v hv => mul_eq_zero_of_right _ (rz fun k hk => rz fun w hw => ?_))).symm
      --> h : tangular (pty j) (gfp r) (gfp (lbao m)) = 0;  i : ℕ;  hi : i < gpn (gfp r);  v : ℕ
      --> hv : v < if 0 = 0 then 1 else 5;  k : ℕ;  hk : k < gpn (gfp (lbao m));  w : ℕ
      --> hw : w < if 0 = 0 then 1 else 5
      --> ⊢ gpc (gfp (lbao m)) k * glc 0 w (gsa (gfs (lbao m))) (gpt (gfp (lbao m)) k) (gpk (gfp (lbao m)) k) * gpair (18 + j) (pty j) 0 (gfs r) (gfs (lbao m)) (glt v (gpt (gfp r) i)) (glk v (gpk (gfp r) i)) (glt w (gpt (gfp (lbao m)) k)) (glk w (gpk (gfp (lbao m)) k)) = 0
      simp only [tangular, sum_eq_zero_iff, mem_range, ite_eq_left_iff, one_ne_zero, imp_false, not_not] at h
      --> h : ∀ i < gpn (gfp r), ∀ i_1 < gpn (gfp (lbao m)), gang (pty j) 0 (gpt (gfp r) i) (gpt (gfp (lbao m)) i_1) = 0
      obtain rfl : v = 0 := by simpa using hv
      --> ⊢ … * gpair (18 + j) (pty j) 0 (gfs r) (gfs (lbao m)) (glt 0 (gpt (gfp r) i)) (glk 0 (gpk (gfp r) i)) (glt w (gpt (gfp (lbao m)) k)) (glk w (gpk (gfp (lbao m)) k)) = 0
      obtain rfl : w = 0 := by simpa using hw
      --> ⊢ gpc (gfp (lbao m)) k * glc 0 0 (gsa (gfs (lbao m))) (gpt (gfp (lbao m)) k) (gpk (gfp (lbao m)) k) * gpair (18 + j) (pty j) 0 (gfs r) (gfs (lbao m)) (glt 0 (gpt (gfp r) i)) (glk 0 (gpk (gfp r) i)) (glt 0 (gpt (gfp (lbao m)) k)) (glk 0 (gpk (gfp (lbao m)) k)) = 0
      simp [gpair, glt, h i hi k hk]
    --> ⊢ gel (18 + j) (pty j) 0 r 0 (lbao m) 0 = (ip (bf r)) ((mul (feat j)) (lbchi m))
    rw [gel_eq G, ef_zero, ef_zero, wi, ip_def]
    --> ⊢ ∫ (x : Space), hom (pty j) x * hom 0 x * potq (18 + j) x * (↑(bf r) x * ↑(bf (lbao m)) x) = ∫ (x : Space), ↑(bf r) x * ↑((mul (feat j)) (lbchi m)) x
    congr 1; ext x
    --> x : Space
    --> ⊢ hom (pty j) x * hom 0 x * potq (18 + j) x * (↑(bf r) x * ↑(bf (lbao m)) x) = ↑(bf r) x * ↑((mul (feat j)) (lbchi m)) x
    simp only [mul_f, feat_f P G, hom_zero G, lbchi, potq, show 18 ≤ 18 + j by omega, or_true, if_true,
      show gqb (18 + j) = 2 by unfold gqb; split_ifs <;> omega, show gqj (18 + j) = j by unfold gqj; /-> ⊢ (if 18 + j < 6 then 18 + j - 1 else if 18 + j < 11 then 18 + j - 6 else if 18 + j < 18 then gxoff (18 + j - 11) else 18 + j - 18) = j -/ split_ifs <;> omega]
    --> ⊢ hom (pty j) x * 1 * pot 2 j x * (↑(bf r) x * ↑(bf (lbao m)) x) = ↑(bf r) x * (hom (pty j) x * pot 2 j x * ↑(bf (lbao m)) x)
    ring
  rw [phi_block F hq]; linexp; /-> ⊢ tFB r j q = ∑ x ∈ range (lbcnt (lorb q)), lU q (lblo (lorb q) + x) * (ip (bf r)) ((mul (feat j)) (lbchi (lblo (lorb q) + x))) -/ simp only [tFB, e]

theorem tL_ge {q} (hq : q < lbn) : ∑ j ∈ range pnx, rform (mul (feat j) (phi q)) (mul (feat j) (phi q)) ≤ tL q := by
  have pt (x : Space) : ∑ j ∈ range pnx, feat j x ^ 2 = ∑ t ∈ range 7, hom t x * hom t x * potq (11 + t) x := by
    have k (n : ℕ) (hn : n ≤ 7) : ∑ j ∈ range (gxoff n), feat j x ^ 2 = ∑ t ∈ range n, hom t x * hom t x * potq (11 + t) x := by
      induction n with
      --> hn : 0 ≤ 7
      --> ⊢ ∑ j ∈ range (gxoff 0), ↑(feat j) x ^ 2 = ∑ t ∈ range 0, hom t x * hom t x * potq (11 + t) x
      | zero => simp [T.2.1.1]
      | succ n ih =>
        --> ih : n ≤ 7 → ∑ j ∈ range (gxoff n), ↑(feat j) x ^ 2 = ∑ t ∈ range n, hom t x * hom t x * potq (11 + t) x
        --> hn : n + 1 ≤ 7
        --> ⊢ ∑ j ∈ range (gxoff (n + 1)), ↑(feat j) x ^ 2 = ∑ t ∈ range (n + 1), hom t x * hom t x * potq (11 + t) x
        obtain ⟨a, b⟩ := T.2.1.2 n hn
        --> a : gxoff n ≤ gxoff (n + 1);  b : ∀ i < gxoff (n + 1) - gxoff n, pty (gxoff n + i) = n
        rw [sum_range_succ, ← ih (by omega), ← Nat.add_sub_cancel' a, sum_range_add, potq, if_neg (by omega),
          show gqb (11 + n) = 2 by unfold gqb; split_ifs <;> omega, gqj, gqc]
        simp (disch := omega) only [if_neg, if_pos, show 11 + n - 11 = n by omega, show 11 + n - 10 = n + 1 by omega, mul_sum]
        --> ⊢ ∑ x_1 ∈ range (gxoff n), ↑(feat x_1) x ^ 2 + ∑ x_1 ∈ range (gxoff (n + 1) - gxoff n), ↑(feat (gxoff n + x_1)) x ^ 2 = ∑ x_1 ∈ range (gxoff n), ↑(feat x_1) x ^ 2 + ∑ i ∈ range (gxoff (n + 1) - gxoff n), hom n x * hom n x * pot 2 (gxoff n + i) x ^ 2
        congr 1
        --> ⊢ ∑ x_1 ∈ range (gxoff (n + 1) - gxoff n), ↑(feat (gxoff n + x_1)) x ^ 2 = ∑ i ∈ range (gxoff (n + 1) - gxoff n), hom n x * hom n x * pot 2 (gxoff n + i) x ^ 2
        exact rc fun i hi => by rw [feat_f P G, b i hi]; /-> i : ℕ;  hi : i < gxoff (n + 1) - gxoff n  ⊢ (hom n x * pot 2 (gxoff n + i) x) ^ 2 = hom n x * hom n x * pot 2 (gxoff n + i) x ^ 2 -/ ring
    exact k 7 le_rfl
  have tp (q : ℕ) : Tempered (potq q) := (mo_q (A := 0) (B := 0) one_pos one_pos q).1
  have Q (m n : ℕ) : tQ m n = ∑ j ∈ range pnx, ip (mul (feat j) (bf (lbao m))) (mul (feat j) (bf (lbao n))) := by
    trans wi (fun x => ∑ j ∈ range pnx, feat j x ^ 2) (bf (lbao m)) (bf (lbao n))
    --> ⊢ tQ m n = wi (fun x => ∑ j ∈ range pnx, ↑(feat j) x ^ 2) (bf (lbao m)) (bf (lbao n))
    · rw [wi_sum (range 7) (fun _ => 1) (W := fun t x => hom t x * hom t x * potq (11 + t) x)
        (fun t => ((hom_tempered t).mul (hom_tempered t)).mul (tp _)) (by simpa using pt)]
      --> ⊢ tQ m n = ∑ i ∈ range 7, 1 * wi (fun x => hom i x * hom i x * potq (11 + i) x) (bf (lbao m)) (bf (lbao n))
      simp only [tQ, gel_eq G, ef_zero, wi_sym _ (bf (lbao n)) (bf (lbao m)), ite_self, one_mul]
    --> ⊢ wi (fun x => ∑ j ∈ range pnx, ↑(feat j) x ^ 2) (bf (lbao m)) (bf (lbao n)) = …
    · rw [wi_sum (range pnx) (fun _ => 1) (W := fun j x => feat j x * feat j x) (fun j => (feat j).tempered.mul (feat j).tempered) (by simp [sq])]
      --> ⊢ ∑ i ∈ range pnx, 1 * wi (fun x => ↑(feat i) x * ↑(feat i) x) (bf (lbao m)) (bf (lbao n)) = …
      simp only [one_mul, wi, ip_def, mul_f, mul_mul_mul_comm (feat _ _) (feat _ _)]
  simp only [rform_def, sum_sub_distrib]
  --> ⊢ ∑ x ∈ range pnx, (ip ((mul (feat x)) (phi q))) ((mul (feat x)) (phi q)) - ∑ x ∈ range pnx, ∑ r ∈ range onF, (ip (psi r)) ((mul (feat x)) (phi q)) * (ip (psi r)) ((mul (feat x)) (phi q)) ≤ tL q
  refine sub_le_sub (le_of_eq ?_) (rle fun j _ => rle fun r _ => ?_)
  --> ⊢ … = ∑ m ∈ range lbn, ∑ n ∈ range lbn, lU q m * tQ m n * lU q n
  · simp only [Q, phi_def, map_sum (mul _), map_smul (mul _), bil_sum, mul_sum, sum_mul]
    --> ⊢ ∑ x ∈ range pnx, ∑ i ∈ range lbn, ∑ j ∈ range lbn, lU q i * (ip ((mul (feat x)) (bf (lbao i)))) ((mul (feat x)) (bf (lbao j))) * lU q j = ∑ x ∈ range lbn, ∑ x_1 ∈ range lbn, ∑ i ∈ range pnx, lU q x * (ip ((mul (feat i)) (bf (lbao x)))) ((mul (feat i)) (bf (lbao x_1))) * lU q x_1
    exact (pc3 fun _ _ => rfl).symm
  --> j : ℕ;  x✝¹ : j < pnx;  r : ℕ;  x✝ : r < onF
  --> ⊢ (if tsome j q (olab r) = 0 then 0 else (∑ k ∈ range (ofc (olab r)), tpsi r k * tFB (ofo (olab r) + k) j q) ^ 2) ≤ (ip (psi r)) ((mul (feat j)) (phi q)) * (ip (psi r)) ((mul (feat j)) (phi q))
  · split
    --> h✝ : tsome j q (olab r) = 0
    --> ⊢ 0 ≤ (ip (psi r)) ((mul (feat j)) (phi q)) * (ip (psi r)) ((mul (feat j)) (phi q))
    · exact mul_self_nonneg _
    --> h✝ : ¬tsome j q (olab r) = 0
    --> ⊢ (∑ k ∈ range (ofc (olab r)), tpsi r k * tFB (ofo (olab r) + k) j q) ^ 2 ≤ (ip (psi r)) ((mul (feat j)) (phi q)) * (ip (psi r)) ((mul (feat j)) (phi q))
    · rw [sq, psi]; linexp; /-> ⊢ … * ∑ k ∈ range (ofc (olab r)), tpsi r k * tFB (ofo (olab r) + k) j q ≤ (∑ x ∈ range (ofc (olab r)), tpsi r x * (ip (bf (ofo (olab r) + x))) ((mul (feat j)) (phi q))) * ∑ x ∈ range (ofc (olab r)), tpsi r x * (ip (bf (ofo (olab r) + x))) ((mul (feat j)) (phi q)) -/ simp only [tFB_eq G O T P H F E _ _ hq, le_refl]

end LB
end
end

-- Module Baz
def Baz.Facts : Prop :=
  (∀ «r» : ℕ, «r» < Numerics.«lbn» → (∀ «s» : ℕ, «s» < Numerics.«lbn» → ((«r» < «s») ∨ (((Numerics.«zpos» «r» «s») < (Numerics.«zpc» (Numerics.«lcl» «r» «s»))) ∧ (((Numerics.«zr1» (Numerics.«lcl» «r» «s») (Numerics.«zpos» «r» «s»)) = «r») ∧ ((Numerics.«zr2» (Numerics.«lcl» … (the rest restates the numerics in Lean)
section
/-! The short-range repulsion, bounded by pair functions. -/
noncomputable section
set_option maxHeartbeats 400000
namespace LB
open Finset QM Numerics MeasureTheory

theorem lcl_sym (p q) : lcl p q = lcl q p := by unfold lcl fxxor; /-> ⊢ (lpar p + lpar q) % 2 + 2 * ((lpar p / 2 + lpar q / 2) % 2) = (lpar q + lpar p) % 2 + 2 * ((lpar q / 2 + lpar p / 2) % 2) -/ omega
theorem lcl_lt (p q) : lcl p q < 4 := by unfold lcl fxxor; /-> ⊢ (lpar p + lpar q) % 2 + 2 * ((lpar p / 2 + lpar q / 2) % 2) < 4 -/ omega
theorem lcl_swap {p q r s} (h : lcl p q = lcl r s) : lcl q s = lcl p r := xor_swap h
theorem dec_two : fxdec 2 = 1 := by simpa using dec_even 1
theorem dec_three : fxdec 3 = -1 := by simpa using dec_odd 1
theorem dec_ite (c : Prop) [Decidable c] (a b) : fxdec (if c then a else b) = if c then fxdec a else fxdec b := apply_ite ..
theorem dec_sign (b : ℕ) : b % 2 = 0 ∧ fxdec (2 + b % 2) = 1 ∨ b % 2 = 1 ∧ fxdec (2 + b % 2) = -1 := by
  rcases Nat.mod_two_eq_zero_or_one b with h | h <;> simp [h, dec_two, dec_three]
def pr2 (p q : ℕ) : PF := tens (phi p) (phi q)
def zB (b j : ℕ) : PF := if j < zpc (b / 2) then pr2 (zr1 (b / 2) j) (zr2 (b / 2) j) + fxdec (2 + b % 2) • pr2 (zr2 (b / 2) j) (zr1 (b / 2) j) else
  if b = 2 * etype (j - zpc (b / 2)) then ecg (j - zpc (b / 2)) else 0
def zP (i : ℕ) : PF := ∑ j ∈ range (zlen i), zcoef i j • zB (i % 8) j
def zG (p q : ℕ) : PF := fxdec (zsg 0 p q) • zP (zfn 0 p q) + fxdec (zsg 1 p q) • zP (zfn 1 p q)
def J4 (p q r s : ℕ) : ℝ := JJ lbK (mul (phi p) (phi q)) (mul (phi r) (phi s))
theorem pr2_pr2 (p q r s : ℕ) (σ τ : ℝ) : OM lbK (pr2 p q + σ • pr2 q p) (pr2 r s + τ • pr2 s r) = (1 + σ * τ) * J4 p r q s + (σ + τ) * J4 q r p s := by
  linexp; simp only [pr2, OM_tens, J4, JJ_sym lbK (mul _ (phi s)) (mul _ (phi r))]; /-> ⊢ ((JJ lbK) ((mul (phi p)) (phi r))) ((mul (phi q)) (phi s)) + σ * ((JJ lbK) ((mul (phi q)) (phi r))) ((mul (phi p)) (phi s)) + τ * (((JJ lbK) ((mul (phi q)) (phi r))) ((mul (phi p)) (phi s)) + σ * ((JJ lbK) ((mul (phi p)) (phi r))) ((mul (phi q)) (phi s))) = (1 + σ * τ) * ((JJ lbK) ((mul (phi p)) (phi r))) ((mul (phi q)) (phi s)) + (σ + τ) * ((JJ lbK) ((mul (phi q)) (phi r))) ((mul (phi p)) (phi s)) -/ ring
theorem zNN_pos (c j) : (1 : ℝ) ≤ zNN c j := by
  have : 0 < zNN c j := by unfold zNN; /-> ⊢ 0 < if j < zpc c then (zN (zr1 c j) + 1) * (zN (zr2 c j) + 1) else 1 -/ split <;> positivity
  exact_mod_cast this
theorem zs_pos (c j) : 0 < zs c j := by
  unfold zs; split
  --> h✝ : j < zpc c  ⊢ 0 < lbnu (lorb (zr1 c j)) * lbnu (lorb (zr2 c j)) / ↑(zNN c j)
  · exact div_pos (mul_pos (lbnu_pos _) (lbnu_pos _)) (one_pos.trans_le (zNN_pos ..))
  --> h✝ : ¬j < zpc c  ⊢ 0 < √(eMee ((j - zpc c) % ene) ((j - zpc c) % ene)) / 10 + 1 / 2 ^ 90
  · positivity
theorem zsigma_pos (i) : 0 < zsigma i := scale_pos ..

theorem term_skip (c x : ℕ) : (if c = 0 then 0 else fxterm c x) = fxterm c x := ite_eq_right_iff.2 fun h => by simp [h, fxterm, fxmul]
theorem zapply_eq (i j) : zapply i j = fxsub (∑ k ∈ range (zlen i), fxterm (zcf (64 * zclo i + k)) (zX (64 * zxlo (8 * j + i % 8) + k))) (zcs i) := by
  rw [← pc1 fun k _ => term_skip (zcf (64 * zclo i + k)) (zX (64 * zxlo (8 * j + i % 8) + k))]; /-> ⊢ zapply i j = fxsub (∑ x ∈ range (zlen i), if zcf (64 * zclo i + x) = 0 then 0 else fxterm (zcf (64 * zclo i + x)) (zX (64 * zxlo (8 * j + i % 8) + x))) (zcs i) -/ simp only [zapply, fxterm, fxmul]
theorem zdot_eq (i l) : zdot i l = fxsub (∑ k ∈ range (zlen l), fxterm (zcf (64 * zclo l + k)) (zYT (64 * zclo i + k))) (zcs l) := by
  rw [← pc1 fun k _ => term_skip (zcf (64 * zclo l + k)) (zYT (64 * zclo i + k))]; /-> ⊢ zdot i l = fxsub (∑ x ∈ range (zlen l), if zcf (64 * zclo l + x) = 0 then 0 else fxterm (zcf (64 * zclo l + x)) (zYT (64 * zclo i + x))) (zcs l) -/ simp only [zdot, fxterm, fxmul]
theorem zsym_sym (b j k) : zsym b j k = zsym b k j := by
  by_cases h : j = k
  --> h : j = k
  · rw [h]
  --> h : ¬j = k
  · rw [zsym, zsym, if_neg h, if_neg (Ne.symm h), max_comm, min_comm]
def zT : (ℕ → ℕ → ℝ) →ₗ[ℝ] (ℕ → ℕ → ℝ) →ₗ[ℝ] ℝ :=
  symLin (fun u v => ∑ b ∈ range 8, ∑ j ∈ range (zdim b), ∑ k ∈ range (zdim b), u b j * v b k * fxdec (zsym b j k))
    (fun u v => pc1 fun b _ => pc2 fun _ _ => pc1 fun _ _ => by rw [zsym_sym]; /-> ⊢ u b x✝¹ * v b x✝³ * fxdec (zsym b x✝³ x✝¹) = v b x✝³ * u b x✝¹ * fxdec (zsym b x✝³ x✝¹) -/ ring)
    (fun u v w => by simp only [Pi.add_apply, add_mul, sum_add_distrib]) fun c u v => by simp only [Pi.smul_apply, smul_eq_mul, mul_sum, mul_assoc]
theorem zT_def (u v) : zT u v = ∑ b ∈ range 8, ∑ j ∈ range (zdim b), ∑ k ∈ range (zdim b), u b j * v b k * fxdec (zsym b j k) := rfl
theorem zT_sym (u v) : zT u v = zT v u := by rw [zT_def, zT_def]; /-> ⊢ ∑ b ∈ range 8, ∑ j ∈ range (zdim b), ∑ k ∈ range (zdim b), u b j * v b k * fxdec (zsym b j k) = ∑ b ∈ range 8, ∑ j ∈ range (zdim b), ∑ k ∈ range (zdim b), v b j * u b k * fxdec (zsym b j k) -/ exact pc1 fun b _ => pc2 fun _ _ => pc1 fun _ _ => by rw [zsym_sym]; /-> b : ℕ;  x✝⁴ : b ∈ range 8;  x✝³ : ℕ;  x✝² : x✝³ ∈ range (zdim b);  x✝¹ : ℕ;  x✝ : x✝¹ ∈ range (zdim b)  ⊢ u b x✝¹ * v b x✝³ * fxdec (zsym b x✝³ x✝¹) = v b x✝³ * u b x✝¹ * fxdec (zsym b x✝³ x✝¹) -/ ring
def zL : (ℕ → ℕ → ℝ) →ₗ[ℝ] PF where
  toFun u := ∑ b ∈ range 8, ∑ j ∈ range (zdim b), (u b j / zs (b / 2) j) • zB b j
  map_add' u v := by simp only [Pi.add_apply, add_div, add_smul, sum_add_distrib]
  map_smul' c u := by simp only [Pi.smul_apply, smul_eq_mul, RingHom.id_apply, smul_sum, smul_smul, mul_div_assoc]
theorem zL_def (u) : zL u = ∑ b ∈ range 8, ∑ j ∈ range (zdim b), (u b j / zs (b / 2) j) • zB b j := rfl
attribute [irreducible] zT zL
def zU (i b j : ℕ) : ℝ := if b = i % 8 ∧ j < zlen i then zc i j else 0
def zGU (p q : ℕ) : ℕ → ℕ → ℝ := fxdec (zsg 0 p q) • zU (zfn 0 p q) + fxdec (zsg 1 p q) • zU (zfn 1 p q)

theorem weighted_error {ι : Type} [DecidableEq ι] (I : Finset ι) (A B E : ι → ι → ℝ) (w c : ι → ℝ) (hw : ∀ i, 0 < w i) (sym : ∀ i j, E i j = E j i)
    (h : ∀ i ∈ I, ∀ j ∈ I, |B i j - A i j| ≤ E i j) :
    ∑ i ∈ I, ∑ j ∈ I, A i j * (c i * c j) ≤ ∑ i ∈ I, ∑ j ∈ I, (B i j + if i = j then (∑ k ∈ I, E i k * w k) / w i else 0) * (c i * c j) := by
  have := sum_le_sum fun i hi => sum_le_sum fun j hj => show 2 * (A i j * (c i * c j)) ≤
      2 * (B i j * (c i * c j)) + (E i j * w j / w i * (c i * c i) + E j i * w i / w j * (c j * c j)) by
    obtain ⟨a, b⟩ := abs_le.1 (h i hi j hj)
    --> hi : i ∈ I;  hj : j ∈ I;  a : -E i j ≤ B i j - A i j;  b : B i j - A i j ≤ E i j
    have wi := hw i; have wj := hw j
    --> wi : 0 < w i;  wj : 0 < w j
    have a' : 0 ≤ E i j + (B i j - A i j) := by linarith
    have b' := sub_nonneg.2 b
    --> b' : 0 ≤ E i j - (B i j - A i j)
    refine sub_nonneg.1 (le_of_le_of_eq (b := ((E i j + (B i j - A i j)) * (w j * c i + w i * c j) ^ 2 +
      (E i j - (B i j - A i j)) * (w j * c i - w i * c j) ^ 2) / (2 * w i * w j)) (by positivity) ?_)
    --> ⊢ ((E i j + (B i j - A i j)) * (w j * c i + w i * c j) ^ 2 + (E i j - (B i j - A i j)) * (w j * c i - w i * c j) ^ 2) / (2 * w i * w j) = … - 2 * (A i j * (c i * c j))
    rw [sym j i]; field_simp; /-> ⊢ … + … = 2 * (B i j * w j * c i * w i * c j * 2 + E i j * (w j ^ 2 * c i ^ 2 + w i ^ 2 * c j ^ 2) - A i j * w j * c i * w i * c j * 2) -/ ring
  --> this : ∑ i ∈ I, ∑ i_1 ∈ I, 2 * (A i i_1 * (c i * c i_1)) ≤ ∑ i ∈ I, ∑ i_1 ∈ I, (2 * (B i i_1 * (c i * c i_1)) + (E i i_1 * w i_1 / w i * (c i * c i) + E i_1 i * w i / w i_1 * (c i_1 * c i_1)))
  simp only [sum_add_distrib, ← mul_sum] at this
  --> this : 2 * ∑ i ∈ I, ∑ i_1 ∈ I, A i i_1 * (c i * c i_1) ≤ 2 * ∑ i ∈ I, ∑ i_1 ∈ I, B i i_1 * (c i * c i_1) + (∑ x ∈ I, ∑ x_1 ∈ I, E x x_1 * w x_1 / w x * (c x * c x) + ∑ x ∈ I, ∑ x_1 ∈ I, E x_1 x * w x / w x_1 * (c x_1 * c x_1))
  rw [sum_comm (f := fun i j => E j i * w i / w j * (c j * c j))] at this
  --> this : … ≤ … + (… + ∑ y ∈ I, ∑ x ∈ I, E y x * w x / w y * (c y * c y))
  simp only [← sum_mul, ← sum_div] at this
  --> this : … ≤ … + (∑ x ∈ I, (∑ i ∈ I, E x i * w i) / w x * (c x * c x) + ∑ x ∈ I, (∑ i ∈ I, E x i * w i) / w x * (c x * c x))
  simp +contextual only [add_mul, sum_add_distrib, ite_mul, zero_mul, sum_ite_eq, if_true]
  --> ⊢ … ≤ ∑ x ∈ I, ∑ x_1 ∈ I, B x x_1 * (c x * c x_1) + ∑ x ∈ I, (∑ x_1 ∈ I, E x x_1 * w x_1) / w x * (c x * c x)
  linarith

theorem sum2_spin {s t : ℕ} (hs : s < 2) (ht : t < 2) (n : ℕ) {f : ℕ → ℕ → ℝ} (h : ∀ p q, ¬(p % 2 = s ∧ q % 2 = t) → f p q = 0) :
    ∑ p ∈ range (2 * n), ∑ q ∈ range (2 * n), f p q = ∑ p ∈ range n, ∑ q ∈ range n, f (2 * p + s) (2 * q + t) := by
  rw [sum_modes, rsingle s hs fun a ha ne => rz fun p _ => rz fun q _ => h _ _ (by omega)]
  --> ⊢ ∑ i ∈ range n, ∑ i_1 ∈ range (2 * n), f (2 * i + s) i_1 = …
  exact rc fun p _ => by rw [sum_modes, rsingle t ht fun a ha ne => rz fun q _ => h _ _ (by omega)]

structure Base : Prop where
  G : Gs.Facts
  H : Eri.Facts
  F : LbData.Facts
  E : Ecg.Facts
  P : Pot.Facts
  Z : Baz.Facts

variable (B : Base)
include B
theorem Base.ortho : Ortho lbn phi := fun _ hp _ hq => phi_ortho B.F B.G hp hq
theorem Base.unit : 0 < lbunit := B.F.2.2.2.1.1
theorem zr_spec {b j} (hb : b < 8) (hj : j < zpc (b / 2)) : zr1 (b / 2) j < lbn ∧ zr2 (b / 2) j < lbn ∧ lcl (zr1 (b / 2) j) (zr2 (b / 2) j) = b / 2 := by
  have := B.Z.2.1 (b / 2) (by omega) j hj; /-> this : zr1 (b / 2) j < lbn ∧ zr2 (b / 2) j ≤ zr1 (b / 2) j ∧ lcl (zr1 (b / 2) j) (zr2 (b / 2) j) = b / 2 ∧ zpos (zr1 (b / 2) j) (zr2 (b / 2) j) = j -/ omega

theorem ecg_zB {b k m} (hb : b < 8) (hk : k < zdim b) (hm : m < ene) : OM lbK (ecg m) (zB b k) = zmixed b m k := by
  rw [zB, zmixed]
  --> ⊢ ((OM lbK) (ecg m)) (if k < zpc (b / 2) then pr2 (zr1 (b / 2) k) (zr2 (b / 2) k) + fxdec (2 + b % 2) • pr2 (zr2 (b / 2) k) (zr1 (b / 2) k) else if b = 2 * etype (k - zpc (b / 2)) then ecg (k - zpc (b / 2)) else 0) = if b = 2 * etype m then if k < zpc (b / 2) then 2 * eMix m (zr1 (b / 2) k) (zr2 (b / 2) k) else if b = 2 * etype (k - zpc (b / 2)) then eMee m (k - zpc (b / 2)) else 0 else 0
  by_cases h : k < zpc (b / 2)
  --> h : k < zpc (b / 2)
  · obtain ⟨h1, h2, h3⟩ := zr_spec B hb h
    --> h1 : zr1 (b / 2) k < lbn;  h2 : zr2 (b / 2) k < lbn;  h3 : lcl (zr1 (b / 2) k) (zr2 (b / 2) k) = b / 2
    simp only [if_pos h]; linexp
    --> ⊢ ((OM lbK) (ecg m)) (pr2 (zr1 (b / 2) k) (zr2 (b / 2) k)) + fxdec (2 + b % 2) * ((OM lbK) (ecg m)) (pr2 (zr2 (b / 2) k) (zr1 (b / 2) k)) = if b = 2 * etype m then … else 0
    rw [pr2, pr2, eMix_eq B.G B.H B.F B.E m h1 h2, eMix_eq B.G B.H B.F B.E m h2 h1, eMix, eMix]
    --> ⊢ Numerics.enorm m * (eMO0 2 m (zr1 (b / 2) k) (zr2 (b / 2) k) + eMO0 2 m (zr2 (b / 2) k) (zr1 (b / 2) k)) + fxdec (2 + b % 2) * (Numerics.enorm m * (eMO0 2 m (zr2 (b / 2) k) (zr1 (b / 2) k) + eMO0 2 m (zr1 (b / 2) k) (zr2 (b / 2) k))) = if b = 2 * etype m then 2 * (Numerics.enorm m * (eMO0 2 m (zr1 (b / 2) k) (zr2 (b / 2) k) + eMO0 2 m (zr2 (b / 2) k) (zr1 (b / 2) k))) else 0
    rcases dec_sign b with ⟨e, s⟩ | ⟨e, s⟩ <;> rw [s]
    --> e : b % 2 = 0;  s : fxdec (2 + b % 2) = 1
    --> ⊢ Numerics.enorm m * (eMO0 2 m (zr1 (b / 2) k) (zr2 (b / 2) k) + eMO0 2 m (zr2 (b / 2) k) (zr1 (b / 2) k)) + 1 * (Numerics.enorm m * (eMO0 2 m (zr2 (b / 2) k) (zr1 (b / 2) k) + eMO0 2 m (zr1 (b / 2) k) (zr2 (b / 2) k))) = if b = 2 * etype m then 2 * (Numerics.enorm m * (eMO0 2 m (zr1 (b / 2) k) (zr2 (b / 2) k) + eMO0 2 m (zr2 (b / 2) k) (zr1 (b / 2) k))) else 0
    · split_ifs
      --> h✝ : b = 2 * etype m
      --> ⊢ Numerics.enorm m * (eMO0 2 m (zr1 (b / 2) k) (zr2 (b / 2) k) + eMO0 2 m (zr2 (b / 2) k) (zr1 (b / 2) k)) + 1 * (Numerics.enorm m * (eMO0 2 m (zr2 (b / 2) k) (zr1 (b / 2) k) + eMO0 2 m (zr1 (b / 2) k) (zr2 (b / 2) k))) = 2 * (Numerics.enorm m * (eMO0 2 m (zr1 (b / 2) k) (zr2 (b / 2) k) + eMO0 2 m (zr2 (b / 2) k) (zr1 (b / 2) k)))
      · ring
      --> h✝ : ¬b = 2 * etype m
      --> ⊢ Numerics.enorm m * (eMO0 2 m (zr1 (b / 2) k) (zr2 (b / 2) k) + eMO0 2 m (zr2 (b / 2) k) (zr1 (b / 2) k)) + 1 * (Numerics.enorm m * (eMO0 2 m (zr2 (b / 2) k) (zr1 (b / 2) k) + eMO0 2 m (zr1 (b / 2) k) (zr2 (b / 2) k))) = 0
      rw [((B.E.2.2.2.2.1 m hm _ h1 _ h2).resolve_left (by omega)).2, ((B.E.2.2.2.2.1 m hm _ h2 _ h1).resolve_left (by rw [lcl_sym]; omega)).2]; /-> ⊢ Numerics.enorm m * (0 + 0) + 1 * (Numerics.enorm m * (0 + 0)) = 0 -/ ring
    --> e : b % 2 = 1;  s : fxdec (2 + b % 2) = -1
    --> ⊢ Numerics.enorm m * (eMO0 2 m (zr1 (b / 2) k) (zr2 (b / 2) k) + eMO0 2 m (zr2 (b / 2) k) (zr1 (b / 2) k)) + -1 * (Numerics.enorm m * (eMO0 2 m (zr2 (b / 2) k) (zr1 (b / 2) k) + eMO0 2 m (zr1 (b / 2) k) (zr2 (b / 2) k))) = if b = 2 * etype m then 2 * (Numerics.enorm m * (eMO0 2 m (zr1 (b / 2) k) (zr2 (b / 2) k) + eMO0 2 m (zr2 (b / 2) k) (zr1 (b / 2) k))) else 0
    · rw [if_neg (by omega)]; /-> ⊢ Numerics.enorm m * (eMO0 2 m (zr1 (b / 2) k) (zr2 (b / 2) k) + eMO0 2 m (zr2 (b / 2) k) (zr1 (b / 2) k)) + -1 * (Numerics.enorm m * (eMO0 2 m (zr2 (b / 2) k) (zr1 (b / 2) k) + eMO0 2 m (zr1 (b / 2) k) (zr2 (b / 2) k))) = 0 -/ ring
  --> h : ¬k < zpc (b / 2)
  simp only [if_neg h]
  --> ⊢ ((OM lbK) (ecg m)) (if b = 2 * etype (k - zpc (b / 2)) then ecg (k - zpc (b / 2)) else 0) = if b = 2 * etype m then … else 0
  rw [zdim] at hk
  --> hk : k < zpc (b / 2) + ene
  split_ifs <;> simp only [map_zero, eMee_eq B.G B.H]
  --> h✝¹ : b = 2 * etype (k - zpc (b / 2));  h✝ : ¬b = 2 * etype m  ⊢ eMee m (k - zpc (b / 2)) = 0
  exact ((B.E.2.2.2.1 m hm _ (by omega)).resolve_left (by omega)).1

theorem zB_outer {a b j k} (hb : b < 8) (hk : k < zdim b) (hj : j < zdim a) (h : ¬j < zpc (a / 2)) :
    OM lbK (zB a j) (zB b k) = if a = b then zmixed b (j - zpc (a / 2)) k else 0 := by
  rw [zB, if_neg h]
  --> ⊢ ((OM lbK) (if a = 2 * etype (j - zpc (a / 2)) then ecg (j - zpc (a / 2)) else 0)) (zB b k) = …
  rw [zdim] at hj
  --> hj : j < zpc (a / 2) + ene
  split_ifs
  --> h✝¹ : a = 2 * etype (j - zpc (a / 2));  h✝ : a = b
  --> ⊢ ((OM lbK) (ecg (j - zpc (a / 2)))) (zB b k) = zmixed b (j - zpc (a / 2)) k
  · exact ecg_zB B hb hk (by omega)
  --> h✝¹ : a = 2 * etype (j - zpc (a / 2));  h✝ : ¬a = b
  --> ⊢ ((OM lbK) (ecg (j - zpc (a / 2)))) (zB b k) = 0
  · rw [ecg_zB B hb hk (by omega), zmixed, if_neg (by omega)]
  --> h✝¹ : ¬a = 2 * etype (j - zpc (a / 2));  h✝ : a = b
  --> ⊢ ((OM lbK) 0) (zB b k) = zmixed b (j - zpc (a / 2)) k
  · rw [zmixed, if_neg (by omega)]; /-> ⊢ ((OM lbK) 0) (zB b k) = 0 -/ simp
  --> h✝¹ : ¬a = 2 * etype (j - zpc (a / 2));  h✝ : ¬a = b  ⊢ ((OM lbK) 0) (zB b k) = 0
  · simp

theorem zB_orth {a b j k} (ha : a < 8) (hb : b < 8) (hj : j < zdim a) (hk : k < zdim b) (ne : a ≠ b) : OM lbK (zB a j) (zB b k) = 0 := by
  by_cases h : j < zpc (a / 2); swap
  --> h : ¬j < zpc (a / 2)
  · rw [zB_outer B hb hk hj h, if_neg ne]
  --> h : j < zpc (a / 2)
  by_cases g : k < zpc (b / 2); swap
  --> g : ¬k < zpc (b / 2)
  · rw [OM_sym, zB_outer B ha hj hk g, if_neg ne.symm]
  --> g : k < zpc (b / 2)
  obtain ⟨h1, h2, h3⟩ := zr_spec B ha h
  --> h1 : zr1 (a / 2) j < lbn;  h2 : zr2 (a / 2) j < lbn;  h3 : lcl (zr1 (a / 2) j) (zr2 (a / 2) j) = a / 2
  obtain ⟨g1, g2, g3⟩ := zr_spec B hb g
  --> g1 : zr1 (b / 2) k < lbn;  g2 : zr2 (b / 2) k < lbn;  g3 : lcl (zr1 (b / 2) k) (zr2 (b / 2) k) = b / 2
  rw [zB, zB, if_pos h, if_pos g, pr2_pr2]
  --> ⊢ (1 + fxdec (2 + a % 2) * fxdec (2 + b % 2)) * J4 (zr1 (a / 2) j) (zr1 (b / 2) k) (zr2 (a / 2) j) (zr2 (b / 2) k) + (fxdec (2 + a % 2) + fxdec (2 + b % 2)) * J4 (zr2 (a / 2) j) (zr1 (b / 2) k) (zr1 (a / 2) j) (zr2 (b / 2) k) = 0
  by_cases c : a / 2 = b / 2
  --> c : a / 2 = b / 2
  · rcases dec_sign a with ⟨e, s⟩ | ⟨e, s⟩ <;> rcases dec_sign b with ⟨f, t⟩ | ⟨f, t⟩ <;> first | omega | (rw [s, t]; ring)
  --> c : ¬a / 2 = b / 2
  have z {p q r s} (hp : p < lbn) (hq : q < lbn) (hr : r < lbn) (hs : s < lbn) (ne : lcl p q ≠ lcl r s) : J4 p r q s = 0 :=
    lbparity B.F B.G B.H (lorb_lt B.F hp) (lorb_lt B.F hr) (lorb_lt B.F hq) (lorb_lt B.F hs) fun e => ne (lcl_swap (p := p) (q := r) (r := q) (s := s) e).symm
  rw [z h1 h2 g1 g2 (by omega), z h2 h1 g1 g2 (by rw [lcl_sym]; omega)]; /-> ⊢ (1 + fxdec (2 + a % 2) * fxdec (2 + b % 2)) * 0 + (fxdec (2 + a % 2) + fxdec (2 + b % 2)) * 0 = 0 -/ ring

theorem zlook_spec {p q r s} (hp : p < lbn) (hq : q < lbn) (hr : r < lbn) (hs : s < lbn) (eq : lbcl r s = lbcl p q) :
    Ap (zlook (lbcl p q) (lbpos p q) (lbpos r s)) (lbunit * JJ lbK (mul (lbsc p) (lbsc q)) (mul (lbsc r) (lbsc s))) 426 := by
  wlog le : lbpos r s ≤ lbpos p q generalizing p q r s
  --> this : ∀ {p q r s : ℕ}, p < lbn → q < lbn → r < lbn → s < lbn → lbcl r s = lbcl p q → lbpos r s ≤ lbpos p q → Ap (zlook (lbcl p q) (lbpos p q) (lbpos r s)) (lbunit * ((JJ lbK) ((mul (lbsc p)) (lbsc q))) ((mul (lbsc r)) (lbsc s))) 426
  --> le : ¬lbpos r s ≤ lbpos p q
  · have h := this hr hs hp hq eq.symm (by omega)
    --> h : Ap (zlook (lbcl r s) (lbpos r s) (lbpos p q)) (lbunit * ((JJ lbK) ((mul (lbsc r)) (lbsc s))) ((mul (lbsc p)) (lbsc q))) 426
    rw [zlook] at h ⊢
    --> h : Ap (zX4 (256 * lbtlo (4 * max (lbpos r s) (lbpos p q) + lbcl r s) + min (lbpos r s) (lbpos p q))) … 426
    --> ⊢ Ap (zX4 (256 * lbtlo (4 * max (lbpos p q) (lbpos r s) + lbcl p q) + min (lbpos p q) (lbpos r s))) … 426
    rwa [max_comm, min_comm, eq, JJ_sym] at h
  --> le : lbpos r s ≤ lbpos p q
  have hk := (B.F.2.1 p hp q hq).1
  --> hk : lbpos p q < lbpc (lbcl p q)
  obtain ⟨hi, e1, e2⟩ := lbrow B.F (lbcl_lt p q) hk
  --> hi : 4 * lbpos p q + lbcl p q < 4 * lbpc 0;  e1 : (4 * lbpos p q + lbcl p q) % 4 = lbcl p q
  --> e2 : (4 * lbpos p q + lbcl p q) / 4 = lbpos p q
  have w : lbpos r s < lbtlw (4 * lbpos p q + lbcl p q) := by rw [lbtlw, e1, e2, if_pos hk]; /-> ⊢ lbpos r s < lbpos p q + 1 -/ omega
  simp only [zlook, max_eq_left le, min_eq_right le, zX4, jag (B := 256) (by omega) B.F.2.2.2.2.2.2.1 hi w, Nat.add_sub_cancel_left, if_pos w, e1, e2]
  --> ⊢ Ap (lbF4 (lbcl p q) (lbpos p q) (lbp1 (lbcl p q) (lbpos r s)) (lbp2 (lbcl p q) (lbpos r s))) … 426
  obtain ⟨-, h1, h2, h3, -⟩ := B.F.2.2.1 _ (lbcl_lt r s) _ (B.F.2.1 r hr s hs).1
  --> h1 : lbp1 (lbcl r s) (lbpos r s) < lbn;  h2 : lbp2 (lbcl r s) (lbpos r s) < lbn
  --> h3 : lbcl (lbp1 (lbcl r s) (lbpos r s)) (lbp2 (lbcl r s) (lbpos r s)) = lbcl r s
  have h := lbF4_spec B.F B.G B.H (lb_range B.F) hp hq h1 h2 (h3.trans eq)
  --> h : Ap (lbF4 (lbcl p q) (lbpos p q) (lbp1 (lbcl r s) (lbpos r s)) (lbp2 (lbcl r s) (lbpos r s))) (lbunit * ((JJ lbK) ((mul (lbsc p)) (lbsc q))) ((mul (lbsc (lbp1 (lbcl r s) (lbpos r s)))) (lbsc (lbp2 (lbcl r s) (lbpos r s))))) 426
  rwa [lbpair_eq B.F _ hr hs, eq] at h

theorem zX_eq {b j k} (hb : b < 8) (hj : j < zdim b) (hk : k < zdim b) : zX (64 * zxlo (8 * j + b) + k) = zsym b j k ∧ zsym b j k < 8000000000000000000 := by
  have := (B.Z.2.2.2.2.2.2.2.2.1 b hb).1
  --> this : zdim b ≤ 12000
  have hi : 8 * j + b < 96000 := by omega
  have e1 : (8 * j + b) % 8 = b := by omega
  have e2 : (8 * j + b) / 8 = j := by omega
  have w : k < zxlw (8 * j + b) := by rwa [zxlw, e1, e2, if_pos hj]
  have R := B.Z.2.2.2.2.2.2.2.1 _ hi _ w
  --> R : zX (64 * zxlo (8 * j + b) + k) < 8000000000000000000
  simp only [zX, jag (B := 64) (by omega) B.Z.2.2.2.2.1 hi w, Nat.add_sub_cancel_left, if_pos w, e1, e2] at R ⊢
  --> R : zsym b j k < 8000000000000000000  ⊢ True ∧ zsym b j k < 8000000000000000000
  exact ⟨trivial, R⟩

theorem zentry_spec {b j k} (hb : b < 8) (hj : j < zdim b) (hk : k < zdim b) (R : zentry b j k < 8000000000000000000) :
    |fxdec (zentry b j k) - lbunit / 2 * OM lbK (zB b j) (zB b k) / (zs (b / 2) j * zs (b / 2) k)| ≤ 852 * (zNN (b / 2) j * zNN (b / 2) k) := by
  have n1 := zNN_pos (b / 2) j
  --> n1 : 1 ≤ ↑(zNN (b / 2) j)
  have n2 := zNN_pos (b / 2) k
  --> n2 : 1 ≤ ↑(zNN (b / 2) k)
  by_cases h : j < zpc (b / 2) ∧ k < zpc (b / 2)
  --> h : j < zpc (b / 2) ∧ k < zpc (b / 2)
  · obtain ⟨h1, h2, h3⟩ := zr_spec B hb h.1
    --> h1 : zr1 (b / 2) j < lbn;  h2 : zr2 (b / 2) j < lbn;  h3 : lcl (zr1 (b / 2) j) (zr2 (b / 2) j) = b / 2
    obtain ⟨g1, g2, g3⟩ := zr_spec B hb h.2
    --> g1 : zr1 (b / 2) k < lbn;  g2 : zr2 (b / 2) k < lbn;  g3 : lcl (zr1 (b / 2) k) (zr2 (b / 2) k) = b / 2
    have f {p q r s} (hp : p < lbn) (hq : q < lbn) (hr : r < lbn) (hs : s < lbn) (e : lcl p q = lcl r s) : ∃ x, |fxdec (zF p r q s) - lbunit * x| ≤ 426 ∧
        J4 p r q s = lbnu (lorb p) * lbnu (lorb q) * lbnu (lorb r) * lbnu (lorb s) * x := by
      have l := @lorb_lt B.F
      --> l : ∀ {p : ℕ}, p < lbn → lorb p < lbn
      refine ⟨_, (zlook_spec B (l hp) (l hr) (l hq) (l hs) (lcl_swap e)).1, ?_⟩
      --> ⊢ J4 p r q s = … * ((JJ lbK) ((mul (lbsc (lorb p))) (lbsc (lorb r)))) ((mul (lbsc (lorb q))) (lbsc (lorb s)))
      simp only [J4, phi, lbmo_sc B.F (l hp), lbmo_sc B.F (l hq), lbmo_sc B.F (l hr), lbmo_sc B.F (l hs)]; linexp; /-> ⊢ lbnu (lorb s) * (lbnu (lorb q) * (lbnu (lorb r) * (lbnu (lorb p) * …))) = lbnu (lorb p) * lbnu (lorb q) * lbnu (lorb r) * lbnu (lorb s) * ((JJ lbK) ((mul (lbsc (lorb p))) (lbsc (lorb r)))) ((mul (lbsc (lorb q))) (lbsc (lorb s))) -/ ring
    obtain ⟨x, x1, x2⟩ := f h1 h2 g1 g2 (by omega)
    --> x : ℝ
    --> x1 : |fxdec (zF (zr1 (b / 2) j) (zr1 (b / 2) k) (zr2 (b / 2) j) (zr2 (b / 2) k)) - lbunit * x| ≤ 426
    --> x2 : J4 (zr1 (b / 2) j) (zr1 (b / 2) k) (zr2 (b / 2) j) (zr2 (b / 2) k) = lbnu (lorb (zr1 (b / 2) j)) * lbnu (lorb (zr2 (b / 2) j)) * lbnu (lorb (zr1 (b / 2) k)) * lbnu (lorb (zr2 (b / 2) k)) * x
    obtain ⟨y, y1, y2⟩ := f h2 h1 g1 g2 (by rw [lcl_sym]; /-> ⊢ lcl (zr1 (b / 2) j) (zr2 (b / 2) j) = lcl (zr1 (b / 2) k) (zr2 (b / 2) k) -/ omega)
    --> y : ℝ
    --> y1 : |fxdec (zF (zr2 (b / 2) j) (zr1 (b / 2) k) (zr1 (b / 2) j) (zr2 (b / 2) k)) - lbunit * y| ≤ 426
    --> y2 : J4 (zr2 (b / 2) j) (zr1 (b / 2) k) (zr1 (b / 2) j) (zr2 (b / 2) k) = lbnu (lorb (zr2 (b / 2) j)) * lbnu (lorb (zr1 (b / 2) j)) * lbnu (lorb (zr1 (b / 2) k)) * lbnu (lorb (zr2 (b / 2) k)) * y
    simp only [zentry, if_pos h, zB, zs, if_pos h.1, if_pos h.2, pr2_pr2, x2, y2, dec_times, dec_plus, dec_even, Nat.cast_mul]
    generalize fxdec (zF (zr1 _ _) _ _ _) = u at x1
    --> u : ℝ;  x1 : |u - lbunit * x| ≤ 426  ⊢ (long)
    generalize fxdec (zF (zr2 _ _) _ _ _) = v at y1
    --> v : ℝ;  y1 : |v - lbunit * y| ≤ 426  ⊢ (long)
    have := lbnu_pos (lorb (zr1 (b / 2) j)); have := lbnu_pos (lorb (zr2 (b / 2) j))
    --> this✝ : 0 < lbnu (lorb (zr1 (b / 2) j));  this : 0 < lbnu (lorb (zr2 (b / 2) j))  ⊢ (long)
    have := lbnu_pos (lorb (zr1 (b / 2) k)); have := lbnu_pos (lorb (zr2 (b / 2) k))
    --> this✝ : 0 < lbnu (lorb (zr1 (b / 2) k));  this : 0 < lbnu (lorb (zr2 (b / 2) k))  ⊢ (long)
    refine le_of_eq_of_le (b := |(u - lbunit * x + fxdec (2 + b % 2) * (v - lbunit * y)) * (zNN (b / 2) j * zNN (b / 2) k)|) (congrArg _ ?_) ?_
    · rcases dec_sign b with ⟨-, s⟩ | ⟨-, s⟩ <;> rw [s] <;> field_simp <;> ring
    --> ⊢ |(u - lbunit * x + fxdec (2 + b % 2) * (v - lbunit * y)) * …| ≤ 852 * (↑(zNN (b / 2) j) * ↑(zNN (b / 2) k))
    rw [abs_mul, abs_of_nonneg (a := (zNN _ _ * _ : ℝ)) (by positivity)]
    --> ⊢ |u - lbunit * x + …| * … ≤ …
    refine mul_le_mul_of_nonneg_right ?_ (by positivity)
    --> ⊢ |u - lbunit * x + fxdec (2 + b % 2) * (v - lbunit * y)| ≤ 852
    rw [abs_le] at x1 y1 ⊢
    --> x1 : -426 ≤ u - lbunit * x ∧ u - lbunit * x ≤ 426;  y1 : -426 ≤ v - lbunit * y ∧ v - lbunit * y ≤ 426
    --> ⊢ -852 ≤ … ∧ u - lbunit * x + fxdec (2 + b % 2) * (v - lbunit * y) ≤ 852
    rcases dec_sign b with ⟨-, s⟩ | ⟨-, s⟩ <;> rw [s] <;> constructor <;> linarith only [x1.1, x1.2, y1.1, y1.2]
  --> h : ¬(j < zpc (b / 2) ∧ k < zpc (b / 2))
  have e : (if j < zpc (b / 2) then zmixed b (k - zpc (b / 2)) j else zmixed b (j - zpc (b / 2)) k) = OM lbK (zB b j) (zB b k) := by
    split_ifs with g
    --> g : j < zpc (b / 2)  ⊢ zmixed b (k - zpc (b / 2)) j = ((OM lbK) (zB b j)) (zB b k)
    · rw [OM_sym, zB_outer B hb hj hk (by tauto), if_pos rfl]
    --> g : ¬j < zpc (b / 2)  ⊢ zmixed b (j - zpc (b / 2)) k = ((OM lbK) (zB b j)) (zB b k)
    · rw [zB_outer B hb hk hj g, if_pos rfl]
  simp only [zentry, if_neg h, e] at R ⊢
  --> R : fxenc (lbunit / 2 * ((OM lbK) (zB b j)) (zB b k) / (zs (b / 2) j * zs (b / 2) k)) < 8000000000000000000
  --> ⊢ |fxdec (fxenc (… / (zs (b / 2) j * zs (b / 2) k))) - lbunit / 2 * ((OM lbK) (zB b j)) (zB b k) / (zs (b / 2) j * zs (b / 2) k)| ≤ …
  exact (Ap.enc R).1.trans (by nlinarith only [n1, n2])

theorem majorant (u) : lbunit / 2 * OM lbK (zL u) (zL u) ≤ zT u u := by
  rw [zT_def, zL_def, map_sum (OM lbK), LinearMap.sum_apply, mul_sum]
  --> ⊢ ∑ i ∈ range 8, lbunit / 2 * ((OM lbK) (∑ j ∈ range (zdim i), (u i j / zs (i / 2) j) • zB i j)) (∑ b ∈ range 8, ∑ j ∈ range (zdim b), (u b j / zs (b / 2) j) • zB b j) ≤ ∑ b ∈ range 8, ∑ j ∈ range (zdim b), ∑ k ∈ range (zdim b), u b j * u b k * fxdec (zsym b j k)
  refine rle fun b hb => ?_
  --> b : ℕ;  hb : b < 8
  --> ⊢ lbunit / 2 * ((OM lbK) (∑ j ∈ range (zdim b), (u b j / zs (b / 2) j) • zB b j)) … ≤ …
  have N := (B.Z.2.2.2.2.2.2.2.2.1 b hb).2
  --> N : ∀ j < zdim b, zentry b j j < 8000000000000000000 ∧ zneed b j ≤ fxdec (fxenc (zneed b j + 1))
  rw [map_sum (OM lbK _), rsingle b hb fun a ha ne => by rw [bil_sum]; exact rz fun j hj => rz fun k hk => by rw [zB_orth B hb ha hj hk ne.symm]; simp, bil_sum]
  --> ⊢ lbunit / 2 * ∑ i ∈ range (zdim b), ∑ j ∈ range (zdim b), u b i / zs (b / 2) i * ((OM lbK) (zB b i)) (zB b j) * (u b j / zs (b / 2) j) ≤ …
  refine le_of_eq_of_le ?_ ((weighted_error (range (zdim b)) (fun j k => lbunit / 2 * OM lbK (zB b j) (zB b k) / (zs (b / 2) j * zs (b / 2) k))
    (fun j k => fxdec (zentry b (max j k) (min j k))) (fun j k => 852 * (zNN (b / 2) j * zNN (b / 2) k)) (zw b) (u b)
    (fun _ => by unfold zw; positivity) (fun _ _ => by ring) fun j hj k hk => ?_).trans (rle fun j hj => rle fun k hk => ?_))
  --> ⊢ … = ∑ i ∈ range (zdim b), ∑ j ∈ range (zdim b), lbunit / 2 * ((OM lbK) (zB b i)) (zB b j) / (zs (b / 2) i * zs (b / 2) j) * (u b i * u b j)
  · simp only [mul_sum]; /-> ⊢ ∑ x ∈ range (zdim b), ∑ i ∈ range (zdim b), lbunit / 2 * (u b x / zs (b / 2) x * ((OM lbK) (zB b x)) (zB b i) * (u b i / zs (b / 2) i)) = … -/ exact rc fun _ _ => rc fun _ _ => by ring
  --> j : ℕ;  hj : j ∈ range (zdim b);  k : ℕ;  hk : k ∈ range (zdim b)
  --> ⊢ |fxdec (zentry b (max j k) (min j k)) - lbunit / 2 * ((OM lbK) (zB b j)) (zB b k) / (zs (b / 2) j * zs (b / 2) k)| ≤ 852 * (↑(zNN (b / 2) j) * ↑(zNN (b / 2) k))
  · rw [mem_range] at hj hk
    --> hj : j < zdim b;  hk : k < zdim b
    have R : zentry b (max j k) (min j k) < 8000000000000000000 := by
      by_cases h : j = k
      --> h : j = k
      · simpa [h] using (N k hk).1
      --> h : ¬j = k
      · simpa only [zsym, if_neg h] using (zX_eq B hb hj hk).2
    rcases le_total j k with h | h
    --> h : j ≤ k
    · simp only [max_eq_right h, min_eq_left h] at R ⊢
      --> R : zentry b k j < 8000000000000000000  ⊢ |fxdec (zentry b k j) - …| ≤ …
      rw [OM_sym, mul_comm (zs _ _), mul_comm (zNN _ _ : ℝ)]; /-> ⊢ |fxdec (zentry b k j) - lbunit / 2 * ((OM lbK) (zB b k)) (zB b j) / (zs (b / 2) k * zs (b / 2) j)| ≤ 852 * (↑(zNN (b / 2) k) * ↑(zNN (b / 2) j)) -/ exact zentry_spec B hb hk hj R
    --> h : k ≤ j
    · simp only [max_eq_left h, min_eq_right h] at R ⊢; /-> R : zentry b j k < 8000000000000000000  ⊢ |fxdec (zentry b j k) - …| ≤ … -/ exact zentry_spec B hb hj hk R
  --> j : ℕ;  hj : j < zdim b;  k : ℕ;  hk : k < zdim b
  --> ⊢ (fxdec (zentry b (max j k) (min j k)) + if j = k then (∑ k ∈ range (zdim b), 852 * (↑(zNN (b / 2) j) * ↑(zNN (b / 2) k)) * zw b k) / zw b j else 0) * (u b j * u b k) ≤ u b j * u b k * fxdec (zsym b j k)
  rw [mul_comm, zsym]
  --> ⊢ u b j * u b k * … ≤ u b j * u b k * fxdec (if j = k then fxplus (zentry b j j) (fxenc (zneed b j + 1)) else zentry b (max j k) (min j k))
  by_cases h : j = k
  --> h : j = k
  · subst h
    --> hk : j < zdim b
    --> ⊢ u b j * u b j * (fxdec (zentry b (max j j) (min j j)) + if j = j then … else 0) ≤ u b j * u b j * fxdec (if j = j then … else zentry b (max j j) (min j j))
    simp only [if_true, max_self, min_self, dec_plus]
    --> ⊢ u b j * u b j * (fxdec (zentry b j j) + …) ≤ u b j * u b j * (fxdec (zentry b j j) + fxdec (fxenc (zneed b j + 1)))
    refine mul_le_mul_of_nonneg_left (add_le_add le_rfl (le_of_eq_of_le ?_ (N j hj).2)) (mul_self_nonneg _)
    --> ⊢ (∑ k ∈ range (zdim b), 852 * (↑(zNN (b / 2) j) * ↑(zNN (b / 2) k)) * zw b k) / zw b j = zneed b j
    simp only [zneed, zwsum, mul_sum, mul_assoc]
  --> h : ¬j = k
  · simp only [if_neg h, add_zero, le_refl]

theorem zL_zU {i} (hi : i < 8 * zmaxk) : zL (zU i) = zP i := by
  rw [zL_def, rsingle (i % 8) (by omega) fun b _ ne => by simp [zU, ne], sum_prefix _ (B.Z.2.2.1 i hi).1 fun j _ h => by simp [zU, h.not_gt]]
  --> ⊢ ∑ k ∈ range (zlen i), (zU i (i % 8) k / zs (i % 8 / 2) k) • zB (i % 8) k = zP i
  exact rc fun j hj => by rw [zU, if_pos ⟨rfl, hj⟩, zc, mul_div_cancel_right₀ _ (zs_pos ..).ne']

theorem zdot_spec {i l} (hi : i < 8 * zmaxk) (hl : l < 8 * zmaxk) (e : l % 8 = i % 8) (le : zlen l ≤ zlen i) :
    |zsigma i * zsigma l * fxdec (zdot i l) - zT (zU i) (zU l)| ≤ zerr i * zerr l := by
  obtain ⟨l1, l2, l3⟩ := B.Z.2.2.1 i hi
  --> l1 : zlen i ≤ zdim (i % 8);  l2 : zlen i ≤ 12000;  l3 : ∀ j < zlen i, i / 8 < zwid (8 * j + i % 8)
  have X {j k} (hj : j < zlen i) (hk : k < zlen i) := zX_eq B (Nat.mod_lt i (by norm_num)) (hj.trans_le l1) (hk.trans_le l1)
  --> X : ∀ {j k : ℕ}, j < zlen i → k < zlen i → zX (64 * zxlo (8 * j + i % 8) + k) = zsym (i % 8) j k ∧ zsym (i % 8) j k < 8000000000000000000
  have step {i} (hi : i < 8 * zmaxk) {Y : ℕ → ℕ} {y : ℕ → ℝ} {e : ℝ} (h0 : 0 ≤ e) (h1 : e ≤ 100000) (h : ∀ k < zlen i, Ap (Y k) (y k) e) :
      Ap (fxsub (∑ k ∈ range (zlen i), fxterm (zcf (64 * zclo i + k)) (Y k)) (zcs i)) (∑ k ∈ range (zlen i), zc i k / zsigma i * y k) (e + 30120) := by
    have c : (zlen i : ℝ) ≤ 12000 := by exact_mod_cast (B.Z.2.2.1 i hi).2.1
    refine (Ap.lin (C := fun k => zcf (64 * zclo i + k)) (c := fun k => zc i k / zsigma i) (fun k hk => ?_) (scale_spec _ _) h h0 (by linarith)).mono (by linarith)
    --> k : ℕ;  hk : k < zlen i  ⊢ zcf (64 * zclo i + k) = fxenc (fxone * (zc i k / zsigma i))
    have w : k < zclw i := hk
    simp only [zcf, jag (B := 64) (by omega) B.Z.2.2.2.2.2.1 hi w, Nat.add_sub_cancel_left, if_pos w]
  have A := step hl (Y := fun j => zYT (64 * zclo i + j))
      (y := fun j => ∑ k ∈ range (zlen i), zc i k / zsigma i * fxdec (zsym (i % 8) j k)) (e := 0 + 30120) (by norm_num) (by norm_num) fun j hj => by
    --> j : ℕ;  hj : j < zlen l
    --> ⊢ Ap (zYT (64 * zclo i + j)) (∑ k ∈ range (zlen i), zc i k / zsigma i * fxdec (zsym (i % 8) j k)) (0 + 30120)
    have w : j < zclw i := hj.trans_le le
    have e1 : (i % 8 * 12000 + j) % 12000 = j := by omega
    have e2 : (i % 8 * 12000 + j) / 12000 = i % 8 := by omega
    have v : i / 8 < zylw (i % 8 * 12000 + j) := by rw [zylw, e1, e2, mul_comm]; /-> ⊢ i / 8 < zwid (8 * j + i % 8) -/ exact l3 j w
    simp only [zYT, jag (B := 64) (by omega) B.Z.2.2.2.2.2.1 hi w, Nat.add_sub_cancel_left, if_pos w, zY,
      jag (B := 16) (by omega) B.Z.2.2.2.2.2.2.1 (by omega) v, if_pos v, e1, e2, Nat.div_add_mod]
    --> ⊢ Ap (zapply i j) (∑ k ∈ range (zlen i), zc i k / zsigma i * fxdec (zsym (i % 8) j k)) (0 + 30120)
    rw [zapply_eq]
    --> ⊢ Ap (fxsub (∑ k ∈ range (zlen i), fxterm (zcf (64 * zclo i + k)) (zX (64 * zxlo (8 * j + i % 8) + k))) (zcs i)) … (0 + 30120)
    exact step hi (Y := fun k => zX (64 * zxlo (8 * j + i % 8) + k)) le_rfl (by norm_num) fun k hk => by simp only [(X w hk).1]; /-> k : ℕ;  hk : k < zlen i  ⊢ Ap (zsym (i % 8) j k) (fxdec (zsym (i % 8) j k)) 0 -/ exact .exact (X w hk).2
  --> A : Ap (fxsub (∑ k ∈ range (zlen l), fxterm (zcf (64 * zclo l + k)) (zYT (64 * zclo i + k))) (zcs l)) (∑ k ∈ range (zlen l), zc l k / zsigma l * ∑ k_1 ∈ range (zlen i), zc i k_1 / zsigma i * fxdec (zsym (i % 8) k k_1)) (0 + 30120 + 30120)
  rw [← zdot_eq] at A
  --> A : Ap (zdot i l) … (0 + 30120 + 30120)
  have si := zsigma_pos i
  --> si : 0 < zsigma i
  have sl := zsigma_pos l
  --> sl : 0 < zsigma l
  have a : |zsigma i * zsigma l * fxdec (zdot i l) - ∑ j ∈ range (zlen l), ∑ k ∈ range (zlen i), zc l j * zc i k * fxdec (zsym (i % 8) j k)| ≤
      zsigma i * zsigma l * (0 + 30120 + 30120) := by
    refine le_of_eq_of_le ?_ (mul_le_mul_of_nonneg_left A.1 (mul_pos si sl).le)
    --> ⊢ … = zsigma i * zsigma l * |fxdec (zdot i l) - ∑ k ∈ range (zlen l), zc l k / zsigma l * ∑ k_1 ∈ range (zlen i), zc i k_1 / zsigma i * fxdec (zsym (i % 8) k k_1)|
    conv_rhs => rw [← abs_of_pos (mul_pos si sl), ← abs_mul, mul_sub]
    --> ⊢ … = |zsigma i * zsigma l * fxdec (zdot i l) - zsigma i * zsigma l * …|
    congr 2
    --> ⊢ ∑ j ∈ range (zlen l), ∑ k ∈ range (zlen i), zc l j * zc i k * fxdec (zsym (i % 8) j k) = zsigma i * zsigma l * ∑ k ∈ range (zlen l), zc l k / zsigma l * ∑ k_1 ∈ range (zlen i), zc i k_1 / zsigma i * fxdec (zsym (i % 8) k k_1)
    simp only [mul_sum]; /-> ⊢ … = ∑ x ∈ range (zlen l), ∑ i_1 ∈ range (zlen i), zsigma i * zsigma l * (zc l x / zsigma l * (zc i i_1 / zsigma i * fxdec (zsym (i % 8) x i_1))) -/ exact rc fun _ _ => rc fun _ _ => by field_simp
  have b : zT (zU i) (zU l) = ∑ j ∈ range (zlen l), ∑ k ∈ range (zlen i), zc l j * zc i k * fxdec (zsym (i % 8) j k) := by
    rw [zT_sym, zT_def, rsingle (i % 8) (by omega) fun b _ ne => by simp [zU, ne], sum_prefix _ (le.trans l1) fun j _ h => by simp [zU, h.not_gt]]
    --> ⊢ ∑ k ∈ range (zlen l), ∑ k_1 ∈ range (zdim (i % 8)), zU l (i % 8) k * zU i (i % 8) k_1 * fxdec (zsym (i % 8) k k_1) = …
    refine rc fun j hj => (sum_prefix _ l1 fun k _ h => by simp [zU, h.not_gt]).trans (rc fun k hk => ?_)
    --> j : ℕ;  hj : j < zlen l;  k : ℕ;  hk : k < zlen i
    --> ⊢ zU l (i % 8) j * zU i (i % 8) k * fxdec (zsym (i % 8) j k) = zc l j * zc i k * fxdec (zsym (i % 8) j k)
    rw [zU, zU, if_pos ⟨e.symm, hj⟩, if_pos ⟨rfl, hk⟩]
  rw [b, zerr, zerr]
  --> ⊢ |… - ∑ j ∈ range (zlen l), ∑ k ∈ range (zlen i), zc l j * zc i k * fxdec (zsym (i % 8) j k)| ≤ 250 * zsigma i * (250 * zsigma l)
  exact a.trans (by linarith only [mul_pos si sl])

theorem zfn_spec {e p q} (he : e < 2) (hp : p < zm) (hq : q < zm) : zfn e p q < 8 * zmaxk ∧ zfn e p q % 8 = 2 * lcl (p / 2) (q / 2) + e := by
  have := B.Z.2.2.2.1 e he p hp q hq
  --> this : zk e p q < zmaxk
  have := lcl_lt (p / 2) (q / 2)
  --> this : lcl (p / 2) (q / 2) < 4
  rw [zfn]; /-> ⊢ 8 * zk e p q + (2 * lcl (p / 2) (q / 2) + e) < 8 * zmaxk ∧ (8 * zk e p q + (2 * lcl (p / 2) (q / 2) + e)) % 8 = 2 * lcl (p / 2) (q / 2) + e -/ omega

theorem zG_gram {p q r s} (hp : p < zm) (hq : q < zm) (hr : r < zm) (hs : s < zm) :
    |(if lcl (r / 2) (s / 2) = lcl (p / 2) (q / 2) then zsigned (fxtimes (zsg 0 p q) (zsg 0 r s)) (zfn 0 p q) (zfn 0 r s) +
      zsigned (fxtimes (zsg 1 p q) (zsg 1 r s)) (zfn 1 p q) (zfn 1 r s) else 0) - zT (zGU p q) (zGU r s)| ≤
      if lcl (r / 2) (s / 2) = lcl (p / 2) (q / 2) then zeps p q * zeps r s else 0 := by
  have z {i l} (hi : i < 8 * zmaxk) (hl : l < 8 * zmaxk) (ne : i % 8 ≠ l % 8) : zT (zU i) (zU l) = 0 := by
    rw [zT_def]
    --> ⊢ ∑ b ∈ range 8, ∑ j ∈ range (zdim b), ∑ k ∈ range (zdim b), zU i b j * zU l b k * fxdec (zsym b j k) = 0
    exact rz fun b _ => rz fun j _ => rz fun k _ => by unfold zU; /-> b : ℕ;  x✝² : b < 8;  j : ℕ;  x✝¹ : j < zdim b;  k : ℕ;  x✝ : k < zdim b  ⊢ ((if b = i % 8 ∧ j < zlen i then zc i j else 0) * if b = l % 8 ∧ k < zlen l then zc l k else 0) * fxdec (zsym b j k) = 0 -/ split_ifs <;> first | omega | simp
  have g {i l} (hi : i < 8 * zmaxk) (hl : l < 8 * zmaxk) (e : l % 8 = i % 8) : |zgram i l - zT (zU i) (zU l)| ≤ zerr i * zerr l := by
    wlog h : i ≤ l generalizing i l
    --> this : ∀ {i l : ℕ}, i < 8 * zmaxk → l < 8 * zmaxk → l % 8 = i % 8 → i ≤ l → |zgram i l - (zT (zU i)) (zU l)| ≤ zerr i * zerr l
    --> h : ¬i ≤ l
    · simpa only [zgram, min_comm l, max_comm l, zT_sym (zU l), mul_comm (zerr l), mul_comm (zsigma l)] using this hl hi e.symm (by omega)
    --> h : i ≤ l
    rw [zgram, min_eq_left h, max_eq_right h, zgtable, if_neg (by omega), show 8 * (l / 8) + i % 8 = l by omega]
    --> ⊢ |zsigma i * zsigma l * fxdec (if zlen l ≤ zlen i then zdot i l else zdot l i) - (zT (zU i)) (zU l)| ≤ zerr i * zerr l
    split_ifs with h
    --> h : zlen l ≤ zlen i
    --> ⊢ |zsigma i * zsigma l * fxdec (zdot i l) - (zT (zU i)) (zU l)| ≤ zerr i * zerr l
    · exact zdot_spec B hi hl e h
    --> h : ¬zlen l ≤ zlen i
    --> ⊢ |zsigma i * zsigma l * fxdec (zdot l i) - (zT (zU i)) (zU l)| ≤ zerr i * zerr l
    · simpa only [zT_sym (zU l), mul_comm (zerr l), mul_comm (zsigma l)] using zdot_spec B hl hi e.symm (by omega)
  have sg {i l} (a b : ℕ) (hi : i < 8 * zmaxk) (hl : l < 8 * zmaxk) (e : l % 8 = i % 8) :
      |zsigned (fxtimes a b) i l - fxdec a * fxdec b * (zT (zU i) (zU l))| ≤ |fxdec a| * |fxdec b| * (zerr i * zerr l) := by
    rw [show zsigned (fxtimes a b) i l = fxdec (fxtimes a b) * zgram i l from ite_eq_right_iff.2 fun h => by rw [dec_small h, zero_mul],
      dec_times, ← mul_sub, abs_mul, abs_mul]
    --> ⊢ |fxdec a| * |fxdec b| * |zgram i l - (zT (zU i)) (zU l)| ≤ |fxdec a| * |fxdec b| * (zerr i * zerr l)
    exact mul_le_mul_of_nonneg_left (g hi hl e) (by positivity)
  obtain ⟨a0, a1⟩ := zfn_spec B two_pos hp hq
  --> a0 : zfn 0 p q < 8 * zmaxk;  a1 : zfn 0 p q % 8 = 2 * lcl (p / 2) (q / 2) + 0
  obtain ⟨b0, b1⟩ := zfn_spec B one_lt_two hp hq
  --> b0 : zfn 1 p q < 8 * zmaxk;  b1 : zfn 1 p q % 8 = 2 * lcl (p / 2) (q / 2) + 1
  obtain ⟨c0, c1⟩ := zfn_spec B two_pos hr hs
  --> c0 : zfn 0 r s < 8 * zmaxk;  c1 : zfn 0 r s % 8 = 2 * lcl (r / 2) (s / 2) + 0
  obtain ⟨d0, d1⟩ := zfn_spec B one_lt_two hr hs
  --> d0 : zfn 1 r s < 8 * zmaxk;  d1 : zfn 1 r s % 8 = 2 * lcl (r / 2) (s / 2) + 1
  rw [zGU, zGU]; linexp
  --> ⊢ |… - (fxdec (zsg 0 r s) * (fxdec (zsg 0 p q) * (zT (zU (zfn 0 p q))) (zU (zfn 0 r s)) + fxdec (zsg 1 p q) * (zT (zU (zfn 1 p q))) (zU (zfn 0 r s))) + fxdec (zsg 1 r s) * (fxdec (zsg 0 p q) * (zT (zU (zfn 0 p q))) (zU (zfn 1 r s)) + fxdec (zsg 1 p q) * (zT (zU (zfn 1 p q))) (zU (zfn 1 r s))))| ≤ …
  rw [z a0 d0 (by omega), z b0 c0 (by omega)]
  --> ⊢ |… - (fxdec (zsg 0 r s) * (… + fxdec (zsg 1 p q) * 0) + fxdec (zsg 1 r s) * (fxdec (zsg 0 p q) * 0 + …))| ≤ …
  split_ifs with h
  --> h : lcl (r / 2) (s / 2) = lcl (p / 2) (q / 2)  ⊢ |… - …| ≤ zeps p q * zeps r s
  · have x := abs_le.1 (sg (zsg 0 p q) (zsg 0 r s) a0 c0 (by omega))
    have y := abs_le.1 (sg (zsg 1 p q) (zsg 1 r s) b0 d0 (by omega))
    have n (e p q : ℕ) : 0 ≤ |fxdec (zsg e p q)| * zerr (zfn e p q) := by have := zsigma_pos (zfn e p q); rw [zerr]; /-> this : 0 < zsigma (zfn e p q)  ⊢ 0 ≤ |fxdec (zsg e p q)| * (250 * zsigma (zfn e p q)) -/ positivity
    simp only [zeps, sum_range_succ, sum_range_zero, abs_le]
    constructor <;> linarith only [x.1, x.2, y.1, y.2, mul_nonneg (n 0 p q) (n 1 r s), mul_nonneg (n 1 p q) (n 0 r s)]
  --> h : ¬lcl (r / 2) (s / 2) = lcl (p / 2) (q / 2)  ⊢ |0 - …| ≤ 0
  · rw [z a0 c0 (by omega), z b0 d0 (by omega)]; /-> ⊢ |0 - (fxdec (zsg 0 r s) * (fxdec (zsg 0 p q) * 0 + fxdec (zsg 1 p q) * 0) + fxdec (zsg 1 r s) * (fxdec (zsg 0 p q) * 0 + fxdec (zsg 1 p q) * 0))| ≤ 0 -/ simp

theorem pair_unfold {c} (hc : c < 4) (a h : ℕ → ℕ → ℝ) (σ : ℝ) :
    ∑ j ∈ range (zpc c), a (zr1 c j) (zr2 c j) * (h (zr1 c j) (zr2 c j) + σ * h (zr2 c j) (zr1 c j)) =
    ∑ r ∈ range lbn, ∑ s ∈ range lbn, (if lcl r s = c then (if s ≤ r then a r s else 0) + σ * (if r ≤ s then a s r else 0) else 0) * h r s := by
  trans ∑ r ∈ range lbn, ∑ s ∈ range lbn, (if s ≤ r ∧ lcl r s = c then a r s else 0) * (h r s + σ * h s r)
  --> ⊢ … = ∑ r ∈ range lbn, ∑ s ∈ range lbn, (if s ≤ r ∧ lcl r s = c then a r s else 0) * (h r s + σ * h s r)
  · rw [sum_list2 (n := zpc c) (zr1 c) (zr2 c) zpos (fun j hj => by have := B.Z.2.1 c hc j hj; omega) fun r hr s hs ne => ?_]
    --> ⊢ … = ∑ k ∈ range (zpc c), (if zr2 c k ≤ zr1 c k ∧ lcl (zr1 c k) (zr2 c k) = c then a (zr1 c k) (zr2 c k) else 0) * (h (zr1 c k) (zr2 c k) + σ * h (zr2 c k) (zr1 c k))
    · exact rc fun j hj => by rw [if_pos (by have := B.Z.2.1 c hc j hj; /-> j : ℕ;  hj : j < zpc c;  this : zr1 c j < lbn ∧ zr2 c j ≤ zr1 c j ∧ lcl (zr1 c j) (zr2 c j) = c ∧ zpos (zr1 c j) (zr2 c j) = j  ⊢ zr2 c j ≤ zr1 c j ∧ lcl (zr1 c j) (zr2 c j) = c -/ omega)]
    --> r : ℕ;  hr : r < lbn;  s : ℕ;  hs : s < lbn
    --> ne : (if s ≤ r ∧ lcl r s = c then a r s else 0) * (h r s + σ * h s r) ≠ 0
    --> ⊢ zpos r s < zpc c ∧ zr1 c (zpos r s) = r ∧ zr2 c (zpos r s) = s
    obtain ⟨le, rfl⟩ := (ite_ne_right_iff.1 (left_ne_zero_of_mul ne)).1
    --> le : s ≤ r;  hc : lcl r s < 4
    --> ne : (if s ≤ r ∧ lcl r s = lcl r s then a r s else 0) * (h r s + σ * h s r) ≠ 0
    --> ⊢ zpos r s < zpc (lcl r s) ∧ zr1 (lcl r s) (zpos r s) = r ∧ zr2 (lcl r s) (zpos r s) = s
    exact (B.Z.1 r hr s hs).resolve_left (by omega)
  --> ⊢ ∑ r ∈ range lbn, ∑ s ∈ range lbn, (if s ≤ r ∧ lcl r s = c then a r s else 0) * (h r s + σ * h s r) = …
  simp only [mul_add, sum_add_distrib]
  --> ⊢ ∑ x ∈ range lbn, ∑ x_1 ∈ range lbn, (if x_1 ≤ x ∧ lcl x x_1 = c then a x x_1 else 0) * h x x_1 + ∑ x ∈ range lbn, ∑ x_1 ∈ range lbn, (if x_1 ≤ x ∧ lcl x x_1 = c then a x x_1 else 0) * (σ * h x_1 x) = …
  rw [sum_comm (f := fun r s => _ * (σ * h s r))]
  --> ⊢ … + ∑ y ∈ range lbn, ∑ x ∈ range lbn, (if y ≤ x ∧ lcl x y = c then a x y else 0) * (σ * h y x) = …
  simp only [← sum_add_distrib]
  --> ⊢ ∑ x ∈ range lbn, ∑ x_1 ∈ range lbn, (… + (if x ≤ x_1 ∧ lcl x_1 x = c then a x_1 x else 0) * (σ * h x x_1)) = …
  refine rc fun r _ => rc fun s _ => ?_
  --> r : ℕ;  x✝¹ : r < lbn;  s : ℕ;  x✝ : s < lbn
  --> ⊢ (if s ≤ r ∧ lcl r s = c then a r s else 0) * h r s + (if r ≤ s ∧ lcl s r = c then a s r else 0) * (σ * h r s) = …
  rw [lcl_sym s r]
  --> ⊢ … + (if r ≤ s ∧ lcl r s = c then a s r else 0) * (σ * h r s) = …
  by_cases e : lcl r s = c <;> simp only [e, and_true, and_false, if_true, if_false] <;> ring

theorem zP_lin (L : PF →ₗ[ℝ] ℝ) {i} (hi : i < 8 * zmaxk) : L (zP i) = ∑ r ∈ range lbn, ∑ s ∈ range lbn, (if lcl r s = i % 8 / 2 then
    (if s ≤ r then zu * fxdec (zint i (zpos r s)) else 0) + fxdec (2 + i % 8 % 2) * (if r ≤ s then zu * fxdec (zint i (zpos s r)) else 0) else 0) * L (pr2 r s) +
      ∑ m ∈ range ene, zkap i m * L (eperp m) := by
  have hc : i % 8 / 2 < 4 := by omega
  have co (j : ℕ) : zcoef i j = if j < zpc (i % 8 / 2) then zu * fxdec (zint i j) - ∑ m ∈ range ene,
      zkap i m * (eSe m (zr1 (i % 8 / 2) j) (zr2 (i % 8 / 2) j) / if zr1 (i % 8 / 2) j = zr2 (i % 8 / 2) j then 2 else 1) else zkap i (j - zpc (i % 8 / 2)) := by
    simp only [zcoef, sum_div, mul_div_assoc]
    --> ⊢ (if j < zpc (i % 8 / 2) then zu * fxdec (zint i j) - if zke i = 0 then 0 else ∑ x ∈ range ene, zkap i x * (eSe x (zr1 (i % 8 / 2) j) (zr2 (i % 8 / 2) j) / …) else zkap i (j - zpc (i % 8 / 2))) = if j < zpc (i % 8 / 2) then zu * fxdec (zint i j) - ∑ m ∈ range ene, zkap i m * (eSe m (zr1 (i % 8 / 2) j) (zr2 (i % 8 / 2) j) / if zr1 (i % 8 / 2) j = zr2 (i % 8 / 2) j then 2 else 1) else zkap i (j - zpc (i % 8 / 2))
    congr 2
    --> ⊢ (if zke i = 0 then 0 else …) = …
    exact ite_eq_right_iff.2 fun h => by simp [zkap, h]
  have ep (m) (hm : m < ene) : zkap i m * L (eperp m) = zkap i m * L (zB (i % 8) (zpc (i % 8 / 2) + m)) - ∑ j ∈ range (zpc (i % 8 / 2)),
      zkap i m * (eSe m (zr1 (i % 8 / 2) j) (zr2 (i % 8 / 2) j) / if zr1 (i % 8 / 2) j = zr2 (i % 8 / 2) j then 2 else 1) * L (zB (i % 8) j) := by
    by_cases h : i % 8 = 2 * etype m; swap
    --> h : ¬i % 8 = 2 * etype m
    · simp [zkap, h]
    --> h : i % 8 = 2 * etype m
    simp only [mul_assoc, ← mul_sum, ← mul_sub]
    --> ⊢ zkap i m * L (eperp m) = zkap i m * (… - ∑ i_1 ∈ range (zpc (i % 8 / 2)), (eSe m (zr1 (i % 8 / 2) i_1) (zr2 (i % 8 / 2) i_1) / if zr1 (i % 8 / 2) i_1 = zr2 (i % 8 / 2) i_1 then 2 else 1) * L (zB (i % 8) i_1))
    rw [eperp, zB, if_neg (by omega), Nat.add_sub_cancel_left, if_pos h]; linexp
    --> ⊢ zkap i m * (L (ecg m) - ∑ x ∈ range lbn, ∑ x_1 ∈ range lbn, eSe m x x_1 * L ((tens (phi x)) (phi x_1))) = zkap i m * (L (ecg m) - …)
    congr 2
    --> ⊢ ∑ x ∈ range lbn, ∑ x_1 ∈ range lbn, eSe m x x_1 * L ((tens (phi x)) (phi x_1)) = ∑ i_1 ∈ range (zpc (i % 8 / 2)), (eSe m (zr1 (i % 8 / 2) i_1) (zr2 (i % 8 / 2) i_1) / if zr1 (i % 8 / 2) i_1 = zr2 (i % 8 / 2) i_1 then 2 else 1) * L (zB (i % 8) i_1)
    refine Eq.trans (rc fun r hr => rc fun s hs => ?_) ((pair_unfold B hc (fun r s => eSe m r s / if r = s then 2 else 1) (fun r s => L (pr2 r s)) 1).symm.trans
      (rc fun j hj => by rw [zB, if_pos hj, show i % 8 % 2 = 0 by omega, dec_two]; linexp))
    --> r : ℕ;  hr : r < lbn;  s : ℕ;  hs : s < lbn
    --> ⊢ eSe m r s * L ((tens (phi r)) (phi s)) = (if lcl r s = i % 8 / 2 then (if s ≤ r then eSe m r s / if r = s then 2 else 1 else 0) + 1 * if r ≤ s then eSe m s r / if s = r then 2 else 1 else 0 else 0) * L (pr2 r s)
    refine congrArg (· * L (pr2 r s)) ?_
    --> ⊢ eSe m r s = if lcl r s = i % 8 / 2 then … else 0
    simp only [eSe_sym B.G B.H B.F B.E m hs hr]
    --> ⊢ eSe m r s = if lcl r s = i % 8 / 2 then … + 1 * if r ≤ s then eSe m r s / if s = r then 2 else 1 else 0 else 0
    split
    --> h✝ : lcl r s = i % 8 / 2  ⊢ eSe m r s = …
    · split_ifs <;> first | omega | ring
    --> h✝ : ¬lcl r s = i % 8 / 2  ⊢ eSe m r s = 0
    · exact ((B.E.2.2.2.2.1 m hm r hr s hs).resolve_left (by omega)).1
  rw [← pair_unfold B hc (fun r s => zu * fxdec (zint i (zpos r s))) fun r s => L (pr2 r s), rc ep, sum_sub_distrib, sum_comm, zP,
    ← sum_prefix (N := zdim (i % 8)) _ (B.Z.2.2.1 i hi).1 fun j hj le => by simp [co, zint, le.not_gt, zkap, show zlen i ≠ zdim (i % 8) by omega],
    zdim, sum_range_add, add_sub_left_comm, ← sum_sub_distrib, add_comm]
  linexp
  congr 1
  --> ⊢ ∑ x ∈ range ene, zcoef i (zpc (i % 8 / 2) + x) * L (zB (i % 8) (zpc (i % 8 / 2) + x)) = ∑ x ∈ range ene, zkap i x * L (zB (i % 8) (zpc (i % 8 / 2) + x))
  · exact rc fun m _ => by rw [co, if_neg (by omega), Nat.add_sub_cancel_left]
  refine rc fun j hj => ?_
  --> j : ℕ;  hj : j < zpc (i % 8 / 2)
  --> ⊢ zcoef i j * L (zB (i % 8) j) = zu * fxdec (zint i (zpos (zr1 (i % 8 / 2) j) (zr2 (i % 8 / 2) j))) * (L (pr2 (zr1 (i % 8 / 2) j) (zr2 (i % 8 / 2) j)) + fxdec (2 + i % 8 % 2) * L (pr2 (zr2 (i % 8 / 2) j) (zr1 (i % 8 / 2) j))) - ∑ x ∈ range ene, zkap i x * (eSe x (zr1 (i % 8 / 2) j) (zr2 (i % 8 / 2) j) / if zr1 (i % 8 / 2) j = zr2 (i % 8 / 2) j then 2 else 1) * L (zB (i % 8) j)
  rw [co, if_pos hj, sub_mul, sum_mul, (B.Z.2.1 _ hc j hj).2.2.2]
  congr 2
  --> ⊢ L (zB (i % 8) j) = … + …
  rw [zB, if_pos hj]; /-> ⊢ L (pr2 (zr1 (i % 8 / 2) j) (zr2 (i % 8 / 2) j) + fxdec (2 + i % 8 % 2) • pr2 (zr2 (i % 8 / 2) j) (zr1 (i % 8 / 2) j)) = … -/ linexp

theorem zG_lin (L : PF →ₗ[ℝ] ℝ) {p q} (hp : p < zm) (hq : q < zm) : L (zG p q) = ∑ r ∈ range lbn, ∑ s ∈ range lbn,
    zu * fxdec (zg (2 * r + p % 2) (2 * s + q % 2) p q) * L (pr2 r s) + ∑ m ∈ range ene, fxdec (zsg 0 p q) * zkap (zfn 0 p q) m * L (eperp m) := by
  obtain ⟨a0, a1⟩ := zfn_spec B two_pos hp hq
  --> a0 : zfn 0 p q < 8 * zmaxk;  a1 : zfn 0 p q % 8 = 2 * lcl (p / 2) (q / 2) + 0
  obtain ⟨b0, b1⟩ := zfn_spec B one_lt_two hp hq
  --> b0 : zfn 1 p q < 8 * zmaxk;  b1 : zfn 1 p q % 8 = 2 * lcl (p / 2) (q / 2) + 1
  have k (m : ℕ) : zkap (zfn 1 p q) m = 0 := if_neg (by omega)
  rw [zG]; linexp
  --> ⊢ fxdec (zsg 0 p q) * L (zP (zfn 0 p q)) + fxdec (zsg 1 p q) * L (zP (zfn 1 p q)) = …
  simp only [zP_lin B L a0, zP_lin B L b0, k, zero_mul, sum_const_zero, add_zero, mul_add]
  rw [add_right_comm]
  simp only [mul_sum, ← sum_add_distrib, ← mul_assoc, ← add_mul]
  congr 1
  refine rc fun r _ => rc fun s _ => congrArg (· * _) ?_
  --> r : ℕ;  x✝¹ : r < lbn;  s : ℕ;  x✝ : s < lbn  ⊢ (long)
  have d (e : ℕ) : fxdec (zpart e r s p q) = fxdec (zsg e p q) * ((if s ≤ r then fxdec (zint (zfn e p q) (zpos r s)) else 0) +
      fxdec (2 + e % 2) * if r ≤ s then fxdec (zint (zfn e p q) (zpos s r)) else 0) := by
    rw [zpart]; split
    --> h✝ : zsg e p q = 0  ⊢ fxdec 0 = …
    · simp [*]
    --> h✝ : ¬zsg e p q = 0
    --> ⊢ fxdec (fxtimes (zsg e p q) (fxplus (if s ≤ r then zint (zfn e p q) (zpos r s) else 0) (fxtimes (2 + e % 2) (if r ≤ s then zint (zfn e p q) (zpos s r) else 0)))) = …
    · simp only [dec_times, dec_plus, dec_ite, dec_zero]
  have h1 (r p : ℕ) : (2 * r + p % 2) % 2 = p % 2 := by omega
  have h2 (r p : ℕ) : (2 * r + p % 2) / 2 = r := by omega
  simp only [zg, h1, h2, true_and, dec_ite, dec_zero, dec_plus, d, show zfn 0 p q % 8 / 2 = lcl (p / 2) (q / 2) by omega,
    show zfn 1 p q % 8 / 2 = lcl (p / 2) (q / 2) by omega, show zfn 0 p q % 8 % 2 = 0 % 2 by omega, show zfn 1 p q % 8 % 2 = 1 % 2 by omega]
  split_ifs <;> ring

theorem zG_bound {s t} (hs : s < 2) (ht : t < 2) (c : ℕ × ℕ → ℝ) :
    (if s = t then 2 else 1) * ∑ i ∈ range lnA ×ˢ range lnA, ∑ j ∈ range lnA ×ˢ range lnA, OM lbK (zG (2 * i.1 + s) (2 * i.2 + t)) (zG (2 * j.1 + s) (2 * j.2 + t)) * (c i * c j) ≤
      ∑ i ∈ range lnA ×ˢ range lnA, ∑ j ∈ range lnA ×ˢ range lnA, zM (2 * i.1 + s) (2 * i.2 + t) (2 * j.1 + s) (2 * j.2 + t) * (c i * c j) := by
  have s1 (p : ℕ) : (2 * p + s) % 2 = s := by omega
  have s2 (p : ℕ) : (2 * p + s) / 2 = p := by omega
  have t1 (p : ℕ) : (2 * p + t) % 2 = t := by omega
  have t2 (p : ℕ) : (2 * p + t) / 2 = p := by omega
  have u := B.unit
  --> u : 0 < lbunit
  have m : zm = 2 * lnA := rfl
  have := weighted_error (range lnA ×ˢ range lnA) _ _ _ (fun i => zweight (2 * i.1 + s) (2 * i.2 + t)) c (fun i => by unfold zweight; positivity) ?_
    fun i hi j hj => zG_gram B (p := 2 * i.1 + s) (q := 2 * i.2 + t) (r := 2 * j.1 + s) (s := 2 * j.2 + t)
      (by simp at hi; omega) (by simp at hi; omega) (by simp at hj; omega) (by simp at hj; /-> i : ℕ × ℕ;  hi : i ∈ range lnA ×ˢ range lnA;  j : ℕ × ℕ;  hj : j.1 < lnA ∧ j.2 < lnA  ⊢ 2 * j.2 + t < zm -/ omega)
  · refine le_trans ?_ ((mul_le_mul_of_nonneg_left this (show 0 ≤ (if s = t then 2 else 1) * zinv by unfold zinv; positivity)).trans_eq ?_)
    --> ⊢ … ≤ (if s = t then 2 else 1) * zinv * ∑ i ∈ range lnA ×ˢ range lnA, ∑ j ∈ range lnA ×ˢ range lnA, (zT (zGU (2 * i.1 + s) (2 * i.2 + t))) (zGU (2 * j.1 + s) (2 * j.2 + t)) * (c i * c j)
    · have M := majorant B (∑ i ∈ range lnA ×ˢ range lnA, c i • zGU (2 * i.1 + s) (2 * i.2 + t))
      --> M : lbunit / 2 * ((OM lbK) (zL (∑ i ∈ range lnA ×ˢ range lnA, c i • zGU (2 * i.1 + s) (2 * i.2 + t)))) (zL (∑ i ∈ range lnA ×ˢ range lnA, c i • zGU (2 * i.1 + s) (2 * i.2 + t))) ≤ (zT (∑ i ∈ range lnA ×ˢ range lnA, c i • zGU (2 * i.1 + s) (2 * i.2 + t))) (∑ i ∈ range lnA ×ˢ range lnA, c i • zGU (2 * i.1 + s) (2 * i.2 + t))
      rw [map_sum zL, pc1 (g := fun i => c i • zG (2 * i.1 + s) (2 * i.2 + t)) fun i hi => by
        --> M : lbunit / 2 * ((OM lbK) (∑ x ∈ range lnA ×ˢ range lnA, zL (c x • zGU (2 * x.1 + s) (2 * x.2 + t)))) (∑ x ∈ range lnA ×ˢ range lnA, zL (c x • zGU (2 * x.1 + s) (2 * x.2 + t))) ≤ …
        --> i : ℕ × ℕ;  hi : i ∈ range lnA ×ˢ range lnA
        --> ⊢ zL (c i • zGU (2 * i.1 + s) (2 * i.2 + t)) = c i • zG (2 * i.1 + s) (2 * i.2 + t)
        have hp : 2 * i.1 + s < zm := by simp at hi; /-> hi : i.1 < lnA ∧ i.2 < lnA -/ omega
        have hq : 2 * i.2 + t < zm := by simp at hi; omega
        simp only [zGU, zG, map_add, map_smul, zL_zU B (zfn_spec B two_pos hp hq).1, zL_zU B (zfn_spec B one_lt_two hp hq).1], bil_sum, bil_sum] at M
      --> M : lbunit / 2 * ∑ i ∈ range lnA ×ˢ range lnA, ∑ j ∈ range lnA ×ˢ range lnA, c i * ((OM lbK) (zG (2 * i.1 + s) (2 * i.2 + t))) (zG (2 * j.1 + s) (2 * j.2 + t)) * c j ≤ ∑ i ∈ range lnA ×ˢ range lnA, ∑ j ∈ range lnA ×ˢ range lnA, c i * (zT (zGU (2 * i.1 + s) (2 * i.2 + t))) (zGU (2 * j.1 + s) (2 * j.2 + t)) * c j
      rw [mul_assoc]
      --> ⊢ … ≤ (if s = t then 2 else 1) * (zinv * …)
      refine mul_le_mul_of_nonneg_left ?_ (by positivity)
      --> ⊢ … ≤ zinv * …
      simp only [show ∀ (i j) (x : ℝ), c i * x * c j = x * (c i * c j) from fun _ _ _ => by ring] at M
      --> M : lbunit / 2 * ∑ x ∈ range lnA ×ˢ range lnA, ∑ x_1 ∈ range lnA ×ˢ range lnA, ((OM lbK) (zG (2 * x.1 + s) (2 * x.2 + t))) (zG (2 * x_1.1 + s) (2 * x_1.2 + t)) * (c x * c x_1) ≤ ∑ x ∈ range lnA ×ˢ range lnA, ∑ x_1 ∈ range lnA ×ˢ range lnA, (zT (zGU (2 * x.1 + s) (2 * x.2 + t))) (zGU (2 * x_1.1 + s) (2 * x_1.2 + t)) * (c x * c x_1)
      rw [zinv, div_mul_eq_mul_div, le_div_iff₀ u]; /-> ⊢ (∑ i ∈ range lnA ×ˢ range lnA, …) * lbunit ≤ 2 * … -/ linarith only [M]
    rw [mul_sum]; refine pc1 fun i _ => ?_
    --> i : ℕ × ℕ;  x✝ : i ∈ range lnA ×ˢ range lnA  ⊢ (long)
    rw [mul_sum]; refine pc1 fun j _ => ?_
    --> j : ℕ × ℕ;  x✝ : j ∈ range lnA ×ˢ range lnA  ⊢ (long)
    simp only [zM, zdiag, ztotal, s1, s2, t1, t2, true_and, show 2 * i.1 + s = 2 * j.1 + s ∧ 2 * i.2 + t = 2 * j.2 + t ↔ i = j by rw [Prod.ext_iff]; /-> ⊢ 2 * i.1 + s = 2 * j.1 + s ∧ 2 * i.2 + t = 2 * j.2 + t ↔ i.1 = j.1 ∧ i.2 = j.2 -/ omega]
    by_cases h : lcl j.1 j.2 = lcl i.1 i.2
    --> h : lcl j.1 j.2 = lcl i.1 i.2  ⊢ (long)
    · simp only [if_pos h, ← mul_assoc]; push_cast
      congr 6
      --> ⊢ ∑ x ∈ range lnA ×ˢ range lnA, (if lcl x.1 x.2 = lcl i.1 i.2 then zeps (2 * i.1 + s) (2 * i.2 + t) * zeps (2 * x.1 + s) (2 * x.2 + t) else 0) * zweight (2 * x.1 + s) (2 * x.2 + t) = zeps (2 * i.1 + s) (2 * i.2 + t) * ∑ x ∈ range lnA, ∑ x_1 ∈ range lnA, if lcl x x_1 = lcl i.1 i.2 then zeps (2 * x + s) (2 * x_1 + t) * zweight (2 * x + s) (2 * x_1 + t) else 0
      simp only [sum_product, mul_sum, ite_mul, mul_ite, zero_mul, mul_zero, mul_assoc]
    --> h : ¬lcl j.1 j.2 = lcl i.1 i.2  ⊢ (long)
    · simp [h, show i ≠ j from fun e => h (e ▸ rfl)]
  --> ⊢ ∀ (i j : ℕ × ℕ), (if lcl ((2 * j.1 + s) / 2) ((2 * j.2 + t) / 2) = lcl ((2 * i.1 + s) / 2) ((2 * i.2 + t) / 2) then zeps (2 * i.1 + s) (2 * i.2 + t) * zeps (2 * j.1 + s) (2 * j.2 + t) else 0) = if lcl ((2 * i.1 + s) / 2) ((2 * i.2 + t) / 2) = lcl ((2 * j.1 + s) / 2) ((2 * j.2 + t) / 2) then zeps (2 * j.1 + s) (2 * j.2 + t) * zeps (2 * i.1 + s) (2 * i.2 + t) else 0
  · intro i j; /-> i j : ℕ × ℕ -/ simp only [eq_comm (a := lcl ((2 * j.1 + s) / 2) _), mul_comm (zeps (2 * j.1 + s) _)]

def Base.modes (S : St) : Modes (2 * lbn) := S.modes B.ortho
omit B in
def ecgTerm (S : St) : ℝ := ∑ m ∈ range ene, ∑ p ∈ range lnA, ∑ q ∈ range lnA, zka p q m * S.R2 0 1 (tens (phi p) (phi q)) (eperp m)

theorem short_bound (S : St) : 2 * ∑ p ∈ range zm, ∑ q ∈ range zm, ∑ r ∈ range (2 * lbn), ∑ s ∈ range (2 * lbn), zu * fxdec (zg r s p q) * (B.modes S).Γ r s p q +
    2 * ecgTerm S - (B.modes S).E2 zm zM ≤ ∑ i, ∑ j ∈ Iio i, ∫ x, shortK.K (x i - x j) * S.ψ x ^ 2 := by
  let a (p q : ℕ) := ∑ r ∈ range (2 * lbn), ∑ s ∈ range (2 * lbn), zu * fxdec (zg r s p q) * (B.modes S).Γ r s p q
  let b (p q : ℕ) := ∑ r ∈ range (2 * lnA), ∑ s ∈ range (2 * lnA), zM p q r s * (B.modes S).Γ p q r s
  let e (s t : ℕ) := ∑ p ∈ range lnA, ∑ q ∈ range lnA, ∑ m ∈ range ene,
    fxdec (zsg 0 (2 * p + s) (2 * q + t)) * zkap (zfn 0 (2 * p + s) (2 * q + t)) m * S.R2 s t (pr2 p q) (eperp m)
  let σ (f : ℕ → ℕ → ℝ) (s t : ℕ) := ∑ p ∈ range lnA, ∑ q ∈ range lnA, f (2 * p + s) (2 * q + t)
  have m : zm = 2 * lnA := rfl
  have key {s t} (hs : s < 2) (ht : t < 2) : (if s = t then 2 else 1) * (2 * (σ a s t + e s t) - σ b s t) ≤
      St.pairs s t fun i j => ∫ x, shortK.K (x i - x j) * S.ψ x ^ 2 := by
    have zb := zG_bound B hs ht
    --> zb : ∀ (c : ℕ × ℕ → ℝ), (if s = t then 2 else 1) * ∑ i ∈ range lnA ×ˢ range lnA, ∑ j ∈ range lnA ×ˢ range lnA, ((OM lbK) (zG (2 * i.1 + s) (2 * i.2 + t))) (zG (2 * j.1 + s) (2 * j.2 + t)) * (c i * c j) ≤ ∑ i ∈ range lnA ×ˢ range lnA, ∑ j ∈ range lnA ×ˢ range lnA, zM (2 * i.1 + s) (2 * i.2 + t) (2 * j.1 + s) (2 * j.2 + t) * (c i * c j)
    have k0 : (0 : ℝ) ≤ if s = t then 2 else 1 := by positivity
    generalize (if s = t then 2 else 1 : ℝ) = k at zb k0
    --> k : ℝ;  zb : ∀ (c : ℕ × ℕ → ℝ), k * … ≤ …;  k0 : 0 ≤ k  ⊢ k * (2 * (σ a s t + e s t) - σ b s t) ≤ …
    have s1 (p : ℕ) : (2 * p + s) % 2 = s := by omega
    have t1 (p : ℕ) : (2 * p + t) % 2 = t := by omega
    have R (p q r u : ℕ) : S.R2 s t (pr2 p q) (pr2 r u) = (B.modes S).Γ (2 * r + s) (2 * u + t) (2 * p + s) (2 * q + t) := by
      simp only [pr2, S.R2_tens, Modes.Γ, Base.modes, S.modes_a _ hs, S.modes_a _ ht, S.modes_Ψ]
    refine le_of_eq_of_le ?_ (S.bazley s t shortK lbK (pair_check B.P) (range lnA ×ˢ range lnA) (fun i => pr2 i.1 i.2) (fun i => k • zG (2 * i.1 + s) (2 * i.2 + t))
      (fun i j => k * zM (2 * i.1 + s) (2 * i.2 + t) (2 * j.1 + s) (2 * j.2 + t)) fun c => ?_)
    --> ⊢ … = 2 * ∑ a ∈ range lnA ×ˢ range lnA, (S.R2 s t (pr2 a.1 a.2)) (k • zG (2 * a.1 + s) (2 * a.2 + t)) - ∑ a ∈ range lnA ×ˢ range lnA, ∑ b ∈ range lnA ×ˢ range lnA, k * zM (2 * a.1 + s) (2 * a.2 + t) (2 * b.1 + s) (2 * b.2 + t) * (S.R2 s t (pr2 a.1 a.2)) (pr2 b.1 b.2)
    · simp only [map_smul, smul_eq_mul, mul_assoc k, ← mul_sum, mul_left_comm 2 k, ← mul_sub, sum_product, σ, e, ← sum_add_distrib]
      refine congrArg _ (congrArg₂ _ (congrArg _ (rc fun p hp => rc fun q hq => ?_)) (rc fun p hp => rc fun q hq => ?_))
      --> p : ℕ;  hp : p < lnA;  q : ℕ;  hq : q < lnA
      --> ⊢ a (2 * p + s) (2 * q + t) + ∑ m ∈ range ene, fxdec (zsg 0 (2 * p + s) (2 * q + t)) * zkap (zfn 0 (2 * p + s) (2 * q + t)) m * (S.R2 s t (pr2 p q)) (eperp m) = (S.R2 s t (pr2 p q)) (zG (2 * p + s) (2 * q + t))
      · simp only [zG_lin B _ (show 2 * p + s < zm by omega) (show 2 * q + t < zm by omega), s1, t1, R]
        --> ⊢ … = ∑ x ∈ range lbn, ∑ x_1 ∈ range lbn, zu * fxdec (zg (2 * x + s) (2 * x_1 + t) (2 * p + s) (2 * q + t)) * (B.modes S).Γ (2 * x + s) (2 * x_1 + t) (2 * p + s) (2 * q + t) + ∑ m ∈ range ene, fxdec (zsg 0 (2 * p + s) (2 * q + t)) * zkap (zfn 0 (2 * p + s) (2 * q + t)) m * (S.R2 s t (pr2 p q)) (eperp m)
        exact congrArg (· + _) (sum2_spin hs ht _ fun r u h => by rw [zg, if_neg (by omega)]; /-> r u : ℕ;  h : ¬(r % 2 = s ∧ u % 2 = t)  ⊢ zu * fxdec 0 * (B.modes S).Γ r u (2 * p + s) (2 * q + t) = 0 -/ simp)
      --> p : ℕ;  hp : p < lnA;  q : ℕ;  hq : q < lnA
      --> ⊢ b (2 * p + s) (2 * q + t) = ∑ x ∈ range lnA, ∑ x_1 ∈ range lnA, zM (2 * p + s) (2 * q + t) (2 * x + s) (2 * x_1 + t) * (S.R2 s t (pr2 p q)) (pr2 x x_1)
      · simp only [R, Modes.Γ_sym _ _ _ (2 * p + s) (2 * q + t)]
        --> ⊢ b (2 * p + s) (2 * q + t) = ∑ x ∈ range lnA, ∑ x_1 ∈ range lnA, … * (B.modes S).Γ (2 * p + s) (2 * q + t) (2 * x + s) (2 * x_1 + t)
        exact sum2_spin hs ht _ fun r u h => by rw [zM, if_neg (by omega)]; /-> r u : ℕ;  h : ¬(r % 2 = s ∧ u % 2 = t)  ⊢ 0 * (B.modes S).Γ (2 * p + s) (2 * q + t) r u = 0 -/ simp
    --> c : ℕ × ℕ → ℝ
    --> ⊢ ((OM lbK) (∑ i ∈ range lnA ×ˢ range lnA, c i • k • zG (2 * i.1 + s) (2 * i.2 + t))) (∑ i ∈ range lnA ×ˢ range lnA, c i • k • zG (2 * i.1 + s) (2 * i.2 + t)) ≤ ∑ i ∈ range lnA ×ˢ range lnA, ∑ j ∈ range lnA ×ˢ range lnA, k * zM (2 * i.1 + s) (2 * i.2 + t) (2 * j.1 + s) (2 * j.2 + t) * (c i * c j)
    · simp only [smul_smul, bil_sum]
      --> ⊢ ∑ i ∈ range lnA ×ˢ range lnA, ∑ j ∈ range lnA ×ˢ range lnA, c i * k * ((OM lbK) (zG (2 * i.1 + s) (2 * i.2 + t))) (zG (2 * j.1 + s) (2 * j.2 + t)) * (c j * k) ≤ …
      refine le_of_eq_of_le ?_ ((mul_le_mul_of_nonneg_left (zb c) k0).trans_eq ?_) <;> simp only [mul_sum] <;> exact pc1 fun _ _ => pc1 fun _ _ => by ring
  have spl (f : ℕ → ℕ → ℝ) : ∑ p ∈ range zm, ∑ q ∈ range zm, f p q = σ f 0 0 + σ f 0 1 + σ f 1 0 + σ f 1 1 := by
    simp only [m, sum_modes, σ, sum_range_succ _ 1, sum_range_one, sum_add_distrib]; ring
  have z (e p q : ℕ) (he : e < 2) : zsg e (2 * p + 1) (2 * q) = 0 := if_neg (by omega)
  have za : σ a 1 0 = 0 := by simp [σ, a, zg, zpart, z, dec_ite, dec_plus]
  have zb : σ b 1 0 = 0 := by
    have (x : ℕ) : fxtimes 0 x < 2 := by simp [fxtimes]; /-> ⊢ x % 2 ≤ 1 -/ omega
    simp only [σ, b, add_zero, zM, z _ _ _ two_pos, z _ _ _ one_lt_two, zsigned, this, zdiag, zeps, sum_range_succ _ 1, sum_range_one]; simp
  have ze (s : ℕ) : e s s = 0 := rz fun p _ => rz fun q _ => by rw [zsg, if_neg (by omega)]; /-> s p : ℕ;  x✝¹ : p < lnA;  q : ℕ;  x✝ : q < lnA  ⊢ ∑ m ∈ range ene, fxdec 0 * zkap (zfn 0 (2 * p + s) (2 * q + s)) m * (S.R2 s s (pr2 p q)) (eperp m) = 0 -/ simp
  have ee : e 0 1 = ecgTerm S := pc3 fun _ _ => rfl
  have T := St.pairs_total (fun i j => ∫ x, shortK.K (x i - x j) * S.ψ x ^ 2) fun i j => by congr 1; ext x; /-> i j : Fin 16;  x : Config 16  ⊢ shortK.K (x i - x j) * S.ψ x ^ 2 = shortK.K (x j - x i) * S.ψ x ^ 2 -/ rw [shortK.even]
  --> T : 2 * ∑ i, ∑ j < i, ∫ (x : Config 16), shortK.K (x i - x j) * S.ψ x ^ 2 = ((St.pairs 0 0 fun i j => ∫ (x : Config 16), shortK.K (x i - x j) * S.ψ x ^ 2) + 2 * St.pairs 0 1 fun i j => ∫ (x : Config 16), shortK.K (x i - x j) * S.ψ x ^ 2) + St.pairs 1 1 fun i j => ∫ (x : Config 16), shortK.K (x i - x j) * S.ψ x ^ 2
  have k1 := key two_pos two_pos
  --> k1 : (if 0 = 0 then 2 else 1) * (2 * (σ a 0 0 + e 0 0) - σ b 0 0) ≤ St.pairs 0 0 fun i j => ∫ (x : Config 16), shortK.K (x i - x j) * S.ψ x ^ 2
  have k2 := key two_pos one_lt_two
  --> k2 : (if 0 = 1 then 2 else 1) * (2 * (σ a 0 1 + e 0 1) - σ b 0 1) ≤ St.pairs 0 1 fun i j => ∫ (x : Config 16), shortK.K (x i - x j) * S.ψ x ^ 2
  have k3 := key one_lt_two one_lt_two
  --> k3 : (if 1 = 1 then 2 else 1) * (2 * (σ a 1 1 + e 1 1) - σ b 1 1) ≤ St.pairs 1 1 fun i j => ∫ (x : Config 16), shortK.K (x i - x j) * S.ψ x ^ 2
  simp only [if_true, zero_ne_one, if_false, ze] at k1 k2 k3
  --> k1 : 2 * (2 * (σ a 0 0 + 0) - σ b 0 0) ≤ …;  k2 : 1 * (2 * (σ a 0 1 + e 0 1) - σ b 0 1) ≤ …
  --> k3 : 2 * (2 * (σ a 1 1 + 0) - σ b 1 1) ≤ …
  change 2 * ∑ p ∈ range zm, ∑ q ∈ range zm, a p q + _ - ∑ p ∈ range zm, ∑ q ∈ range zm, b p q ≤ _
  --> ⊢ 2 * ∑ p ∈ range zm, ∑ q ∈ range zm, a p q + 2 * ecgTerm S - ∑ p ∈ range zm, ∑ q ∈ range zm, b p q ≤ …
  rw [spl, spl]; /-> ⊢ 2 * (σ a 0 0 + σ a 0 1 + σ a 1 0 + σ a 1 1) + 2 * ecgTerm S - (σ b 0 0 + σ b 0 1 + σ b 1 0 + σ b 1 1) ≤ … -/ linarith

end LB
end
end

-- Module Sos
def Sos.Facts : Prop :=
  (∀ «i» : ℕ, «i» < (393216 : ℕ) → (∀ «b» : ℕ, «b» < (((Numerics.«ylw» «i») + (15 : ℕ)) / (16 : ℕ)) → ((Numerics.«ylr» ((Numerics.«ylo» «i») + «b»)) = «i»))) ∧
  ((Numerics.«zm» < (256 : ℕ)) ∧ (((0 : ℝ) < (Numerics.«yC»)) ∧ (((Numerics.«yn1» (1 : ℕ)) = (1 : ℕ)) ∧ … (the rest restates the numerics in Lean)
section
/-! The price of the couplings to the outer modes. -/
noncomputable section
set_option maxHeartbeats 200000
namespace LB
open Finset QM Numerics MeasureTheory
open scoped RealInnerProductSpace

def yV (y p q a k : ℕ) : ℝ := fxdec (yval y p q a k)
theorem ydot_def (y p q r s) : ydot y p q r s = if ycls y p q = ycls y r s then fxsub (∑ j ∈ range (min (ylen y p q) (ylen y r s)),
    fxint (ytable (16 * ylo (65536 * y + 256 * p + q) + j)) (ytable (16 * ylo (65536 * y + 256 * r + s) + j))) (min (ylen y p q) (ylen y r s) * 562949953421312) else 0 := by
  simp only [ydot, fxint]
theorem ypp_sym (p q) : ypp p q = ypp q p := by rw [ypp, ypp, lcl_sym]; /-> ⊢ 4 * (p % 2 + q % 2) + lcl (q / 2) (p / 2) = 4 * (q % 2 + p % 2) + lcl (q / 2) (p / 2) -/ omega
theorem zg_ok {p q r s} (h : ypp r s ≠ ypp p q) : zg r s p q = 0 := if_neg (by unfold ypp at h; /-> h : 4 * (r % 2 + s % 2) + lcl (r / 2) (s / 2) ≠ 4 * (p % 2 + q % 2) + lcl (p / 2) (q / 2)  ⊢ ¬(r % 2 = p % 2 ∧ s % 2 = q % 2 ∧ lcl (r / 2) (s / 2) = lcl (p / 2) (q / 2)) -/ omega)
theorem yg_ok {p q r s} (h : ypp r s ≠ ypp p q) : fxdec (yg r s p q) = 0 := by rw [yg, dec_minus, zg_ok h, yhh, if_pos (by tauto), sub_self]
theorem yt_eq {a s} (ha : a < yv) (hs : s < zm + yv) (p q) : fxdec (yt (zm + a) s p q) =
    fxdec (yg (zm + a) s p q) - fxdec (yg s (zm + a) p q) - (fxdec (yg (zm + a) s q p) - fxdec (yg s (zm + a) q p)) := by
  by_cases h : ypp (zm + a) s = ypp p q
  --> h : ypp (zm + a) s = ypp p q
  · simp only [← dec_minus]
    --> ⊢ fxdec (yt (zm + a) s p q) = fxdec (fxminus (fxminus (yg (zm + a) s p q) (yg s (zm + a) p q)) (fxminus (yg (zm + a) s q p) (yg s (zm + a) q p)))
    rw [← yt0, yt]; split_ifs with g
    --> g : yreal p q = 0 ∨ ypp (zm + a) s ≠ ypp p q  ⊢ fxdec 0 = fxdec (yt0 (zm + a) s p q)
    · have := g.resolve_right (not_not.2 h)
      --> this : yreal p q = 0
      simp only [yreal, sum_eq_zero_iff, mem_range, ite_eq_left_iff, one_ne_zero, imp_false, not_not] at this
      --> this : ∀ i < yv, ∀ i_1 < zm + yv, ypp (zm + i) i_1 ≠ ypp p q ∨ yt0 (zm + i) i_1 p q < 2
      rw [dec_small ((this a ha s hs).resolve_left (not_not.2 h)), dec_zero]
    --> g : ¬(yreal p q = 0 ∨ ypp (zm + a) s ≠ ypp p q)
    --> ⊢ fxdec (yt0 (zm + a) s p q) = fxdec (yt0 (zm + a) s p q)
    · rfl
  --> h : ¬ypp (zm + a) s = ypp p q
  · rw [yt, if_pos (.inr h), yg_ok h, yg_ok (by rwa [ypp_sym]), yg_ok (by rwa [ypp_sym q]), yg_ok (by rwa [ypp_sym s, ypp_sym q])]; /-> ⊢ fxdec 0 = 0 - 0 - (0 - 0) -/ simp

theorem half_sum (n : ℕ) (c g : ℕ → ℕ → ℝ) (h : ∀ p q, g p q = -g q p) :
    ∑ p ∈ range n, ∑ q ∈ range n, (c p q - c q p) * g p q = 2 * ∑ p ∈ range n, ∑ q ∈ range n, c p q * g p q := by
  have : ∑ p ∈ range n, ∑ q ∈ range n, c q p * g p q = ∑ p ∈ range n, ∑ q ∈ range n, -(c p q * g p q) :=
    pc2 fun p _ => pc1 fun q _ => by rw [h, mul_neg]
  simp only [sub_mul, sum_sub_distrib, this, sum_neg_distrib]; /-> ⊢ ∑ x ∈ range n, ∑ x_1 ∈ range n, c x x_1 * g x x_1 - -∑ x ∈ range n, ∑ x_1 ∈ range n, c x x_1 * g x x_1 = … -/ ring

namespace Modes
variable {M : ℕ} (X : Modes M)
theorem E1_diag (m) (f : ℕ → ℝ) : X.E1 m (fun p q => if p = q then f p else 0) = ∑ p ∈ range m, f p * X.γ p p :=
  rc fun p hp => by simp [hp]
theorem E2_diag (m) (f : ℕ → ℕ → ℝ) : X.E2 m (fun p q r s => if p = r ∧ q = s then f p q else 0) = ∑ p ∈ range m, ∑ q ∈ range m, f p q * X.Γ p q p q :=
  rc fun p hp => rc fun q hq => by simp [ite_and, hp, hq]
def HH : ℝ := ∑ p ∈ range zm, ∑ q ∈ range zm, ∑ a ∈ range yv, ∑ r ∈ range (zm + yv), fxdec (yhh (zm + a) r p q) * X.Γ (zm + a) r p q
def AV : ℝ := ∑ a ∈ range yv, ∑ p ∈ range zm, ∑ q ∈ range zm, ∑ r ∈ range zm, fxdec (yt (zm + a) r p q) * X.Γ (zm + a) r p q
def VV : ℝ := ∑ a ∈ range yv, ∑ b ∈ range yv, ∑ p ∈ range zm, ∑ q ∈ range zm, fxdec (yt (zm + a) (zm + b) p q) * X.Γ (zm + a) (zm + b) p q
def NV (w : ℕ → ℝ) : ℝ := ∑ a ∈ range yv, w a * X.γ (zm + a) (zm + a)

theorem coupling : ∑ p ∈ range zm, ∑ q ∈ range zm, ∑ r ∈ range (zm + yv), ∑ s ∈ range (zm + yv), fxdec (zg r s p q) * X.Γ r s p q =
    X.E2 zm (fun p q r s => fxdec (zg r s p q)) + X.HH + X.AV / 2 + X.VV / 4 := by
  have t {a r} (ha : a < yv) (hr : r < zm + yv) : ∑ p ∈ range zm, ∑ q ∈ range zm, fxdec (yt (zm + a) r p q) * X.Γ (zm + a) r p q =
      2 * ∑ p ∈ range zm, ∑ q ∈ range zm, (fxdec (yg (zm + a) r p q) - fxdec (yg r (zm + a) p q)) * X.Γ (zm + a) r p q := by
    simp only [yt_eq ha hr]; /-> ⊢ ∑ x ∈ range zm, ∑ x_1 ∈ range zm, (fxdec (yg (zm + a) r x x_1) - fxdec (yg r (zm + a) x x_1) - (fxdec (yg (zm + a) r x_1 x) - fxdec (yg r (zm + a) x_1 x))) * X.Γ (zm + a) r x x_1 = … -/ exact half_sum _ _ _ (X.Γ_right _ _)
  have av : X.AV = 2 * ∑ p ∈ range zm, ∑ q ∈ range zm, ∑ a ∈ range yv, ∑ r ∈ range zm,
      (fxdec (yg (zm + a) r p q) - fxdec (yg r (zm + a) p q)) * X.Γ (zm + a) r p q := by
    rw [AV, rc fun a ha => pc3 fun r hr => t ha (Nat.lt_add_right _ (mem_range.1 hr))]
    --> ⊢ ∑ i ∈ range yv, ∑ x ∈ range zm, 2 * ∑ p ∈ range zm, ∑ q ∈ range zm, (fxdec (yg (zm + i) x p q) - fxdec (yg x (zm + i) p q)) * X.Γ (zm + i) x p q = …
    simp only [← mul_sum]; refine congrArg _ ?_; /-> ⊢ ∑ i ∈ range yv, ∑ i_1 ∈ range zm, ∑ p ∈ range zm, ∑ q ∈ range zm, (fxdec (yg (zm + i) i_1 p q) - fxdec (yg i_1 (zm + i) p q)) * X.Γ (zm + i) i_1 p q = … -/ sumeq
  have vv : X.VV = 2 * ∑ p ∈ range zm, ∑ q ∈ range zm, 2 * ∑ a ∈ range yv, ∑ b ∈ range yv, fxdec (yg (zm + a) (zm + b) p q) * X.Γ (zm + a) (zm + b) p q := by
    rw [VV, rc fun a ha => rc fun b hb => t ha (Nat.add_lt_add_left hb _)]
    --> ⊢ ∑ i ∈ range yv, ∑ i_1 ∈ range yv, 2 * ∑ p ∈ range zm, ∑ q ∈ range zm, (fxdec (yg (zm + i) (zm + i_1) p q) - fxdec (yg (zm + i_1) (zm + i) p q)) * X.Γ (zm + i) (zm + i_1) p q = …
    rw [rc fun a _ => (mul_sum ..).symm, ← mul_sum]; refine congrArg _ ?_
    --> ⊢ ∑ i ∈ range yv, ∑ i_1 ∈ range yv, … = …
    exact pc3 fun p _ => pc3 fun q _ => half_sum yv (fun a b => fxdec (yg (zm + a) (zm + b) p q)) _ fun _ _ => X.Γ_left ..
  simp only [← mul_sum] at vv
  --> vv : X.VV = 2 * (2 * ∑ i ∈ range zm, ∑ i_1 ∈ range zm, ∑ a ∈ range yv, ∑ b ∈ range yv, fxdec (yg (zm + a) (zm + b) i i_1) * X.Γ (zm + a) (zm + b) i i_1)
  rw [av, vv, mul_div_cancel_left₀ _ two_ne_zero, show ∀ x : ℝ, 2 * (2 * x) / 4 = x from fun _ => by ring]
  --> ⊢ … = … + ∑ p ∈ range zm, ∑ q ∈ range zm, ∑ a ∈ range yv, ∑ r ∈ range zm, (fxdec (yg (zm + a) r p q) - fxdec (yg r (zm + a) p q)) * X.Γ (zm + a) r p q + ∑ i ∈ range zm, ∑ i_1 ∈ range zm, ∑ a ∈ range yv, ∑ b ∈ range yv, fxdec (yg (zm + a) (zm + b) i i_1) * X.Γ (zm + a) (zm + b) i i_1
  iterate 3 (try simp only [E2, HH]); rw [← sum_add_distrib]
  refine rc fun p _ => ?_
  --> p : ℕ;  x✝ : p < zm
  --> ⊢ … = ∑ x ∈ range zm, ∑ x_1 ∈ range zm, ∑ x_2 ∈ range zm, fxdec (zg x_1 x_2 p x) * X.Γ p x x_1 x_2 + ∑ q ∈ range zm, ∑ a ∈ range yv, ∑ r ∈ range (zm + yv), fxdec (yhh (zm + a) r p q) * X.Γ (zm + a) r p q + … + ∑ i ∈ range zm, ∑ a ∈ range yv, ∑ b ∈ range yv, fxdec (yg (zm + a) (zm + b) p i) * X.Γ (zm + a) (zm + b) p i
  iterate 3 rw [← sum_add_distrib]
  --> ⊢ … = ∑ x ∈ range zm, (… + ∑ a ∈ range yv, ∑ r ∈ range (zm + yv), fxdec (yhh (zm + a) r p x) * X.Γ (zm + a) r p x + ∑ a ∈ range yv, ∑ r ∈ range zm, (fxdec (yg (zm + a) r p x) - fxdec (yg r (zm + a) p x)) * X.Γ (zm + a) r p x + ∑ a ∈ range yv, ∑ b ∈ range yv, fxdec (yg (zm + a) (zm + b) p x) * X.Γ (zm + a) (zm + b) p x)
  refine rc fun q _ => ?_
  --> q : ℕ;  x✝ : q < zm
  --> ⊢ … = ∑ x ∈ range zm, ∑ x_1 ∈ range zm, fxdec (zg x x_1 p q) * X.Γ p q x x_1 + ∑ a ∈ range yv, ∑ r ∈ range (zm + yv), fxdec (yhh (zm + a) r p q) * X.Γ (zm + a) r p q + ∑ a ∈ range yv, ∑ r ∈ range zm, (fxdec (yg (zm + a) r p q) - fxdec (yg r (zm + a) p q)) * X.Γ (zm + a) r p q + ∑ a ∈ range yv, ∑ b ∈ range yv, fxdec (yg (zm + a) (zm + b) p q) * X.Γ (zm + a) (zm + b) p q
  have z : ∑ a ∈ range yv, ∑ r ∈ range zm, fxdec (yhh r (zm + a) p q) * X.Γ (zm + a) r p q = 0 := rz fun a _ => rz fun r hr => by simp [yhh, hr]
  have w : ∑ r ∈ range zm, ∑ a ∈ range yv, fxdec (zg r (zm + a) p q) * X.Γ r (zm + a) p q =
      ∑ a ∈ range yv, ∑ r ∈ range zm, -(fxdec (zg r (zm + a) p q) * X.Γ (zm + a) r p q) := pc2 fun _ _ => pc1 fun _ _ => by rw [X.Γ_left, mul_neg]
  simp only [sum_range_add, sum_add_distrib, yg, dec_minus, sub_mul, sum_sub_distrib, z, w, sum_neg_distrib]
  rw [rc (f := fun r => ∑ s ∈ range zm, fxdec (zg r s p q) * X.Γ p q r s) fun r _ => rc fun s _ => by rw [X.Γ_sym]]
  ring
end Modes

variable (Y : Sos.Facts)
include Y

theorem ytable_eq {y p q j} (hy : y < 6) (hp : p ≤ zm) (hq : q ≤ zm) (hj : j < ylen y p q) :
    ytable (16 * ylo (65536 * y + 256 * p + q) + j) = yval y p q (ye1 y (ycls y p q) j) (ye2 y (ycls y p q) j) := by
  have := Y.2.1.1
  --> this : zm < 256
  have e1 : (65536 * y + 256 * p + q) / 65536 = y := by omega
  have e2 : (65536 * y + 256 * p + q) / 256 % 256 = p := by omega
  have e3 : (65536 * y + 256 * p + q) % 256 = q := by omega
  have w : j < ylw (65536 * y + 256 * p + q) := by rwa [ylw, e1, e2, e3]
  simp only [ytable, jag (B := 16) (by omega) Y.1 (by omega) w, Nat.add_sub_cancel_left, if_pos w, e1, e2, e3]

theorem ydot_eq (y) {p q r s} (hp : p ≤ zm) (hq : q ≤ zm) (hr : r ≤ zm) (hs : s ≤ zm) (hy : y < 6 := by norm_num) :
    fxdec (ydot y p q r s) = ∑ a ∈ range (yn1 y), ∑ k ∈ range (yn2 y), yV y p q a k * yV y r s a k := by
  obtain ⟨a1, a2⟩ := Y.2.2.1 y hy p (by omega) q (by omega)
  --> a1 : ∀ j < ylen y p q, ye1 y (ycls y p q) j < yn1 y ∧ ye2 y (ycls y p q) j < yn2 y ∧ yinv y (ye1 y (ycls y p q) j) (ye2 y (ycls y p q) j) = j ∧ ytable (16 * ylo (65536 * y + 256 * p + q) + j) < 47000000
  --> a2 : ∀ a < yn1 y, ∀ k < yn2 y, yval y p q a k < 2 ∨ yvc y a k = ycls y p q ∧ yinv y a k < ylen y p q ∧ ye1 y (ycls y p q) (yinv y a k) = a ∧ ye2 y (ycls y p q) (yinv y a k) = k
  obtain ⟨b1, b2⟩ := Y.2.2.1 y hy r (by omega) s (by omega)
  --> b1 : ∀ j < ylen y r s, ye1 y (ycls y r s) j < yn1 y ∧ ye2 y (ycls y r s) j < yn2 y ∧ yinv y (ye1 y (ycls y r s) j) (ye2 y (ycls y r s) j) = j ∧ ytable (16 * ylo (65536 * y + 256 * r + s) + j) < 47000000
  --> b2 : ∀ a < yn1 y, ∀ k < yn2 y, yval y r s a k < 2 ∨ yvc y a k = ycls y r s ∧ yinv y a k < ylen y r s ∧ ye1 y (ycls y r s) (yinv y a k) = a ∧ ye2 y (ycls y r s) (yinv y a k) = k
  have nz {a k : ℕ} (ha : a < yn1 y) (hk : k < yn2 y) (h : yV y p q a k * yV y r s a k ≠ 0) := And.intro
    ((a2 a ha k hk).resolve_left fun g => left_ne_zero_of_mul h (dec_small g)) ((b2 a ha k hk).resolve_left fun g => right_ne_zero_of_mul h (dec_small g))
  --> nz : ∀ {a k : ℕ}, a < yn1 y → k < yn2 y → yV y p q a k * yV y r s a k ≠ 0 → (yvc y a k = ycls y p q ∧ yinv y a k < ylen y p q ∧ ye1 y (ycls y p q) (yinv y a k) = a ∧ ye2 y (ycls y p q) (yinv y a k) = k) ∧ yvc y a k = ycls y r s ∧ yinv y a k < ylen y r s ∧ ye1 y (ycls y r s) (yinv y a k) = a ∧ ye2 y (ycls y r s) (yinv y a k) = k
  rw [ydot_def]
  --> ⊢ fxdec (if ycls y p q = ycls y r s then fxsub (∑ j ∈ range (min (ylen y p q) (ylen y r s)), fxint (ytable (16 * ylo (65536 * y + 256 * p + q) + j)) (ytable (16 * ylo (65536 * y + 256 * r + s) + j))) (min (ylen y p q) (ylen y r s) * 562949953421312) else 0) = …
  split_ifs with e
  --> e : ycls y p q = ycls y r s  ⊢ fxdec (fxsub … …) = …
  · rw [int_dot (fun j hj => (a1 j (by omega)).2.2.2) (fun j hj => (b1 j (by omega)).2.2.2),
      sum_list2 (n := min (ylen y p q) (ylen y r s)) (ye1 y (ycls y p q)) (ye2 y (ycls y p q)) (yinv y)
        (fun j hj => by have := a1 j (by omega); omega) fun a ha k hk h => by have := nz ha hk h; omega]
    --> ⊢ ∑ k ∈ …, fxdec (ytable (16 * ylo (65536 * y + 256 * p + q) + k)) * fxdec (ytable (16 * ylo (65536 * y + 256 * r + s) + k)) = ∑ k ∈ range (min (ylen y p q) (ylen y r s)), yV y p q (ye1 y (ycls y p q) k) (ye2 y (ycls y p q) k) * yV y r s (ye1 y (ycls y p q) k) (ye2 y (ycls y p q) k)
    exact rc fun j hj => by rw [ytable_eq Y hy hp hq (by omega), ytable_eq Y hy hr hs (by omega), ← e, yV, yV]
  --> e : ¬ycls y p q = ycls y r s
  --> ⊢ fxdec 0 = ∑ a ∈ range (yn1 y), ∑ k ∈ range (yn2 y), yV y p q a k * yV y r s a k
  · rw [dec_zero]; /-> ⊢ 0 = ∑ a ∈ range (yn1 y), ∑ k ∈ range (yn2 y), yV y p q a k * yV y r s a k -/ exact (rz fun a ha => rz fun k hk => by by_contra h; have := nz ha hk h; omega).symm

theorem ydot2 {p q r s} (hp : p < zm) (hq : q < zm) (hr : r < zm) (hs : s < zm) :
    fxdec (ydot 2 p q r s) = ∑ a ∈ range yv, ∑ k ∈ range zm, fxdec (yT a k q p) * fxdec (yT a k s r) := by
  simp [ydot_eq Y 2 hp.le hq.le hr.le hs.le, Y.2.1, yV, yval, hp.not_ge, hq.not_ge, hr.not_ge, hs.not_ge]
theorem ydot4 {p q r s} (hp : p < zm) (hq : q < zm) (hr : r < zm) (hs : s < zm) :
    fxdec (ydot 4 p q r s) = ∑ a ∈ range yv, ∑ k ∈ range zm, fxdec (yT a p q k) * fxdec (yT a r s k) := …  -- left out, as it's much like another proof

theorem ylin_eq (e p) {q r s} (hq : q < zm) (hr : r < zm) (hs : s < zm) : fxdec (ylin e p q r s) = ∑ a ∈ range yv, fxdec (yld e p a) * fxdec (yT a r s q) := by
  rw [ylin]; split_ifs with h
  --> h : yreal r s = 0  ⊢ fxdec 0 = ∑ a ∈ range yv, fxdec (yld e p a) * fxdec (yT a r s q)
  · simp [yT, yt, h, dec_times]
  --> h : ¬yreal r s = 0
  --> ⊢ fxdec (fxsub (∑ a ∈ range yv, if yld e p a = 0 then 562949953421312 else fxint (yld e p a) (yT a r s q)) (yv * 562949953421312)) = …
  rw [rc (g := fun a => fxint (yld e p a) (yT a r s q)) fun a _ => ite_eq_right_iff.2 fun h => by simp [h, fxint]]
  --> ⊢ fxdec (fxsub (∑ i ∈ range yv, fxint (yld e p i) (yT i r s q)) (yv * 562949953421312)) = …
  refine int_dot (fun a _ => by rw [yld]; split <;> omega) fun a ha => ?_
  --> a : ℕ;  ha : a < yv  ⊢ yT a r s q < 47000000
  obtain ⟨a1, a2⟩ := Y.2.2.1 4 (by norm_num) r (by omega) s (by omega)
  --> a1 : ∀ j < ylen 4 r s, ye1 4 (ycls 4 r s) j < yn1 4 ∧ ye2 4 (ycls 4 r s) j < yn2 4 ∧ yinv 4 (ye1 4 (ycls 4 r s) j) (ye2 4 (ycls 4 r s) j) = j ∧ ytable (16 * ylo (65536 * 4 + 256 * r + s) + j) < 47000000
  --> a2 : ∀ a < yn1 4, ∀ k < yn2 4, yval 4 r s a k < 2 ∨ yvc 4 a k = ycls 4 r s ∧ yinv 4 a k < ylen 4 r s ∧ ye1 4 (ycls 4 r s) (yinv 4 a k) = a ∧ ye2 4 (ycls 4 r s) (yinv 4 a k) = k
  rw [show yT a r s q = yval 4 r s a q by simp [yval, hr.not_ge, hs.not_ge]]
  --> ⊢ yval 4 r s a q < 47000000
  have d := Y.2.1
  --> d : zm < 256 ∧ 0 < yC ∧ yn1 1 = 1 ∧ yn2 1 = pnx ∧ yn1 2 = yv ∧ yn2 2 = zm ∧ yn1 4 = yv ∧ yn2 4 = zm ∧ yn1 5 = yv ∧ yn2 5 = yv
  rcases a2 a (by omega) q (by omega) with h | ⟨-, h1, h2, h3⟩
  --> h : yval 4 r s a q < 2
  · omega
  --> h1 : yinv 4 a q < ylen 4 r s;  h2 : ye1 4 (ycls 4 r s) (yinv 4 a q) = a
  --> h3 : ye2 4 (ycls 4 r s) (yinv 4 a q) = q
  · have := (a1 _ h1).2.2.2
    --> this : ytable (16 * ylo (65536 * 4 + 256 * r + s) + yinv 4 a q) < 47000000
    rwa [ytable_eq Y (by norm_num) hr.le hs.le h1, h2, h3] at this

section
variable {M : ℕ} (X : Modes M) (hM : zm + yv ≤ M)
include hM

theorem av_bound : -(zu * X.AV) - ∑ a ∈ range yv, ∑ k ∈ range zm, 2 * yl 0 a k / yrho a * X.γ (zm + a) k ≤ X.NV (fun a => 1 / yrho a ^ 2) + ylc + X.E1 zm yhT +
    X.E2 zm fun p q r s => yuT * yuT * fxdec (ydot 4 p q r s) - 4 * (yuT * yuT) * fxdec (ydot 2 p s r q) + 2 * (yuT * yuG) * fxdec (ylin 0 p q r s) := by
  have c := Y.2.1.2.1
  --> c : 0 < yC
  refine le_of_eq_of_le ?_ ((rle (n := yv) fun a ha => X.T2bound (m := zm) (by omega) (fun p q r => yuT * fxdec (yT a p q r))
    (fun p _ q _ r hr => by simp only [yT, dec_times, yt_eq ha (Nat.lt_add_right _ hr)]; ring) (yl 0 a) (yl 1 a) ((1 / yrho a) • X.a (zm + a) X.Ψ)).trans_eq ?_)
  --> ⊢ … = ∑ i ∈ range yv, -(2 * (∑ p ∈ range zm, ∑ q ∈ range zm, ∑ r ∈ range zm, yuT * fxdec (yT i p q r) * ⟪(X.a r) ((1 / yrho i) • (X.a (zm + i)) X.Ψ), (X.a q) ((X.a p) X.Ψ)⟫ + ∑ k ∈ range zm, yl 0 i k * ⟪(1 / yrho i) • (X.a (zm + i)) X.Ψ, (X.a k) X.Ψ⟫))
  · rw [Modes.AV, mul_sum, ← sum_neg_distrib, ← sum_sub_distrib]
    --> ⊢ ∑ x ∈ range yv, (-(zu * ∑ p ∈ range zm, ∑ q ∈ range zm, ∑ r ∈ range zm, fxdec (yt (zm + x) r p q) * X.Γ (zm + x) r p q) - ∑ k ∈ range zm, 2 * yl 0 x k / yrho x * X.γ (zm + x) k) = …
    refine rc fun a _ => ?_
    --> a : ℕ;  x✝ : a < yv
    --> ⊢ -(zu * ∑ p ∈ range zm, ∑ q ∈ range zm, ∑ r ∈ range zm, fxdec (yt (zm + a) r p q) * X.Γ (zm + a) r p q) - ∑ k ∈ range zm, 2 * yl 0 a k / yrho a * X.γ (zm + a) k = -(2 * (∑ p ∈ range zm, ∑ q ∈ range zm, ∑ r ∈ range zm, yuT * fxdec (yT a p q r) * ⟪(X.a r) ((1 / yrho a) • (X.a (zm + a)) X.Ψ), (X.a q) ((X.a p) X.Ψ)⟫ + ∑ k ∈ range zm, yl 0 a k * ⟪(1 / yrho a) • (X.a (zm + a)) X.Ψ, (X.a k) X.Ψ⟫))
    rw [mul_add, neg_add']
    --> ⊢ … = -(2 * …) - 2 * …
    refine congrArg₂ _ (congrArg _ ?_) ?_ <;> simp only [mul_sum, map_smul, real_inner_smul_left]
    --> ⊢ ∑ x ∈ range zm, ∑ x_1 ∈ range zm, ∑ i ∈ range zm, zu * (fxdec (yt (zm + a) i x x_1) * X.Γ (zm + a) i x x_1) = ∑ x ∈ range zm, ∑ x_1 ∈ range zm, ∑ i ∈ range zm, 2 * (yuT * fxdec (yT a x x_1 i) * (1 / yrho a * ⟪(X.a i) ((X.a (zm + a)) X.Ψ), (X.a x_1) ((X.a x) X.Ψ)⟫))
    · exact rc fun _ _ => rc fun _ _ => rc fun _ _ => by simp only [yT, dec_times, dec_even, Modes.Γ, yuT, yrho]; push_cast; /-> x✝⁴ : x✝⁵ < zm;  x✝² : x✝³ < zm;  x✝ : x✝¹ < zm  ⊢ zu * (fxdec (yt (zm + a) x✝¹ x✝⁵ x✝³) * ⟪(X.a x✝¹) ((X.a (zm + a)) X.Ψ), (X.a x✝³) ((X.a x✝⁵) X.Ψ)⟫) = 2 * (zu / (2 * yC) * ((↑(ysa a) + 1) * fxdec (yt (zm + a) x✝¹ x✝⁵ x✝³)) * (1 / ((↑(ysa a) + 1) / yC) * ⟪(X.a x✝¹) ((X.a (zm + a)) X.Ψ), (X.a x✝³) ((X.a x✝⁵) X.Ψ)⟫)) -/ field_simp
    --> ⊢ … = ∑ i ∈ range zm, 2 * (yl 0 a i * (1 / yrho a * ⟪(X.a (zm + a)) X.Ψ, (X.a i) X.Ψ⟫))
    · exact rc fun _ _ => by rw [Modes.γ]; /-> x✝ : x✝¹ < zm  ⊢ 2 * yl 0 a x✝¹ / yrho a * ⟪(X.a (zm + a)) X.Ψ, (X.a x✝¹) X.Ψ⟫ = 2 * (yl 0 a x✝¹ * (1 / yrho a * ⟪(X.a (zm + a)) X.Ψ, (X.a x✝¹) X.Ψ⟫)) -/ ring
  rw [sum_add_distrib, sum_add_distrib, sum_add_distrib, ← X.E1_sum, ← X.E2_sum]
  refine congrArg₂ _ (congrArg₂ _ (congrArg₂ _ (rc fun a _ => ?_) rfl) (X.E1_congr fun r hr u hu => ?_)) (X.E2_congr fun p hp q hq r hr s hs => ?_)
  --> a : ℕ;  x✝ : a < yv
  --> ⊢ ⟪(1 / yrho a) • (X.a (zm + a)) X.Ψ, (1 / yrho a) • (X.a (zm + a)) X.Ψ⟫ = (fun a => 1 / yrho a ^ 2) a * X.γ (zm + a) (zm + a)
  · rw [real_inner_smul_left, real_inner_smul_right, Modes.γ]; /-> ⊢ 1 / yrho a * (1 / yrho a * ⟪(X.a (zm + a)) X.Ψ, (X.a (zm + a)) X.Ψ⟫) = (fun a => 1 / yrho a ^ 2) a * ⟪(X.a (zm + a)) X.Ψ, (X.a (zm + a)) X.Ψ⟫ -/ ring
  --> r : ℕ;  hr : r < zm;  u : ℕ;  hu : u < zm
  --> ⊢ ∑ i ∈ range yv, (2 * ∑ q ∈ range zm, ∑ p ∈ range zm, yuT * fxdec (yT i p q r) * (yuT * fxdec (yT i p q u)) + (yl 0 i r * yl 0 i u - yl 1 i r * yl 1 i u) + 4 * ∑ k ∈ range zm, yuT * fxdec (yT i k u r) * yl 1 i k) = yhT r u
  · rw [sum_add_distrib, sum_add_distrib, yhT]
    refine congrArg₂ _ (congrArg₂ _ ?_ rfl) ?_
    --> ⊢ ∑ x ∈ range yv, 2 * ∑ q ∈ range zm, ∑ p ∈ range zm, yuT * fxdec (yT x p q r) * (yuT * fxdec (yT x p q u)) = 2 * (yuT * yuT) * ∑ q ∈ range zm, fxdec (ydot 2 r q u q)
    · rw [rc fun q hq => ydot2 Y hr hq hu hq]; simp only [mul_sum]; /-> ⊢ ∑ x ∈ range yv, ∑ x_1 ∈ range zm, ∑ i ∈ range zm, 2 * (yuT * fxdec (yT x i x_1 r) * (yuT * fxdec (yT x i x_1 u))) = ∑ x ∈ range zm, ∑ x_1 ∈ range yv, ∑ i ∈ range zm, 2 * (yuT * yuT) * (fxdec (yT x_1 i x r) * fxdec (yT x_1 i x u)) -/ sumeq
    --> ⊢ ∑ x ∈ range yv, 4 * ∑ k ∈ range zm, yuT * fxdec (yT x k u r) * yl 1 x k = 4 * (yuT * yuG) * ∑ k ∈ range zm, fxdec (ylin 1 k r k u)
    · rw [rc fun k hk => ylin_eq Y 1 k hr hk hu]; simp only [mul_sum, yl, one_ne_zero, if_false, add_zero]; /-> ⊢ ∑ x ∈ range yv, ∑ i ∈ range zm, 4 * (yuT * fxdec (yT x i u r) * (yuG * fxdec (yld 1 i x))) = ∑ x ∈ range zm, ∑ i ∈ range yv, 4 * (yuT * yuG) * (fxdec (yld 1 x i) * fxdec (yT i x u r)) -/ sumeq
  --> p : ℕ;  hp : p < zm;  q : ℕ;  hq : q < zm;  r : ℕ;  hr : r < zm;  s : ℕ;  hs : s < zm
  --> ⊢ ∑ i ∈ range yv, (∑ k ∈ range zm, yuT * fxdec (yT i p q k) * (yuT * fxdec (yT i r s k)) - 4 * ∑ k ∈ range zm, yuT * fxdec (yT i k s p) * (yuT * fxdec (yT i k q r)) + 2 * (yuT * fxdec (yT i r s q) * (yl 0 i p - yl 1 i p))) = …
  · rw [sum_add_distrib, sum_sub_distrib, ydot4 Y hp hq hr hs, ydot2 Y hp hs hr hq, ylin_eq Y 0 p hq hr hs]
    refine congrArg₂ _ (congrArg₂ _ ?_ ?_) ?_ <;> simp only [mul_sum, yl, one_ne_zero, if_false, if_true] <;> sumeq

theorem vv_bound : -(zu / 2 * X.VV) ≤ X.NV yev + X.E2 zm (fun p q r s => yuT * yuT * fxdec (ydot 5 p q r s)) + yvs * X.NV yw := by
  have c := Y.2.1.2.1
  --> c : 0 < yC
  have v := Y.2.2.2.1
  --> v : ∀ a < yv, 0 < yev a ∧ 0 < yw a ∧ ∀ b < yv, 1 / (2 * (yev a + yev b)) ≤ ((↑(ysab a b) + 1) / yC) ^ 2
  refine le_of_eq_of_le ?_ ((X.VVbound hM (fun a b p q => zu / 2 * fxdec (yt (zm + a) (zm + b) p q))
    (fun a ha b hb p _ q _ => by simp only [yt_eq ha (Nat.add_lt_add_left hb _), yt_eq hb (Nat.add_lt_add_left ha _)]; /-> a : ℕ;  ha : a < yv;  b : ℕ;  hb : b < yv;  p : ℕ;  x✝¹ : p < zm;  q : ℕ;  x✝ : q < zm  ⊢ zu / 2 * (fxdec (yg (zm + b) (zm + a) p q) - fxdec (yg (zm + a) (zm + b) p q) - (fxdec (yg (zm + b) (zm + a) q p) - fxdec (yg (zm + a) (zm + b) q p))) = -(zu / 2 * (fxdec (yg (zm + a) (zm + b) p q) - fxdec (yg (zm + b) (zm + a) p q) - (fxdec (yg (zm + a) (zm + b) q p) - fxdec (yg (zm + b) (zm + a) q p)))) -/ ring)
    (fun a ha => (v a ha).1) (fun a ha => (v a ha).2.1) fun a ha => (v a ha).2.2).trans_eq ?_)
  --> ⊢ -(zu / 2 * X.VV) = -∑ a ∈ range yv, ∑ b ∈ range yv, ∑ p ∈ range zm, ∑ q ∈ range zm, zu / 2 * fxdec (yt (zm + a) (zm + b) p q) * X.Γ (zm + a) (zm + b) p q
  · simp only [Modes.VV, mul_sum, mul_assoc]
  refine congrArg₂ _ (congrArg₂ _ rfl (X.E2_congr fun p hp q hq r hr s hs => ?_)) (congrArg₂ _ (rc fun a _ => rc fun b _ => congrArg _ ?_) rfl)
  --> p : ℕ;  hp : p < zm;  q : ℕ;  hq : q < zm;  r : ℕ;  hr : r < zm;  s : ℕ;  hs : s < zm
  --> ⊢ ∑ a ∈ range yv, ∑ b ∈ range yv, ((↑(ysab a b) + 1) / yC) ^ 2 * (zu / 2 * fxdec (yt (zm + a) (zm + b) p q) * (zu / 2 * fxdec (yt (zm + a) (zm + b) r s))) = yuT * yuT * fxdec (ydot 5 p q r s)
  · have e {p q : ℕ} (hp : p < zm) (hq : q < zm) (a b : ℕ) : yV 5 p q a b = (ysab a b + 1) * fxdec (yt (zm + a) (zm + b) p q) := by
      simp [yV, yval, hp.not_ge, hq.not_ge, dec_times, dec_even]
    simp only [ydot_eq Y 5 hp.le hq.le hr.le hs.le, Y.2.1, e hp hq, e hr hs, mul_sum, yuT]
    --> ⊢ … = ∑ x ∈ range yv, ∑ i ∈ range yv, zu / (2 * yC) * (zu / (2 * yC)) * ((↑(ysab x i) + 1) * fxdec (yt (zm + x) (zm + i) p q) * ((↑(ysab x i) + 1) * fxdec (yt (zm + x) (zm + i) r s)))
    exact rc fun _ _ => rc fun _ _ => by field_simp
  --> a : ℕ;  x✝¹ : a < yv;  b : ℕ;  x✝ : b < yv
  --> ⊢ ∑ p ∈ range zm, ∑ q ∈ range zm, (zu / 2 * fxdec (yt (zm + a) (zm + b) p q)) ^ 2 = (zu / 2) ^ 2 * ↑(∑ p ∈ range zm, ∑ q ∈ range zm, ysq (yt (zm + a) (zm + b) p q))
  · have e (x : ℕ) : (ysq x : ℝ) = fxdec x ^ 2 := by rw [← sq_abs, abs_dec, ysq, Nat.cast_mul, sq]
    simp only [Nat.cast_sum, e, mul_sum, mul_pow]

theorem hole_bound : -(2 * (zu * X.HH)) ≤ yhc + yhs * X.NV yw - ∑ p ∈ range zm, (∑ r ∈ range zm, (yd p r + yd r p)) * X.γ p p +
    ∑ p ∈ range zm, ∑ q ∈ range zm, yd p q * X.Γ p q p q := by
  have h := rle (n := zm) fun p hp => rle (n := zm) fun q hq => show -(2 * (zu * ∑ a ∈ range yv, ∑ r ∈ range (zm + yv), fxdec (yhh (zm + a) r p q) * X.Γ (zm + a) r p q)) ≤
      (yd p q + yhole 0 p q) + yhole 1 p q * X.NV yw - (yd p q * X.γ p p + yd p q * X.γ q q) + yd p q * X.Γ p q p q by
    by_cases h : yhd p q = 0
    --> h : yhd p q = 0
    · simp [yhh, yd, yhole, h]
    --> h : ¬yhd p q = 0
    have ne : p ≠ q := fun e => h (if_pos e)
    have := X.holeBound hM hp hq (yhr p q) (fun a _ => by simp [yhr, yhh]) (d := yd p q) (by rw [yd]; positivity) fun a ha => (Y.2.2.2.1 a ha).2.1
    --> this : -(2 * ∑ a ∈ range yv, ∑ r ∈ range (zm + yv), yhr p q a r * X.Γ (zm + a) r p q) ≤ yd p q * (1 - dl p q - X.γ q q - X.γ p p + 2 * dl p q * X.γ p q + X.Γ p q p q) + (∑ a ∈ range yv, ∑ r ∈ range (zm + yv), yhr p q a r * (yhr p q a r - if r < zm then 0 else yhr p q (r - zm) (zm + a)) + (∑ a ∈ range yv, (∑ r ∈ range (zm + yv), yhr p q a r ^ 2) / yw a) * ∑ a ∈ range yv, yw a * X.γ (zm + a) (zm + a)) / yd p q
    refine le_of_eq_of_le ?_ (this.trans_eq ?_)
    --> ⊢ … = -(2 * ∑ a ∈ range yv, ∑ r ∈ range (zm + yv), yhr p q a r * X.Γ (zm + a) r p q)
    · simp only [yhr, mul_assoc, ← mul_sum]
    --> ⊢ yd p q * (1 - dl p q - X.γ q q - X.γ p p + 2 * dl p q * X.γ p q + X.Γ p q p q) + (∑ a ∈ range yv, ∑ r ∈ range (zm + yv), yhr p q a r * (yhr p q a r - if r < zm then 0 else yhr p q (r - zm) (zm + a)) + (∑ a ∈ range yv, (∑ r ∈ range (zm + yv), yhr p q a r ^ 2) / yw a) * ∑ a ∈ range yv, yw a * X.γ (zm + a) (zm + a)) / yd p q = …
    · simp only [yhole, if_neg h, if_true, one_ne_zero, if_false, dl, if_neg ne, Modes.NV]; /-> ⊢ yd p q * (1 - 0 - X.γ q q - X.γ p p + 2 * 0 * X.γ p q + X.Γ p q p q) + … = yd p q + (∑ a ∈ range yv, ∑ r ∈ range (zm + yv), yhr p q a r * (yhr p q a r - if r < zm then 0 else yhr p q (r - zm) (zm + a))) / yd p q + (∑ a ∈ range yv, (∑ r ∈ range (zm + yv), yhr p q a r ^ 2) / yw a) / yd p q * ∑ a ∈ range yv, yw a * X.γ (zm + a) (zm + a) - … + yd p q * X.Γ p q p q -/ ring
  --> h : ∑ i ∈ range zm, ∑ i_1 ∈ range zm, -(2 * (zu * ∑ a ∈ range yv, ∑ r ∈ range (zm + yv), fxdec (yhh (zm + a) r i i_1) * X.Γ (zm + a) r i i_1)) ≤ ∑ i ∈ range zm, ∑ i_1 ∈ range zm, (yd i i_1 + yhole 0 i i_1 + yhole 1 i i_1 * X.NV yw - (yd i i_1 * X.γ i i + yd i i_1 * X.γ i_1 i_1) + yd i i_1 * X.Γ i i_1 i i_1)
  simp only [sum_add_distrib, sum_sub_distrib, sum_neg_distrib, ← mul_sum, ← sum_mul _ _ (X.NV yw)] at h
  --> h : -(2 * (zu * ∑ i ∈ range zm, ∑ i_1 ∈ range zm, …)) ≤ ∑ x ∈ range zm, ∑ x_1 ∈ range zm, yd x x_1 + ∑ x ∈ range zm, ∑ x_1 ∈ range zm, yhole 0 x x_1 + (∑ i ∈ range zm, ∑ i_1 ∈ range zm, yhole 1 i i_1) * X.NV yw - (∑ x ∈ range zm, ∑ x_1 ∈ range zm, yd x x_1 * X.γ x x + ∑ x ∈ range zm, ∑ x_1 ∈ range zm, yd x x_1 * X.γ x_1 x_1) + ∑ x ∈ range zm, ∑ x_1 ∈ range zm, yd x x_1 * X.Γ x x_1 x x_1
  rw [sum_comm (f := fun p q => yd p q * X.γ q q)] at h
  --> h : … ≤ … - (… + ∑ y ∈ range zm, ∑ x ∈ range zm, yd x y * X.γ y y) + …
  simpa only [Modes.HH, yhc, yhs, sum_add_distrib, add_mul, sum_mul _ _ (X.γ _ _)] using h
end

theorem tail_bound (B : Base) (S : St) (hθ : 0 < otheta) {K : ℕ → ℝ} (hK : ∀ s, S.L1 s (fun u => otheta * kin (u - proj u) (u - proj u)) (K s)) :
    -(2 * ecgTerm S) ≤ K 0 + K 1 + (B.modes S).E2 zm yEW + 11 * ypen 0 + 5 * ypen 1 - ∑ p ∈ range zm, (if p < 22 then ypen (p % 2) else 0) * (B.modes S).γ p p := by
  obtain ⟨-, -, -, -, y1, y2, y3, y4, -⟩ := Y
  --> y1 : ∀ j < ynh, yhp j < zm ∧ yhq j < zm ∧ yhi (yhp j) (yhq j) = j ∧ yhp j % 2 = 0 ∧ yhq j % 2 = 1
  --> y2 : ∀ p < zm, ∀ q < zm, ynh ≤ yhi p q ∨ yhp (yhi p q) = p ∧ yhq (yhi p q) = q
  --> y3 : ∀ p < lnA, ∀ q < lnA, ∀ m < ene, yhi (2 * p) (2 * q + 1) < ynh ∨ zka p q m = 0
  --> y4 : ∀ s < 2, (psd ynh fun i j => (if i = j then ydd s i else 0) - yE s i j) ∧ ∀ i < ynh, 0 ≤ ydd s i ∧ ∀ j < ynh, ypp (yhp i) (yhq i) = ypp (yhp j) (yhq j) ∨ yE s i j = 0
  have m : zm = 2 * lnA := rfl
  have n1 := nO_le B.F
  --> n1 : 11 ≤ lnA
  have n2 := nA_le B.F
  --> n2 : lnA ≤ lbn
  have Xa {s} (hs : s < 2) (p : ℕ) : (B.modes S).a (2 * p + s) = an s (phi p) := S.modes_a _ hs p
  have XΨ : (B.modes S).Ψ = S.Ψ := rfl
  have Xt : (B.modes S).tot = tot := rfl
  generalize B.modes S = X at *
  --> X : Modes (2 * lbn);  Xa : ∀ {s : ℕ}, s < 2 → ∀ (p : ℕ), X.a (2 * p + s) = (an s) (phi p)
  --> XΨ : X.Ψ = S.Ψ;  Xt : X.tot = tot
  --> ⊢ -(2 * ecgTerm S) ≤ K 0 + K 1 + X.E2 zm yEW + 11 * ypen 0 + 5 * ypen 1 - ∑ p ∈ range zm, … * X.γ p p
  let x (j : ℕ) := X.a (yhq j) (X.a (yhp j) X.Ψ)
  have h := ecg_bound B.G B.H B.F B.E S (fun u p => ip (dual p) u) hθ hK zka _ fun _ => rfl
  have Φ {k} (hk : k < ene) : ∑ p ∈ range lnA, ∑ q ∈ range lnA, zka p q k • an 1 (phi q) (an 0 (phi p) S.Ψ) = ∑ j ∈ range ynh, zka (yhp j / 2) (yhq j / 2) k • x j := by
    have e {j} (hj : j < ynh) : 2 * (yhp j / 2) = yhp j ∧ 2 * (yhq j / 2) + 1 = yhq j := by have := y1 j hj; /-> this : yhp j < zm ∧ yhq j < zm ∧ yhi (yhp j) (yhq j) = j ∧ yhp j % 2 = 0 ∧ yhq j % 2 = 1 -/ omega
    rw [sum_list2 (n := ynh) (yhp · / 2) (yhq · / 2) (fun p q => yhi (2 * p) (2 * q + 1)) (fun j hj => by simp only [e hj]; have := y1 j hj; /-> j : ℕ;  hj : j < ynh;  this : yhp j < zm ∧ yhq j < zm ∧ yhi (yhp j) (yhq j) = j ∧ yhp j % 2 = 0 ∧ yhq j % 2 = 1  ⊢ yhp j / 2 < lnA ∧ yhq j / 2 < lnA ∧ yhi (yhp j) (yhq j) = j -/ omega)
      fun p hp q hq ne => ?_]
    --> ⊢ ∑ k_1 ∈ range ynh, zka (yhp k_1 / 2) (yhq k_1 / 2) k • ((an 1) (phi (yhq k_1 / 2))) (((an 0) (phi (yhp k_1 / 2))) S.Ψ) = …
    · exact rc fun j hj => by rw [← Xa one_lt_two, ← Xa two_pos, add_zero, (e hj).1, (e hj).2, ← XΨ]
    --> p : ℕ;  hp : p < lnA;  q : ℕ;  hq : q < lnA
    --> ne : zka p q k • ((an 1) (phi q)) (((an 0) (phi p)) S.Ψ) ≠ 0
    --> ⊢ yhi (2 * p) (2 * q + 1) < ynh ∧ yhp (yhi (2 * p) (2 * q + 1)) / 2 = p ∧ yhq (yhi (2 * p) (2 * q + 1)) / 2 = q
    have a := (y3 p hp q hq k hk).resolve_right (left_ne_zero_of_smul ne)
    --> a : yhi (2 * p) (2 * q + 1) < ynh
    have b := y2 (2 * p) (by omega) (2 * q + 1) (by omega)
    --> b : ynh ≤ yhi (2 * p) (2 * q + 1) ∨ yhp (yhi (2 * p) (2 * q + 1)) = 2 * p ∧ yhq (yhi (2 * p) (2 * q + 1)) = 2 * q + 1
    omega
  rw [rc (f := fun m => ∑ k ∈ range ene, (_ + _)) fun m hm => rc fun k hk => by rw [Φ hm, Φ hk]] at h
  have side {s t} (e : s + t = 1) : ∑ m ∈ range ene, ∑ k ∈ range ene, nform phi 11 (eomega s) t (∑ j ∈ range ynh, zka (yhp j / 2) (yhq j / 2) m • x j)
      (∑ j ∈ range ynh, zka (yhp j / 2) (yhq j / 2) k • x j) / (2 * Real.pi * otheta) * eCost s m k ≤
      (1 + (cnt t - 1) * eomega s) * ∑ i ∈ range ynh, ∑ j ∈ range ynh, yE s i j * ⟪x i, x j⟫ + ypen t * ⟪X.Ψ, X.out t 22 X.Ψ⟫ := by
    let N := symLin (nform phi 11 (eomega s) t) (nform_sym _ _ _ _) (by intros; simp only [nform]; inexp; simp only [sum_add_distrib]; ring)
      (by intros; simp only [nform]; inexp; simp only [← mul_sum, smul_eq_mul]; /-> c✝ : ℝ;  u✝ v✝ : Fock  ⊢ c✝ * ⟪u✝, v✝⟫ + c✝ * ⟪u✝, (tot t) v✝⟫ - (1 - eomega s) * (c✝ * ∑ i ∈ range 11, ⟪((an t) (phi i)) u✝, ((an t) (phi i)) v✝⟫) = c✝ * (⟪u✝, v✝⟫ + ⟪u✝, (tot t) v✝⟫ - (1 - eomega s) * ∑ i ∈ range 11, ⟪((an t) (phi i)) u✝, ((an t) (phi i)) v✝⟫) -/ ring)
    have n (y : Fock) {j} (hj : j < ynh) : N y (x j) = (1 + (cnt t - 1) * eomega s) * ⟪y, x j⟫ + (1 - eomega s) * ⟪y, X.out t 22 (x j)⟫ := by
      have : X.tot t (x j) = (cnt t - 1) • x j := by
        simp only [x, X.tot_a, X.tot_Ψ, map_smul, ← sub_smul, (y1 j hj).2.2.2]
        --> ⊢ (cnt t - dl 0 t - dl 1 t) • (X.a (yhq j)) ((X.a (yhp j)) X.Ψ) = (cnt t - 1) • (X.a (yhq j)) ((X.a (yhp j)) X.Ψ)
        congr 1; obtain rfl | rfl : t = 0 ∨ t = 1 := by omega
        --> ⊢ cnt 0 - dl 0 0 - dl 1 0 = cnt 0 - 1
        all_goals simp [dl]
      rw [X.out_eq, show 22 = 2 * 11 from rfl, sum_spin (by omega)]
      --> ⊢ (N y) (x j) = … + (1 - eomega s) * (⟪y, (X.tot t) (x j)⟫ - ∑ p ∈ range 11, ⟪(X.a (2 * p + t)) y, (X.a (2 * p + t)) (x j)⟫)
      change nform .. = _
      --> ⊢ nform phi 11 (eomega s) t y (x j) = …
      simp only [nform, ← Xt, this, Xa (show t < 2 by omega), real_inner_smul_right]; /-> ⊢ ⟪y, x j⟫ + (cnt t - 1) * ⟪y, x j⟫ - (1 - eomega s) * ∑ p ∈ range 11, ⟪((an t) (phi p)) y, ((an t) (phi p)) (x j)⟫ = … + (1 - eomega s) * ((cnt t - 1) * ⟪y, x j⟫ - ∑ x_1 ∈ range 11, ⟪((an t) (phi x_1)) y, ((an t) (phi x_1)) (x j)⟫) -/ ring
    have hx (j : ℕ) (hj : j < ynh) (t : ℕ) : ⟪x j, X.out t 22 (x j)⟫ ≤ ⟪X.Ψ, X.out t 22 X.Ψ⟫ := by
      have := y1 j hj
      --> this : yhp j < zm ∧ yhq j < zm ∧ yhi (yhp j) (yhq j) = j ∧ yhp j % 2 = 0 ∧ yhq j % 2 = 1
      exact (X.out_a_le (by omega) (by omega) _ _).trans (X.out_a_le (by omega) (by omega) _ _)
    obtain ⟨p1, p2⟩ := y4 s (by omega)
    --> p1 : psd ynh fun i j => (if i = j then ydd s i else 0) - yE s i j
    --> p2 : ∀ i < ynh, 0 ≤ ydd s i ∧ ∀ j < ynh, ypp (yhp i) (yhq i) = ypp (yhp j) (yhq j) ∨ yE s i j = 0
    have a := X.out_psd (m := 22) (by omega) t p1 x
    --> a : 0 ≤ ∑ i ∈ range ynh, ∑ j ∈ range ynh, ((if i = j then ydd s i else 0) - yE s i j) * ⟪x i, (X.out t 22) (x j)⟫
    have b := rle (n := ynh) fun j hj => mul_le_mul_of_nonneg_left (hx j hj t) (p2 j hj).1
    --> b : ∑ i ∈ range ynh, ydd s i * ⟪x i, (X.out t 22) (x i)⟫ ≤ ∑ i ∈ range ynh, ydd s i * ⟪X.Ψ, (X.out t 22) X.Ψ⟫
    simp +contextual only [sub_mul, sum_sub_distrib, ite_mul, zero_mul, sum_ite_eq, if_true] at a
    --> a : 0 ≤ ∑ x_1 ∈ range ynh, ydd s x_1 * ⟪x x_1, (X.out t 22) (x x_1)⟫ - ∑ x_1 ∈ range ynh, ∑ x_2 ∈ range ynh, yE s x_1 x_2 * ⟪x x_1, (X.out t 22) (x x_2)⟫
    rw [← sum_mul] at b
    --> b : ∑ i ∈ range ynh, ydd s i * ⟪x i, (X.out t 22) (x i)⟫ ≤ (∑ i ∈ range ynh, ydd s i) * ⟪X.Ψ, (X.out t 22) X.Ψ⟫
    have c := mul_le_mul_of_nonneg_left ((sub_nonneg.1 a).trans b) (sub_nonneg.2 (eomega_mem B.G B.H B.F B.E s).2)
    --> c : (1 - eomega s) * ∑ x_1 ∈ range ynh, ∑ x_2 ∈ range ynh, yE s x_1 x_2 * ⟪x x_1, (X.out t 22) (x x_2)⟫ ≤ (1 - eomega s) * ((∑ i ∈ range ynh, ydd s i) * ⟪X.Ψ, (X.out t 22) X.Ψ⟫)
    rw [ypen, show 1 - t = s by omega, mul_assoc (1 - eomega s)]
    --> ⊢ … ≤ … + (1 - eomega s) * ((∑ j ∈ range ynh, ydd s j) * ⟪X.Ψ, (X.out t 22) X.Ψ⟫)
    refine le_of_eq_of_le ?_ (add_le_add le_rfl c)
    --> ⊢ … = … + (1 - eomega s) * ∑ x_1 ∈ range ynh, ∑ x_2 ∈ range ynh, yE s x_1 x_2 * ⟪x x_1, (X.out t 22) (x x_2)⟫
    trans ∑ i ∈ range ynh, ∑ j ∈ range ynh, yE s i j * N (x i) (x j)
    --> ⊢ … = ∑ i ∈ range ynh, ∑ j ∈ range ynh, yE s i j * (N (x i)) (x j)
    · simp only [show ∀ u v, nform phi 11 (eomega s) t u v = N u v from fun _ _ => rfl, bil_sum, yE, yEhalf, mul_sum, sum_div, sum_mul]; sumeq
    --> ⊢ ∑ i ∈ range ynh, ∑ j ∈ range ynh, yE s i j * (N (x i)) (x j) = …
    · simp only [mul_sum, ← sum_add_distrib]; /-> ⊢ … = ∑ x_1 ∈ range ynh, ∑ x_2 ∈ range ynh, ((1 + (cnt t - 1) * eomega s) * (yE s x_1 x_2 * ⟪x x_1, x x_2⟫) + (1 - eomega s) * (yE s x_1 x_2 * ⟪x x_1, (X.out t 22) (x x_2)⟫)) -/ exact rc fun i _ => rc fun j hj => by rw [n _ hj]; /-> i : ℕ;  x✝ : i < ynh;  j : ℕ;  hj : j < ynh  ⊢ yE s i j * ((1 + (cnt t - 1) * eomega s) * ⟪x i, x j⟫ + (1 - eomega s) * ⟪x i, (X.out t 22) (x j)⟫) = (1 + (cnt t - 1) * eomega s) * (yE s i j * ⟪x i, x j⟫) + (1 - eomega s) * (yE s i j * ⟪x i, (X.out t 22) (x j)⟫) -/ ring
  have lst (f : ℕ → ℕ → ℕ → ℝ) : ∑ p ∈ range zm, ∑ q ∈ range zm, (if yhi p q < ynh then f (yhi p q) p q else 0) = ∑ j ∈ range ynh, f j (yhp j) (yhq j) := by
    rw [sum_list2 (n := ynh) yhp yhq yhi (fun j hj => by have := y1 j hj; omega) fun p hp q hq ne => by
      --> p : ℕ;  hp : p < zm;  q : ℕ;  hq : q < zm;  ne : (if yhi p q < ynh then f (yhi p q) p q else 0) ≠ 0
      --> ⊢ yhi p q < ynh ∧ yhp (yhi p q) = p ∧ yhq (yhi p q) = q
      have := (ite_ne_right_iff.1 ne).1; have := y2 p hp q hq; /-> this✝ : yhi p q < ynh;  this : ynh ≤ yhi p q ∨ yhp (yhi p q) = p ∧ yhq (yhi p q) = q -/ omega]
    --> ⊢ (∑ k ∈ range ynh, if yhi (yhp k) (yhq k) < ynh then f (yhi (yhp k) (yhq k)) (yhp k) (yhq k) else 0) = …
    exact rc fun j hj => by rw [(y1 j hj).2.2.1, if_pos hj]
  have W : X.E2 zm yEW = ∑ i ∈ range ynh, ∑ j ∈ range ynh, ((1 + 4 * eomega 0) * yE 0 i j + (1 + 10 * eomega 1) * yE 1 i j) * ⟪x i, x j⟫ := by
    refine Eq.trans (rc fun p _ => rc fun q _ => ?_) (lst fun i p q => ∑ j ∈ range ynh, ((1 + 4 * eomega 0) * yE 0 i j + (1 + 10 * eomega 1) * yE 1 i j) * X.Γ p q (yhp j) (yhq j))
    --> p : ℕ;  x✝¹ : p < zm;  q : ℕ;  x✝ : q < zm
    --> ⊢ ∑ r ∈ range zm, ∑ s ∈ range zm, yEW p q r s * X.Γ p q r s = if yhi p q < ynh then ∑ j ∈ range ynh, ((1 + 4 * eomega 0) * yE 0 (yhi p q) j + (1 + 10 * eomega 1) * yE 1 (yhi p q) j) * X.Γ p q (yhp j) (yhq j) else 0
    split_ifs with h
    --> h : yhi p q < ynh
    --> ⊢ ∑ r ∈ range zm, ∑ s ∈ range zm, yEW p q r s * X.Γ p q r s = ∑ j ∈ range ynh, ((1 + 4 * eomega 0) * yE 0 (yhi p q) j + (1 + 10 * eomega 1) * yE 1 (yhi p q) j) * X.Γ p q (yhp j) (yhq j)
    · simp only [yEW, if_pos h, ite_mul, zero_mul]
      --> ⊢ (∑ x ∈ range zm, ∑ x_1 ∈ range zm, if yhi x x_1 < ynh then ((1 + 4 * eomega 0) * yE 0 (yhi p q) (yhi x x_1) + (1 + 10 * eomega 1) * yE 1 (yhi p q) (yhi x x_1)) * X.Γ p q x x_1 else 0) = …
      exact lst fun j r s => ((1 + 4 * eomega 0) * yE 0 (yhi p q) j + (1 + 10 * eomega 1) * yE 1 (yhi p q) j) * X.Γ p q r s
    --> h : ¬yhi p q < ynh  ⊢ ∑ r ∈ range zm, ∑ s ∈ range zm, yEW p q r s * X.Γ p q r s = 0
    · simp [yEW, h]
  have O : ∑ p ∈ range zm, (if p < 22 then ypen (p % 2) else 0) * X.γ p p =
      ypen 0 * ∑ r ∈ range 22, dl (r % 2) 0 * X.γ r r + ypen 1 * ∑ r ∈ range 22, dl (r % 2) 1 * X.γ r r := by
    rw [sum_prefix 22 (by omega) fun p _ h => by simp [h.not_gt], mul_sum, mul_sum, ← sum_add_distrib]
    --> ⊢ ∑ k ∈ range 22, (if k < 22 then ypen (k % 2) else 0) * X.γ k k = ∑ x ∈ range 22, (ypen 0 * (dl (x % 2) 0 * X.γ x x) + ypen 1 * (dl (x % 2) 1 * X.γ x x))
    exact rc fun p hp => by rcases Nat.mod_two_eq_zero_or_one p with h | h <;> simp [hp, h, dl]
  have s0 := side (s := 0) (t := 1) rfl
  --> s0 : ∑ m ∈ range ene, ∑ k ∈ range ene, nform phi 11 (eomega 0) 1 (∑ j ∈ range ynh, zka (yhp j / 2) (yhq j / 2) m • x j) (∑ j ∈ range ynh, zka (yhp j / 2) (yhq j / 2) k • x j) / (2 * Real.pi * otheta) * eCost 0 m k ≤ (1 + (cnt 1 - 1) * eomega 0) * ∑ i ∈ range ynh, ∑ j ∈ range ynh, yE 0 i j * ⟪x i, x j⟫ + ypen 1 * ⟪X.Ψ, (X.out 1 22) X.Ψ⟫
  have s1 := side (s := 1) (t := 0) rfl
  --> s1 : ∑ m ∈ range ene, ∑ k ∈ range ene, nform phi 11 (eomega 1) 0 (∑ j ∈ range ynh, zka (yhp j / 2) (yhq j / 2) m • x j) (∑ j ∈ range ynh, zka (yhp j / 2) (yhq j / 2) k • x j) / (2 * Real.pi * otheta) * eCost 1 m k ≤ (1 + (cnt 0 - 1) * eomega 1) * ∑ i ∈ range ynh, ∑ j ∈ range ynh, yE 1 i j * ⟪x i, x j⟫ + ypen 0 * ⟪X.Ψ, (X.out 0 22) X.Ψ⟫
  simp only [X.out_Ψ, show cnt 0 = 11 by norm_num [cnt, spinCount], show cnt 1 = 5 by norm_num [cnt, spinCount]] at s0 s1
  --> s0 : … ≤ (1 + (5 - 1) * eomega 0) * … + ypen 1 * (5 - ∑ r ∈ range 22, dl (r % 2) 1 * X.γ r r)
  --> s1 : … ≤ (1 + (11 - 1) * eomega 1) * … + ypen 0 * (11 - ∑ r ∈ range 22, dl (r % 2) 0 * X.γ r r)
  simp only [add_mul _ _ ⟪_, _⟫, sum_add_distrib, mul_assoc _ _ ⟪_, _⟫, ← mul_sum] at W
  --> W : X.E2 zm yEW = (1 + 4 * eomega 0) * ∑ i ∈ range ynh, ∑ i_1 ∈ range ynh, yE 0 i i_1 * ⟪x i, x i_1⟫ + (1 + 10 * eomega 1) * ∑ i ∈ range ynh, ∑ i_1 ∈ range ynh, yE 1 i i_1 * ⟪x i, x i_1⟫
  simp only [sum_add_distrib] at h
  rw [ecgTerm]; /-> ⊢ -(2 * ∑ m ∈ range ene, ∑ p ∈ range lnA, ∑ q ∈ range lnA, zka p q m * (S.R2 0 1 ((tens (phi p)) (phi q))) (eperp m)) ≤ … -/ linarith only [h, s0, s1, W, O]

end LB
end
end

-- Module Lower
def Lower.Facts : Prop :=
  ((∀ «i» : ℕ, «i» < (5 : ℕ) → (Numerics.psd Numerics.«zm» fun «p» «q» : ℕ => (Numerics.«fY» «i» «p» «q»))) ∧ (∀ «b» : ℕ, «b» < (2 : ℕ) → ((0 : ℝ) ≤ (Numerics.«fnu» «b»)))) ∧
  (∀ «c» : ℕ, «c» < (12 : ℕ) → (∀ «i» : ℕ, «i» < (Numerics.«fsize» «c») → (((Numerics.«fP» «c» … (the rest restates the numerics in Lean)
section
/-! The many-body part of the lower bound. -/
noncomputable section
set_option maxHeartbeats 400000
namespace LB
open Finset QM Numerics MeasureTheory
open scoped RealInnerProductSpace

theorem ph_pp {p q r s} (h : yph p s = yph r q) : ypp p q = ypp r s := by
  have a := lcl_lt (p / 2) (s / 2)
  --> a : lcl (p / 2) (s / 2) < 4
  have b := lcl_lt (r / 2) (q / 2)
  --> b : lcl (r / 2) (q / 2) < 4
  unfold yph at h
  --> h : 4 * (p % 2 + 1 - s % 2) + lcl (p / 2) (s / 2) = 4 * (r % 2 + 1 - q % 2) + lcl (r / 2) (q / 2)
  rw [ypp, ypp, lcl_sym (r / 2), lcl_swap (p := p / 2) (q := s / 2) (r := q / 2) (s := r / 2) (by rw [lcl_sym (q / 2)]; omega)]; /-> ⊢ 4 * (p % 2 + q % 2) + lcl (p / 2) (q / 2) = 4 * (r % 2 + s % 2) + lcl (p / 2) (q / 2) -/ omega
theorem ph_four {p r} (h : yph p r = 4) (q) : ypp p q = ypp r q :=
  (ph_pp (h.trans (by unfold yph lcl fxxor; omega))).trans (ypp_sym q r)
theorem sym_sum {n : ℕ} {f g : ℕ → ℕ → ℝ} (h : ∀ i < n, ∀ j < n, f i j + f j i = g i j + g j i) :
    ∑ i ∈ range n, ∑ j ∈ range n, f i j = ∑ i ∈ range n, ∑ j ∈ range n, g i j := …  -- left out, as it's much like another proof
theorem cnt0 : cnt 0 = 11 := by norm_num [cnt, spinCount]
theorem cnt1 : cnt 1 = 5 := by norm_num [cnt, spinCount]

variable (Y : Sos.Facts) (L : Lower.Facts)
include Y L

theorem off_block {p q r s} (hp : p < zm) (hq : q < zm) (hr : r < zm) (hs : s < zm) (ne : ypp p q ≠ ypp r s) : fA p q r s + fB p q r s = 0 := by
  have ph := mt ph_pp ne
  --> ph : ¬yph p s = yph r q
  have a : fA p q r s = 0 := by simp [fA, ydot, ycls, ne, ph, dec_minus, dec_plus, dec_times]
  have b : zM p q r s = 0 := if_neg (by unfold ypp at ne; /-> ne : 4 * (p % 2 + q % 2) + lcl (p / 2) (q / 2) ≠ 4 * (r % 2 + s % 2) + lcl (r / 2) (s / 2)  ⊢ ¬(r % 2 = p % 2 ∧ s % 2 = q % 2 ∧ lcl (r / 2) (s / 2) = lcl (p / 2) (q / 2)) -/ omega)
  have c : fxdec (ylin 0 p q r s) = 0 := (ylin_eq Y 0 p hq hr hs).trans (rz fun a _ => by
    --> a : ℕ;  x✝ : a < yv  ⊢ fxdec (yld 0 p a) * fxdec (yT a r s q) = 0
    rw [yld]; split_ifs with h
    --> h : yph p (zm + a) = 4  ⊢ fxdec (yld0 0 p a % 47000000) * fxdec (yT a r s q) = 0
    · simp [yT, yt, ← ph_four h q, ne, dec_times]
    --> h : ¬yph p (zm + a) = 4  ⊢ fxdec 0 * fxdec (yT a r s q) = 0
    · simp)
  have d : yEW p q r s = 0 := by
    obtain ⟨-, -, -, -, -, y2, -, y4, -⟩ := Y
    --> y2 : ∀ p < zm, ∀ q < zm, ynh ≤ yhi p q ∨ yhp (yhi p q) = p ∧ yhq (yhi p q) = q
    --> y4 : ∀ s < 2, (psd ynh fun i j => (if i = j then ydd s i else 0) - yE s i j) ∧ ∀ i < ynh, 0 ≤ ydd s i ∧ ∀ j < ynh, ypp (yhp i) (yhq i) = ypp (yhp j) (yhq j) ∨ yE s i j = 0
    rw [yEW]; split_ifs with h g <;> try rfl
    --> h : yhi p q < ynh;  g : yhi r s < ynh
    --> ⊢ (1 + 4 * eomega 0) * yE 0 (yhi p q) (yhi r s) + (1 + 10 * eomega 1) * yE 1 (yhi p q) (yhi r s) = 0
    have z (t : ℕ) (ht : t < 2) := (((y4 t ht).2 _ h).2 _ g).resolve_left (by
      --> t : ℕ;  ht : t < 2  ⊢ ¬ypp (yhp (yhi p q)) (yhq (yhi p q)) = ypp (yhp (yhi r s)) (yhq (yhi r s))
      simpa only [(y2 p hp q hq).resolve_left h.not_ge, (y2 r hr s hs).resolve_left g.not_ge] using ne)
    --> z : ∀ t < 2, yE t (yhi p q) (yhi r s) = 0
    simp [z]
  have e : fD p q r s = 0 := by
    refine ite_eq_right_iff.2 fun h => ?_
    --> h : q = s
    --> ⊢ (fY (q % 2) p r - fY (2 + q % 2) r p - if p = r then yd p q + fnu (q % 2) * fdl (p % 2) (q % 2) else 0) = 0
    subst h
    --> hs : q < zm;  ne : ypp p q ≠ ypp r q;  ph : ¬yph p q = yph r q;  a : fA p q r q = 0
    --> b : zM p q r q = 0;  c : fxdec (ylin 0 p q r q) = 0;  d : yEW p q r q = 0
    simp [fY, mt (ph_four · q) ne, mt (ph_four · q) ne.symm, show p ≠ r from fun h => ne (h ▸ rfl)]
  simp [fB, a, b, c, d, e, zg_ok ne.symm]

variable {M : ℕ} (X : Modes M)

theorem final_psd : 0 ≤ X.E2 zm fun p q r s => fA p q r s + fB p q r s := by
  have blocks (W g : ℕ → ℕ → ℝ) (h : ∀ p q, g p q = -g q p) : ∑ p ∈ range zm, ∑ q ∈ range zm, W p q * g p q =
      ∑ x ∈ (range 12).sigma fun c => range (fsize c), (W (fP x.1 x.2) (fQ x.1 x.2) - W (fQ x.1 x.2) (fP x.1 x.2)) * g (fP x.1 x.2) (fQ x.1 x.2) := by
    trans ∑ p ∈ range zm, ∑ q ∈ range zm, ∑ c ∈ range 12, if ypp p q = c then (if q < p then (W p q - W q p) * g p q else 0) else 0
    --> ⊢ … = ∑ p ∈ range zm, ∑ q ∈ range zm, ∑ c ∈ range 12, if ypp p q = c then if q < p then (W p q - W q p) * g p q else 0 else 0
    · have lt (p q : ℕ) : ypp p q < 12 := by have := lcl_lt (p / 2) (q / 2); rw [ypp]; /-> this : lcl (p / 2) (q / 2) < 4  ⊢ 4 * (p % 2 + q % 2) + lcl (p / 2) (q / 2) < 12 -/ omega
      simp only [sum_ite_eq, mem_range, lt, if_true]
      --> ⊢ … = ∑ x ∈ range zm, ∑ x_1 ∈ range zm, if x_1 < x then (W x x_1 - W x_1 x) * g x x_1 else 0
      refine sym_sum fun p _ q _ => ?_
      --> p : ℕ;  x✝¹ : p < zm;  q : ℕ;  x✝ : q < zm
      --> ⊢ W p q * g p q + W q p * g q p = (if q < p then (W p q - W q p) * g p q else 0) + if p < q then (W q p - W p q) * g q p else 0
      rcases lt_trichotomy p q with e | rfl | e
      --> e : p < q
      · rw [if_neg e.not_gt, if_pos e, h p q]; /-> ⊢ W p q * -g q p + W q p * g q p = 0 + (W q p - W p q) * g q p -/ ring
      --> ⊢ W p p * g p p + W p p * g p p = (if p < p then (W p p - W p p) * g p p else 0) + if p < p then (W p p - W p p) * g p p else 0
      · simp [show g p p = 0 by linarith [h p p]]
      --> e : q < p
      · rw [if_neg e.not_gt, if_pos e, h p q]; /-> ⊢ W p q * -g q p + W q p * g q p = (W p q - W q p) * -g q p + 0 -/ ring
    --> ⊢ (∑ p ∈ range zm, ∑ q ∈ range zm, ∑ c ∈ range 12, if ypp p q = c then if q < p then (W p q - W q p) * g p q else 0 else 0) = …
    rw [sum_sigma]
    --> ⊢ … = ∑ a ∈ range 12, ∑ s ∈ range (fsize a), (W (fP ⟨a, s⟩.fst ⟨a, s⟩.snd) (fQ ⟨a, s⟩.fst ⟨a, s⟩.snd) - W (fQ ⟨a, s⟩.fst ⟨a, s⟩.snd) (fP ⟨a, s⟩.fst ⟨a, s⟩.snd)) * g (fP ⟨a, s⟩.fst ⟨a, s⟩.snd) (fQ ⟨a, s⟩.fst ⟨a, s⟩.snd)
    refine pc3 fun c hc => ?_
    --> c : ℕ;  hc : c ∈ range 12
    --> ⊢ (∑ a ∈ range zm, ∑ b ∈ range zm, if ypp a b = c then if b < a then (W a b - W b a) * g a b else 0 else 0) = ∑ s ∈ range (fsize c), (W (fP ⟨c, s⟩.fst ⟨c, s⟩.snd) (fQ ⟨c, s⟩.fst ⟨c, s⟩.snd) - W (fQ ⟨c, s⟩.fst ⟨c, s⟩.snd) (fP ⟨c, s⟩.fst ⟨c, s⟩.snd)) * g (fP ⟨c, s⟩.fst ⟨c, s⟩.snd) (fQ ⟨c, s⟩.fst ⟨c, s⟩.snd)
    have l := L.2.1 c (mem_range.1 hc)
    --> l : ∀ i < fsize c, fP c i < zm ∧ fQ c i < fP c i ∧ ypp (fP c i) (fQ c i) = c ∧ fpos (fP c i) (fQ c i) = i
    rw [sum_list2 (n := fsize c) (fP c) (fQ c) fpos (fun i hi => by have := l i hi; omega) fun p hp q _ ne => ?_]
    --> ⊢ (∑ k ∈ range (fsize c), if ypp (fP c k) (fQ c k) = c then if fQ c k < fP c k then (W (fP c k) (fQ c k) - W (fQ c k) (fP c k)) * g (fP c k) (fQ c k) else 0 else 0) = …
    · exact rc fun i hi => by rw [if_pos (l i hi).2.2.1, if_pos (l i hi).2.1]
    --> p : ℕ;  hp : p < zm;  q : ℕ;  x✝ : q < zm
    --> ne : (if ypp p q = c then if q < p then (W p q - W q p) * g p q else 0 else 0) ≠ 0
    --> ⊢ fpos p q < fsize c ∧ fP c (fpos p q) = p ∧ fQ c (fpos p q) = q
    obtain ⟨rfl, nz⟩ := ite_ne_right_iff.1 ne
    --> nz : (if q < p then (W p q - W q p) * g p q else 0) ≠ 0;  hc : ypp p q ∈ range 12
    --> l : ∀ i < fsize (ypp p q), fP (ypp p q) i < zm ∧ fQ (ypp p q) i < fP (ypp p q) i ∧ ypp (fP (ypp p q) i) (fQ (ypp p q) i) = ypp p q ∧ fpos (fP (ypp p q) i) (fQ (ypp p q) i) = i
    --> ne : (if ypp p q = ypp p q then if q < p then (W p q - W q p) * g p q else 0 else 0) ≠ 0
    --> ⊢ fpos p q < fsize (ypp p q) ∧ fP (ypp p q) (fpos p q) = p ∧ fQ (ypp p q) (fpos p q) = q
    exact L.2.2.1 p hp q (ite_ne_right_iff.1 nz).1
  rw [Modes.E2, rc fun p _ => rc fun q _ => blocks _ _ (X.Γ_right p q), pc3 fun x _ => blocks _ (X.Γ · · (fP x.1 x.2) (fQ x.1 x.2)) fun _ _ => X.Γ_left ..]
  simp only [sum_sigma]
  refine sum_nonneg fun c hc => ?_
  --> c : ℕ;  hc : c ∈ range 12  ⊢ (long)
  rw [mem_range] at hc
  --> hc : c < 12  ⊢ (long)
  have l := L.2.1
  --> l : ∀ c < 12, ∀ i < fsize c, fP c i < zm ∧ fQ c i < fP c i ∧ ypp (fP c i) (fQ c i) = c ∧ fpos (fP c i) (fQ c i) = i
  --> ⊢ (long)
  have P := L.2.2.2.1 (c / 4) (by omega) (c % 4) (by omega)
  --> P : psd (fsize (4 * (c / 4) + c % 4)) fun i j => fblock (4 * (c / 4) + c % 4) i j  ⊢ (long)
  rw [Nat.div_add_mod] at P
  --> P : psd (fsize c) fun i j => fblock c i j  ⊢ (long)
  refine le_of_le_of_eq ?_ (rc fun i hi => rsingle c hc fun d hd ne => rz fun k hk => ?_).symm
  swap
  --> i : ℕ;  hi : i < fsize c;  d : ℕ;  hd : d < 12;  ne : d ≠ c;  k : ℕ;  hk : k < fsize d
  --> ⊢ (fA (fP d k) (fQ d k) (fP c i) (fQ c i) + fB (fP d k) (fQ d k) (fP c i) (fQ c i) - (fA (fP d k) (fQ d k) (fQ c i) (fP c i) + fB (fP d k) (fQ d k) (fQ c i) (fP c i)) - (fA (fQ d k) (fP d k) (fP c i) (fQ c i) + fB (fQ d k) (fP d k) (fP c i) (fQ c i) - (fA (fQ d k) (fP d k) (fQ c i) (fP c i) + fB (fQ d k) (fP d k) (fQ c i) (fP c i)))) * X.Γ (fP d k) (fQ d k) (fP c i) (fQ c i) = 0
  · have a := l c hc i hi
    --> a : fP c i < zm ∧ fQ c i < fP c i ∧ ypp (fP c i) (fQ c i) = c ∧ fpos (fP c i) (fQ c i) = i
    have e := l d hd k hk
    --> e : fP d k < zm ∧ fQ d k < fP d k ∧ ypp (fP d k) (fQ d k) = d ∧ fpos (fP d k) (fQ d k) = k
    have := ypp_sym (fP c i) (fQ c i)
    --> this : ypp (fP c i) (fQ c i) = ypp (fQ c i) (fP c i)
    have := ypp_sym (fP d k) (fQ d k)
    --> this : ypp (fP d k) (fQ d k) = ypp (fQ d k) (fP d k)
    simp (disch := omega) only [off_block Y L, sub_self, zero_mul]
  refine (psd_trace (B := fun i j => X.Γ (fP c i) (fQ c i) (fP c j) (fQ c j)) P (fun x =>
    (inn_nonneg (∑ i ∈ range (fsize c), x i • X.a (fQ c i) (X.a (fP c i) X.Ψ))).trans_eq (by rw [inn_sum]; simp only [Modes.Γ]; /-> x : ℕ → ℝ  ⊢ ∑ i ∈ range (fsize c), ∑ j ∈ range (fsize c), x i * x j * ⟪(X.a (fQ c i)) ((X.a (fP c i)) X.Ψ), (X.a (fQ c j)) ((X.a (fP c j)) X.Ψ)⟫ = ∑ i ∈ range (fsize c), ∑ j ∈ range (fsize c), x i * ⟪(X.a (fQ c i)) ((X.a (fP c i)) X.Ψ), (X.a (fQ c j)) ((X.a (fP c j)) X.Ψ)⟫ * x j -/ sumeq))
    fun _ _ _ _ => X.Γ_sym ..).trans_eq (sym_sum fun i hi j hj => ?_)
  --> i : ℕ;  hi : i < fsize c;  j : ℕ;  hj : j < fsize c  ⊢ (long)
  · obtain ⟨a1, a2, -⟩ := l c hc i hi
    --> a1 : fP c i < zm;  a2 : fQ c i < fP c i  ⊢ (long)
    obtain ⟨b1, b2, -⟩ := l c hc j hj
    --> b1 : fP c j < zm;  b2 : fQ c j < fP c j  ⊢ (long)
    replace a2 := a2.trans a1
    --> a2 : fQ c i < zm  ⊢ (long)
    replace b2 := b2.trans b1
    --> b2 : fQ c j < zm  ⊢ (long)
    have s {p q r s} (hp : p < zm) (hq : q < zm) (hr : r < zm) (hs : s < zm) : fA p q r s = fA r s p q := by
      have d {p q r s} (hp : p < zm) (hq : q < zm) (hr : r < zm) (hs : s < zm) (y : ℕ) (hy : y < 6) : fxdec (ydot y p q r s) = fxdec (ydot y r s p q) := by
        simp only [ydot_eq Y y hp.le hq.le hr.le hs.le hy, ydot_eq Y y hr.le hs.le hp.le hq.le hy, mul_comm]
      simp only [fA, dec_minus, dec_plus, dec_times]
      --> ⊢ fTT * (fxdec 8 * fxdec (ydot 2 p s r q) - (fxdec (ydot 4 p q r s) + fxdec (ydot 5 p q r s))) + fGG * (0.5 * (fxdec (ydot 1 p s r q) + fxdec 4 * (fxdec (ydot 0 p s r q) - fxdec (ydot 3 p q r s)))) = fTT * (fxdec 8 * fxdec (ydot 2 r q p s) - (fxdec (ydot 4 r s p q) + fxdec (ydot 5 r s p q))) + fGG * (0.5 * (fxdec (ydot 1 r q p s) + fxdec 4 * (fxdec (ydot 0 r q p s) - fxdec (ydot 3 r s p q))))
      rw [d hp hs hr hq 0, d hp hs hr hq 1, d hp hs hr hq 2, d hp hq hr hs 3, d hp hq hr hs 4, d hp hq hr hs 5] <;> norm_num
    simp only [fblock, fentry]
    rw [s a1 a2 b1 b2, s a2 a1 b1 b2, s a1 a2 b2 b1, s a2 a1 b2 b1, X.Γ_sym (fP c i)]
    rcases lt_trichotomy i j with e | rfl | e
    --> e : i < j  ⊢ (long)
    · simp only [e, e.not_gt, e.ne', if_true, if_false, two_ne_zero]; push_cast; ring
    --> hj : i < fsize c;  b1 : fP c i < zm;  b2 : fQ c i < zm  ⊢ (long)
    · simp only [lt_irrefl, if_true, if_false, one_ne_zero]; push_cast; ring
    --> e : j < i  ⊢ (long)
    · simp only [e, e.not_gt, e.ne', if_true, if_false, two_ne_zero]; push_cast; ring

theorem g_bound (hM : zm ≤ M) : fGG * X.E2 zm (fun p q r s => fxdec (ydot 0 p s r q)) ≤ fGG * fxdec (ydot 0 zm zm zm zm) + X.E1 zm fhG := by
  unfold fhG
  --> ⊢ … ≤ fGG * fxdec (ydot 0 zm zm zm zm) + X.E1 zm fun p r => fGG * (2 * fxdec (ydot 0 p r zm zm) + ∑ q ∈ range zm, fxdec (ydot 0 p q r q))
  rw [X.E1_mul, ← mul_add]
  --> ⊢ … ≤ fGG * (fxdec (ydot 0 zm zm zm zm) + X.E1 zm fun p r => 2 * fxdec (ydot 0 p r zm zm) + …)
  refine mul_le_mul_of_nonneg_left (le_of_eq_of_le ?_ ((rle (n := yn1 0) fun a _ => rle (n := yn2 0) fun k _ =>
    X.Gpos hM (yV 0 · · a k) (yV 0 zm zm a k)).trans_eq ?_)) (mul_self_nonneg yuG)
  --> ⊢ (X.E2 zm …) = ∑ i ∈ range (yn1 0), ∑ i_1 ∈ range (yn2 0), X.E2 zm fun p s r q => yV 0 p q i i_1 * yV 0 r s i i_1
  · simp only [← X.E2_sum]; /-> ⊢ … = X.E2 zm fun p q r s => ∑ i ∈ range (yn1 0), ∑ i_1 ∈ range (yn2 0), yV 0 p s i i_1 * yV 0 r q i i_1 -/ exact X.E2_congr fun p hp q hq r hr s hs => ydot_eq Y 0 hp.le hs.le hr.le hq.le
  --> ⊢ ∑ i ∈ range (yn1 0), ∑ i_1 ∈ range (yn2 0), (yV 0 zm zm i i_1 * yV 0 zm zm i i_1 + X.E1 zm fun p r => 2 * (yV 0 p r i i_1 * yV 0 zm zm i i_1) + ∑ q ∈ range zm, yV 0 p q i i_1 * yV 0 r q i i_1) = fxdec (ydot 0 zm zm zm zm) + …
  simp only [sum_add_distrib, ← X.E1_sum]
  --> ⊢ (∑ x ∈ range (yn1 0), ∑ x_1 ∈ range (yn2 0), yV 0 zm zm x x_1 * yV 0 zm zm x x_1 + X.E1 zm fun p q => ∑ x ∈ range (yn1 0), ∑ x_1 ∈ range (yn2 0), 2 * (yV 0 p q x x_1 * yV 0 zm zm x x_1) + ∑ x ∈ range (yn1 0), ∑ x_1 ∈ range (yn2 0), ∑ q_1 ∈ range zm, yV 0 p q_1 x x_1 * yV 0 q q_1 x x_1) = …
  refine congrArg₂ _ (ydot_eq Y 0 le_rfl le_rfl le_rfl le_rfl).symm (X.E1_congr fun p hp r hr => congrArg₂ _ ?_ ?_)
  --> p : ℕ;  hp : p < zm;  r : ℕ;  hr : r < zm
  --> ⊢ ∑ x ∈ range (yn1 0), ∑ x_1 ∈ range (yn2 0), 2 * (yV 0 p r x x_1 * yV 0 zm zm x x_1) = 2 * fxdec (ydot 0 p r zm zm)
  · simp only [ydot_eq Y 0 hp.le hr.le le_rfl le_rfl, mul_sum]
  --> p : ℕ;  hp : p < zm;  r : ℕ;  hr : r < zm
  --> ⊢ ∑ x ∈ range (yn1 0), ∑ x_1 ∈ range (yn2 0), ∑ q ∈ range zm, yV 0 p q x x_1 * yV 0 r q x x_1 = …
  · exact pc3 fun q hq => (ydot_eq Y 0 hp.le (mem_range.1 hq).le hr.le (mem_range.1 hq).le).symm

theorem q_bound (hM : zm ≤ M) : 0 ≤ fcQ - X.E1 zm fhQ + fGG * X.E2 zm fun p q r s => fxdec (ydot 3 p q r s) := by
  unfold fhQ
  --> ⊢ 0 ≤ (fcQ - X.E1 zm fun q s => fGG * ∑ p ∈ range zm, (fxdec (ydot 3 p q p s) - fxdec (ydot 3 q p p s) - (fxdec (ydot 3 p q s p) - fxdec (ydot 3 q p s p)))) + …
  rw [fcQ, X.E1_mul, ← mul_sub, ← mul_add]
  --> ⊢ 0 ≤ fGG * ((∑ p ∈ range zm, ∑ q ∈ range zm, (fxdec (ydot 3 p q p q) - fxdec (ydot 3 p q q p)) - X.E1 zm fun q s => …) + …)
  refine mul_nonneg (mul_self_nonneg yuG) ((sum_nonneg (s := range (yn1 3) ×ˢ range (yn2 3)) fun a _ => (inn_nonneg _).trans_eq (X.Qsq hM (yV 3 · · a.1 a.2))).trans_eq ?_)
  --> ⊢ ∑ i ∈ range (yn1 3) ×ˢ range (yn2 3), ((∑ p ∈ range zm, ∑ q ∈ range zm, (yV 3 p q i.1 i.2 * yV 3 p q i.1 i.2 - yV 3 p q i.1 i.2 * yV 3 q p i.1 i.2) - X.E1 zm fun q s => ∑ p ∈ range zm, (yV 3 p q i.1 i.2 - yV 3 q p i.1 i.2) * (yV 3 p s i.1 i.2 - yV 3 s p i.1 i.2)) + X.E2 zm fun p q r s => yV 3 p q i.1 i.2 * yV 3 r s i.1 i.2) = … + …
  have d {p q r s} (hp : p < zm) (hq : q < zm) (hr : r < zm) (hs : s < zm) := (ydot_eq Y 3 hp.le hq.le hr.le hs.le).trans (sum_product' ..).symm
  --> d : ∀ {p q r s : ℕ}, p < zm → q < zm → r < zm → s < zm → fxdec (ydot 3 p q r s) = ∑ x ∈ range (yn1 3) ×ˢ range (yn2 3), yV 3 p q x.1 x.2 * yV 3 r s x.1 x.2
  rw [sum_add_distrib, sum_sub_distrib, ← X.E1_sum, ← X.E2_sum]
  --> ⊢ ((∑ x ∈ range (yn1 3) ×ˢ range (yn2 3), ∑ p ∈ range zm, ∑ q ∈ range zm, (yV 3 p q x.1 x.2 * yV 3 p q x.1 x.2 - yV 3 p q x.1 x.2 * yV 3 q p x.1 x.2) - X.E1 zm fun p q => ∑ i ∈ range (yn1 3) ×ˢ range (yn2 3), ∑ p_1 ∈ range zm, (yV 3 p_1 p i.1 i.2 - yV 3 p p_1 i.1 i.2) * (yV 3 p_1 q i.1 i.2 - yV 3 q p_1 i.1 i.2)) + X.E2 zm fun p q r s => ∑ i ∈ range (yn1 3) ×ˢ range (yn2 3), yV 3 p q i.1 i.2 * yV 3 r s i.1 i.2) = …
  refine congrArg₂ _ (congrArg₂ _ (pc2 fun p hp => pc2 fun q hq => ?_) (X.E1_congr fun q hq s hs => pc2 fun p hp => ?_))
    (X.E2_congr fun p hp q hq r hr s hs => (d hp hq hr hs).symm)
  --> p : ℕ;  hp : p ∈ range zm;  q : ℕ;  hq : q ∈ range zm
  --> ⊢ ∑ a ∈ range (yn1 3) ×ˢ range (yn2 3), (yV 3 p q a.1 a.2 * yV 3 p q a.1 a.2 - yV 3 p q a.1 a.2 * yV 3 q p a.1 a.2) = fxdec (ydot 3 p q p q) - fxdec (ydot 3 p q q p)
  · rw [mem_range] at hp hq
    --> hp : p < zm;  hq : q < zm
    rw [d hp hq hp hq, d hp hq hq hp, sum_sub_distrib]
  --> q : ℕ;  hq : q < zm;  s : ℕ;  hs : s < zm;  p : ℕ;  hp : p ∈ range zm
  --> ⊢ ∑ a ∈ range (yn1 3) ×ˢ range (yn2 3), (yV 3 p q a.1 a.2 - yV 3 q p a.1 a.2) * (yV 3 p s a.1 a.2 - yV 3 s p a.1 a.2) = … - …
  · rw [mem_range] at hp
    --> hp : p < zm
    simp only [d hp hq hp hs, d hq hp hp hs, d hp hq hs hp, d hq hp hs hp, ← sum_sub_distrib]
    --> ⊢ … = ∑ x ∈ range (yn1 3) ×ˢ range (yn2 3), (yV 3 p q x.1 x.2 * yV 3 p s x.1 x.2 - yV 3 q p x.1 x.2 * yV 3 p s x.1 x.2 - (yV 3 p q x.1 x.2 * yV 3 s p x.1 x.2 - yV 3 q p x.1 x.2 * yV 3 s p x.1 x.2))
    exact pc1 fun _ _ => by ring

theorem many_body (B : Base) (S : St) (hθ : 0 < otheta) {K : ℕ → ℝ} (hK : ∀ s, S.L1 s (fun u => otheta * kin (u - proj u) (u - proj u)) (K s)) :
    -fconst - (B.modes S).E1 (2 * lbn) fH - (K 0 + K 1) ≤ (∑ i, ∑ j ∈ Iio i, ∫ x, shortK.K (x i - x j) * S.ψ x ^ 2) +
      (fGG * (B.modes S).E2 zm (fun p q r s => fxdec (ydot 1 p s r q)) - (B.modes S).E1 zm fhX) / 2 := by
  have hM : zm + yv = 2 * lbn := by have := nA_le B.F; rw [zm, yv]; /-> this : lnA ≤ lbn  ⊢ 2 * lnA + 2 * (lbn - lnA) = 2 * lbn -/ omega
  have hm : zm ≤ 2 * lbn := by omega
  have h1 := short_bound B S
  --> h1 : 2 * ∑ p ∈ range zm, ∑ q ∈ range zm, ∑ r ∈ range (2 * lbn), ∑ s ∈ range (2 * lbn), zu * fxdec (zg r s p q) * (B.modes S).Γ r s p q + 2 * ecgTerm S - (B.modes S).E2 zm zM ≤ ∑ i, ∑ j < i, ∫ (x : Config 16), shortK.K (x i - x j) * S.ψ x ^ 2
  have h2 := tail_bound Y B S hθ hK
  --> h2 : -(2 * ecgTerm S) ≤ K 0 + K 1 + (B.modes S).E2 zm yEW + 11 * ypen 0 + 5 * ypen 1 - ∑ p ∈ range zm, (if p < 22 then ypen (p % 2) else 0) * (B.modes S).γ p p
  generalize B.modes S = X at *
  --> X : Modes (2 * lbn)
  --> h1 : 2 * ∑ p ∈ range zm, ∑ q ∈ range zm, ∑ r ∈ range (2 * lbn), ∑ s ∈ range (2 * lbn), zu * fxdec (zg r s p q) * X.Γ r s p q + 2 * ecgTerm S - X.E2 zm zM ≤ …
  --> h2 : -(2 * ecgTerm S) ≤ K 0 + K 1 + X.E2 zm yEW + 11 * ypen 0 + 5 * ypen 1 - ∑ p ∈ range zm, … * X.γ p p
  --> ⊢ -fconst - X.E1 (2 * lbn) fH - (K 0 + K 1) ≤ … + ((fGG * X.E2 zm …) - X.E1 zm fhX) / 2
  simp only [show range (2 * lbn) = range (zm + yv) by rw [hM], mul_assoc zu, ← mul_sum, X.coupling] at h1
  --> h1 : 2 * (zu * ((X.E2 zm fun p q r s => fxdec (zg r s p q)) + X.HH + X.AV / 2 + X.VV / 4)) + 2 * ecgTerm S - X.E2 zm zM ≤ …
  have h3 := av_bound Y X hM.le
  --> h3 : -(zu * X.AV) - ∑ a ∈ range yv, ∑ k ∈ range zm, 2 * yl 0 a k / yrho a * X.γ (zm + a) k ≤ (X.NV fun a => 1 / yrho a ^ 2) + ylc + X.E1 zm yhT + X.E2 zm fun p q r s => yuT * yuT * fxdec (ydot 4 p q r s) - 4 * (yuT * yuT) * fxdec (ydot 2 p s r q) + 2 * (yuT * yuG) * fxdec (ylin 0 p q r s)
  have h4 := vv_bound Y X hM.le
  --> h4 : -(zu / 2 * X.VV) ≤ (X.NV yev + X.E2 zm fun p q r s => yuT * yuT * fxdec (ydot 5 p q r s)) + yvs * X.NV yw
  have h5 := hole_bound Y X hM.le
  --> h5 : -(2 * (zu * X.HH)) ≤ yhc + yhs * X.NV yw - ∑ p ∈ range zm, (∑ r ∈ range zm, (yd p r + yd r p)) * X.γ p p + ∑ p ∈ range zm, ∑ q ∈ range zm, yd p q * X.Γ p q p q
  have h6 := g_bound Y L X hm
  --> h6 : (fGG * X.E2 zm fun p q r s => fxdec (ydot 0 p s r q)) ≤ fGG * fxdec (ydot 0 zm zm zm zm) + X.E1 zm fhG
  have h7 := q_bound Y L X hm
  --> h7 : 0 ≤ fcQ - X.E1 zm fhQ + fGG * X.E2 zm fun p q r s => fxdec (ydot 3 p q r s)
  have h8 := final_psd Y L X
  --> h8 : 0 ≤ X.E2 zm fun p q r s => fA p q r s + fB p q r s
  have c0 := X.contraction hm 0 (L.1.1 0 (by norm_num)) (L.1.1 2 (by norm_num))
  --> c0 : (X.E2 zm fun p q r s => if q = s ∧ q % 2 = 0 then fY 0 p r - fY 2 r p else 0) ≤ (∑ p ∈ range zm, fY 2 p p) * cnt 0 + X.E1 zm fun p q => (fY 0 p q - fY 2 q p) * (cnt 0 - dl (q % 2) 0) - if p = q then (∑ p ∈ range zm, fY 2 p p) * dl (p % 2) 0 else 0
  have c1 := X.contraction hm 1 (L.1.1 1 (by norm_num)) (L.1.1 3 (by norm_num))
  --> c1 : (X.E2 zm fun p q r s => if q = s ∧ q % 2 = 1 then fY 1 p r - fY 3 r p else 0) ≤ (∑ p ∈ range zm, fY 3 p p) * cnt 1 + X.E1 zm fun p q => (fY 1 p q - fY 3 q p) * (cnt 1 - dl (q % 2) 1) - if p = q then (∑ p ∈ range zm, fY 3 p p) * dl (p % 2) 1 else 0
  have n0 := mul_nonneg (L.1.2 0 two_pos) (X.integrality hm 0)
  --> n0 : 0 ≤ fnu 0 * ((cnt 0 * (cnt 0 - 1) - X.E1 zm fun p q => if p = q then 2 * (cnt 0 - 1) * dl (p % 2) 0 else 0) + X.E2 zm fun p q r s => if p = r ∧ q = s then dl (p % 2) 0 * dl (q % 2) 0 else 0)
  have n1 := mul_nonneg (L.1.2 1 one_lt_two) (X.integrality hm 1)
  --> n1 : 0 ≤ fnu 1 * ((cnt 1 * (cnt 1 - 1) - X.E1 zm fun p q => if p = q then 2 * (cnt 1 - 1) * dl (p % 2) 1 else 0) + X.E2 zm fun p q r s => if p = r ∧ q = s then dl (p % 2) 1 * dl (q % 2) 1 else 0)
  have z : X.E1 zm (fY 4) ≤ ftr 4 := by
    refine sub_nonneg.1 ((psd_trace (B := fun p q => ⟪X.c p X.Ψ, X.c q X.Ψ⟫) (L.1.1 4 (by norm_num))
      (fun x => (inn_nonneg (∑ i ∈ range zm, x i • X.c i X.Ψ)).trans_eq (by rw [inn_sum]; sumeq)) fun _ _ _ _ => real_inner_comm ..).trans_eq ?_)
    --> ⊢ ∑ i ∈ range zm, ∑ j ∈ range zm, fY 4 i j * ⟪(X.c i) X.Ψ, (X.c j) X.Ψ⟫ = ftr 4 - X.E1 zm (fY 4)
    rw [ftr, Modes.E1, ← sum_sub_distrib]
    --> ⊢ … = ∑ x ∈ range zm, (fY 4 x x - ∑ q ∈ range zm, fY 4 x q * X.γ x q)
    refine rc fun p hp => ?_
    --> p : ℕ;  hp : p < zm
    --> ⊢ ∑ j ∈ range zm, fY 4 p j * ⟪(X.c p) X.Ψ, (X.c j) X.Ψ⟫ = fY 4 p p - ∑ q ∈ range zm, fY 4 p q * X.γ p q
    rw [rc fun q hq => by rw [X.inner_c (by omega) (by omega), X.normal, ← Modes.γ, X.γ_sym, mul_sub], sum_sub_distrib]
    --> ⊢ ∑ x ∈ range zm, fY 4 p x * (dl p x * 1) - ∑ x ∈ range zm, fY 4 p x * X.γ p x = …
    simp [dl, hp]
  have eH : X.E1 (2 * lbn) fH = X.E1 zm fhA + (∑ a ∈ range yv, ∑ k ∈ range zm, 2 * yl 0 a k / yrho a * X.γ (zm + a) k +
      (X.NV (fun a => 1 / yrho a ^ 2) + X.NV yev + (yvs + yhs) * X.NV yw)) := by
    rw [show X.E1 (2 * lbn) = X.E1 (zm + yv) by rw [hM], Modes.E1, sum_range_add]
    --> ⊢ ∑ x ∈ range zm, ∑ q ∈ range (zm + yv), fH x q * X.γ x q + ∑ x ∈ range yv, ∑ q ∈ range (zm + yv), fH (zm + x) q * X.γ (zm + x) q = …
    simp only [Modes.NV, mul_sum, ← sum_add_distrib]
    --> ⊢ … = X.E1 zm fhA + ∑ x ∈ range yv, (∑ k ∈ range zm, 2 * yl 0 x k / yrho x * X.γ (zm + x) k + (1 / yrho x ^ 2 * X.γ (zm + x) (zm + x) + yev x * X.γ (zm + x) (zm + x) + (yvs + yhs) * (yw x * X.γ (zm + x) (zm + x))))
    refine congrArg₂ _ (rc fun p hp => ?_) (rc fun a ha => ?_)
    --> p : ℕ;  hp : p < zm  ⊢ ∑ q ∈ range (zm + yv), fH p q * X.γ p q = ∑ q ∈ range zm, fhA p q * X.γ p q
    · rw [sum_prefix zm (by omega) fun q _ h => by simp [fH, hp, h.not_gt]]
      --> ⊢ ∑ k ∈ range zm, fH p k * X.γ p k = ∑ q ∈ range zm, fhA p q * X.γ p q
      exact rc fun q hq => by rw [fH, if_pos hp, if_pos hq]
    --> a : ℕ;  ha : a < yv
    --> ⊢ ∑ q ∈ range (zm + yv), fH (zm + a) q * X.γ (zm + a) q = ∑ k ∈ range zm, 2 * yl 0 a k / yrho a * X.γ (zm + a) k + (1 / yrho a ^ 2 * X.γ (zm + a) (zm + a) + yev a * X.γ (zm + a) (zm + a) + (yvs + yhs) * (yw a * X.γ (zm + a) (zm + a)))
    rw [sum_range_add]
    --> ⊢ ∑ x ∈ range zm, fH (zm + a) x * X.γ (zm + a) x + ∑ x ∈ range yv, fH (zm + a) (zm + x) * X.γ (zm + a) (zm + x) = …
    refine congrArg₂ _ (rc fun q hq => by simp [fH, hq]) ?_
    --> ⊢ ∑ x ∈ range yv, fH (zm + a) (zm + x) * X.γ (zm + a) (zm + x) = 1 / yrho a ^ 2 * X.γ (zm + a) (zm + a) + yev a * X.γ (zm + a) (zm + a) + (yvs + yhs) * (yw a * X.γ (zm + a) (zm + a))
    simp [fH, ha]; /-> ⊢ ((yrho a ^ 2)⁻¹ + yev a + (yvs + yhs) * yw a) * X.γ (zm + a) (zm + a) = (yrho a ^ 2)⁻¹ * X.γ (zm + a) (zm + a) + yev a * X.γ (zm + a) (zm + a) + … -/ ring
  have eD : X.E2 zm fD = X.E2 zm (fun p q r s => if q = s ∧ q % 2 = 0 then fY 0 p r - fY 2 r p else 0) +
      X.E2 zm (fun p q r s => if q = s ∧ q % 2 = 1 then fY 1 p r - fY 3 r p else 0) - ∑ p ∈ range zm, ∑ q ∈ range zm, yd p q * X.Γ p q p q -
      fnu 0 * X.E2 zm (fun p q r s => if p = r ∧ q = s then dl (p % 2) 0 * dl (q % 2) 0 else 0) -
      fnu 1 * X.E2 zm (fun p q r s => if p = r ∧ q = s then dl (p % 2) 1 * dl (q % 2) 1 else 0) := by
    rw [← X.E2_diag]
    --> ⊢ X.E2 zm fD = ((… - X.E2 zm fun p q r s => if p = r ∧ q = s then yd p q else 0) - …) - …
    simp only [← X.E2_mul, ← X.E2_add, ← X.E2_sub]
    --> ⊢ X.E2 zm fD = X.E2 zm fun p q r s => ((((if q = s ∧ q % 2 = 0 then fY 0 p r - fY 2 r p else 0) + …) - if p = r ∧ q = s then yd p q else 0) - fnu 0 * …) - fnu 1 * …
    refine X.E2_congr fun p _ q _ r _ s _ => ?_
    --> p : ℕ;  x✝³ : p < zm;  q : ℕ;  x✝² : q < zm;  r : ℕ;  x✝¹ : r < zm;  s : ℕ;  x✝ : s < zm
    --> ⊢ fD p q r s = …
    by_cases e : q = s; swap
    --> e : ¬q = s
    · simp [fD, e]
    --> e : q = s
    subst e
    --> ⊢ fD p q r q = ((((if q = q ∧ q % 2 = 0 then fY 0 p r - fY 2 r p else 0) + if q = q ∧ q % 2 = 1 then fY 1 p r - fY 3 r p else 0) - if p = r ∧ q = q then yd p q else 0) - fnu 0 * if p = r ∧ q = q then dl (p % 2) 0 * dl (q % 2) 0 else 0) - fnu 1 * if p = r ∧ q = q then dl (p % 2) 1 * dl (q % 2) 1 else 0
    by_cases f : p = r <;> rcases Nat.mod_two_eq_zero_or_one q with h | h <;> simp [fD, f, h, dl, fdl, sub_sub, add_assoc]
  have eA : X.E1 zm fhA = X.E1 zm yhT + X.E1 zm fhG + 0.5 * X.E1 zm fhX - X.E1 zm fhQ + X.E1 zm (fhC 0) + X.E1 zm (fhC 1) - X.E1 zm (fY 4) -
      (∑ p ∈ range zm, (∑ r ∈ range zm, (yd p r + yd r p)) * X.γ p p + ∑ p ∈ range zm, (if p < 22 then ypen (p % 2) else 0) * X.γ p p) := by
    unfold fhA
    --> ⊢ (X.E1 zm fun p q => yhT p q + fhG p q + 0.5 * fhX p q - fhQ p q + fhC 0 p q + fhC 1 p q - fY 4 p q - if p = q then ∑ r ∈ range zm, (yd p r + yd r p) + if p < 22 then ypen (p % 2) else 0 else 0) = …
    simp only [X.E1_add, X.E1_sub, X.E1_mul, X.E1_diag, add_mul, sum_add_distrib]
  have eC {b} (e : fcnt b = cnt b) : X.E1 zm (fhC b) = X.E1 zm (fun p q => (fY b p q - fY (2 + b) q p) * (cnt b - dl (q % 2) b) -
      if p = q then (∑ p ∈ range zm, fY (2 + b) p p) * dl (p % 2) b else 0) - fnu b * X.E1 zm fun p q => if p = q then 2 * (cnt b - 1) * dl (p % 2) b else 0 := by
    rw [← X.E1_mul, ← X.E1_sub, ← e]; /-> ⊢ X.E1 zm (fhC b) = X.E1 zm fun p q => ((fY b p q - fY (2 + b) q p) * (fcnt b - dl (q % 2) b) - …) - fnu b * if p = q then 2 * (fcnt b - 1) * dl (p % 2) b else 0 -/ rfl
  have f0 : fcnt 0 = cnt 0 := by simp [fcnt, cnt0]
  have f1 : fcnt 1 = cnt 1 := by simp [fcnt, cnt1]
  have e0 := eC f0
  --> e0 : X.E1 zm (fhC 0) = (X.E1 zm fun p q => (fY 0 p q - fY (2 + 0) q p) * (cnt 0 - dl (q % 2) 0) - if p = q then (∑ p ∈ range zm, fY (2 + 0) p p) * dl (p % 2) 0 else 0) - fnu 0 * X.E1 zm fun p q => if p = q then 2 * (cnt 0 - 1) * dl (p % 2) 0 else 0
  have e1 := eC f1
  --> e1 : X.E1 zm (fhC 1) = (X.E1 zm fun p q => (fY 1 p q - fY (2 + 1) q p) * (cnt 1 - dl (q % 2) 1) - if p = q then (∑ p ∈ range zm, fY (2 + 1) p p) * dl (p % 2) 1 else 0) - fnu 1 * X.E1 zm fun p q => if p = q then 2 * (cnt 1 - 1) * dl (p % 2) 1 else 0
  simp only [Nat.reduceAdd] at e0 e1
  --> e0 : X.E1 zm (fhC 0) = (X.E1 zm fun p q => (fY 0 p q - fY 2 q p) * (cnt 0 - dl (q % 2) 0) - if p = q then (∑ x ∈ range zm, fY 2 x x) * dl (p % 2) 0 else 0) - …
  --> e1 : X.E1 zm (fhC 1) = (X.E1 zm fun p q => (fY 1 p q - fY 3 q p) * (cnt 1 - dl (q % 2) 1) - if p = q then (∑ x ∈ range zm, fY 3 x x) * dl (p % 2) 1 else 0) - …
  simp only [fA, fB, dec_minus, dec_plus, dec_times, show fxdec 8 = 4 by simpa using dec_even 4, show fxdec 4 = 2 by simpa using dec_even 2,
    X.E2_add, X.E2_sub, X.E2_mul, fTT, fTG, fzu] at h3 h4 h8
  --> h3 : … ≤ … + (((yuT * yuT * X.E2 zm fun p q r s => fxdec (ydot 4 p q r s)) - 4 * (yuT * yuT) * X.E2 zm fun p q r s => fxdec (ydot 2 p s r q)) + 2 * (yuT * yuG) * X.E2 zm fun p q r s => fxdec (ylin 0 p q r s))
  --> h4 : -(zu / 2 * X.VV) ≤ (X.NV yev + yuT * yuT * X.E2 zm fun p q r s => fxdec (ydot 5 p q r s)) + yvs * X.NV yw
  simp only [fconst, sum_range_succ _ 1, sum_range_one, f0, f1, Nat.reduceAdd, ftr] at z ⊢
  --> z : X.E1 zm (fY 4) ≤ ∑ p ∈ range zm, fY 4 p p
  --> ⊢ -(ylc + yhc + 11 * ypen 0 + 5 * ypen 1 + fGG * fxdec (ydot 0 zm zm zm zm) + fcQ + ∑ p ∈ range zm, fY 4 p p + ((∑ x ∈ range zm, fY 2 x x) * cnt 0 + fnu 0 * (cnt 0 * (cnt 0 - 1)) + ((∑ x ∈ range zm, fY 3 x x) * cnt 1 + fnu 1 * (cnt 1 * (cnt 1 - 1))))) - X.E1 (2 * lbn) fH - (K 0 + K 1) ≤ …
  linarith only [h1, h2, h3, h4, h5, h6, h7, h8, c0, c1, n0, n1, z, eH, eD, eA, e0, e1]

end LB
end
end

-- Module Main
def Main.Facts : Prop :=
  (∀ «j» : ℕ, «j» < Numerics.«pnx» → (∀ «p» : ℕ, «p» < Numerics.«zm» → (∀ «q» : ℕ, «q» < Numerics.«zm» → (((Numerics.«fxplus» (Numerics.«yval» (1 : ℕ) «p» «q» (0 : ℕ) «j») (Numerics.«yval» (1 : ℕ) «q» «p» (0 : ℕ) «j»)) < (2 : ℕ)) ∧ (((«p» % (2 : ℕ)) = («q» % (2 : ℕ))) ∨ … (the rest restates the numerics in Lean)
theorem Facts.Gs (h : _root_.Facts) : Gs.Facts := …  -- left out, as it's much like another proof
theorem Facts.Eri (h : _root_.Facts) : Eri.Facts :=
  ⟨h.2.2.2.2.2.2.2.2.2.2.1, h.2.2.2.2.2.2.2.2.2.2.2.1, trivial⟩
theorem Facts.UbData (h : _root_.Facts) : UbData.Facts :=
  ⟨h.2.2.2.2.2.2.2.2.2.2.2.2.1, h.2.2.2.2.2.2.2.2.2.2.2.2.2.1, h.2.2.2.2.2.2.2.2.2.2.2.2.2.2.1, h.2.2.2.2.2.2.2.2.2.2.2.2.2.2.2.1, h.2.2.2.2.2.2.2.2.2.2.2.2.2.2.2.2.1, h.2.2.2.2.2.2.2.2.2.2.2.2.2.2.2.2.2.1, h.2.2.2.2.2.2.2.2.2.2.2.2.2.2.2.2.2.2.1, h.2.2.2.2.2.2.2.2.2.2.2.2.2.2.2.2.2.2.2.1, h.2.2.2.2.2.2.2.2.2.2.2.2.2.2.2.2.2.2.2.2.1, h.2.2.2.2.2.2.2.2.2.2.2.2.2.2.2.2.2.2.2.2.2.1, h.2.2.2.2.2.2.2.2.2.2.2.2.2.2.2.2.2.2.2.2.2.2.1, trivial⟩
theorem Facts.Upper (h : _root_.Facts) : Upper.Facts :=
  ⟨h.2.2.2.2.2.2.2.2.2.2.2.2.2.2.2.2.2.2.2.2.2.2.2.1, trivial⟩
theorem Facts.LbData (h : _root_.Facts) : LbData.Facts :=
  ⟨h.2.2.2.2.2.2.2.2.2.2.2.2.2.2.2.2.2.2.2.2.2.2.2.2.1, h.2.2.2.2.2.2.2.2.2.2.2.2.2.2.2.2.2.2.2.2.2.2.2.2.2.1, h.2.2.2.2.2.2.2.2.2.2.2.2.2.2.2.2.2.2.2.2.2.2.2.2.2.2.1, h.2.2.2.2.2.2.2.2.2.2.2.2.2.2.2.2.2.2.2.2.2.2.2.2.2.2.2.1, h.2.2.2.2.2.2.2.2.2.2.2.2.2.2.2.2.2.2.2.2.2.2.2.2.2.2.2.2.1, h.2.2.2.2.2.2.2.2.2.2.2.2.2.2.2.2.2.2.2.2.2.2.2.2.2.2.2.2.2.1, h.2.2.2.2.2.2.2.2.2.2.2.2.2.2.2.2.2.2.2.2.2.2.2.2.2.2.2.2.2.2.1, h.2.2.2.2.2.2.2.2.2.2.2.2.2.2.2.2.2.2.2.2.2.2.2.2.2.2.2.2.2.2.2.1, h.2.2.2.2.2.2.2.2.2.2.2.2.2.2.2.2.2.2.2.2.2.2.2.2.2.2.2.2.2.2.2.2.1, h.2.2.2.2.2.2.2.2.2.2.2.2.2.2.2.2.2.2.2.2.2.2.2.2.2.2.2.2.2.2.2.2.2.1, h.2.2.2.2.2.2.2.2.2.2.2.2.2.2.2.2.2.2.2.2.2.2.2.2.2.2.2.2.2.2.2.2.2.2.1, trivial⟩
theorem Facts.Ecg (h : _root_.Facts) : Ecg.Facts :=
  ⟨h.2.2.2.2.2.2.2.2.2.2.2.2.2.2.2.2.2.2.2.2.2.2.2.2.2.2.2.2.2.2.2.2.2.2.2.1, h.2.2.2.2.2.2.2.2.2.2.2.2.2.2.2.2.2.2.2.2.2.2.2.2.2.2.2.2.2.2.2.2.2.2.2.2.1, h.2.2.2.2.2.2.2.2.2.2.2.2.2.2.2.2.2.2.2.2.2.2.2.2.2.2.2.2.2.2.2.2.2.2.2.2.2.1, h.2.2.2.2.2.2.2.2.2.2.2.2.2.2.2.2.2.2.2.2.2.2.2.2.2.2.2.2.2.2.2.2.2.2.2.2.2.2.1, h.2.2.2.2.2.2.2.2.2.2.2.2.2.2.2.2.2.2.2.2.2.2.2.2.2.2.2.2.2.2.2.2.2.2.2.2.2.2.2.1, trivial⟩
theorem Facts.Pot (h : _root_.Facts) : Pot.Facts := …  -- left out, as it's much like another proof
theorem Facts.Sturm (h : _root_.Facts) : Sturm.Facts :=
  ⟨h.2.2.2.2.2.2.2.2.2.2.2.2.2.2.2.2.2.2.2.2.2.2.2.2.2.2.2.2.2.2.2.2.2.2.2.2.2.2.2.2.2.2.2.2.2.1, h.2.2.2.2.2.2.2.2.2.2.2.2.2.2.2.2.2.2.2.2.2.2.2.2.2.2.2.2.2.2.2.2.2.2.2.2.2.2.2.2.2.2.2.2.2.2.1, trivial⟩
theorem Facts.One (h : _root_.Facts) : One.Facts := …  -- left out, as it's much like another proof
theorem Facts.Eta (h : _root_.Facts) : Eta.Facts := …  -- left out, as it's much like another proof
theorem Facts.Baz (h : _root_.Facts) : Baz.Facts := …  -- left out, as it's much like another proof
theorem Facts.Sos (h : _root_.Facts) : Sos.Facts := …  -- left out, as it's much like another proof
theorem Facts.Lower (h : _root_.Facts) : Lower.Facts := …  -- left out, as it's much like another proof
theorem Facts.Main (h : _root_.Facts) : Main.Facts := …  -- left out, as it's much like another proof
section
noncomputable section
set_option maxHeartbeats 400000
namespace LB
open Finset QM Numerics MeasureTheory
open scoped RealInnerProductSpace

variable (B : Base) (O : One.Facts) (T : Eta.Facts) (R : Sturm.Facts) (N : Main.Facts)
include B O T R N

theorem spin_bound {s} (hs : s < 2) {u : TF} (hu : Test u.f) :
    mmu s * ip u u + ∑ p ∈ range lbn, ∑ r ∈ range lbn, fH (2 * p + s) (2 * r + s) * (ip (phi p) u * ip (phi r) u) ≤
      kin u u + (∫ y, wpot y * u y ^ 2) - otheta * kin (u - proj u) (u - proj u) +
      ∑ j ∈ range pnx, ∑ p ∈ range lnA, ∑ q ∈ range lnA, mx s p j q * (ip (mul (feat j) (phi q)) u * ip (phi p) u) := by
  have nA := nA_le B.F
  --> nA : lnA ≤ lbn
  obtain ⟨lam, le⟩ := N.2.2.1 s hs
  --> lam : ∀ q < lnA, 0 < flam s q;  le : ∑ q ∈ range lnA, tL q / flam s q ≤ fdelta s
  have h1 := one_body B.G O T B.P R hu
  --> h1 : (quad onF tN fun r => (ip (bf r)) u) + (sshift 4 - ocp - ∑ a ∈ range 4, pshift a) * (ip u) u ≤ ((kin u) u + ∫ (y : Space), wpot y * ↑u y ^ 2) - otheta * (kin (u - proj u)) (u - proj u)
  have h2 := quad_nonneg (N.2.2.2.1 s hs) fun r => ip (bf r) u
  --> h2 : 0 ≤ quad onF (fun r t => tN r t + fdelta s * tPP r t + if oinB r = 0 then 0 else ∑ p ∈ range lbn, oCf r p * mhalf s t p) fun r => (ip (bf r)) u
  simp only [oinB_skip] at h2
  --> h2 : 0 ≤ quad onF (fun r t => tN r t + fdelta s * tPP r t + …) fun r => (ip (bf r)) u
  rw [quad_add, quad_add, quad_mul] at h2
  --> h2 : 0 ≤ ((quad onF tN fun r => (ip (bf r)) u) + fdelta s * quad onF tPP fun r => (ip (bf r)) u) + quad onF (fun r t => …) fun r => (ip (bf r)) u
  have h3 : rform u u = ip u u - quad onF tPP fun r => ip (bf r) u := by rw [rform_def, tPP_sum B.G O, quad]
  have z (p : ℕ) : ip (phi p) u = ∑ r ∈ range onF, oCf r p * ip (bf r) u := by rw [phi_front O]; /-> ⊢ (ip (∑ r ∈ range onF, oCf r p • bf r)) u = ∑ r ∈ range onF, oCf r p * (ip (bf r)) u -/ linexp
  have ep (p : ℕ) : ∑ t ∈ range onF, mEP s p t * ip (bf t) u = ∑ j ∈ range pnx, ∑ q ∈ range lnA,
      mx s p j q * (ip (mul (feat j) (phi q)) u - rform (mul (feat j) (phi q)) u) := by
    have e (t : ℕ) : mEP s p t = ∑ b ∈ range onF, tPP t b * mXB s p b := by
      rw [mEP, ← sum_label O t fun b => tPP t b * mXB s p b]
      --> ⊢ (∑ s_1 ∈ range onF, if olab s_1 = olab t then tPP t s_1 * mXB s p s_1 else 0) = …
      exact rc fun b _ => ite_eq_left_iff.2 fun h => by rw [tPP, if_neg h, zero_mul]
    simp only [rform_sym _ u, rform_def, ip_sym (mul _ _) u, sub_sub_cancel, tPP_sum B.G O, e, mXB, mul_sum, sum_mul]
    --> ⊢ ∑ x ∈ range onF, ∑ x_1 ∈ range onF, ∑ x_2 ∈ range pnx, ∑ i ∈ range lnA, tPP x x_1 * (mx s p x_2 i * tFB x_1 x_2 i) * (ip (bf x)) u = ∑ x ∈ range pnx, ∑ x_1 ∈ range lnA, ∑ x_2 ∈ range onF, ∑ i ∈ range onF, mx s p x x_1 * ((ip (bf x_2)) u * tPP x_2 i * (ip (bf i)) ((mul (feat x)) (phi x_1)))
    exact pc3 fun j _ => pc3 fun q hq => pc1 fun _ _ => pc1 fun _ _ => by rw [tFB_eq B.G O T B.P B.H B.F B.E _ _ ((mem_range.1 hq).trans_le nA)]; /-> j : ℕ;  x✝⁴ : j ∈ range pnx;  q : ℕ;  hq : q ∈ range lnA;  x✝² : x✝³ ∈ range onF;  x✝ : x✝¹ ∈ range onF  ⊢ tPP x✝³ x✝¹ * (mx s p j q * (ip (bf x✝¹)) ((mul (feat j)) (phi q))) * (ip (bf x✝³)) u = mx s p j q * ((ip (bf x✝³)) u * tPP x✝³ x✝¹ * (ip (bf x✝¹)) ((mul (feat j)) (phi q))) -/ ring
  have h4 : quad onF (fun r t => ∑ p ∈ range lbn, oCf r p * mhalf s t p) (fun r => ip (bf r) u) =
      ∑ p ∈ range lnA, ip (phi p) u * ∑ t ∈ range onF, mEP s p t * ip (bf t) u - ∑ p ∈ range lbn, ∑ r ∈ range lbn, mH s p r * (ip (phi p) u * ip (phi r) u) := by
    trans ∑ p ∈ range lbn, ip (phi p) u * ∑ t ∈ range onF, mhalf s t p * ip (bf t) u
    --> ⊢ … = ∑ p ∈ range lbn, (ip (phi p)) u * ∑ t ∈ range onF, mhalf s t p * (ip (bf t)) u
    · simp only [quad, z, mul_sum, sum_mul]; /-> ⊢ ∑ x ∈ range onF, ∑ x_1 ∈ range onF, ∑ i ∈ range lbn, (ip (bf x)) u * (oCf x i * mhalf s x_1 i) * (ip (bf x_1)) u = ∑ x ∈ range lbn, ∑ x_1 ∈ range onF, ∑ i ∈ range onF, oCf i x * (ip (bf i)) u * (mhalf s x_1 x * (ip (bf x_1)) u) -/ sumeq
    --> ⊢ ∑ p ∈ range lbn, (ip (phi p)) u * ∑ t ∈ range onF, mhalf s t p * (ip (bf t)) u = …
    simp only [mhalf, oinB_skip, sub_mul, sum_sub_distrib, mul_sub]
    --> ⊢ ∑ x ∈ range lbn, (ip (phi x)) u * ∑ x_1 ∈ range onF, (if x < lnA then mEP s x x_1 else 0) * (ip (bf x_1)) u - ∑ x ∈ range lbn, (ip (phi x)) u * ∑ x_1 ∈ range onF, (∑ q ∈ range lbn, oCf x_1 q * mH s x q) * (ip (bf x_1)) u = …
    refine congrArg₂ _ ((sum_prefix lnA nA fun p _ h => by simp [h.not_gt]).trans (rc fun p hp => by simp only [if_pos hp])) (rc fun p _ => ?_)
    --> p : ℕ;  x✝ : p < lbn
    --> ⊢ (ip (phi p)) u * ∑ x ∈ range onF, (∑ q ∈ range lbn, oCf x q * mH s p q) * (ip (bf x)) u = …
    generalize ip (phi p) u = c
    --> c : ℝ  ⊢ c * … = ∑ r ∈ range lbn, mH s p r * (c * (ip (phi r)) u)
    simp only [z, mul_sum, sum_mul]; /-> ⊢ ∑ x ∈ range onF, ∑ i ∈ range lbn, c * (oCf x i * mH s p i * (ip (bf x)) u) = ∑ x ∈ range lbn, ∑ i ∈ range onF, mH s p x * (c * (oCf i x * (ip (bf i)) u)) -/ sumeq
  have h5 : ∑ p ∈ range lbn, ∑ r ∈ range lbn, mH s p r * (ip (phi p) u * ip (phi r) u) =
      ∑ p ∈ range lbn, ∑ r ∈ range lbn, fH (2 * p + s) (2 * r + s) * (ip (phi p) u * ip (phi r) u) +
      ∑ q ∈ range lnA, ∑ j ∈ range pnx, flam s q / 4 * (∑ p ∈ range lnA, mx s p j q * ip (phi p) u) ^ 2 := by
    simp only [mH, add_mul, sum_add_distrib]
    --> ⊢ ∑ x ∈ range lbn, ∑ x_1 ∈ range lbn, fH (2 * x + s) (2 * x_1 + s) * ((ip (phi x)) u * (ip (phi x_1)) u) + ∑ x ∈ range lbn, ∑ x_1 ∈ range lbn, (if x < lnA ∧ x_1 < lnA then ∑ q ∈ range lnA, flam s q / 4 * ∑ j ∈ range pnx, mx s x j q * mx s x_1 j q else 0) * ((ip (phi x)) u * (ip (phi x_1)) u) = ∑ x ∈ range lbn, ∑ x_1 ∈ range lbn, fH (2 * x + s) (2 * x_1 + s) * ((ip (phi x)) u * (ip (phi x_1)) u) + …
    congr 1
    --> ⊢ ∑ x ∈ range lbn, ∑ x_1 ∈ range lbn, (if x < lnA ∧ x_1 < lnA then ∑ q ∈ range lnA, flam s q / 4 * ∑ j ∈ range pnx, mx s x j q * mx s x_1 j q else 0) * ((ip (phi x)) u * (ip (phi x_1)) u) = ∑ q ∈ range lnA, ∑ j ∈ range pnx, flam s q / 4 * (∑ p ∈ range lnA, mx s p j q * (ip (phi p)) u) ^ 2
    rw [sum_prefix lnA nA fun p _ h => by simp [h.not_gt], rc fun p hp => (sum_prefix lnA nA fun r _ h => by simp [h.not_gt]).trans
      (rc fun r hr => by rw [if_pos (And.intro hp hr)])]
    --> ⊢ ∑ i ∈ range lnA, ∑ i_1 ∈ range lnA, (∑ q ∈ range lnA, flam s q / 4 * ∑ j ∈ range pnx, mx s i j q * mx s i_1 j q) * ((ip (phi i)) u * (ip (phi i_1)) u) = …
    simp only [sq, mul_sum, sum_mul]; /-> ⊢ ∑ x ∈ range lnA, ∑ x_1 ∈ range lnA, ∑ x_2 ∈ range lnA, ∑ i ∈ range pnx, flam s x_2 / 4 * (mx s x i x_2 * mx s x_1 i x_2) * ((ip (phi x)) u * (ip (phi x_1)) u) = ∑ x ∈ range lnA, ∑ x_1 ∈ range pnx, ∑ x_2 ∈ range lnA, ∑ i ∈ range lnA, flam s x / 4 * (mx s i x_1 x * (ip (phi i)) u * (mx s x_2 x_1 x * (ip (phi x_2)) u)) -/ sumeq
  have h6 := rle (n := lnA) fun q hq => rle (n := pnx) fun j _ => rform_young B.G O T (lam q hq) (mul (feat j) (phi q)) u (∑ p ∈ range lnA, mx s p j q * ip (phi p) u)
  --> h6 : ∑ i ∈ range lnA, ∑ i_1 ∈ range pnx, -((rform ((mul (feat i_1)) (phi i))) u * ∑ p ∈ range lnA, mx s p i_1 i * (ip (phi p)) u) ≤ ∑ i ∈ range lnA, ∑ i_1 ∈ range pnx, (flam s i / 4 * (∑ p ∈ range lnA, mx s p i_1 i * (ip (phi p)) u) ^ 2 + (rform ((mul (feat i_1)) (phi i))) ((mul (feat i_1)) (phi i)) / flam s i * (rform u) u)
  simp only [sum_add_distrib, sum_neg_distrib, ← sum_mul _ _ (rform u u), ← sum_div] at h6
  --> h6 : -∑ x ∈ range lnA, ∑ x_1 ∈ range pnx, (rform ((mul (feat x_1)) (phi x))) u * ∑ p ∈ range lnA, mx s p x_1 x * (ip (phi p)) u ≤ ∑ x ∈ range lnA, ∑ x_1 ∈ range pnx, flam s x / 4 * (∑ p ∈ range lnA, mx s p x_1 x * (ip (phi p)) u) ^ 2 + (∑ i ∈ range lnA, (∑ i_1 ∈ range pnx, …) / flam s i) * (rform u) u
  have h7 := mul_le_mul_of_nonneg_right ((rle fun q hq => div_le_div_of_nonneg_right (tL_ge B.G O T B.P B.H B.F B.E (hq.trans_le nA)) (lam q hq).le).trans le)
    (rform_nonneg B.G O T u)
  --> h7 : (∑ i ∈ range lnA, (∑ j ∈ range pnx, (rform ((mul (feat j)) (phi i))) ((mul (feat j)) (phi i))) / flam s i) * (rform u) u ≤ fdelta s * (rform u) u
  have h8 : ∑ p ∈ range lnA, ip (phi p) u * ∑ t ∈ range onF, mEP s p t * ip (bf t) u =
      ∑ j ∈ range pnx, ∑ p ∈ range lnA, ∑ q ∈ range lnA, mx s p j q * (ip (mul (feat j) (phi q)) u * ip (phi p) u) -
      ∑ q ∈ range lnA, ∑ j ∈ range pnx, rform (mul (feat j) (phi q)) u * ∑ p ∈ range lnA, mx s p j q * ip (phi p) u := by
    simp only [ep, mul_sub, sum_sub_distrib]
    --> ⊢ ∑ x ∈ range lnA, (ip (phi x)) u * ∑ x_1 ∈ range pnx, ∑ x_2 ∈ range lnA, mx s x x_1 x_2 * (ip ((mul (feat x_1)) (phi x_2))) u - ∑ x ∈ range lnA, (ip (phi x)) u * ∑ x_1 ∈ range pnx, ∑ x_2 ∈ range lnA, mx s x x_1 x_2 * (rform ((mul (feat x_1)) (phi x_2))) u = …
    refine congrArg₂ _ ?_ ?_ <;> simp only [mul_sum] <;> sumeq
  rw [mmu]
  --> ⊢ (sshift 4 - ocp - ∑ a ∈ range 4, pshift a - fdelta s) * (ip u) u + … ≤ …
  linarith only [h1, h2, congrArg (fdelta s * ·) h3, h4, h5, h6, h7, h8]

theorem lower (Y : Sos.Facts) (L : Lower.Facts) (S : St) : mlower ≤ (molecule 16 11 nuclei).energy S.ψ := by
  have hm : zm ≤ 2 * lbn := Nat.mul_le_mul_left 2 (nA_le B.F)
  have hK (s : ℕ) : ∃ K, S.L1 s (fun u => otheta * kin (u - proj u) (u - proj u)) K := by
    choose w hw using fun p => (⟨_, phi_ki B.G p⟩ : ∃ w, kin (phi p) = ip w)
    --> w : ℕ → TF;  hw : ∀ (p : ℕ), kin (phi p) = ip (w p)
    refine ⟨_, ((((S.l_kin s).sub ((St.L1.sum (range lbn) fun p => S.l_rank s (dual p) (w p)).mul 2)).add (St.L1.sum (range lbn) fun p =>
      St.L1.sum (range lbn) fun q => (S.l_rank s (dual p) (dual q)).mul (kin (phi p) (phi q)))).congr fun u => ?_).mul otheta⟩
    --> u : TF
    --> ⊢ (kin (u - proj u)) (u - proj u) = (kin u) u - 2 * ∑ i ∈ range lbn, (ip (dual i)) u * (ip (w i)) u + ∑ i ∈ range lbn, ∑ i_1 ∈ range lbn, (kin (phi i)) (phi i_1) * ((ip (dual i)) u * (ip (dual i_1)) u)
    have a : kin (proj u) u = ∑ p ∈ range lbn, ip (dual p) u * ip (w p) u := by rw [proj]; linexp; /-> ⊢ ∑ x ∈ range lbn, (ip (dual x)) u * (kin (phi x)) u = ∑ p ∈ range lbn, (ip (dual p)) u * (ip (w p)) u -/ simp only [hw]
    have b : kin (proj u) (proj u) = ∑ p ∈ range lbn, ∑ q ∈ range lbn, kin (phi p) (phi q) * (ip (dual p) u * ip (dual q) u) := by rw [proj, bil_sum]; /-> ⊢ ∑ i ∈ range lbn, ∑ j ∈ range lbn, (ip (dual i)) u * (kin (phi i)) (phi j) * (ip (dual j)) u = … -/ sumeq
    linexp; rw [kin_sym u (proj u), a, b]; /-> ⊢ (kin u) u - ∑ p ∈ range lbn, (ip (dual p)) u * (ip (w p)) u - (∑ p ∈ range lbn, (ip (dual p)) u * (ip (w p)) u - ∑ p ∈ range lbn, ∑ q ∈ range lbn, (kin (phi p)) (phi q) * ((ip (dual p)) u * (ip (dual q)) u)) = … -/ ring
  choose K hK using hK
  --> K : ℕ → ℝ;  hK : ∀ (s : ℕ), S.L1 s (fun u => otheta * (kin (u - proj u)) (u - proj u)) (K s)
  have h1 := energy_split B.P B.G S
  --> h1 : (pconst + ∑ s ∈ range 2, (S.Kin s + S.Pot s wpot) + 1 / 2 * ∑ j ∈ range pnx, ∫ (x : Config 16), (∑ i, ↑(feat j) (x i) - (wip (wfeat j)) wref) ^ 2 * S.ψ x ^ 2) + ∑ i, ∑ j < i, ∫ (x : Config 16), shortK.K (x i - x j) * S.ψ x ^ 2 ≤ (molecule 16 11 nuclei).energy S.ψ
  have h2 := many_body Y L B S O.2.2.2.2.1.2.2.1 hK
  --> h2 : -fconst - (B.modes S).E1 (2 * lbn) fH - (K 0 + K 1) ≤ (∑ i, ∑ j < i, ∫ (x : Config 16), shortK.K (x i - x j) * S.ψ x ^ 2) + ((fGG * (B.modes S).E2 zm fun p q r s => fxdec (ydot 1 p s r q)) - (B.modes S).E1 zm fhX) / 2
  have Xa {s} (hs : s < 2) (p : ℕ) : (B.modes S).a (2 * p + s) = an s (phi p) := S.modes_a _ hs p
  have h3 := rle (n := 2) fun s hs => (((S.l_norm s).mul (mmu s)).add (St.L1.sum (range lbn) fun p => St.L1.sum (range lbn) fun r =>
    (S.l_rank s (phi p) (phi r)).mul (fH (2 * p + s) (2 * r + s)))).le ((((S.l_kin s).add (S.l_pot s wpot_weight)).sub (hK s)).add
    (St.L1.sum (range pnx) fun j => St.L1.sum (range lnA) fun p => St.L1.sum (range lnA) fun q => (S.l_rank s (mul (feat j) (phi q)) (phi p)).mul (mx s p j q)))
    fun u hu => spin_bound B O T R N hs hu
  --> h3 : ∑ i ∈ range 2, (mmu i * cnt i + ∑ i_1 ∈ range lbn, ∑ i_2 ∈ range lbn, fH (2 * i_1 + i) (2 * i_2 + i) * ⟪((an i) (phi i_1)) S.Ψ, ((an i) (phi i_2)) S.Ψ⟫) ≤ ∑ i ∈ range 2, (S.Kin i + S.Pot i wpot - K i + ∑ i_1 ∈ range pnx, ∑ i_2 ∈ range lnA, ∑ i_3 ∈ range lnA, mx i i_2 i_1 i_3 * ⟪((an i) ((mul (feat i_1)) (phi i_3))) S.Ψ, ((an i) (phi i_2)) S.Ψ⟫)
  have diag {n : ℕ} {f : ℕ → ℕ → ℝ} (h : ∀ p < 2 * n, ∀ q < 2 * n, p % 2 ≠ q % 2 → f p q = 0) :
      ∑ p ∈ range (2 * n), ∑ q ∈ range (2 * n), f p q = ∑ s ∈ range 2, ∑ p ∈ range n, ∑ q ∈ range n, f (2 * p + s) (2 * q + s) := by
    rw [sum_modes]
    --> ⊢ ∑ s ∈ range 2, ∑ p ∈ range n, ∑ q ∈ range (2 * n), f (2 * p + s) q = …
    exact rc fun s hs => rc fun p hp => by rw [sum_modes, rsingle s hs fun t ht ne => rz fun q hq => h _ (by omega) _ (by omega) (by omega)]
  have h4 : (B.modes S).E1 (2 * lbn) fH = ∑ s ∈ range 2, ∑ p ∈ range lbn, ∑ r ∈ range lbn, fH (2 * p + s) (2 * r + s) * ⟪an s (phi p) S.Ψ, an s (phi r) S.Ψ⟫ :=
    (diag fun p hp q hq ne => by rw [(N.2.1 p hp q hq).resolve_left ne, zero_mul]).trans (rc fun s hs => by simp only [Modes.γ, Xa hs]; /-> s : ℕ;  hs : s < 2  ⊢ ∑ x ∈ range lbn, ∑ x_1 ∈ range lbn, fH (2 * x + s) (2 * x_1 + s) * ⟪((an s) (phi x)) (B.modes S).Ψ, ((an s) (phi x_1)) (B.modes S).Ψ⟫ = ∑ p ∈ range lbn, ∑ r ∈ range lbn, fH (2 * p + s) (2 * r + s) * ⟪((an s) (phi p)) S.Ψ, ((an s) (phi r)) S.Ψ⟫ -/ rfl)
  have h5 : 2 * ∑ s ∈ range 2, ∑ j ∈ range pnx, ∑ p ∈ range lnA, ∑ q ∈ range lnA, mx s p j q * ⟪an s (mul (feat j) (phi q)) S.Ψ, an s (phi p) S.Ψ⟫ -
      ((B.modes S).E1 zm fhX - fGG * (B.modes S).E2 zm fun p q r s => fxdec (ydot 1 p s r q)) ≤
      ∑ j ∈ range pnx, ∫ x, (∑ i, feat j (x i) - wip (wfeat j) wref) ^ 2 * S.ψ x ^ 2 := by
    refine le_of_eq_of_le ?_ (rle fun j hj => S.uncertainty B.ortho hm (feat j) _ (fun p q => yuG * yV 1 p q 0 j) fun p hp q hq => by
      --> j : ℕ;  hj : j < pnx;  p : ℕ;  hp : p < zm;  q : ℕ;  hq : q < zm
      --> ⊢ yuG * yV 1 q p 0 j = -(yuG * yV 1 p q 0 j)
      have := dec_small (N.1 j hj p hp q hq).1
      --> this : fxdec (fxplus (yval 1 p q 0 j) (yval 1 q p 0 j)) = 0
      rw [dec_plus] at this
      --> this : fxdec (yval 1 p q 0 j) + fxdec (yval 1 q p 0 j) = 0
      simp only [yV]; /-> ⊢ yuG * fxdec (yval 1 q p 0 j) = -(yuG * fxdec (yval 1 p q 0 j)) -/ linear_combination yuG * this)
    --> ⊢ … = ∑ i ∈ range pnx, (2 * ∑ p ∈ range zm, ∑ q ∈ range zm, yuG * yV 1 p q 0 i * ⟪((an (q % 2)) ((mul (feat i)) (phi (q / 2)))) S.Ψ, ((S.modes ⋯).a p) S.Ψ⟫ - (((S.modes ⋯).E1 zm fun p r => ∑ q ∈ range zm, yuG * yV 1 p q 0 i * (yuG * yV 1 r q 0 i)) - (S.modes ⋯).E2 zm fun p s r q => yuG * yV 1 p q 0 i * (yuG * yV 1 r s 0 i)))
    have d {p q r s} (hp : p < zm) (hq : q < zm) (hr : r < zm) (hs : s < zm) :
        ∑ j ∈ range pnx, yuG * yV 1 p q 0 j * (yuG * yV 1 r s 0 j) = fGG * fxdec (ydot 1 p q r s) := by
      simp only [ydot_eq Y 1 hp.le hq.le hr.le hs.le, Y.2.1, sum_range_one, mul_sum, fGG]; /-> ⊢ … = ∑ i ∈ range pnx, yuG * yuG * (yV 1 p q 0 i * yV 1 r s 0 i) -/ sumeq
    rw [sum_sub_distrib, sum_sub_distrib, ← mul_sum, ← Modes.E1_sum, ← Modes.E2_sum, ← Modes.E2_mul]
    --> ⊢ … - ((B.modes S).E1 zm fhX - (B.modes S).E2 zm fun p q r s => fGG * fxdec (ydot 1 p s r q)) = 2 * ∑ i ∈ range pnx, … - (((S.modes ⋯).E1 zm fun p q => ∑ i ∈ range pnx, ∑ q_1 ∈ range zm, yuG * yV 1 p q_1 0 i * (yuG * yV 1 q q_1 0 i)) - (S.modes ⋯).E2 zm fun p q r s => ∑ i ∈ range pnx, yuG * yV 1 p s 0 i * (yuG * yV 1 r q 0 i))
    refine congrArg₂ _ (congrArg _ (pc2 fun j hj => ?_)) (congrArg₂ _ ((B.modes S).E1_congr fun p hp r hr => ?_)
      ((B.modes S).E2_congr fun p hp q hq r hr s hs => (d hp hs hr hq).symm))
    --> j : ℕ;  hj : j ∈ range pnx
    --> ⊢ ∑ a ∈ range 2, ∑ p ∈ range lnA, ∑ q ∈ range lnA, mx a p j q * ⟪((an a) ((mul (feat j)) (phi q))) S.Ψ, ((an a) (phi p)) S.Ψ⟫ = ∑ p ∈ range zm, ∑ q ∈ range zm, yuG * yV 1 p q 0 j * ⟪((an (q % 2)) ((mul (feat j)) (phi (q / 2)))) S.Ψ, ((S.modes ⋯).a p) S.Ψ⟫
    · refine ((diag fun p hp q hq ne => by rw [yV, dec_small ((N.1 j (mem_range.1 hj) p hp q hq).2.resolve_left ne)]; simp).trans
        (rc fun s hs => rc fun p _ => rc fun q _ => ?_)).symm
      --> s : ℕ;  hs : s < 2;  p : ℕ;  x✝¹ : p < lnA;  q : ℕ;  x✝ : q < lnA
      --> ⊢ yuG * yV 1 (2 * p + s) (2 * q + s) 0 j * ⟪((an ((2 * q + s) % 2)) ((mul (feat j)) (phi ((2 * q + s) / 2)))) S.Ψ, ((S.modes ⋯).a (2 * p + s)) S.Ψ⟫ = mx s p j q * ⟪((an s) ((mul (feat j)) (phi q))) S.Ψ, ((an s) (phi p)) S.Ψ⟫
      rw [S.modes_a _ hs, show (2 * q + s) % 2 = s by omega, show (2 * q + s) / 2 = q by omega, mx, yV]
    --> p : ℕ;  hp : p < zm;  r : ℕ;  hr : r < zm
    --> ⊢ fhX p r = ∑ i ∈ range pnx, ∑ q ∈ range zm, yuG * yV 1 p q 0 i * (yuG * yV 1 r q 0 i)
    · rw [fhX, mul_sum]; /-> ⊢ ∑ i ∈ range zm, fGG * fxdec (ydot 1 p i r i) = … -/ exact (pc2 fun q hq => d hp (mem_range.1 hq) hr (mem_range.1 hq)).symm
  simp only [sum_range_succ _ 1, sum_range_one, cnt0, cnt1] at h1 h3 h4 h5
  --> h1 : (pconst + (S.Kin 0 + S.Pot 0 wpot + (S.Kin 1 + S.Pot 1 wpot)) + …) + … ≤ (molecule 16 11 nuclei).energy S.ψ
  --> h4 : (B.modes S).E1 (2 * lbn) fH = ∑ p ∈ range lbn, ∑ r ∈ range lbn, fH (2 * p + 0) (2 * r + 0) * ⟪((an 0) (phi p)) S.Ψ, ((an 0) (phi r)) S.Ψ⟫ + ∑ p ∈ range lbn, ∑ r ∈ range lbn, fH (2 * p + 1) (2 * r + 1) * ⟪((an 1) (phi p)) S.Ψ, ((an 1) (phi r)) S.Ψ⟫
  --> h5 : 2 * (∑ j ∈ range pnx, ∑ p ∈ range lnA, ∑ q ∈ range lnA, mx 0 p j q * ⟪((an 0) ((mul (feat j)) (phi q))) S.Ψ, ((an 0) (phi p)) S.Ψ⟫ + ∑ j ∈ range pnx, ∑ p ∈ range lnA, ∑ q ∈ range lnA, mx 1 p j q * ⟪((an 1) ((mul (feat j)) (phi q))) S.Ψ, ((an 1) (phi p)) S.Ψ⟫) - … ≤ …
  rw [mlower]
  --> ⊢ pconst - fconst + 11 * mmu 0 + 5 * mmu 1 ≤ (molecule 16 11 nuclei).energy S.ψ
  linarith only [h1, h2, h3, h4, h5]

end LB
end

theorem main : Facts → Claim (-107.79083) ∧ ¬Claim (-107.01262) := fun h => by
  --> ⊢ Claim (-107.79083) ∧ ¬Claim (-107.01262)
  have b := h.Main.2.2.2.2.1
  --> b : -107.79083 ≤ Numerics.mlower ∧ Numerics.ucresult < -107.01262
  refine ⟨(QM.regular_molecule 16 11 nuclei).le_groundEnergy_iff_states.2 fun ψ s => ?_, not_le.2 ((LB.upper h.Gs h.Eri h.UbData h.Upper).trans_lt b.2)⟩
  --> ψ : (Fin 16 → Space) → ℝ;  s : (molecule 16 11 nuclei).IsState ψ
  --> ⊢ -107.79083 ≤ (molecule 16 11 nuclei).energy ψ
  exact b.1.trans (LB.lower ⟨h.Gs, h.Eri, h.LbData, h.Ecg, h.Pot, h.Baz⟩ h.One h.Eta h.Sturm h.Main h.Sos h.Lower ⟨ψ, ⟨s.1, s.2.1⟩, s.2.2.1, s.2.2.2⟩)
end
```
